# Be₁₀ in a neutron star's magnetic field: bounds proved in Lean

## Problem

I want rigorous lower and upper bounds on the lowest energy of Be₁₀ in a neutron star's magnetic field, in hartree. The field is uniform, along z, and of strength 1500 in atomic units (one unit is 235,052 tesla). All 40 electrons have spin against it, and the energy includes that of their spins, with g = 2, so a free electron's lowest energy is 0. The nuclei lie along the field, 0.28 bohr apart. Otherwise the Hamiltonian is the nonrelativistic Coulomb one, with fixed point nuclei, and the energy includes their repulsion. The Lean file below gives their positions in bohr.

## Result

The exact value is between -1224.3195 and -1177.9969. The bounds differ by 3.8% of the size of the lower one.

## The claim in Lean 4

```lean
import Mathlib

open MeasureTheory

abbrev Space := EuclideanSpace ℝ (Fin 3)

/-- `N` quantum particles: their masses, their potential energy, and a condition on their wave function. -/
structure Particles (N : ℕ) where
  mass : Fin N → ℝ
  potential : (Fin N → Space) → ℝ
  Allowed : ((Fin N → Space) → ℝ) → Prop

def Particles.IsState {N : ℕ} (S : Particles N) (ψ : (Fin N → Space) → ℝ) : Prop :=
  ContDiff ℝ (⊤ : ℕ∞) ψ ∧ HasCompactSupport ψ ∧ S.Allowed ψ ∧ ∫ x, ψ x ^ 2 = 1

noncomputable def kinetic {N : ℕ} (mass : Fin N → ℝ) (ψ : (Fin N → Space) → ℝ)
    (x : Fin N → Space) : ℝ :=
  ∑ i, ∑ k, fderiv ℝ ψ x (Pi.single i (EuclideanSpace.single k 1)) ^ 2 / (2 * mass i)

noncomputable def Particles.energy {N : ℕ} (S : Particles N) (ψ : (Fin N → Space) → ℝ) : ℝ :=
  ∫ x, (kinetic S.mass ψ x + S.potential x * ψ x ^ 2)

noncomputable def Particles.groundEnergy {N : ℕ} (S : Particles N) : ℝ :=
  sInf (S.energy '' {ψ | S.IsState ψ})

/-- The Pauli principle for electrons, of which the first `up` have spin up and the rest spin down. -/
def Pauli {N : ℕ} (up : ℕ) (ψ : (Fin N → Space) → ℝ) : Prop :=
  ∀ i j : Fin N, i ≠ j → (i.val < up ↔ j.val < up) → ∀ x, ψ (x ∘ Equiv.swap i j) = -ψ x

/-- The Coulomb energy of electrons at `x`, among nuclei given as (charge, position). -/
noncomputable def coulomb {N : ℕ} (nuclei : List (ℝ × Space)) (x : Fin N → Space) : ℝ :=
  ∑ i, ((∑ j ∈ Finset.Iio i, 1 / ‖x i - x j‖) - (nuclei.map fun n => n.1 / ‖x i - n.2‖).sum)

/-- The Coulomb repulsion of the nuclei, with each pair counted once. -/
noncomputable def nuclearRepulsion : List (ℝ × Space) → ℝ
  | [] => 0
  | n :: rest => (rest.map fun m => n.1 * m.1 / ‖n.2 - m.2‖).sum + nuclearRepulsion rest

/-- `N` electrons, `up` of them with spin up, among fixed nuclei. -/
noncomputable def molecule (N up : ℕ) (nuclei : List (ℝ × Space)) : Particles N where
  mass _ := 1
  potential x := coulomb nuclei x + nuclearRepulsion nuclei
  Allowed := Pauli up

/-- The same particles, with a further condition on their wave function. -/
def Particles.restrict {N : ℕ} (S : Particles N) (P : ((Fin N → Space) → ℝ) → Prop) : Particles N :=
  { S with Allowed := fun ψ => S.Allowed ψ ∧ P ψ }

/-- The same particles, with `V` added to their potential energy. -/
def Particles.perturb {N : ℕ} (S : Particles N) (V : (Fin N → Space) → ℝ) : Particles N :=
  { S with potential := fun x => S.potential x + V x }

/-- The energy levels, by the min-max principle. They are counted from 0, with multiplicity. -/
noncomputable def Particles.level {N : ℕ} (S : Particles N) (k : ℕ) : ℝ :=
  sInf {E | ∃ ψ : Fin (k + 1) → (Fin N → Space) → ℝ, ∀ c : Fin (k + 1) → ℝ, ∑ a, c a ^ 2 = 1 →
    S.IsState (∑ a, c a • ψ a) ∧ S.energy (∑ a, c a • ψ a) ≤ E}

noncomputable def mean {N : ℕ} (f ψ : (Fin N → Space) → ℝ) : ℝ :=
  ∫ x, f x * ψ x ^ 2

/-- The value of `A` in the ground state, or its least value if there are several: the lower limit of
`A ψ` as the energy of `ψ` tends to the lowest. -/
noncomputable def Particles.groundValue {N : ℕ} (S : Particles N) (A : ((Fin N → Space) → ℝ) → ℝ) : ℝ :=
  sSup {a | ∃ ε > 0, ∀ ψ, S.IsState ψ → S.energy ψ ≤ S.groundEnergy + ε → a ≤ A ψ}

/-- The lowest energy of particles of charge -1 in a magnetic field with vector potential `A`, without
their spins' energy. The wave function is complex. -/
noncomputable def Particles.magneticEnergy {N : ℕ} (S : Particles N) (A : Space → Space) : ℝ :=
  sInf {E | ∃ ψ : (Fin N → Space) → ℂ, ContDiff ℝ (⊤ : ℕ∞) ψ ∧ HasCompactSupport ψ ∧
    S.Allowed (fun x => (ψ x).re) ∧ S.Allowed (fun x => (ψ x).im) ∧ (∫ x, ‖ψ x‖ ^ 2) = 1 ∧
    E = ∫ x, ((∑ i, ∑ k, ‖fderiv ℝ ψ x (Pi.single i (EuclideanSpace.single k 1)) +
      Complex.I * (A (x i) k : ℝ) * ψ x‖ ^ 2 / (2 * S.mass i)) + S.potential x * ‖ψ x‖ ^ 2)}

/-- The lowest energy in a uniform field `B` along z, if `up` of the `N` electrons have spin along it. -/
noncomputable def energyInField (B : ℝ) (N up : ℕ) (nuclei : List (ℝ × Space)) : ℝ :=
  (molecule N up nuclei).magneticEnergy (fun r => !₂[-B * r 1 / 2, B * r 0 / 2, 0]) +
    B * ((up : ℝ) - (N : ℝ) / 2)

noncomputable def nuclei : List (ℝ × Space) :=
  [(4, !₂[0, 0, -1.26]), (4, !₂[0, 0, -0.98]), (4, !₂[0, 0, -0.7]),
   (4, !₂[0, 0, -0.42]), (4, !₂[0, 0, -0.14]), (4, !₂[0, 0, 0.14]),
   (4, !₂[0, 0, 0.42]), (4, !₂[0, 0, 0.7]), (4, !₂[0, 0, 0.98]),
   (4, !₂[0, 0, 1.26])]

noncomputable def quantity : ℝ :=
  energyInField 1500 40 0 nuclei

def Claim (bound : ℝ) : Prop :=
  bound ≤ quantity
```

## Numerical facts

These assertions were checked in ball arithmetic. The proof assumes them, as the proposition `Facts` about exact real numbers, with their definitions in the namespace `Numerics`. A body of `...` stands for an array in the certificate.

```python
# Coefficient k of a polynomial of degree n that lies below a function on the cell from r to R.
# d is the function's kth derivative in x^2 at x = r, and low bounds that derivative for all x >= r.
def qm_cell(n: Nat, r: Real, R: Real, k: Nat, d: Real, low: Real) -> Real:
    return (d if k < n else low) * (R**2 - r**2)**k / factorial(k) if r < R else (low if k == 0 else 0)

def qm_below_gaussian(c: Real, a: Real, n: Nat, r: Real, R: Real, k: Nat) -> Real:
    d = c * (-a)**k * exp(-a * r**2)
    return qm_cell(n, r, R, k, d, min(0, d))

def qm_below_shell(c: Real, a: Real, n: Nat, r: Real, R: Real, k: Nat) -> Real:
    d = c / a * (-a)**k * exp(-a * r**2)
    return qm_cell(n, r, R, k, d * (a * r**2 - k), -abs(d) * (a * r**2 + k + 1))

def qm_below_soft(c: Real, mu: Real, n: Nat, r: Real, R: Real, k: Nat) -> Real:
    d = c * (2 * mu / sqrt(pi)) * (-mu**2)**k * boys(k, mu**2 * r**2)
    return qm_cell(n, r, R, k, d, min(0, d))

def qm_below_power(c: Real, p: Nat, n: Nat, r: Real, R: Real, k: Nat) -> Real:
    d = c * prod(-(p / 2) - i for i in range(k)) / r**(p + 2 * k)
    return qm_cell(n, r, R, k, d, min(0, d))

def qm_below_poles(y: Real, z: Real, n: Nat, r: Real, R: Real, k: Nat) -> Real:
    return (qm_below_power(y, 2, n, r, R, k) + qm_below_power(z, 1, n, r, R, k) if 0 < r
        else 0 if k != 0 else y / R**2 + z / R if 0 < R and 0 <= 2 * y + z * R else -z**2 / (4 * y))

# Landau functions (n, k) have level n and angular momentum k - n. Lengths across the field are in units of 1 / sqrt(750).
def lco(n: Nat, k: Nat, r: Nat) -> Real:
    return (-1) ** r * factorial(r) * choose(n, r) * choose(k, r) / sqrt(factorial(n) * factorial(k))

def mom1(x: Real, a: Nat, b: Nat) -> Real:
    return factorial(a) / (1 + x) ** (a + 1) if a == b else 0

def mom2(x: Real, a: Nat, b: Nat, c: Nat, d: Nat) -> Real:
    return sum(choose(c, j) * choose(d, j) * factorial(j) / (1 + x) ** (j + 1) * (x / (1 + x)) ** (c - j + (d - j))
        * mom1(x / (1 + x), a + (c - j), b + (d - j)) for j in range(c + 1))

@table(20, 190, 20)
def lc(n: Nat, k: Nat, r: Nat) -> Real:
    return lco(n, k, r)

def tr1(x: Real, u: Nat, w: Nat, n: Nat, k: Nat, n2: Nat, k2: Nat) -> Real:
    return sum(lc(n, k, r) * lc(n2, k2, s) * mom1(x, n - r + (k2 - s) + u, k - r + (n2 - s) + w)
        for r in range(n + 1) for s in range(n2 + 1))

# Cosine modes of the box [-L, L] along the field.
def snc(x: Real) -> Real:
    return 1 if x == 0 else sin(x) / x

def csm(L: Real, c: Nat, q: Real) -> Real:
    return L * (-1) ** (c // 2) * (snc(q * L + c * pi / 2) + (-1) ** c * snc(q * L - c * pi / 2))

def kz(L: Real, c: Nat) -> Real:
    return c * (pi / (2 * L))

def nr(L: Real, a: Nat) -> Real:
    return 1 / sqrt(2 * L if a == 0 else L)

def gh(t: Real, b: Real, j: Nat) -> Real:
    return (real(1) if j == 0 else 2) * (b / (2 * t) / sqrt(pi) * exp(-(j * (b / (2 * t))) ** 2))

def sharp(L: Real, t: Real, c: Nat) -> Real:
    return sqrt(pi) / t * exp(-(kz(L, c) / (2 * t)) ** 2)

# Sums of Gaussians below and above 1 / r. The first 12 are the long-ranged ones.
def tt(s: Nat) -> Real: ...
def cl(s: Nat) -> Real: ...
def cu(s: Nat) -> Real: ...
def cu0() -> Real: ...
def mesh(i: Nat) -> Real: ...
def nmesh() -> Nat: ...
def bet() -> Real: ...
def Jw(s: Nat) -> Nat: ...

@table(59)
def tau(s: Nat) -> Real:
    return tt(s) ** 2 / 750

def zn(a: Nat) -> Real:
    return 0.28 * a - 1.26

def cellL(r: Real, R: Real, k: Nat) -> Real:
    return qm_below_poles(0, 0.9999996, 7, r, R, k) + sum(qm_below_gaussian(-cl(s), tt(s) ** 2, 7, r, R, k) for s in range(59))

def cellU(r: Real, R: Real, k: Nat) -> Real:
    return qm_below_poles(0.00000000125, -1.0000004, 7, r, R, k) + sum(qm_below_gaussian(cu(s), tt(s) ** 2, 7, r, R, k) for s in range(59))

def serr(t: Real) -> Real:
    return 17 * exp(-(t * 0.64) ** 2)

Enn = sum(16 / (0.28 * (a - b)) for a in range(10) for b in range(a))

assert all(0 < tt(s) and 0 < cl(s) for s in range(59))
assert all(2 <= tt(12 + s) and 0 < cu(12 + s) and cu(12 + s) <= 1.001 * cl(12 + s) for s in range(47))
assert 0 < nmesh() and mesh(0) == 0 and mesh(nmesh()) == 0 and 0 < bet()
assert all(-0.000000001 <= cellL(mesh(i), mesh(i + 1), 0) + sum(min(0, cellL(mesh(i), mesh(i + 1), k + 1)) for k in range(7)) for i in range(nmesh()))
assert all(-cu0() <= cellU(mesh(i), mesh(i + 1), 0) + sum(min(0, cellU(mesh(i), mesh(i + 1), k + 1)) for k in range(7)) for i in range(nmesh()))
assert all(bet() <= 2 * tt(s) and 2 * tt(s) * 5.5 <= Jw(s) * bet() and tt(s) * 20 + 5.5 <= tt(s) * (2 * pi / bet()) and abs(cu(s)) <= 3 for s in range(12))
assert all(cl(s) <= 50 for s in range(19))
assert 8 * exp(-5.5 ** 2) <= 0.000000000001
assert sum(cu(12 + s) * serr(tt(12 + s)) for s in range(47)) <= 0.0000001

# Modes of the long-ranged repulsion. Group g carries the angular momentum g // 2 and the parity g % 2.
def cnt(g: Nat) -> Nat: ...
def ai(g: Nat) -> Nat: ...
def ag(x: Nat) -> Nat: ...
def acoef(x: Nat, m: Nat, c: Nat) -> Real: ...
def cF(i: Nat) -> Real: ...
def muc() -> Real: ...
def cU() -> Real: ...
def nX() -> Nat: ...
def xm(i: Nat) -> Real: ...

@table(520, Jw(11))
def CW(c: Nat, j: Nat) -> Real:
    return csm(1.9, c, j * bet())

@table(12, Jw(11))
def ghw(s: Nat, j: Nat) -> Real:
    return gh(tt(s), bet(), j)

@table(6, 12, 5)
def wa(D: Nat, s: Nat, e: Nat) -> Real:
    return cl(s) * ((1 / 2 if D == 0 else 1) * (tau(s) ** (e + D) / factorial(e + D) * (tau(s) ** e / factorial(e))))

@table(6, 12, 5, 24)
def AT0(D: Nat, s: Nat, e: Nat, m: Nat) -> Real:
    return tr1(tau(s), e + D, e, 0, m + D, 0, m)

@table(ai(12), Jw(11), 24)
def AO1(x: Nat, j: Nat, m: Nat) -> Real:
    return sum(acoef(x, m, c) * CW(2 * c + ag(x) % 2, j) for c in range(46))

@table(ai(12), 12, 5, Jw(11))
def AO(x: Nat, s: Nat, e: Nat, j: Nat) -> Real:
    return sum(AT0(ag(x) // 2, s, e, m) * AO1(x, j, m) for m in range(24)) if j < Jw(s) else 0

@table(12, 5, Jw(11))
def gU(s: Nat, e: Nat, j: Nat) -> Real:
    return ((-4 * cu(s) if e == 0 else 0) * (ghw(s, j) * sum(cos(j * bet() * zn(a)) for a in range(10)))
        + sum(2 * cF(i) * (wa(0, s, e) * ghw(s, j) * AO(ai(0) + i, s, e, j)) for i in range(cnt(0))))

w0 = sum(cl(s) for s in range(12)) + 0.000000001
kap0 = w0 / 2 + 40 * cu0() + muc() + 0.00002

@table(2001, Jw(11))
def zcos(k: Nat, j: Nat) -> Real:
    return cos(j * bet() * ((k + 0.5) / 200))

@table(2001, 12, 5)
def zval(k: Nat, s: Nat, e: Nat) -> Real:
    return sum(gU(s, e, j) * zcos(k, j) for j in range(Jw(s)))

@table(12, 5)
def zlip(s: Nat, e: Nat) -> Real:
    return sum(abs(gU(s, e, j)) * (abs(j * bet()) * (1 / 400)) for j in range(Jw(s)))

@table(nX() + 1, 12, 5)
def Rlo(i: Nat, s: Nat, e: Nat) -> Real:
    return xm(i) ** e * exp(-tau(s) * xm(i + 1)) if i < nX() else 0

@table(nX() + 1, 12, 5)
def Rhi(i: Nat, s: Nat, e: Nat) -> Real:
    return xm(i + 1) ** e * exp(-tau(s) * xm(i)) if i < nX() else factorial(e) / (tau(s) / 2) ** e * exp(-(tau(s) / 2) * xm(i))

@table(nX() + 1, 2001)
def umid(i: Nat, k: Nat) -> Real:
    return sum(Rlo(i, s, e) * zval(k, s, e) for s in range(12) for e in range(5))

@table(nX() + 1, 2001)
def uerr(i: Nat, k: Nat) -> Real:
    return sum((Rhi(i, s, e) - Rlo(i, s, e)) * abs(zval(k, s, e)) + Rhi(i, s, e) * zlip(s, e) for s in range(12) for e in range(5))

assert all(all(psd(cnt(2 * D + p), lambda i, k: (real(1) if i == k else 0) - sum(
    wa(D, s, e) * ghw(s, j) * (AO(ai(2 * D + p) + i, s, e, j) * AO(ai(2 * D + p) + k, s, e, j))
    for s in range(12) for e in range(5) for j in range(Jw(s)))) for p in range(2)) for D in range(6))
assert xm(0) == 0 and all(0 <= xm(i) for i in range(nX() + 1))
assert all((k < 380 or 0 <= umid(i, k) - uerr(i, k) - kap0) and (380 < k or (abs(umid(i, k) - cU()) + uerr(i, k) <= 3.3
    and 0.5 - 4 * (exp(-0.06 * xm(i + 1)) if i < nX() else 0) <= umid(i, k) - uerr(i, k) - kap0)) for i in range(nX() + 1) for k in range(2001))
assert 40 * (cu0() + sum(max(cu(s), 0) * exp(-tt(s) ** 2 * 76) for s in range(12))) + muc() + 0.00002 <= 0

# The trial state: 40 occupied orbitals and 182 others, in sines of the box [-2.2, 2.2], with double excitations.
def om(p: Nat) -> Nat: ...
def op(p: Nat) -> Nat: ...
def oc(p: Nat) -> Nat: ...
def onl(p: Nat) -> Nat: ...
def onh(p: Nat) -> Nat: ...
def mnl(m: Nat) -> Nat: ...
def mnh(m: Nat) -> Nat: ...
def uw(g: Nat, s: Nat, a: Nat) -> Real: ...
def td(i: Nat, j: Nat, a: Nat, u: Nat) -> Real: ...
def osz(b: Nat) -> Nat: ...
def oi(b: Nat, r: Nat) -> Nat: ...
def oj(b: Nat, r: Nat) -> Nat: ...
def opos(i: Nat, j: Nat) -> Nat: ...

@table(26, 12, 12)
def uG(g: Nat, s: Nat, t: Nat) -> Real:
    return sum(uw(g, s, a) * uw(g, t, a) for a in range(432))

@table(26, 12, 12)
def uy(g: Nat, j: Nat, s: Nat) -> Real:
    return 2 * (uw(g, s, j) - sum(uy(g, j, t) * uG(g, s, t) for t in range(s))) / uG(g, s, s)

@table(222, 432)
def uH(p: Nat, a: Nat) -> Real:
    return (real(1) if oc(p) == a else 0) - sum(uy(2 * om(p) + op(p), oc(p), s) * uw(2 * om(p) + op(p), s, a) for s in range(12))

def Cu(p: Nat, n: Nat, a: Nat) -> Real:
    return uH(p, 72 * n + a // 2) if n < onl(p) and a < 2 * onh(p) and a % 2 == op(p) else 0

@table(222, 6, 440)
def Cs(p: Nat, e: Nat, k: Nat) -> Real:
    return sum(lc(n, n + om(p), n - e) * Cu(p, n, k - 1) * nr(2.2, 1) if e <= n else 0 for n in range(6)) if 0 < k else 0

@table(290, Jw(11))
def CWU(c: Nat, j: Nat) -> Real:
    return csm(2.2, c, j * bet())

@table(12, 290, Jw(11))
def GWU(s: Nat, c: Nat, j: Nat) -> Real:
    return ghw(s, j) * CWU(c, j)

@table(4 * mnh(0) + 2, 12, 4 * mnh(0) + 2)
def IU0(d: Nat, s: Nat, c: Nat) -> Real:
    return sum(GWU(s, c, j) * CWU(d, j) for j in range(Jw(s))) if c % 2 == d % 2 else 0

def IU(s: Nat, c: Nat, d: Nat) -> Real:
    return IU0(d, s, c)

@table(12 + mnl(0), 12 + mnl(0), 12 + mnl(0), 59)
def MU(a: Nat, b: Nat, d: Nat, s: Nat) -> Real:
    return cu(s) * mom2(tau(s), a, b, b + d - a, d)

@table(47, 290)
def SU(s: Nat, c: Nat) -> Real:
    return sharp(2.2, tt(12 + s), c) * (2 * 2.2 if c == 0 else 2.2)

@table(12 + mnl(0), 12 + mnl(0), 12 + mnl(0), 4 * mnh(0) + 2)
def KU(a: Nat, b: Nat, d: Nat, c: Nat) -> Real:
    return sum(MU(a, b, d, 12 + s) * SU(s, c) for s in range(47))

@table(12, 290)
def NU1(s: Nat, c: Nat) -> Real:
    return sum(ghw(s, j) * sum(cos(j * bet() * zn(a)) for a in range(10)) * CWU(c, j) for j in range(Jw(s))) if c % 2 == 0 else 0

@table(47, 290)
def NU2(s: Nat, c: Nat) -> Real:
    return sum(sharp(2.2, tt(12 + s), c) * cos(kz(2.2, c) * (zn(a) + 2.2)) for a in range(10))

@table(23, 23, 290)
def NU(a: Nat, b: Nat, c: Nat) -> Real:
    return sum(cl(s) * mom1(tau(s), a, b) * NU1(s, c) for s in range(12)) + sum(cl(12 + s) * mom1(tau(12 + s), a, b) * NU2(s, c) for s in range(47))

def ond(p: Nat, q: Nat) -> Nat:
    return onl(p) + onl(q) - 1

def onc(p: Nat, q: Nat) -> Nat:
    return onh(p) + onh(q) + 1

def okey(p: Nat, q: Nat) -> Nat:
    return 2 * (om(p) + om(q)) + (op(p) + op(q)) % 2

def vkey(a: Nat, b: Nat) -> Nat:
    return 2 * (a // 14 + b // 14) + (a + b) % 2

# The u-th partner of a charge (m, p) in block k.
def vm(k: Nat, m: Nat, p: Nat, u: Nat) -> Nat:
    return 2 * u + (14 * min(12, k // 2 - m) + (k + p) % 2)

@table(182, 7, 40, 40)
def tT(a: Nat, u: Nat, i: Nat, j: Nat) -> Real:
    b = vm(okey(i, j), a // 14, a, u)
    return td(i, j, a, u) - td(j, i, a, u) - td(i, j, b, a % 14 // 2) + td(j, i, b, a % 14 // 2)

def ta(a: Nat, b: Nat, i: Nat, j: Nat) -> Real:
    return tT(a, b % 14 // 2, i, j) if vkey(a, b) == okey(i, j) else 0

def Gv(a: Nat, b: Nat, c: Nat, d: Nat) -> Real:
    k = vkey(a, b)
    def term(i: Nat, j: Nat) -> Real:
        return tT(a, b % 14 // 2, i, j) * tT(c, d % 14 // 2, i, j)
    return sum(term(oi(k, r), oj(k, r)) for r in range(osz(k))) / 2 if vkey(c, d) == k else 0

def Go(i: Nat, j: Nat, k: Nat, l: Nat) -> Real:
    return sum(ta(a, vm(okey(i, j), a // 14, a, u), i, j) * ta(a, vm(okey(i, j), a // 14, a, u), k, l) for a in range(182) for u in range(7)) / 2

def Gx(a: Nat, i: Nat, b: Nat, j: Nat) -> Real:
    return sum(sum(tT(a, u, i, k) * tT(b, u, j, k) for u in range(7)) if a // 14 <= om(i) + om(k) and om(i) + om(k) <= a // 14 + 12 else 0
        for k in range(40)) if okey(j, 40 + a) == okey(i, 40 + b) else 0

@table(182, 182)
def gvv(a: Nat, b: Nat) -> Real:
    return (sum(Gx(a, k, b, k) for k in range(40)) + sum(Gv(a, c, b, c) for c in range(182))) / 3

@table(40, 40)
def goo(i: Nat, j: Nat) -> Real:
    return (sum(Go(i, k, j, k) for k in range(40)) + sum(Gx(c, i, c, j) for c in range(182))) / 3

nCI = 1 + (sum(goo(i, i) for i in range(40)) + sum(gvv(a, a) for a in range(182))) / 4

def hK(p: Nat, q: Nat) -> Real:
    return sum(Cu(p, n, a) * Cu(q, n, a) * (750 + (1500 * real(n) + kz(2.2, a + 1) ** 2 / 2)) for n in range(6) for a in range(144)) if om(p) == om(q) else 0

def cvU(p: Nat, e: Nat, q: Nat, f: Nat, c: Nat) -> Real:
    def term(a: Nat) -> Real:
        return Cs(q, f, a) * (Cs(p, e, a + c) + (Cs(p, e, a - c) if 0 < c and c <= a else 0) - (Cs(p, e, c - a) if a <= c else 0))
    return sum(term(2 * a + (op(q) + 1)) for a in range(onh(q))) / 2

def RU(p: Nat, q: Nat, d: Nat, c: Nat) -> Real:
    return sum(cvU(p, e, q, f, 2 * c + (op(p) + op(q)) % 2) if d == e + f else 0 for e in range(onl(p)) for f in range(onl(q))) if c < onc(p, q) else 0

def PU(p: Nat, r: Nat, d: Nat, c: Nat, s: Nat) -> Real:
    x = (op(p) + op(r)) % 2
    return sum(RU(p, r, d, h) * IU(s, 2 * h + x, 2 * c + x) for h in range(onc(p, r))) if d < ond(p, r) else 0

def WU(p: Nat, r: Nat, m: Nat, e: Nat, c: Nat) -> Real:
    m2 = om(p) + m - om(r)
    return sum(sum(MU(om(r) + d, om(p) + d, m + e, s) * PU(p, r, d, c, s) for s in range(12))
        + KU(om(r) + d, om(p) + d, m + e, 2 * c + (op(p) + op(r)) % 2) * RU(p, r, d, c)
        for d in range(ond(p, r))) if om(r) <= om(p) + m and m2 < 13 and e + 1 < mnl(m) + mnl(m2) and c <= mnh(m) + mnh(m2) else 0

def VU(p: Nat, q: Nat, r: Nat, s: Nat) -> Real:
    m = om(q)
    return sum(RU(q, s, e, c) * WU(p, r, m, e, c) for e in range(ond(q, s)) for c in range(onc(q, s))) if okey(p, q) == okey(r, s) else 0

def hU(p: Nat, q: Nat) -> Real:
    return hK(p, q) + -4 * (sum(RU(p, q, d, c) * NU(om(q) + d, om(p) + d, 2 * c + (op(p) + op(q)) % 2) for d in range(ond(p, q)) for c in range(onc(p, q))) if om(p) == om(q) else 0)

def ECI() -> Real:
    @table(40, 40, 2 * mnl(0) - 1, 2 * mnh(0) + 1)
    def RUa(p: Nat, q: Nat, d: Nat, c: Nat) -> Real:
        return RU(p, q, d, c)
    @table(40, 40, 2 * mnl(0) - 1, 2 * mnh(0) + 1, 12)
    def PUa(p: Nat, r: Nat, d: Nat, c: Nat, s: Nat) -> Real:
        x = (op(p) + op(r)) % 2
        return sum(RUa(p, r, d, h) * IU(s, 2 * h + x, 2 * c + x) for h in range(onc(p, r))) if d < ond(p, r) else 0
    @table(40, 40, 13, 2 * mnl(0) - 1, 2 * mnh(0) + 1)
    def WUa(p: Nat, r: Nat, m: Nat, e: Nat, c: Nat) -> Real:
        m2 = om(p) + m - om(r)
        return sum(sum(MU(om(r) + d, om(p) + d, m + e, s) * PUa(p, r, d, c, s) for s in range(12))
            + KU(om(r) + d, om(p) + d, m + e, 2 * c + (op(p) + op(r)) % 2) * RUa(p, r, d, c)
            for d in range(ond(p, r))) if om(r) <= om(p) + m and m2 < 13 and e + 1 < mnl(m) + mnl(m2) and c <= mnh(m) + mnh(m2) else 0
    @table(40, 182, mnl(0), mnh(0) + onh(40) + 1)
    def RUb(p: Nat, q: Nat, d: Nat, c: Nat) -> Real:
        return RU(p, 40 + q, d, c)
    @table(40, 182, mnl(0), mnh(0) + onh(40) + 1, 12)
    def PUb(p: Nat, r: Nat, d: Nat, c: Nat, s: Nat) -> Real:
        x = (op(p) + op(40 + r)) % 2
        return sum(RUb(p, r, d, h) * IU(s, 2 * h + x, 2 * c + x) for h in range(onc(p, 40 + r))) if d < ond(p, 40 + r) else 0
    @table(40, 182, 13, mnl(0), mnh(0) + onh(40) + 1)
    def WUb(p: Nat, r: Nat, m: Nat, e: Nat, c: Nat) -> Real:
        m2 = om(p) + m - om(40 + r)
        return sum(sum(MU(om(40 + r) + d, om(p) + d, m + e, s) * PUb(p, r, d, c, s) for s in range(12))
            + KU(om(40 + r) + d, om(p) + d, m + e, 2 * c + (op(p) + op(40 + r)) % 2) * RUb(p, r, d, c)
            for d in range(ond(p, 40 + r))) if om(40 + r) <= om(p) + m and m2 < 13 and e + 1 < mnl(m) + mnl(m2) and c <= mnh(m) + mnh(m2) else 0
    @table(182, 182, 1, 2 * onh(40) + 1)
    def RUc(p: Nat, q: Nat, d: Nat, c: Nat) -> Real:
        return RU(40 + p, 40 + q, d, c)
    @table(182, 182, 1, 2 * onh(40) + 1, 12)
    def PUc(p: Nat, r: Nat, d: Nat, c: Nat, s: Nat) -> Real:
        x = (op(40 + p) + op(40 + r)) % 2
        return sum(RUc(p, r, d, h) * IU(s, 2 * h + x, 2 * c + x) for h in range(onc(40 + p, 40 + r))) if d < ond(40 + p, 40 + r) else 0
    @table(182, 182, 13, 1, 2 * onh(40) + 1)
    def WUc(p: Nat, r: Nat, m: Nat, e: Nat, c: Nat) -> Real:
        m2 = om(40 + p) + m - om(40 + r)
        return sum(sum(MU(om(40 + r) + d, om(40 + p) + d, m + e, s) * PUc(p, r, d, c, s) for s in range(12))
            + KU(om(40 + r) + d, om(40 + p) + d, m + e, 2 * c + (op(40 + p) + op(40 + r)) % 2) * RUc(p, r, d, c)
            for d in range(ond(40 + p, 40 + r))) if om(40 + r) <= om(40 + p) + m and m2 < 13 and e + 1 < mnl(m) + mnl(m2) and c <= mnh(m) + mnh(m2) else 0
    @table(182, 40, mnl(0), mnh(0) + onh(40) + 1)
    def RUd(p: Nat, q: Nat, d: Nat, c: Nat) -> Real:
        return RU(40 + p, q, d, c)
    def VUaa(p: Nat, q: Nat, r: Nat, s: Nat) -> Real:
        m = om(q)
        return sum(RUa(q, s, e, c) * WUa(p, r, m, e, c) for e in range(ond(q, s)) for c in range(onc(q, s))) if okey(p, q) == okey(r, s) else 0
    def VUac(p: Nat, q: Nat, r: Nat, s: Nat) -> Real:
        m = om(40 + q)
        return sum(RUc(q, s, e, c) * WUa(p, r, m, e, c) for e in range(ond(40 + q, 40 + s)) for c in range(onc(40 + q, 40 + s))) if okey(p, 40 + q) == okey(r, 40 + s) else 0
    def VUbb(p: Nat, q: Nat, r: Nat, s: Nat) -> Real:
        m = om(q)
        return sum(RUb(q, s, e, c) * WUb(p, r, m, e, c) for e in range(ond(q, 40 + s)) for c in range(onc(q, 40 + s))) if okey(p, q) == okey(40 + r, 40 + s) else 0
    def VUbd(p: Nat, q: Nat, r: Nat, s: Nat) -> Real:
        m = om(40 + q)
        return sum(RUd(q, s, e, c) * WUb(p, r, m, e, c) for e in range(ond(40 + q, s)) for c in range(onc(40 + q, s))) if okey(p, 40 + q) == okey(40 + r, s) else 0
    def VUcc(p: Nat, q: Nat, r: Nat, s: Nat) -> Real:
        m = om(40 + q)
        return sum(RUc(q, s, e, c) * WUc(p, r, m, e, c) for e in range(ond(40 + q, 40 + s)) for c in range(onc(40 + q, 40 + s))) if okey(40 + p, 40 + q) == okey(40 + r, 40 + s) else 0
    def lad(a: Nat, b: Nat, c: Nat, d: Nat) -> Real:
        return (real(1) if a == c else 2) * (VUcc(a, b, c, d) * Gv(a, b, c, d))
    def rng(i: Nat, a: Nat, j: Nat, b: Nat) -> Real:
        return (VUac(i, a, j, b) - VUbd(i, a, b, j)) * Gx(a, j, b, i)
    def lnk(i: Nat, j: Nat, a: Nat, b: Nat) -> Real:
        return VUbb(i, j, a, b) * ta(a, b, i, j)
    return ((sum(hU(i, i) for i in range(40)) + sum(VUaa(k, i, k, i) - VUaa(k, i, i, k) for k in range(40) for i in range(40)) / 2) * nCI
        + sum((hU(40 + a, 40 + b) + sum(VUac(k, a, k, b) - VUbd(k, a, b, k) for k in range(40))) * gvv(a, b) for a in range(182) for b in range(182))
        - sum((hU(i, j) + sum(VUaa(k, i, k, j) - VUaa(k, i, j, k) for k in range(40))) * goo(i, j) for i in range(40) for j in range(40))
        + sum(lad(a, b, c, vm(vkey(a, b), c // 14, c, u)) for a in range(182) for b in range(182) for c in range(a + 1) for u in range(7)) / 2
        + sum(VUaa(i, j, k, l) * Go(i, j, k, l) if okey(i, j) == okey(k, l) else 0 for i in range(40) for j in range(40) for k in range(40) for l in range(40)) / 2
        - sum(lnk(i, j, a, vm(okey(i, j), a // 14, a, u)) for i in range(40) for j in range(40) for a in range(182) for u in range(7))
        - sum(rng(i, a, j, vm(okey(i, 40 + a), om(j), op(j), u)) for i in range(40) for a in range(182) for j in range(40) for u in range(7)))

UBval = Enn - 30000 + (ECI() / nCI + 780 * cu0() + 0.001) / 0.9999996

assert all(om(p) < 13 and op(p) < 2 and oc(p) < 432 and onl(p) <= mnl(om(p)) and onh(p) <= mnh(om(p)) and onl(p) <= 6 and onh(p) <= 72 for p in range(222))
assert all(p == q or om(p) != om(q) or op(p) != op(q) or oc(p) != oc(q) for p in range(222) for q in range(222))
assert all((n < onl(p) and h < onh(p)) or uH(p, 72 * n + h) == 0 for p in range(222) for n in range(6) for h in range(72))
assert all(om(40 + a) == a // 14 and op(40 + a) == a % 2 for a in range(182))
assert all(oi(b, r) < 40 and oj(b, r) < 40 and okey(oi(b, r), oj(b, r)) == b and opos(oi(b, r), oj(b, r)) == r for b in range(50) for r in range(osz(b)))
assert all(opos(i, j) < osz(okey(i, j)) and oi(okey(i, j), opos(i, j)) == i and oj(okey(i, j), opos(i, j)) == j for i in range(40) for j in range(40))
assert all(ta(a, b, i, j) == -ta(b, a, i, j) and ta(a, b, i, j) == -ta(a, b, j, i) for a in range(182) for b in range(182) for i in range(40) for j in range(40))
assert all(abs(cl(12 + s)) <= cu(12 + s) for s in range(47))

# Orbital p < 2024 lies in the lowest Landau level, with angular momentum p // 46 and parity p % 2.
def hw(g: Nat, s: Nat, a: Nat) -> Real: ...
def dD(m: Nat, c: Nat, n: Nat, a: Nat) -> Real: ...
def bd(n: Nat, k: Nat) -> Real: ...
def eta() -> Real: ...

def sec(p: Nat) -> Nat:
    return 2 * (p // 46) + p % 2

def blk(p: Nat, q: Nat) -> Nat:
    return 2 * (p // 46 + q // 46) + (p + q) % 2

@table(88, 23, 23)
def hG(g: Nat, s: Nat, t: Nat) -> Real:
    return sum(hw(g, s, a) * hw(g, t, a) for a in range(23))

@table(88, 23, 23)
def hy(g: Nat, j: Nat, s: Nat) -> Real:
    return 2 * (hw(g, s, j) - sum(hy(g, j, t) * hG(g, s, t) for t in range(s))) / hG(g, s, s)

@table(88, 23, 23)
def hH(g: Nat, j: Nat, a: Nat) -> Real:
    return (real(1) if j == a else 0) - sum(hy(g, j, s) * hw(g, s, a) for s in range(23))

@table(2024, 260)
def Cf(p: Nat, a: Nat) -> Real:
    return hH(sec(p), p % 46 // 2, a // 2) if a < 46 and a % 2 == p % 2 else 0

@table(300)
def nrm(a: Nat) -> Real:
    return nr(1.9, a)

# The parts of the occupied orbitals outside those 2024.
def Df(p: Nat, n: Nat, a: Nat) -> Real:
    return dD(p // 46, p % 46, n, a // 2) if p // 46 < 4 and p % 46 < 10 and n < 6 and a < 160 and a % 2 == p % 2 and (0 < n or 46 <= a) else 0

# The energy that a state outside the 2024 lends to the pairs.
def bud(n: Nat, k: Nat) -> Real:
    return 3000 if 3 <= n else 0 if n == 0 and 44 <= k else max(1, bd(n, min(k, 44)))

def budJ(n: Nat, k: Nat, a: Nat) -> Real:
    return 0 if n == 0 and a < 46 else bud(n, k)

@table(184, 184)
def DD(p: Nat, q: Nat) -> Real:
    return sum(Df(p, n, a) * (budJ(n, n + p // 46, a) * Df(q, n, a)) for n in range(6) for a in range(160)) if p // 46 == q // 46 else 0

assert 0 < eta()
assert psd(184, lambda p, q: (22 * eta() if p == q else 0) - DD(p, q))

# The short-ranged repulsion, applied to the source pairs. Row w is the pair ri(w), rj(w), with the weight yr(w).
def bet2() -> Real: ...
def Jv(t: Nat) -> Nat: ...
def nS() -> Nat: ...
def so(s: Nat) -> Nat: ...
def sx(p: Nat) -> Nat: ...
def nRow() -> Nat: ...
def ri(w: Nat) -> Nat: ...
def rj(w: Nat) -> Nat: ...
def yr(w: Nat) -> Real: ...
def ur(w: Nat) -> Nat: ...
def nU() -> Nat: ...
def nMi() -> Nat: ...
def uj(x: Nat) -> Nat: ...
def um(x: Nat) -> Nat: ...

assert 0 < bet2()
assert all(0 < Jv(t) and bet2() <= 2 * tt(12 + t) and 2 * tt(12 + t) * 5.5 <= Jv(t) * bet2() and tt(12 + t) * 3.8 + 5.5 <= tt(12 + t) * (2 * pi / bet2()) for t in range(7))

@table(nRow())
def rb(w: Nat) -> Nat:
    return blk(ri(w), rj(w))

@table(7, 3 * Jv(6))
def gv(t: Nat, j: Nat) -> Real:
    return gh(tt(12 + t), bet2(), j) + (0.000000000001 if j == 0 else 0) if j < Jv(t) else 0

@table(7, 7, 2 * Jv(6))
def gv2(t: Nat, u: Nat, c: Nat) -> Real:
    return sum(gv(t, a) * ((gv(u, a + c) + (gv(u, a - c) if 0 < c and c <= a else 0) + (gv(u, c - a) if a <= c else 0)) / 2) for a in range(Jv(t)))

@table(206, 2 * Jv(6))
def CV(c: Nat, j: Nat) -> Real:
    return csm(1.9, c, j * bet2())

@table(7, 206, 92)
def Iv(t: Nat, c: Nat, d: Nat) -> Real:
    return sum(gv(t, j) * CV(c, j) * CV(d, j) for j in range(Jv(t))) if c % 2 == d % 2 else 0

@table(92, 92, 7, 7)
def Iv2(c: Nat, d: Nat, t: Nat, u: Nat) -> Real:
    return sum(gv2(t, u, j) * CV(c, j) * CV(d, j) for j in range(Jv(t) + Jv(u))) if c % 2 == d % 2 else 0

@table(2024, 140)
def Cn(p: Nat, a: Nat) -> Real:
    return Cf(p, a) * nrm(a)

@table(184, 6, 260)
def Dn(p: Nat, n: Nat, a: Nat) -> Real:
    return Df(p, n, a) * nrm(a)

@table(1518, nS(), 46)
def rho(k: Nat, s: Nat, h: Nat) -> Real:
    i = so(s)
    c = 2 * h + (k + i) % 2
    def term(a: Nat) -> Real:
        return Cn(i, a) * (Cn(k, a + c) + (Cn(k, a - c) if 0 < c and c <= a else 0) + (Cn(k, c - a) if a <= c else 0))
    return sum(term(2 * a + i % 2) for a in range(23)) / 2

@table(4, 10, 6, nS(), 103)
def rhD(m: Nat, e: Nat, n: Nat, s: Nat, h: Nat) -> Real:
    i = so(s)
    k = 46 * m + e
    c = 2 * h + (k + i) % 2
    def term(a: Nat) -> Real:
        return Cn(i, a) * (Dn(k, n, a + c) + (Dn(k, n, a - c) if 0 < c and c <= a else 0) + (Dn(k, n, c - a) if a <= c else 0))
    return sum(term(2 * a + i % 2) for a in range(23)) / 2

def tq(x: Real, n: Nat, k: Nat, mi: Nat, n2: Nat, k2: Nat, mj: Nat) -> Real:
    return sum(lc(n, k, r) * lc(0, mi, 0) * sum(lc(n2, k2, s) * lc(0, mj, 0) * mom2(x, n - r + mi, k - r, n2 - s + mj, k2 - s)
        for s in range(n2 + 1)) for r in range(n + 1))

@table(7, 31, 37, 31)
def m2A(t: Nat, c: Nat, d: Nat, j: Nat) -> Real:
    return choose(c, j) * choose(d, j) * factorial(j) / (1 + tau(12 + t)) ** (j + 1) * (tau(12 + t) / (1 + tau(12 + t))) ** (c - j + (d - j))

@table(7, 62, 74)
def m2B(t: Nat, a: Nat, b: Nat) -> Real:
    return mom1(tau(12 + t) / (1 + tau(12 + t)), a, b)

def m2f(t: Nat, a: Nat, b: Nat, c: Nat, d: Nat) -> Real:
    return sum(m2A(t, c, d, j) * m2B(t, a + (c - j), b + (d - j)) for j in range(c + 1))

def tqf(t: Nat, n: Nat, k: Nat, mi: Nat, n2: Nat, k2: Nat, mj: Nat) -> Real:
    return sum(lc(n, k, r) * lc(0, mi, 0) * sum(lc(n2, k2, s) * lc(0, mj, 0) * m2f(t, n - r + mi, k - r, n2 - s + mj, k2 - s)
        for s in range(n2 + 1)) for r in range(n + 1))

@table(7, 29, 29, 3, 3, 37)
def TT(t: Nat, mi: Nat, mj: Nat, n: Nat, n2: Nat, k: Nat) -> Real:
    return tqf(t, n, k, mi, n2, mi + mj + n + n2 - k, mj) if k <= mi + mj + n + n2 and mi + mj <= 32 else 0

@table(4, 29, 29, 6, 7)
def TD(m: Nat, mi: Nat, mj: Nat, n: Nat, t: Nat) -> Real:
    return cl(12 + t) * tq(tau(12 + t), n, n + m, mi, 0, mi + mj - m, mj)

@table(nMi(), 29, 33, 2, 46, 46)
def KK(mi: Nat, mj: Nat, mk: Nat, p: Nat, c: Nat, d: Nat) -> Real:
    return sum(cl(12 + t) * TT(t, mi, mj, 0, 0, mk) * Iv(t, 2 * c + p, 2 * d + p) for t in range(7)) if mk <= mi + mj and mi <= mj else 0

@table(nU(), 1518, 46)
def UU(x: Nat, l: Nat, c: Nat) -> Real:
    mi = um(x)
    s = uj(x)
    mj = so(s) // 46
    mk = mi + mj - l // 46
    p = (l + so(s)) % 2
    return sum(rho(l, s, d) * KK(mi, mj, mk, p, c, d) for d in range(46)) if l // 46 <= mi + mj else 0

def Vd(w: Nat, k: Nat, l: Nat) -> Real:
    s = sx(ri(w))
    x = ur(w)
    return sum(rho(k, s, c) * UU(x, l, c) for c in range(46))

def Au(w: Nat, k: Nat, l: Nat) -> Real:
    return yr(w) * (Vd(w, k, l) - Vd(w, l, k)) if blk(k, l) == rb(w) else 0

@table(4, 10, 6, nS(), 7, 46)
def PD(m: Nat, e: Nat, n: Nat, s: Nat, t: Nat, d: Nat) -> Real:
    p = (46 * m + e + so(s)) % 2
    return sum(rhD(m, e, n, s, c) * Iv(t, 2 * c + p, 2 * d + p) for c in range(103))

@table(4, 10, nS(), 29, 46)
def UD(m: Nat, e: Nat, s: Nat, mj: Nat, d: Nat) -> Real:
    return sum(TD(m, so(s) // 46, mj, n, t) * PD(m, e, n, s, t, d) for n in range(6) for t in range(7))

def VDd(k: Nat, l: Nat, i: Nat, j: Nat) -> Real:
    return sum(rho(l, sx(j), d) * UD(k // 46, k % 46, sx(i), j // 46, d) for d in range(46))

# The u-th partner of orbital l in block b.
def mate(b: Nat, l: Nat, u: Nat) -> Nat:
    return 2 * u + (46 * (b // 2 - l // 46) + (b + l) % 2)

@table(nRow(), 4, 10, 23)
def ADt(w: Nat, m: Nat, e: Nat, u: Nat) -> Real:
    k = 46 * m + e
    l = mate(rb(w), k, u)
    return yr(w) * (VDd(k, l, ri(w), rj(w)) - VDd(k, l, rj(w), ri(w)))

def AD(w: Nat, k: Nat, l: Nat) -> Real:
    return ADt(w, k // 46, k % 46, l % 46 // 2) if k // 46 < 4 and k % 46 < 10 and blk(k, l) == rb(w) else 0

# The square of the repulsion, weighted by the inverse of the energy that the final states lend.
@table(3, 48, 3, 48)
def wtf(n: Nat, k: Nat, n2: Nat, k2: Nat) -> Real:
    return 39 * (1 + eta()) / min(3000, max(1, min(bud(n, k), bud(n2, k2)) if n == 0 and n2 == 0 else (0 if n == 0 else bud(n, k)) + (0 if n2 == 0 else bud(n2, k2))))

winf = 39 * (1 + eta()) / 3000

@table(nMi(), 29, 29, 7, 7)
def CT(mi: Nat, mj: Nat, m2: Nat, t: Nat, u: Nat) -> Real:
    m3 = mi + mj - m2
    return cl(12 + t) * cl(12 + u) * (winf * tq(tau(12 + t) + tau(12 + u), 0, mi, m2, 0, mj, m3)
        + sum((wtf(n, k, n2, mi + mj + n + n2 - k) - winf) * (TT(t, mi, mj, n, n2, k) * TT(u, m2, m3, n, n2, k))
            for n in range(3) for k in range(37) for n2 in range(3))) if m2 <= mi + mj and m3 < 29 and mi <= mj else 0

@table(nMi(), 29, 29, 2, 46, 46)
def KC(mi: Nat, mj: Nat, m2: Nat, p: Nat, c: Nat, d: Nat) -> Real:
    return sum(CT(mi, mj, m2, t, u) * Iv2(2 * c + p, 2 * d + p, t, u) for t in range(7) for u in range(7)) if m2 <= mi + mj and mi + mj - m2 < 29 and mi <= mj else 0

@table(nU(), nS(), 46)
def UC(x: Nat, s: Nat, c: Nat) -> Real:
    j = so(uj(x))
    m2 = um(x) + j // 46 - so(s) // 46
    return sum(rho(j, s, d) * KC(um(x), j // 46, m2, (j + so(s)) % 2, c, d) for d in range(46)) if m2 < 29 and so(s) // 46 <= um(x) + j // 46 else 0

def Cd(w: Nat, i: Nat, j: Nat) -> Real:
    return sum(rho(ri(w), sx(i), c) * UC(ur(w), sx(j), c) for c in range(46))

def CL(w: Nat, v: Nat) -> Real:
    return yr(w) * yr(v) * (Cd(w, ri(v), rj(v)) - Cd(w, rj(v), ri(v)))

# One electron. Sector g has the angular momentum g // 2 - 2 and the parity g % 2, and keeps nl(g) Landau levels and nh(g) cosines.
def nl(g: Nat) -> Nat: ...
def nh(g: Nat) -> Nat: ...

@table(47, 260)
def PS(s: Nat, c: Nat) -> Real:
    return sharp(1.9, tt(12 + s), 2 * c) * sum(cos(kz(1.9, 2 * c) * (zn(a) + 1.9)) for a in range(10))

def gwt(t: Real, u: Real, x: Real, y: Real) -> Real:
    return exp(-(t ** 2 * u ** 2 / (t ** 2 + u ** 2) * (x - y) ** 2))

def gct(t: Real, u: Real, x: Real, y: Real) -> Real:
    return (t ** 2 * x + u ** 2 * y) / (t ** 2 + u ** 2)

def t2(s: Nat, u: Nat) -> Real:
    return sqrt(tt(12 + s) ** 2 + tt(12 + u) ** 2)

@table(47, 47, 10, 10)
def gw2(s: Nat, u: Nat, a: Nat, b: Nat) -> Real:
    return gwt(tt(12 + s), tt(12 + u), zn(a), zn(b))

@table(47, 47, 10, 10)
def gc2(s: Nat, u: Nat, a: Nat, b: Nat) -> Real:
    return gct(tt(12 + s), tt(12 + u), zn(a), zn(b))

@table(260, 47, 47)
def P2(c: Nat, s: Nat, u: Nat) -> Real:
    k = kz(1.9, 2 * c)
    return sharp(1.9, t2(s, u), 2 * c) * sum(gw2(s, u, a, b) * cos(k * (gc2(s, u, a, b) + 1.9)) for a in range(10) for b in range(10))

@table(12, 5, 260)
def PM(s: Nat, e: Nat, c: Nat) -> Real:
    return sum(gU(s, e, j) * CW(2 * c, j) for j in range(Jw(s)))

@table(120, 47, 47)
def M2(a: Nat, s: Nat, u: Nat) -> Real:
    return cu(12 + s) * cu(12 + u) * mom1(tau(12 + s) + tau(12 + u), a, a)

@table(120, 3, 260)
def QQ(a: Nat, k: Nat, c: Nat) -> Real:
    return (sum(cu(12 + s) * mom1(tau(12 + s), a, a) * PS(s, c) for s in range(47)) if k == 0
        else sum(mom1(tau(s), a + e, a + e) * PM(s, e, c) for s in range(12) for e in range(5)) if k == 1
        else sum(M2(a, s, u) * P2(c, s, u) for s in range(47) for u in range(47)))

def MM(k: Nat, n: Nat, h: Nat, n2: Nat, h2: Nat, c: Nat) -> Real:
    return sum(lc(n, h, r) * lc(n2, h2, s) * (QQ(n - r + (h2 - s), k, c) if n - r + (h2 - s) == h - r + (n2 - s) else 0) for r in range(n + 1) for s in range(n2 + 1))

@table(3, 4, 15, 15, 260)
def MA(k: Nat, m: Nat, i: Nat, j: Nat, c: Nat) -> Real:
    return MM(k, 2 - m + i, m - 2 + i, 2 - m + j, m - 2 + j, c)

@table(3, 112, 4, 4, 134)
def MB(k: Nat, m: Nat, i: Nat, j: Nat, c: Nat) -> Real:
    return MM(k, 2 - m + i, m - 2 + i, 2 - m + j, m - 2 + j, c)

def MC(k: Nat, m: Nat, i: Nat, j: Nat, c: Nat) -> Real:
    return MA(k, m, i, j, c) if m < 4 else MB(k, m, i, j, c)

def ba(g: Nat, r: Nat) -> Nat:
    return 2 * (r % nh(g)) + g % 2

def Uk(k: Nat, g: Nat, r: Nat, t: Nat) -> Real:
    a = ba(g, r)
    b = ba(g, t)
    return nrm(a) * nrm(b) * ((MC(k, g // 2, r // nh(g), t // nh(g), (a - b + (b - a)) // 2) + MC(k, g // 2, r // nh(g), t // nh(g), (a + b) // 2)) / 2)

assert all(23 <= nh(g) and nh(g) <= 130 and 1 <= nl(g) and nl(g) <= 15 for g in range(224))
assert sum(cu(12 + s) * cu(12 + u) * (100 * serr(t2(s, u))) for s in range(47) for u in range(47)) <= 0.0000001
assert 11 * (sum(40 * cu(12 + s) * (1 / (1 + tau(12 + s)) ** 111) for s in range(47)) + 4 * (1 / (1 + 0.06) ** 111) + 0.00002) <= 0.49

# The active orbitals come first in each sector. Their pairs are listed in blocks, starting with the source pairs.
def nP(g: Nat) -> Nat: ...
def nR(m: Nat) -> Nat: ...
def fR(p: Nat) -> Nat: ...
def s1(k: Nat) -> Real: ...
def s2(k: Nat) -> Real: ...
def phd(i: Nat, u: Nat) -> Real: ...
def pc(b: Nat) -> Nat: ...
def ro(b: Nat) -> Nat: ...
def spos(p: Nat, q: Nat) -> Nat: ...

assert all(ri(ro(b) + r) < 2024 and rj(ro(b) + r) < 2024 and blk(ri(ro(b) + r), rj(ro(b) + r)) == b and spos(ri(ro(b) + r), rj(ro(b) + r)) == r + 1
    for b in range(176) for r in range(pc(b)))
assert all(spos(p, q) == 0 or (blk(p, q) < 176 and spos(p, q) <= pc(blk(p, q)) and ri(ro(blk(p, q)) + (spos(p, q) - 1)) == p and rj(ro(blk(p, q)) + (spos(p, q) - 1)) == q)
    for p in range(2024) for q in range(2024))
assert all(ro(b) + pc(b) <= nRow() for b in range(176))
assert all((so(sx(ri(w))) == ri(w) and so(sx(rj(w))) == rj(w) and uj(ur(w)) == sx(rj(w)) and um(ur(w)) == ri(w) // 46 and ri(w) // 46 <= rj(w) // 46
    and rj(w) < 1334 and rb(w) < 66 and sx(ri(w)) < nS() and sx(rj(w)) < nS()) and spos(rj(w), ri(w)) == 0
    and ri(w) % 46 // 2 < nP(sec(ri(w))) and rj(w) % 46 // 2 < nP(sec(rj(w))) for w in range(nRow()))
assert all(so(s) < 2024 and sx(so(s)) == s for s in range(nS()))
assert all(nP(g) <= 10 for g in range(88)) and all(nR(m) <= 13 for m in range(44))
assert all(k % 46 // 2 < nP(sec(k)) or (fR(k) == 0 and 0 < s1(k) and 0 < s2(k)) for k in range(2024))

@table(2024, 2024)
def ring(k: Nat, l: Nat) -> Nat:
    return 1 if fR(l) != 0 and nP(sec(k)) <= k % 46 // 2 and k % 46 // 2 < nP(sec(k)) + nR(l // 46) else 0

def g1(k: Nat, l: Nat) -> Real:
    return 1 / s1(k) if ring(k, l) != 0 else 0

@table(2024, 2024)
def g2(k: Nat, l: Nat) -> Real:
    return s2(k) / (s2(k) ** 2 + (0 if l % 46 // 2 < nP(sec(l)) else s2(l) ** 2)) if not k % 46 // 2 < nP(sec(k)) and ring(k, l) == 0 else 0

def lw0(k: Nat, l: Nat) -> Real:
    return g1(k, l) ** 2 + g2(k, l) ** 2 - wtf(0, k // 46, 0, l // 46) / 2

@table(66, 782, 23)
def lw(b: Nat, l: Nat, u: Nat) -> Real:
    return (1 if 2 * (l // 46) < b // 2 else 1 / 2) * (lw0(mate(b, l, u), l) + lw0(l, mate(b, l, u))) if l // 46 <= b // 4 else 1

@table(66, 782, 23)
def lsc(b: Nat, l: Nat, u: Nat) -> Real:
    return sqrt(abs(lw(b, l, u)))

@table(66, 782, 23)
def lsg(b: Nat, l: Nat, u: Nat) -> Nat:
    return 1 if 0 < lw(b, l, u) else 0

assert all(0 < lsc(b, l, u) for b in range(66) for l in range(782) for u in range(23))

def Ap(w: Nat, k: Nat, l: Nat) -> Real:
    return Au(w, k, l) + (AD(w, k, l) - AD(w, l, k))

@table(nRow(), 782, 23)
def AS(w: Nat, l: Nat, u: Nat) -> Real:
    return Ap(w, mate(rb(w), l, u), l) * lsc(rb(w), l, u) if l // 46 <= rb(w) // 4 else 0

def Ladder(b: Nat, w: Nat, v: Nat) -> Real:
    return sum(AS(w, l, u) * AS(v, l, u) if lsg(b, l, u) == 0 else -(AS(w, l, u) * AS(v, l, u)) for l in range(46 * (b // 4 + 1)) for u in range(23))

def AL(w: Nat, k: Nat, l: Nat) -> Real:
    return (AS(w, l, k % 46 // 2) / lsc(rb(w), l, k % 46 // 2) if l // 46 <= k // 46 else -(AS(w, k, l % 46 // 2) / lsc(rb(w), k, l % 46 // 2))) if blk(k, l) == rb(w) else 0

def Xdot(b: Nat, l: Nat, u: Nat, l2: Nat, u2: Nat) -> Real:
    o = ro(b)
    return sum(AS(o + r, l, u) * AS(o + r, l2, u2) for r in range(pc(b))) / (lsc(b, l, u) * lsc(b, l2, u2))

def Xc(l: Nat, m: Nat) -> Real:
    return sum((79 * (g2(k, l) * g2(k, m)) - g1(k, l) * g1(k, m))
        * (Xdot(blk(k, l), l, k % 46 // 2, m, k % 46 // 2) if l // 46 <= k // 46 else Xdot(blk(k, l), k, l % 46 // 2, k, m % 46 // 2))
        if pc(blk(k, l)) != 0 and not k % 46 // 2 < nP(sec(k)) else 0 for k in range(2024)) if sec(l) == sec(m) else 0

@table(nRow(), 4, 10, 23)
def AW(w: Nat, m: Nat, e: Nat, u: Nat) -> Real:
    k = 46 * m + e
    l = mate(rb(w), k, u)
    return wtf(0, k // 46, 0, l // 46) * (2 * AL(w, k, l) - (AD(w, k, l) - AD(w, l, k)))

def Corr(w: Nat, v: Nat) -> Real:
    return sum(ADt(w, m, e, u) * AW(v, m, e, u) for m in range(4) for e in range(10) for u in range(23))

def Ah(k: Nat, l: Nat, i: Nat, j: Nat) -> Real:
    return 0 if spos(i, j) == 0 else AL(ro(blk(i, j)) + (spos(i, j) - 1), k, l)

def At(k: Nat, l: Nat, i: Nat, j: Nat) -> Real:
    return Ah(k, l, i, j) - Ah(k, l, j, i)

def phi(k: Nat, i: Nat) -> Real:
    return phd(i, k % 46 // 2) if sec(k) == sec(i) else 0

def PT(j: Nat, l: Nat) -> Real:
    def term(i: Nat, k: Nat) -> Real:
        return phi(k, i) * (g1(k, l) * At(k, l, i, j))
    return sum(term(i, 2 * u + (46 * (i // 46) + i % 2)) for i in range(2024) for u in range(23)) if fR(l) != 0 and sec(j) == sec(l) else 0

@table(2024, 2024)
def srw(j: Nat, i: Nat) -> Nat:
    return ro(blk(i, j)) + spos(i, j) if spos(i, j) != 0 else ro(blk(j, i)) + spos(j, i) if spos(j, i) != 0 else 0

def nL() -> Nat: ...
def lo(x: Nat) -> Nat: ...
assert all(fR(l) == 0 or lo(fR(l)) == l for l in range(2024))

@table(nL(), nRow(), 13)
def tR(x: Nat, w: Nat, u: Nat) -> Real:
    l = lo(x)
    k = 2 * u + mate(rb(w), l, nP(sec(mate(rb(w), l, 0))))
    return g1(k, l) * AL(w, k, l)

def RGi(i: Nat, j: Nat, l: Nat, j2: Nat, l2: Nat) -> Real:
    w = srw(j, i) - 1
    v = srw(j2, i) - 1
    x = fR(l)
    y = fR(l2)
    z = sum(tR(x, w, u) * tR(y, v, u) for u in range(min(nR(l // 46), nR(l2 // 46))))
    return z if min(spos(i, j), 1) == min(spos(i, j2), 1) else -z

def RG(j: Nat, l: Nat, j2: Nat, l2: Nat) -> Real:
    return sum(RGi(so(s), j, l, j2, l2) if srw(j, so(s)) != 0 and srw(j2, so(s)) != 0 and l // 46 <= so(s) // 46 + j // 46 else 0
        for s in range(nS())) if fR(l) != 0 and fR(l2) != 0 and sx(j) < nS() and sx(j2) < nS() and blk(l, j2) == blk(l2, j) else 0

# The two longest sums, in whole numbers. The rounding errors are bounded in Lean.
def nbj(j: Nat) -> Nat: ...

def root16(x: Real) -> Real:
    return sqrt(sqrt(sqrt(sqrt(x))))

eL = root16(sum(sum(AS(w, l, u) * AS(w, l, u) for l in range(46 * (rb(w) // 4 + 1)) for u in range(23)) ** 8 for w in range(nRow()))) / 536000000
eR = root16(sum(sum(tR(x, w, u) * tR(x, w, u) for u in range(13)) ** 8 for x in range(nL()) for w in range(nRow()))) / 536000000
lL = root16(sum(sum(abs(AS(w, l, u)) for l in range(46 * (rb(w) // 4 + 1)) for u in range(23)) ** 16 for w in range(nRow()))) + 0.001
lR = root16(sum(sum(abs(tR(x, w, u)) for u in range(13)) ** 16 for x in range(nL()) for w in range(nRow()))) + 0.001

def qz(x: Real, a: Nat, k: Nat, h: Nat) -> Nat:
    return a if k == 0 else qz(x, a if x < a + h else a + h, k - 1, h // 2)

def qround(x: Real) -> Nat:
    y = abs(x)
    k = (((6 if y < 31 else 10) if y < 511 else (13 if y < 4095 else 16)) if y < 32767
        else ((19 if y < 262143 else 22) if y < 2097151 else (25 if y < 16777215 else 30)))
    return qz(x + 536870912.5, 536870912 - 2 ** (k - 1), k, 2 ** (k - 1))

@table(nRow(), 782, 23)
def AQ(w: Nat, l: Nat, u: Nat) -> Nat:
    return qround(AS(w, l, u) / eL) if l // 46 <= rb(w) // 4 else 0

def AQ2(w: Nat, l: Nat, u: Nat) -> Nat:
    return AQ(w, l, u) if lsg(rb(w), l, u) == 0 else 1073741824 - AQ(w, l, u)

@table(nRow())
def SQ1(w: Nat) -> Real:
    return sum(536870912 * (real(AQ(w, l, u)) - 268435456) for l in range(46 * (rb(w) // 4 + 1)) for u in range(23))

@table(nRow())
def SQ2(w: Nat) -> Real:
    return sum(536870912 * (real(AQ2(w, l, u)) - 268435456) for l in range(46 * (rb(w) // 4 + 1)) for u in range(23))

def LadQ(b: Nat, w: Nat, v: Nat) -> Real:
    return eL ** 2 * (sum(real(sum(AQ(w, l, u) * AQ2(v, l, u) for u in range(23))) for l in range(46 * (b // 4 + 1))) - SQ1(w) - SQ2(v))

@table(nL(), nRow(), 13)
def tQ(x: Nat, w: Nat, u: Nat) -> Nat:
    return qround(tR(x, w, u) / eR) if u < nR(lo(x) // 46) and lo(x) // 46 <= rb(w) // 2 else 536870912

def both(p: Nat, q: Nat) -> Nat:
    return p * q + (1073741824 - p) * (1073741824 - q)

def RGn(i: Nat, j: Nat, x: Nat, j2: Nat, y: Nat, n: Nat) -> Nat:
    w = srw(j, i) - 1
    v = srw(j2, i) - 1
    return (sum(both(tQ(x, w, u), tQ(y, v, u)) for u in range(n)) if min(spos(i, j), 1) == min(spos(i, j2), 1)
        else sum(both(tQ(x, w, u), 1073741824 - tQ(y, v, u)) for u in range(n)))

def RGQ(j: Nat, l: Nat, j2: Nat, l2: Nat) -> Real:
    n = min(nR(l // 46), nR(l2 // 46))
    return eR ** 2 / 2 * (sum(real(RGn(so(s), j, fR(l), j2, fR(l2), n) if srw(j, so(s)) != 0 and srw(j2, so(s)) != 0 and l // 46 <= so(s) // 46 + j // 46 else n * 576460752303423488)
        for s in range(min(nbj(j), nbj(j2)))) - min(nbj(j), nbj(j2)) * (real(n) * 576460752303423488)
        ) if fR(l) != 0 and fR(l2) != 0 and sx(j) < nS() and sx(j2) < nS() and blk(l, j2) == blk(l2, j) else 0

errL = show(0.51 * eL * (2 * lL))
errR = show(nS() * (0.51 * eR * (2 * lR)))

assert 0 < eL and 0 < eR and 0 < lL and 0 < lR
assert all(all(abs((real(AQ(w, l, u)) - 536870912) * eL - AS(w, l, u)) <= 0.51 * eL and AQ(w, l, u) <= 1073741824 for l in range(46 * (rb(w) // 4 + 1)) for u in range(23))
    and sum(abs(AS(w, l, u)) + 0.51 * eL for l in range(46 * (rb(w) // 4 + 1)) for u in range(23)) <= lL for w in range(nRow()))
assert all(all(abs((real(tQ(x, w, u)) - 536870912) * eR - tR(x, w, u)) <= 0.51 * eR and tQ(x, w, u) <= 1073741824 for u in range(13))
    and sum(abs(tR(x, w, u)) + 0.51 * eR for u in range(13)) <= lR for x in range(nL()) for w in range(nRow()))
assert all(fR(j) < nL() and nbj(j) <= nS() and all(srw(j, so(s)) == 0 or (s < nbj(j) and srw(j, so(s)) - 1 < nRow()) for s in range(nS())) for j in range(2024))

# The sums of squares on the active orbitals.
def psz(b: Nat) -> Nat: ...
def pf(b: Nat, r: Nat) -> Nat: ...
def ps(b: Nat, r: Nat) -> Nat: ...
def ppos(p: Nat, q: Nat) -> Nat: ...
def qsz(b: Nat) -> Nat: ...
def qf(b: Nat, r: Nat) -> Nat: ...
def qs(b: Nat, r: Nat) -> Nat: ...
def qpos(p: Nat, q: Nat) -> Nat: ...
def gsz(b: Nat) -> Nat: ...
def gp(b: Nat, r: Nat) -> Nat: ...
def gq(b: Nat, r: Nat) -> Nat: ...
def gpos(p: Nat, q: Nat) -> Nat: ...
def dig0(x: Nat) -> Nat: ...
def dig1(x: Nat) -> Nat: ...
def dig2(x: Nat) -> Nat: ...
def doff(b: Nat) -> Nat: ...
def dsc(b: Nat, r: Nat) -> Real: ...
def aP(x: Nat, r: Nat) -> Real: ...
def Hd(g: Nat, r: Nat, t: Nat) -> Real: ...
def nI() -> Nat: ...
def nG() -> Nat: ...

def gb(p: Nat, q: Nat) -> Nat:
    return 2 * (p // 46 + 44 - q // 46) + (p + q) % 2

assert all(pf(b, r) < 2024 and ps(b, r) < 2024 and blk(pf(b, r), ps(b, r)) == b and ppos(pf(b, r), ps(b, r)) == r + 1 for b in range(176) for r in range(psz(b))) and all(
    ppos(p, q) == 0 or (blk(p, q) < 176 and ppos(p, q) <= psz(blk(p, q)) and pf(blk(p, q), ppos(p, q) - 1) == p and ps(blk(p, q), ppos(p, q) - 1) == q) for p in range(2024) for q in range(2024))
assert all(qf(b, r) < 2024 and qs(b, r) < 2024 and blk(qf(b, r), qs(b, r)) == b and qpos(qf(b, r), qs(b, r)) == r + 1 for b in range(176) for r in range(qsz(b))) and all(
    qpos(p, q) == 0 or (blk(p, q) < 176 and qpos(p, q) <= qsz(blk(p, q)) and qf(blk(p, q), qpos(p, q) - 1) == p and qs(blk(p, q), qpos(p, q) - 1) == q) for p in range(2024) for q in range(2024))
assert all(gp(b, r) < 2024 and gq(b, r) < 2024 and gb(gp(b, r), gq(b, r)) == b and gpos(gp(b, r), gq(b, r)) == r + 1 for b in range(176) for r in range(gsz(b))) and all(
    gpos(p, q) == 0 or (gb(p, q) < 176 and gpos(p, q) <= gsz(gb(p, q)) and gp(gb(p, q), gpos(p, q) - 1) == p and gq(gb(p, q), gpos(p, q) - 1) == q) for p in range(2024) for q in range(2024))
assert all(pc(b) <= psz(b) and all(pf(b, r) == ri(ro(b) + r) and ps(b, r) == rj(ro(b) + r) for r in range(pc(b))) for b in range(176))
assert all((p == q or (ppos(p, q) == 0 and ppos(q, p) != 0) or (ppos(p, q) != 0 and ppos(q, p) == 0))
    if p % 46 // 2 < nP(sec(p)) and q % 46 // 2 < nP(sec(q)) else (qpos(p, q) == 0 and gpos(p, q) == 0) for p in range(2024) for q in range(2024))

def Gd(b: Nat, r: Nat, t: Nat) -> Real:
    x = doff(b) + max(r, t) * (max(r, t) + 1) // 2 + min(r, t)
    n = dig0(x) + 256 * dig1(x) + 65536 * dig2(x)
    return dsc(b, max(r, t)) * dsc(b, min(r, t)) * (real(n // 2) if n % 2 == 0 else -real(n // 2 + 1))

def a0(g: Nat, i: Nat, q: Nat, p: Nat) -> Real:
    return aP(ai(g) + i, gpos(q, p) - 1) if gpos(q, p) != 0 and gpos(p, q) != 0 and gb(q, p) == 88 + g else 0

def aB(g: Nat, i: Nat, f: Nat, q: Nat, p: Nat) -> Real:
    return a0(g, i, q, p) if f == 0 else -a0(g, i, p, q)

def gbl(g: Nat, f: Nat) -> Nat:
    return 88 + g if f == 0 else 88 + g % 2 - 2 * (g // 2)

@table(12, 2, nG() + 1, nI())
def aT(g: Nat, f: Nat, r: Nat, i: Nat) -> Real:
    return 0 if r == 0 else aB(g, i, f, gp(gbl(g, f), r - 1), gq(gbl(g, f), r - 1))

def Gent(b: Nat, r: Nat, t: Nat) -> Real:
    return Gd(b, r, t) - 1 / 2 * sum(sum(aT(g, f, r, i) * aT(g, f, t, i) for i in range(cnt(g))) if gbl(g, f) == b else 0 for g in range(12) for f in range(2))

assert all(psd(gsz(b) + 1, lambda r, t: 0 if r < t else Gent(b, r, t) if r == t else 2 * Gent(b, r, t)) for b in range(176))
assert all(psd(qsz(b), lambda r, t: Gd(176 + b, r, t)) for b in range(176))
assert all(psd(23, lambda r, t: Hd(g, r, t)) for g in range(88))

def Gm(p: Nat, q: Nat, r: Nat, s: Nat) -> Real:
    return Gd(gb(p, q), gpos(p, q) - 1 + 1, gpos(r, s) - 1 + 1) if gpos(p, q) != 0 and gpos(r, s) != 0 and gb(r, s) == gb(p, q) else 0

def Qm(p: Nat, q: Nat, r: Nat, s: Nat) -> Real:
    return Gd(176 + blk(p, q), qpos(p, q) - 1, qpos(r, s) - 1) if qpos(p, q) != 0 and qpos(r, s) != 0 and blk(r, s) == blk(p, q) else 0

def Gt(p: Nat, q: Nat, r: Nat, s: Nat) -> Real:
    return RG(p, q, r, s) + Gm(p, q, r, s)

def GA(p: Nat, q: Nat, r: Nat, s: Nat) -> Real:
    return Gt(s, p, q, r) - Gt(s, q, p, r) - Gt(r, p, q, s) + Gt(r, q, p, s)

def QA(p: Nat, q: Nat, r: Nat, s: Nat) -> Real:
    return Qm(p, q, r, s) - Qm(q, p, r, s) - Qm(p, q, s, r) + Qm(q, p, s, r)

def Ld(k: Nat, u: Nat) -> Real: ...

def Lz(k: Nat, p: Nat) -> Real:
    return Ld(k, p % 46 // 2) if sec(k) == sec(p) and p % 46 // 2 < nP(sec(p)) else 0

@table(2024, 2024)
def Lm(p: Nat, q: Nat) -> Real:
    return sum(Lz(k, p) * Lz(k, q) for k in range(2024)) if sec(p) == sec(q) else 0

def Q2(p: Nat, q: Nat, r: Nat, s: Nat) -> Real:
    return Qm(p, q, r, s) - (Lm(p, r) if q == s and q % 46 // 2 < nP(sec(q)) else 0)

def QB(p: Nat, q: Nat, r: Nat, s: Nat) -> Real:
    return Q2(p, q, r, s) - Q2(q, p, r, s) - Q2(p, q, s, r) + Q2(q, p, s, r)

def Psrc(b: Nat, r: Nat, t: Nat) -> Real:
    w = ro(b) + r
    v = ro(b) + t
    return (0 if r < t else Ladder(b, w, v) if r == t else 2 * Ladder(b, w, v)) - Corr(w, v) - (yr(w) * Au(v, ri(w), rj(w)) + CL(w, v))

def Pent(b: Nat, r: Nat, t: Nat) -> Real:
    return ((2 * AL(ro(b) + t, pf(b, r), ps(b, r)) if t < pc(b) else 0) + (Psrc(b, r, t) if r < pc(b) and t < pc(b) else 0)
        + (0 if r < t else GA(pf(b, r), ps(b, r), pf(b, t), ps(b, t)) if r == t else 2 * GA(pf(b, r), ps(b, r), pf(b, t), ps(b, t)))
        - QB(pf(b, r), ps(b, r), pf(b, t), ps(b, t)))

def pwd(b: Nat, r: Nat) -> Nat: ...

def pw(b: Nat, r: Nat) -> Real:
    return real(pwd(b, r)) + 1

def GtQ(p: Nat, q: Nat, r: Nat, s: Nat) -> Real:
    return RGQ(p, q, r, s) + Gm(p, q, r, s)

def GAQ(p: Nat, q: Nat, r: Nat, s: Nat) -> Real:
    return GtQ(s, p, q, r) - GtQ(s, q, p, r) - GtQ(r, p, q, s) + GtQ(r, q, p, s)

def PsrcQ(b: Nat, r: Nat, t: Nat) -> Real:
    w = ro(b) + r
    v = ro(b) + t
    return (0 if r < t else LadQ(b, w, v) if r == t else 2 * LadQ(b, w, v)) - Corr(w, v) - (yr(w) * Au(v, ri(w), rj(w)) + CL(w, v))

def PentQ(b: Nat, r: Nat, t: Nat) -> Real:
    return ((2 * AL(ro(b) + t, pf(b, r), ps(b, r)) if t < pc(b) else 0) + (PsrcQ(b, r, t) if r < pc(b) and t < pc(b) else 0)
        + (0 if r < t else GAQ(pf(b, r), ps(b, r), pf(b, t), ps(b, t)) if r == t else 2 * GAQ(pf(b, r), ps(b, r), pf(b, t), ps(b, t)))
        - QB(pf(b, r), ps(b, r), pf(b, t), ps(b, t)))

assert all(psd(psz(b), lambda r, t: PentQ(b, r, t) - (sum(pw(b, k) for k in range(psz(b))) / pw(b, r) * (2 * errL + 8 * errR) if r == t else 0)) for b in range(176))
assert all(pf(b, r) % 46 // 2 < nP(sec(pf(b, r))) and ps(b, r) % 46 // 2 < nP(sec(ps(b, r))) for b in range(176) for r in range(psz(b)))

def QT(p: Nat, q: Nat) -> Real:
    return sum(QA(a, p, a, q) for a in range(2024))

def Hm(p: Nat, q: Nat) -> Real:
    return Hd(sec(p), p % 46 // 2, q % 46 // 2) if sec(p) == sec(q) else 0

def Gz(p: Nat, q: Nat) -> Real:
    return Gd(88, 0, gpos(p, q) - 1 + 1) if gpos(p, q) != 0 and gb(p, q) == 88 else 0

def hc(p: Nat, q: Nat) -> Real:
    return (((s1(p) ** 2 if p == q else 0) + (s2(p) ** 2 if p == q else 0) - 2 * (s1(p) * phi(p, q)) - 2 * PT(p, q)
        + (0 if p < q else Xc(p, q) if p == q else 2 * Xc(p, q))) + sum(Gt(j, p, j, q) for j in range(2024)) + 2 * Gz(p, q) - QT(p, q) - Hm(p, q) + 39 * Lm(p, q))

cconst = sum(phi(k, i) ** 2 for k in range(2024) for i in range(2024)) + Gd(88, 0, 0) + sum(QT(p, p) for p in range(2024)) / 2 + sum(Hm(p, p) for p in range(2024))

def d1(g: Nat) -> Real: ...
def d2(g: Nat) -> Real: ...
def d3(g: Nat) -> Real: ...
def nO() -> Nat: ...
def po(x: Nat) -> Nat: ...
def px(p: Nat) -> Nat: ...

@table(12, nI(), 118, 12, 5)
def fmom(g: Nat, i: Nat, c: Nat, s: Nat, e: Nat) -> Real:
    return (sum(wa(g // 2, s, e) * ghw(s, j) * AO(ai(g) + i, s, e, j) * CW(c, j) for j in range(Jw(s))) if c % 2 == g % 2 else 0) if i < cnt(g) else 0

def upB(g: Nat, f: Nat) -> Nat:
    return g // 2 if f == 0 else 0

def dnB(g: Nat, f: Nat) -> Nat:
    return 0 if f == 0 else g // 2

@table(12, 2, 44, 3, 12, 5)
def FT(g: Nat, f: Nat, m: Nat, n: Nat, s: Nat, e: Nat) -> Real:
    return tr1(tau(s), e + upB(g, f), e + dnB(g, f), 0, m + upB(g, f) - dnB(g, f), n, n + m)

@table(12, nI(), 2, 44, 3, 59)
def FM(g: Nat, i: Nat, f: Nat, m: Nat, n: Nat, c: Nat) -> Real:
    return sum(FT(g, f, m, n, s, e) * fmom(g, i, 2 * c + g % 2, s, e) for s in range(12) for e in range(5)) if i < cnt(g) else 0

def qB(g: Nat, f: Nat, p: Nat, u: Nat) -> Nat:
    return 2 * u + (46 * min(43, p // 46 + upB(g, f) - dnB(g, f)) + (p + g) % 2)

@table(nO(), 12, nI(), 2, 23)
def AV(x: Nat, g: Nat, i: Nat, f: Nat, a: Nat) -> Real:
    return sum(aB(g, i, f, qB(g, f, po(x), u), po(x)) * Cn(qB(g, f, po(x), u), 2 * a + (po(x) + g) % 2) for u in range(23)) if i < cnt(g) else 0

def CmN(p: Nat, n: Nat, z: Nat) -> Real:
    def term(g: Nat, i: Nat, f: Nat, h: Nat) -> Real:
        a = 2 * h + (p + g) % 2
        return AV(px(p), g, i, f, h) * (FM(g, i, f, p // 46, n, (a - z + (z - a)) // 2) + FM(g, i, f, p // 46, n, (a + z) // 2))
    return nrm(z) / 2 * sum(term(g, i, f, h) for g in range(12) for i in range(cnt(g)) for f in range(2) for h in range(23)) if p % 46 // 2 < nP(sec(p)) else 0

def aaN(p: Nat, q: Nat) -> Real:
    return sum(aB(g, i, f, qB(g, f, p, u), p) * aB(g, i, f, qB(g, f, p, u), q) for g in range(12) for i in range(cnt(g)) for f in range(2)
        for u in range(23)) if p % 46 // 2 < nP(sec(p)) else 0

@table(2024, 23)
def hN(p: Nat, u: Nat) -> Real:
    q = 2 * u + (46 * (p // 46) + p % 2)
    return -hc(p, q) - (DD(p, q) if p < 184 and q < 184 else 0) - w0 / (4 * d3(sec(p) + 4)) * aaN(p, q)

@table(2024, 15, 130)
def RN(p: Nat, n: Nat, h: Nat) -> Real:
    z = 2 * h + p % 2
    return ((sum(hN(p, u) * Cf(2 * u + (46 * (p // 46) + p % 2), z) for u in range(23)) if n == 0 else 0)
        + 2 * (budJ(n, n + p // 46, z) * Df(p, n, z)) - (CmN(p, n, z) if n < 3 and z < 72 else 0))

def Eone(n: Nat, k: Nat, a: Nat) -> Real:
    return 1500 * real(n) + kz(1.9, a) ** 2 / 2 - budJ(n, k, a) - (0 if budJ(n, k, a) == 0 else real(22))

@table(1950, 1950)
def Uk4(t: Nat, k: Nat) -> Real:
    return Uk(0, 4, k, t)

@table(1950, 1950)
def Uk5(t: Nat, k: Nat) -> Real:
    return Uk(0, 5, k, t)

def UkT(g: Nat, k: Nat, t: Nat) -> Real:
    return Uk4(t, k) if g == 4 else Uk5(t, k) if g == 5 else Uk(0, g, k, t)

@table(8, 23, 1950)
def XA(g: Nat, r: Nat, t: Nat) -> Real:
    return sum(UkT(g, k, r) * UkT(g, k, t) for k in range(nl(g) * nh(g))) if t < nl(g) * nh(g) else 0

@table(224, 23, 268)
def XB(g: Nat, r: Nat, t: Nat) -> Real:
    return sum(Uk(0, g, k, r) * Uk(0, g, k, t) for k in range(nl(g) * nh(g))) if t < nl(g) * nh(g) else 0

def XL(g: Nat, r: Nat, t: Nat) -> Real:
    return XA(g, r, t) if g < 8 else XB(g, r, t)

def Oent(g: Nat, r: Nat, t: Nat) -> Real:
    n = 2 - g // 2 + r // nh(g)
    return ((Eone(n, g // 2 - 2 + r // nh(g), ba(g, r)) - kap0 - 0.0016 / d1(g) - 10.89 / d2(g) - (0 if n < 3 and ba(g, r) < 72 else d3(g)) if r == t else 0)
        + (-4 * Uk(0, g, r, t) + Uk(1, g, r, t)) - 16.0016 / d1(g) * Uk(2, g, r, t)
        + 16 / d1(g) * (XL(g, r, t) if r < 23 else XL(g, t, r) if t < 23 else 0)
        + (sum(Cf(2 * u + (46 * (g // 2 - 2) + g % 2), ba(g, r)) * RN(2 * u + (46 * (g // 2 - 2) + g % 2), t // nh(g), t % nh(g)) for u in range(23))
            if r < 23 and 4 <= g and g < 92 else 0))

assert all(not p % 46 // 2 < nP(sec(p)) or po(px(p)) == p for p in range(2024))
assert all(0 < d1(g) and 0 < d2(g) and 0 < d3(g) and d1(g) + d2(g) + d3(g) <= 23000 and all(n < 2 - g // 2 or
    d1(g) + d2(g) + d3(g) + bud(n, n + g // 2 - 2) + 822 <= 1348 * real(n) + (kz(1.9, 2 * nh(g)) ** 2 / 2 if n < 2 - g // 2 + nl(g) else 0) for n in range(20)) for g in range(224))
assert bd(1, 44) <= 526 and bd(2, 44) <= 1874
assert all(psd(nl(7 + g) * nh(7 + g), lambda r, t: Oent(7 + g, r, t)) for g in range(217))
assert all(psd(nl(g) * nh(g), lambda r, t: Oent(g, r, t)) for g in range(7))
assert all(Df(p, n, a) == 0 or (n < nl(sec(p) + 4) and a < 2 * nh(sec(p) + 4)) for p in range(184) for n in range(6) for a in range(160))

LBval = Enn - 30000 + (40 * muc() - sum(cF(i) ** 2 for i in range(cnt(0))) - 0.00001 + 30000 - cconst) / 1.0000004

assert show(UBval) <= -1177.9969
assert -1224.3195 <= show(LBval)
```

## Proof

Comments that start with `-->` or `/->` are Lean's own output: what is new in the first goal and its hypotheses before the next tactic, apart from very long entries. In them, … is a subterm that hasn't changed since that goal or hypothesis was last shown.

```lean
-- Left out here: 744 repetitive declarations (Config, unit, unitOf, …, minorant_poles).
section
noncomputable section
namespace Be
open Finset
variable {ι κ σ τ : Type*}

def bil (s : Finset ι) (m : ι → ι → ℝ) (x y : ι → ℝ) : ℝ := ∑ i ∈ s, ∑ j ∈ s, x i * m i j * y j

variable {s : Finset ι} {m m' : ι → ι → ℝ} {x y z : ι → ℝ}

theorem bil_add : bil s (fun i j => m i j + m' i j) x y = bil s m x y + bil s m' x y := by
  simp only [bil, mul_add, add_mul, sum_add_distrib]
theorem bil_sub : bil s (fun i j => m i j - m' i j) x y = bil s m x y - bil s m' x y := by
  simp only [bil, mul_sub, sub_mul, sum_sub_distrib]
theorem bil_neg : bil s (fun i j => -m i j) x y = -bil s m x y := by
  simp [bil]
theorem bil_mul (c : ℝ) : bil s (fun i j => c * m i j) x y = c * bil s m x y := by
  simp only [bil, mul_sum]; exact sum_congr rfl fun _ _ => sum_congr rfl fun _ _ => by ring
theorem bil_div (c : ℝ) : bil s (fun i j => m i j / c) x y = bil s m x y / c := by
  simp only [div_eq_inv_mul, bil_mul]

theorem sum_comm3 {M : Type*} [AddCommMonoid M] {s : Finset ι} {t : Finset κ} {u : Finset σ} (f : ι → κ → σ → M) :
    ∑ i ∈ s, ∑ j ∈ t, ∑ k ∈ u, f i j k = ∑ k ∈ u, ∑ i ∈ s, ∑ j ∈ t, f i j k :=
  (sum_congr rfl fun _ _ => sum_comm).trans sum_comm
theorem sum_comm4 {M : Type*} [AddCommMonoid M] {s : Finset ι} {t : Finset κ} {u : Finset σ} {v : Finset τ} (f : ι → κ → σ → τ → M) :
    ∑ i ∈ s, ∑ j ∈ t, ∑ k ∈ u, ∑ l ∈ v, f i j k l = ∑ k ∈ u, ∑ l ∈ v, ∑ i ∈ s, ∑ j ∈ t, f i j k l := by
  rw [sum_comm3]; exact sum_congr rfl fun _ _ => sum_comm3 _

/-- Go under matching sums. -/
macro "insum" : tactic => `(tactic| ((repeat (with_reducible_and_instances refine Finset.sum_congr rfl fun _ _ => ?_)); try beta_reduce))

theorem bil_sum (t : Finset κ) (m : κ → ι → ι → ℝ) :
    bil s (fun i j => ∑ k ∈ t, m k i j) x y = ∑ k ∈ t, bil s (m k) x y := by
  simp only [bil, mul_sum, sum_mul]; exact sum_comm3 _
theorem bil_tr : bil s (fun i j => m j i) x y = bil s m y x := by
  unfold bil; rw [sum_comm]; insum; ring
theorem bil_comm (h : ∀ i j, m i j = m j i) : bil s m x y = bil s m y x := by
  rw [← bil_tr]; congr; ext i j; exact h _ _
theorem bil_diag [DecidableEq ι] (d : ι → ℝ) :
    bil s (fun i j => if i = j then d i else 0) x y = ∑ i ∈ s, d i * (x i * y i) := by
  refine sum_congr rfl fun i hi => ?_
  --> i : ι;  hi : i ∈ s
  --> ⊢ ∑ j ∈ s, x i * (fun i j => if i = j then d i else 0) i j * y j = d i * (x i * y i)
  simp [hi]; /-> ⊢ x i * d i * y i = d i * (x i * y i) -/ ring
theorem bil_outer (u v : ι → ℝ) :
    bil s (fun i j => u i * v j) x y = (∑ i ∈ s, u i * x i) * ∑ i ∈ s, v i * y i := by
  rw [sum_mul_sum, bil]; insum; /-> x✝³ : ι;  x✝² : x✝³ ∈ s;  x✝¹ : ι;  x✝ : x✝¹ ∈ s  ⊢ x x✝³ * (u x✝³ * v x✝¹) * y x✝¹ = u x✝³ * x x✝³ * (v x✝¹ * y x✝¹) -/ ring
theorem bil_add_left : bil s m (fun i => x i + y i) z = bil s m x z + bil s m y z := by
  simp only [bil, add_mul, sum_add_distrib]
theorem bil_add_right : bil s m z (fun i => x i + y i) = bil s m z x + bil s m z y := by
  simp only [bil, mul_add, sum_add_distrib]
theorem bil_mul_left (c : ℝ) : bil s m (fun i => c * x i) z = c * bil s m x z := by
  simp only [bil, mul_sum]; insum; ring
theorem bil_mul_right (c : ℝ) : bil s m z (fun i => c * x i) = c * bil s m z x := by
  simp only [bil, mul_sum]; insum; /-> x✝³ : ι;  x✝² : x✝³ ∈ s;  x✝¹ : ι;  x✝ : x✝¹ ∈ s  ⊢ z x✝³ * m x✝³ x✝¹ * (c * x x✝¹) = c * (z x✝³ * m x✝³ x✝¹ * x x✝¹) -/ ring
theorem bil_sum_left (t : Finset κ) (c : κ → ℝ) (u : κ → ι → ℝ) :
    bil s m (fun i => ∑ k ∈ t, c k * u k i) z = ∑ k ∈ t, c k * bil s m (u k) z := by
  simp only [bil, mul_sum, sum_mul]; rw [sum_comm3]; insum; /-> x✝⁵ : κ;  x✝⁴ : x✝⁵ ∈ t;  x✝³ : ι;  x✝² : x✝³ ∈ s;  x✝¹ : ι;  x✝ : x✝¹ ∈ s  ⊢ c x✝⁵ * u x✝⁵ x✝³ * m x✝³ x✝¹ * z x✝¹ = c x✝⁵ * (u x✝⁵ x✝³ * m x✝³ x✝¹ * z x✝¹) -/ ring
theorem bil_sum_right (t : Finset κ) (c : κ → ℝ) (u : κ → ι → ℝ) :
    bil s m z (fun i => ∑ k ∈ t, c k * u k i) = ∑ k ∈ t, c k * bil s m z (u k) := by
  simp only [bil, mul_sum]; rw [sum_comm3]; insum; /-> x✝⁵ : κ;  x✝⁴ : x✝⁵ ∈ t;  x✝³ : ι;  x✝² : x✝³ ∈ s;  x✝¹ : ι;  x✝ : x✝¹ ∈ s  ⊢ z x✝³ * m x✝³ x✝¹ * (c x✝⁵ * u x✝⁵ x✝¹) = c x✝⁵ * (z x✝³ * m x✝³ x✝¹ * u x✝⁵ x✝¹) -/ ring
theorem bil_conj (t : Finset κ) (c d : κ → ℝ) (u : κ → ι → ℝ) :
    bil s m (fun i => ∑ k ∈ t, c k * u k i) (fun i => ∑ k ∈ t, d k * u k i) =
      bil t (fun k l => bil s m (u k) (u l)) c d := by
  rw [bil_sum_left]; simp only [bil_sum_right, mul_sum]
  --> ⊢ ∑ x ∈ t, ∑ i ∈ t, c x * (d i * bil s m (u x) (u i)) = bil t (fun k l => bil s m (u k) (u l)) c d
  exact sum_congr rfl fun _ _ => sum_congr rfl fun _ _ => by ring
theorem bil_eq : bil s m x y = ∑ i ∈ s, x i * ∑ j ∈ s, m i j * y j := by
  simp only [bil, mul_sum, mul_assoc]
theorem bil_congr (h : ∀ i ∈ s, ∀ j ∈ s, m i j = m' i j) : bil s m x y = bil s m' x y :=
  sum_congr rfl fun i hi => sum_congr rfl fun j hj => by rw [h i hi j hj]

theorem amgm {d : ℝ} (hd : 0 < d) (a b : ℝ) : -(d * a ^ 2) - b ^ 2 / d ≤ 2 * (a * b) := by
  have : 2 * (a * b) + d * a ^ 2 + b ^ 2 / d = (d * a + b) ^ 2 / d := by field_simp; /-> ⊢ a * d * (2 * b + a * d) + b ^ 2 = (a * d + b) ^ 2 -/ ring
  have h : 0 ≤ (d * a + b) ^ 2 / d := by positivity
  linarith

/-- A form that keeps a label splits. -/
theorem bil_blocks [DecidableEq κ] (key : ι → κ) (h : ∀ i ∈ s, ∀ j ∈ s, m i j ≠ 0 → key i = key j) :
    bil s m x y = ∑ k ∈ s.image key, bil (s.filter (key · = k)) m x y := by
  unfold bil
  --> ⊢ ∑ i ∈ s, ∑ j ∈ s, x i * m i j * y j = ∑ k ∈ image key s, ∑ i ∈ s with key i = k, ∑ j ∈ s with key j = k, x i * m i j * y j
  rw [← sum_fiberwise_of_maps_to (t := s.image key) (g := key) (fun i hi => mem_image_of_mem _ hi)]
  --> ⊢ ∑ j ∈ image key s, ∑ i ∈ s with key i = j, ∑ j ∈ s, x i * m i j * y j = …
  refine sum_congr rfl fun k _ => sum_congr rfl fun i hi => (sum_filter_of_ne fun j hj h0 => ?_).symm
  --> k : κ;  x✝ : k ∈ image key s;  i : ι;  hi : i ∈ {x ∈ s | key x = k};  j : ι;  hj : j ∈ s
  --> h0 : x i * m i j * y j ≠ 0  ⊢ key j = k
  rw [mem_filter] at hi
  --> hi : i ∈ s ∧ key i = k
  rw [← hi.2]; /-> ⊢ key j = key i -/ exact (h i hi.1 j hj (by intro e; simp [e] at h0)).symm

theorem bil_of_psd {n : ℕ} {A : ℕ → ℕ → ℝ} (hA : Numerics.psd n A) (pos : ι → ℕ) (hp : ∀ i ∈ s, pos i < n)
    (h : ∀ i ∈ s, ∀ j ∈ s, m i j = A (pos i) (pos j)) : 0 ≤ bil s m x x := by
  have : 0 ≤ bil (range n) A _ _ := hA fun r => ∑ i ∈ s, x i * (if pos i = r then 1 else 0)
  --> this : 0 ≤ bil (range n) A (fun i => ∑ i_1 ∈ s, x i_1 * if pos i_1 = i then 1 else 0) fun j => ∑ i ∈ s, x i * if pos i = j then 1 else 0
  rw [bil_conj] at this
  --> this : 0 ≤ bil s (fun k l => bil (range n) A (fun i => if pos k = i then 1 else 0) fun i => if pos l = i then 1 else 0) x x
  refine this.trans_eq (bil_congr fun i hi j hj => ?_)
  --> i : ι;  hi : i ∈ s;  j : ι;  hj : j ∈ s
  --> ⊢ (bil (range n) A (fun i_1 => if pos i = i_1 then 1 else 0) fun i => if pos j = i then 1 else 0) = m i j
  simp [bil, hp i hi, hp j hj, h i hi j hj]

theorem bil_half (h : ∀ i j, m i j = m j i) (key : ι → ℕ) :
    bil s (fun i j => if key i < key j then 0 else if key i = key j then m i j else 2 * m i j) x x = bil s m x x := by
  set t := fun i j => if key i < key j then 0 else if key i = key j then m i j else 2 * m i j
  --> ⊢ bil s t x x = bil s m x x
  have : bil s (fun i j => t i j + t j i) x x = bil s (fun i j => 2 * m i j) x x :=
    bil_congr fun i _ j _ => by simp only [t, h j i]; /-> i : ι;  x✝¹ : i ∈ s;  j : ι;  x✝ : j ∈ s  ⊢ ((if key i < key j then 0 else if key i = key j then m i j else 2 * m i j) + if key j < key i then 0 else if key j = key i then m i j else 2 * m i j) = 2 * m i j -/ split_ifs <;> first | omega | ring
  rw [bil_add, bil_mul, bil_tr (m := t)] at this; /-> this : bil s t x x + bil s t x x = 2 * bil s m x x -/ linarith
end Be
end
end

-- Module Hil
section
noncomputable section
namespace Be
open Finset ComplexConjugate Filter Topology
variable {ι κ X Y R : Type*}

section
variable [MeasurableSpace X] [MeasurableSpace Y] [RCLike R] {f g : X → R}
@[fun_prop]
structure Bdd (g : X → R) : Prop where
  meas : Measurable g
  bound : ∃ C, ∀ x, ‖g x‖ ≤ C
@[fun_prop] theorem Bdd.const (c : R) : Bdd fun _ : X => c := ⟨measurable_const, _, fun _ => le_rfl⟩
@[fun_prop] theorem Bdd.add (hf : Bdd f) (hg : Bdd g) : Bdd fun x => f x + g x := …  -- left out, as it's much like another proof
@[fun_prop] theorem Bdd.mul (hf : Bdd f) (hg : Bdd g) : Bdd fun x => f x * g x := by
  obtain ⟨a, ha⟩ := hf.2; obtain ⟨b, hb⟩ := hg.2
  --> a : ℝ;  ha : ∀ (x : X), ‖f x‖ ≤ a;  b : ℝ;  hb : ∀ (x : X), ‖g x‖ ≤ b
  exact ⟨hf.1.mul hg.1, a * b, fun x => norm_mul_le_of_le (ha x) (hb x)⟩
@[fun_prop] theorem Bdd.neg (hf : Bdd f) : Bdd fun x => -f x := ⟨hf.1.neg, by simpa using hf.2⟩
@[fun_prop] theorem Bdd.sub (hf : Bdd f) (hg : Bdd g) : Bdd fun x => f x - g x := by
  simpa [sub_eq_add_neg] using hf.add hg.neg
@[fun_prop] theorem Bdd.sum (s : Finset ι) {f : ι → X → R} (h : ∀ i ∈ s, Bdd (f i)) : Bdd fun x => ∑ i ∈ s, f i x := by
  induction s using Finset.cons_induction with
  --> h : ∀ i ∈ ∅, Bdd (f i)  ⊢ Bdd fun x => ∑ i ∈ ∅, f i x
  | empty => simpa using Bdd.const 0
  --> a : ι;  ha : a ∉ s;  ih : (∀ i ∈ s, Bdd (f i)) → Bdd fun x => ∑ i ∈ s, f i x
  --> h : ∀ i ∈ cons a s ha, Bdd (f i)  ⊢ Bdd fun x => ∑ i ∈ cons a s ha, f i x
  | cons a s ha ih => simp only [sum_cons]; /-> ⊢ Bdd fun x => f a x + ∑ i ∈ s, f i x -/ exact (h a (by simp)).add (ih fun i hi => h i (by simp [hi]))
theorem Bdd.comp (hf : Bdd f) {t : Y → X} (ht : Measurable t) : Bdd fun y => f (t y) :=
  ⟨hf.1.comp ht, hf.2.imp fun _ h _ => h _⟩
@[fun_prop] theorem Bdd.ofReal {f : X → ℝ} (hf : Bdd f) : Bdd fun x => (f x : ℂ) :=
  ⟨Complex.measurable_ofReal.comp hf.1, by simpa using hf.2⟩
theorem Bdd.real {f : X → ℝ} (hf : Bdd fun x => (f x : ℂ)) : Bdd f :=
  ⟨Complex.measurable_re.comp hf.1, by simpa using hf.2⟩
theorem Bdd.cj {f : X → ℂ} (hf : Bdd f) : Bdd fun x => conj (f x) :=
  ⟨Complex.continuous_conj.measurable.comp hf.1, by simpa using hf.2⟩
@[fun_prop] theorem Bdd.norm (hf : Bdd f) : Bdd fun x => ‖f x‖ := ⟨hf.1.norm, by simpa using hf.2⟩
theorem Bdd.sq (hf : Bdd f) : Bdd fun x => f x ^ 2 := by simpa only [_root_.sq] using hf.mul hf
end

variable [MeasureSpace X] [MeasureSpace Y] {f g h : X → ℂ} {e : ι → X → ℂ}
def ip (f g : X → ℂ) : ℂ := ∫ x, conj (f x) * g x
def nsq (f : X → ℂ) : ℝ := ∫ x, ‖f x‖ ^ 2
abbrev L2 (f : X → ℂ) : Prop := MemLp f 2

theorem Bdd.l2 (hg : Bdd g) (hf : L2 f) : L2 fun x => g x * f x := by
  obtain ⟨a, ha⟩ := hg.2
  --> a : ℝ;  ha : ∀ (x : X), ‖g x‖ ≤ a
  exact MemLp.of_le_mul (c := a) hf (hg.1.aestronglyMeasurable.mul hf.1)
    (ae_of_all _ fun x => by rw [norm_mul]; gcongr; /-> x : X  ⊢ ‖g x‖ ≤ a -/ exact ha x)
theorem l2_int (hf : L2 f) (hg : L2 g) : Integrable fun x => conj (f x) * g x := hf.star.integrable_mul hg
theorem l2_sq (hf : L2 f) : Integrable fun x => ‖f x‖ ^ 2 := (memLp_two_iff_integrable_sq_norm hf.1).1 hf
theorem Bdd.int_sq {V : X → ℝ} (hV : Bdd V) (hf : L2 f) : Integrable fun x => V x * ‖f x‖ ^ 2 := by
  obtain ⟨a, ha⟩ := hV.2
  --> a : ℝ;  ha : ∀ (x : X), ‖V x‖ ≤ a
  exact (l2_sq hf).bdd_mul hV.1.aestronglyMeasurable (ae_of_all _ ha)
def lin (s : Finset ι) (c : ι → ℂ) (e : ι → X → ℂ) (x : X) : ℂ := ∑ i ∈ s, c i * e i x
theorem l2_lin {s : Finset ι} {c : ι → ℂ} (he : ∀ i, L2 (e i)) : L2 (lin s c e) :=
  memLp_finsetSum _ fun i _ => (he i).const_mul _
theorem ip_conj : conj (ip f g) = ip g f := by simp [ip, ← integral_conj, mul_comm]
theorem ip_mean (V : X → ℝ) : ip f (fun x => V x * f x) = (∫ x, V x * ‖f x‖ ^ 2 : ℝ) := by
  rw [← integral_complex_ofReal, ip]; congr; ext x; push_cast; rw [← Complex.conj_mul']; /-> x : X  ⊢ (starRingEnd ℂ) (f x) * (↑(V x) * f x) = ↑(V x) * ((starRingEnd ℂ) (f x) * f x) -/ ring
theorem ip_self : ip f f = nsq f := by simpa [nsq] using ip_mean (f := f) fun _ => 1
theorem nsq_nonneg : 0 ≤ nsq f := integral_nonneg fun _ => sq_nonneg _
theorem ip_lin {s : Finset ι} {c : ι → ℂ} (hf : L2 f) (he : ∀ i, L2 (e i)) :
    ip f (lin s c e) = ∑ i ∈ s, c i * ip f (e i) := by
  simp only [ip, lin, mul_sum, mul_left_comm _ (c _)]
  --> ⊢ ∫ (x : X), ∑ x_1 ∈ s, c x_1 * ((starRingEnd ℂ) (f x) * e x_1 x) = ∑ i ∈ s, c i * ∫ (x : X), (starRingEnd ℂ) (f x) * e i x
  rw [integral_finsetSum _ fun i _ => (l2_int hf (he i)).const_mul _]; /-> ⊢ ∑ i ∈ s, ∫ (a : X), c i * ((starRingEnd ℂ) (f a) * e i a) = … -/ simp only [integral_const_mul]
theorem lin_ip {s : Finset ι} {c : ι → ℂ} (hf : L2 f) (he : ∀ i, L2 (e i)) :
    ip (lin s c e) f = ∑ i ∈ s, conj (c i) * ip (e i) f := by
  rw [← ip_conj, ip_lin hf he]; /-> ⊢ (starRingEnd ℂ) (∑ i ∈ s, c i * ip f (e i)) = ∑ i ∈ s, (starRingEnd ℂ) (c i) * ip (e i) f -/ simp [ip_conj]
theorem nsq_lin {s : Finset ι} {c : ι → ℝ} {m : ι → ι → ℝ} (he : ∀ i, L2 (e i)) (h : ∀ i j, ip (e i) (e j) = m i j) :
    nsq (lin s (fun i => c i) e) = bil s m c c := by
  apply Complex.ofReal_injective
  --> ⊢ ↑(nsq (lin s (fun i => ↑(c i)) e)) = ↑(bil s m c c)
  rw [← ip_self, lin_ip (l2_lin he) he]; simp only [ip_lin (he _) he, h, bil, mul_sum, Complex.conj_ofReal]; push_cast; insum; /-> x✝³ : ι;  x✝² : x✝³ ∈ s;  x✝¹ : ι;  x✝ : x✝¹ ∈ s  ⊢ ↑(c x✝³) * (↑(c x✝¹) * ↑(m x✝³ x✝¹)) = ↑(c x✝³) * ↑(m x✝³ x✝¹) * ↑(c x✝¹) -/ ring
theorem ip_toLp (hf : L2 f) (hg : L2 g) : inner ℂ (hf.toLp f) (hg.toLp g) = ip f g := by
  rw [L2.inner_def]; apply integral_congr_ae
  --> ⊢ (fun a => inner ℂ (↑↑(MemLp.toLp f hf) a) (↑↑(MemLp.toLp g hg) a)) =ᵐ[volume] fun a => (starRingEnd ℂ) (f a) * g a
  filter_upwards [hf.coeFn_toLp, hg.coeFn_toLp] with x a b
  --> x : X;  a : ↑↑(MemLp.toLp f hf) x = f x;  b : ↑↑(MemLp.toLp g hg) x = g x
  --> ⊢ inner ℂ (↑↑(MemLp.toLp f hf) x) (↑↑(MemLp.toLp g hg) x) = (starRingEnd ℂ) (f x) * g x
  simp [a, b, mul_comm]
theorem norm_toLp (hf : L2 f) : ‖hf.toLp f‖ ^ 2 = nsq f := by
  rw [← inner_self_eq_norm_sq (𝕜 := ℂ), ip_toLp, ip_self]; /-> ⊢ RCLike.re ↑(nsq f) = nsq f -/ simp

theorem weak_bessel [DecidableEq ι] {l : ι → ℝ} {c : ι → ℂ} (he : ∀ i, L2 (e i)) (hg : L2 g)
    (h1 : ∀ i j, ip (e i) (e j) = (if i = j then l i else 0 : ℝ)) (h2 : ∀ i, ip (e i) g = l i * c i) (s : Finset ι) :
    ∑ i ∈ s, l i * ‖c i‖ ^ 2 ≤ nsq g := by
  have hl := l2_lin (s := s) (c := c) he
  --> hl : L2 (lin s c e)
  have a {g} (hg : L2 g) (h : ∀ i ∈ s, ip (e i) g = l i * c i) : ip (lin s c e) g = (∑ i ∈ s, l i * ‖c i‖ ^ 2 : ℝ) := by
    rw [lin_ip hg he]; push_cast; refine sum_congr rfl fun i hi => ?_; rw [h i hi, ← Complex.conj_mul']; /-> i : ι;  hi : i ∈ s  ⊢ (starRingEnd ℂ) (c i) * (↑(l i) * c i) = ↑(l i) * ((starRingEnd ℂ) (c i) * c i) -/ ring
  have b := a hl fun i hi => by simp [ip_lin (he i) he, h1, apply_ite Complex.ofReal, hi, mul_comm]
  --> b : ip (lin s c e) (lin s c e) = ↑(∑ i ∈ s, l i * ‖c i‖ ^ 2)
  rw [ip_self, Complex.ofReal_inj] at b
  --> b : nsq (lin s c e) = ∑ i ∈ s, l i * ‖c i‖ ^ 2
  have := norm_sub_sq (𝕜 := ℂ) hl.toLp hg.toLp
  --> this : ‖MemLp.toLp (lin s c e) hl - MemLp.toLp g hg‖ ^ 2 = ‖MemLp.toLp (lin s c e) hl‖ ^ 2 - 2 * RCLike.re (inner ℂ (MemLp.toLp (lin s c e) hl) (MemLp.toLp g hg)) + ‖MemLp.toLp g hg‖ ^ 2
  rw [norm_toLp, norm_toLp, ip_toLp, a hg fun i _ => h2 i, b, RCLike.re_to_complex, Complex.ofReal_re] at this
  --> this : … = ∑ i ∈ s, l i * ‖c i‖ ^ 2 - 2 * ∑ i ∈ s, l i * ‖c i‖ ^ 2 + nsq g
  nlinarith [sq_nonneg ‖hl.toLp - hg.toLp‖]

structure ON [DecidableEq ι] (e : ι → X → ℂ) : Prop where
  l2 : ∀ i, L2 (e i)
  on : ∀ i j, ip (e i) (e j) = if i = j then 1 else 0
def Comp (e : ι → X → ℂ) : Prop := ∀ g, L2 g → (∀ i, ip (e i) g = 0) → g =ᵐ[volume] 0

structure HasMat (e : ι → X → ℂ) (g : X → ℂ) (m : ι → ι → ℝ) : Prop where
  l2 : ∀ i, L2 (e i)
  bdd : Bdd g
  eq : ∀ i j, ip (e i) (fun x => g x * e j x) = m i j
def RMat (e : ι → X → ℂ) (g : X → ℝ) (m : ι → ι → ℝ) : Prop := HasMat e (fun x => g x) m

variable {m m' : ι → ι → ℝ} {V W : X → ℝ}
theorem HasMat.congr (H : HasMat e g m) (h1 : ∀ x, h x = g x) (h2 : ∀ i j, m' i j = m i j) : HasMat e h m' := by
  rwa [funext h1, funext₂ h2]
theorem RMat.congr (H : RMat e V m) (h1 : ∀ x, W x = V x) (h2 : ∀ i j, m' i j = m i j) : RMat e W m' := by
  rwa [funext h1, funext₂ h2]
theorem HasMat.add (H : HasMat e g m) (H' : HasMat e h m') : HasMat e (fun x => g x + h x) fun i j => m i j + m' i j :=
  ⟨H.l2, H.bdd.add H'.bdd, fun i j => by
    --> ⊢ (ip (e i) fun x => (g x + h x) * e j x) = ↑(m i j + m' i j)
    push_cast; rw [← H.eq, ← H'.eq]; simp only [ip, add_mul, mul_add]
    --> ⊢ ∫ (x : X), (starRingEnd ℂ) (e i x) * (g x * e j x) + (starRingEnd ℂ) (e i x) * (h x * e j x) = (∫ (x : X), (starRingEnd ℂ) (e i x) * (g x * e j x)) + ∫ (x : X), (starRingEnd ℂ) (e i x) * (h x * e j x)
    exact integral_add (l2_int (H.l2 i) (H.bdd.l2 (H.l2 j))) (l2_int (H.l2 i) (H'.bdd.l2 (H.l2 j)))⟩
theorem HasMat.mul (H : HasMat e g m) (c : ℝ) : HasMat e (fun x => c * g x) fun i j => c * m i j :=
  ⟨H.l2, (Bdd.const _).mul H.bdd, fun i j => by
    --> ⊢ (ip (e i) fun x => ↑c * g x * e j x) = ↑(c * m i j)
    push_cast; rw [← H.eq, ip, ip, ← integral_const_mul]; congr; ext x; /-> x : X  ⊢ (starRingEnd ℂ) (e i x) * (↑c * g x * e j x) = ↑c * ((starRingEnd ℂ) (e i x) * (g x * e j x)) -/ ring⟩
theorem HasMat.sum (he : ∀ i, L2 (e i)) (s : Finset κ) {g : κ → X → ℂ} {m : κ → ι → ι → ℝ} (h : ∀ k ∈ s, HasMat e (g k) (m k)) :
    HasMat e (fun x => ∑ k ∈ s, g k x) fun i j => ∑ k ∈ s, m k i j := by
  induction s using Finset.cons_induction with
  --> h : ∀ k ∈ ∅, HasMat e (g k) (m k)  ⊢ HasMat e (fun x => ∑ k ∈ ∅, g k x) fun i j => ∑ k ∈ ∅, m k i j
  | empty => exact ⟨he, by simpa using Bdd.const 0, by simp [ip]⟩
  --> a : κ;  ha : a ∉ s
  --> ih : (∀ k ∈ s, HasMat e (g k) (m k)) → HasMat e (fun x => ∑ k ∈ s, g k x) fun i j => ∑ k ∈ s, m k i j
  --> h : ∀ k ∈ cons a s ha, HasMat e (g k) (m k)
  --> ⊢ HasMat e (fun x => ∑ k ∈ cons a s ha, g k x) fun i j => ∑ k ∈ cons a s ha, m k i j
  | cons a s ha ih => simp only [sum_cons]; /-> ⊢ HasMat e (fun x => g a x + ∑ k ∈ s, g k x) fun i j => m a i j + ∑ k ∈ s, m k i j -/ exact (h a (by simp)).add (ih fun i hi => h i (by simp [hi]))
theorem HasMat.cj (H : HasMat e g m) : HasMat e (fun x => conj (g x)) fun i j => m j i :=
  ⟨H.l2, H.bdd.cj, fun i j => by
    --> ⊢ (ip (e i) fun x => (starRingEnd ℂ) (g x) * e j x) = ↑(m j i)
    rw [← Complex.conj_ofReal, ← H.eq, ip_conj, ip, ip]; congr; ext x; simp; /-> x : X  ⊢ (starRingEnd ℂ) (e i x) * ((starRingEnd ℂ) (g x) * e j x) = (starRingEnd ℂ) (g x) * (starRingEnd ℂ) (e i x) * e j x -/ ring⟩
theorem HasMat.comp (H : HasMat e g m) (v : κ → ι) : HasMat (fun k => e (v k)) g fun k l => m (v k) (v l) :=
  ⟨fun _ => H.l2 _, H.bdd, fun _ _ => H.eq _ _⟩
theorem RMat.add (H : RMat e V m) (H' : RMat e W m') : RMat e (fun x => V x + W x) fun i j => m i j + m' i j := by
  unfold RMat; push_cast; /-> ⊢ HasMat e (fun x => ↑(V x) + ↑(W x)) fun i j => m i j + m' i j -/ exact HasMat.add H H'
theorem RMat.mul (H : RMat e V m) (c : ℝ) : RMat e (fun x => c * V x) fun i j => c * m i j := by
  unfold RMat; push_cast; /-> ⊢ HasMat e (fun x => ↑c * ↑(V x)) fun i j => c * m i j -/ exact HasMat.mul H c
theorem RMat.sum (he : ∀ i, L2 (e i)) (s : Finset κ) {g : κ → X → ℝ} {m : κ → ι → ι → ℝ} (h : ∀ k ∈ s, RMat e (g k) (m k)) :
    RMat e (fun x => ∑ k ∈ s, g k x) fun i j => ∑ k ∈ s, m k i j := by
  unfold RMat; push_cast; /-> ⊢ HasMat e (fun x => ∑ i ∈ s, ↑(g i x)) fun i j => ∑ k ∈ s, m k i j -/ exact HasMat.sum he s h
theorem RMat.symm (H : RMat e V m) (i j) : m i j = m j i := by
  have := (HasMat.cj H).eq i j
  --> this : (ip (e i) fun x => (starRingEnd ℂ) ↑(V x) * e j x) = ↑(m j i)
  simp only [Complex.conj_ofReal] at this
  --> this : (ip (e i) fun x => ↑(V x) * e j x) = ↑(m j i)
  exact_mod_cast (H.eq i j).symm.trans this
theorem mul_lin {s : Finset ι} {c : ι → ℂ} : (fun x => g x * lin s c e x) = lin s c fun i x => g x * e i x := by
  ext x; simp only [lin, mul_sum]; insum; /-> x : X;  x✝¹ : ι;  x✝ : x✝¹ ∈ s  ⊢ g x * (c x✝¹ * e x✝¹ x) = c x✝¹ * (g x * e x✝¹ x) -/ ring
theorem HasMat.row (H : HasMat e g m) (s : Finset ι) (c : ι → ℂ) (i : ι) :
    ip (e i) (fun x => g x * lin s c e x) = ∑ j ∈ s, m i j * c j := by
  rw [mul_lin, ip_lin (H.l2 i) fun j => H.bdd.l2 (H.l2 j)]; /-> ⊢ (∑ i_1 ∈ s, c i_1 * ip (e i) fun x => g x * e i_1 x) = ∑ j ∈ s, ↑(m i j) * c j -/ simp only [H.eq, mul_comm (c _)]
theorem RMat.mean (H : RMat e V m) (s : Finset ι) (c : ι → ℂ) :
    ∫ x, V x * ‖lin s c e x‖ ^ 2 = bil s m (fun i => (c i).re) (fun i => (c i).re) + bil s m (fun i => (c i).im) (fun i => (c i).im) := by
  rw [← Complex.ofReal_re (∫ x, _), ← ip_mean, lin_ip (H.bdd.l2 (l2_lin H.l2)) H.l2]
  --> ⊢ (∑ i ∈ s, (starRingEnd ℂ) (c i) * ip (e i) fun x => ↑(V x) * lin s c e x).re = …
  simp only [HasMat.row H, mul_sum, Complex.re_sum, bil, ← sum_add_distrib]; insum; simp; /-> x✝³ : ι;  x✝² : x✝³ ∈ s;  x✝¹ : ι;  x✝ : x✝¹ ∈ s  ⊢ (c x✝³).re * (m x✝³ x✝¹ * (c x✝¹).re) + (c x✝³).im * (m x✝³ x✝¹ * (c x✝¹).im) = (c x✝³).re * m x✝³ x✝¹ * (c x✝¹).re + (c x✝³).im * m x✝³ x✝¹ * (c x✝¹).im -/ ring
theorem RMat.mean_real (H : RMat e V m) (s : Finset ι) (c : ι → ℝ) :
    ∫ x, V x * ‖lin s (fun i => c i) e x‖ ^ 2 = bil s m c c := by
  rw [H.mean]; /-> ⊢ ((bil s m (fun i => (↑(c i)).re) fun i => (↑(c i)).re) + bil s m (fun i => (↑(c i)).im) fun i => (↑(c i)).im) = bil s m c c -/ simp [bil]
theorem RMat.le_on (H : RMat e V m) (H' : RMat e W m') (s : Finset ι) (c : ι → ℝ)
    (h : ∀ x, ∀ i ∈ s, e i x ≠ 0 → V x ≤ W x) : bil s m c c ≤ bil s m' c c := by
  rw [← H.mean_real, ← H'.mean_real]
  --> ⊢ ∫ (x : X), V x * ‖lin s (fun i => ↑(c i)) e x‖ ^ 2 ≤ ∫ (x : X), W x * ‖lin s (fun i => ↑(c i)) e x‖ ^ 2
  refine integral_mono (H.bdd.real.int_sq (l2_lin H.l2)) (H'.bdd.real.int_sq (l2_lin H.l2)) fun x => ?_
  --> x : X  ⊢ V x * ‖lin s (fun i => ↑(c i)) e x‖ ^ 2 ≤ W x * ‖lin s (fun i => ↑(c i)) e x‖ ^ 2
  by_cases h0 : lin s (fun i => c i) e x = 0
  --> h0 : lin s (fun i => ↑(c i)) e x = 0
  · simp [h0]
  --> h0 : ¬lin s (fun i => ↑(c i)) e x = 0
  obtain ⟨i, hi, h1⟩ := exists_ne_zero_of_sum_ne_zero h0
  --> i : ι;  hi : i ∈ s;  h1 : (fun i => ↑(c i)) i * e i x ≠ 0
  exact mul_le_mul_of_nonneg_right (h x i hi (right_ne_zero_of_mul h1)) (sq_nonneg _)
theorem RMat.nonneg (H : RMat e V m) (h : ∀ x, 0 ≤ V x) (s : Finset ι) (c : ι → ℝ) : 0 ≤ bil s m c c := by
  rw [← H.mean_real]; /-> ⊢ 0 ≤ ∫ (x : X), V x * ‖lin s (fun i => ↑(c i)) e x‖ ^ 2 -/ exact integral_nonneg fun x => mul_nonneg (h x) (sq_nonneg _)

variable [DecidableEq ι] [DecidableEq κ]
theorem ON.const (he : ON e) (c : ℝ) : RMat e (fun _ => c) fun i j => if i = j then c else 0 := by
  have : RMat e (fun _ => 1) fun i j => if i = j then 1 else 0 :=
    ⟨he.l2, Bdd.const _, fun i j => by simp only [Complex.ofReal_one, one_mul, he.on]; /-> i j : ι  ⊢ (if i = j then 1 else 0) = ↑(if i = j then 1 else 0) -/ split_ifs <;> simp⟩
  --> this : RMat e (fun x => 1) fun i j => if i = j then 1 else 0
  exact (this.mul c).congr (by simp) (by simp)
theorem ON.comp (he : ON e) {v : κ → ι} (hv : v.Injective) : ON fun k => e (v k) :=
  ⟨fun _ => he.l2 _, fun i j => by simp [he.on, hv.eq_iff]⟩
theorem ON.orth (he : ON e) : Orthonormal ℂ fun i => (he.l2 i).toLp := by
  rw [orthonormal_iff_ite]; intro i j; /-> i j : ι  ⊢ inner ℂ (MemLp.toLp (e i) ⋯) (MemLp.toLp (e j) ⋯) = if i = j then 1 else 0 -/ rw [ip_toLp, he.on]
theorem ON.bessel (he : ON e) (hf : L2 f) (s : Finset ι) : ∑ i ∈ s, ‖ip (e i) f‖ ^ 2 ≤ nsq f := by
  simpa only [ip_toLp, norm_toLp] using he.orth.sum_inner_products_le (hf.toLp f) (s := s)
theorem ON.closure (he : ON e) (H : HasMat e g m) (s t : Finset ι) (c : ι → ℂ) :
    ∑ i ∈ t, ((∑ j ∈ s, m i j * (c j).re) ^ 2 + (∑ j ∈ s, m i j * (c j).im) ^ 2) ≤ ∫ x, ‖g x‖ ^ 2 * ‖lin s c e x‖ ^ 2 := by
  have := he.bessel (H.bdd.l2 (l2_lin (s := s) (c := c) he.l2)) t
  --> this : ∑ i ∈ t, ‖ip (e i) fun x => g x * lin s c e x‖ ^ 2 ≤ nsq fun x => g x * lin s c e x
  simp only [nsq, norm_mul, mul_pow, H.row] at this
  --> this : ∑ x ∈ t, ‖∑ j ∈ s, ↑(m x j) * c j‖ ^ 2 ≤ ∫ (x : X), ‖g x‖ ^ 2 * ‖lin s c e x‖ ^ 2
  refine le_of_eq_of_le ?_ this
  --> ⊢ … = ∑ x ∈ t, ‖∑ j ∈ s, ↑(m x j) * c j‖ ^ 2
  insum; rw [Complex.sq_norm, Complex.normSq_apply]; /-> x✝¹ : ι;  x✝ : x✝¹ ∈ t  ⊢ (∑ j ∈ s, m x✝¹ j * (c j).re) ^ 2 + (∑ j ∈ s, m x✝¹ j * (c j).im) ^ 2 = (∑ j ∈ s, ↑(m x✝¹ j) * c j).re * (∑ j ∈ s, ↑(m x✝¹ j) * c j).re + (∑ j ∈ s, ↑(m x✝¹ j) * c j).im * (∑ j ∈ s, ↑(m x✝¹ j) * c j).im -/ simp [sq]
/-- Several multipliers, against any majorant of their squares. -/
theorem ON.closure_le {σ : Type*} (he : ON e) (A : Finset σ) {g : σ → X → ℂ} {m : σ → ι → ι → ℝ} (H : ∀ a ∈ A, HasMat e (g a) (m a))
    (H' : RMat e W m') (s t : Finset ι) (c : ι → ℝ) (h : ∀ x, ∀ i ∈ s, e i x ≠ 0 → ∑ a ∈ A, ‖g a x‖ ^ 2 ≤ W x) :
    ∑ a ∈ A, ∑ i ∈ t, (∑ j ∈ s, m a i j * c j) ^ 2 ≤ bil s m' c c := by
  have l := l2_lin (s := s) (c := fun i => c i) he.l2
  --> l : L2 (lin s (fun i => ↑(c i)) e)
  have := sum_le_sum fun a ha => he.closure (H a ha) s t fun i => c i
  --> this : ∑ i ∈ A, ∑ i_1 ∈ t, ((∑ j ∈ s, m i i_1 j * (↑(c j)).re) ^ 2 + (∑ j ∈ s, m i i_1 j * (↑(c j)).im) ^ 2) ≤ ∑ i ∈ A, ∫ (x : X), ‖g i x‖ ^ 2 * ‖lin s (fun i => ↑(c i)) e x‖ ^ 2
  rw [← integral_finsetSum _ fun a ha => (H a ha).bdd.norm.sq.int_sq l] at this
  --> this : … ≤ ∫ (a : X), ∑ i ∈ A, ‖g i a‖ ^ 2 * ‖lin s (fun i => ↑(c i)) e a‖ ^ 2
  rw [← H'.mean_real]
  --> ⊢ ∑ a ∈ A, ∑ i ∈ t, (∑ j ∈ s, m a i j * c j) ^ 2 ≤ ∫ (x : X), W x * ‖lin s (fun i => ↑(c i)) e x‖ ^ 2
  refine le_trans (by simp) (this.trans ?_)
  --> ⊢ ∫ (a : X), ∑ i ∈ A, ‖g i a‖ ^ 2 * ‖lin s (fun i => ↑(c i)) e a‖ ^ 2 ≤ …
  refine integral_mono_of_nonneg (ae_of_all _ fun x => by positivity) (H'.bdd.real.int_sq l) (ae_of_all _ fun x => ?_)
  --> x : X  ⊢ (fun a => …) x ≤ (fun x => …) x
  by_cases h0 : lin s (fun i => c i) e x = 0
  --> h0 : lin s (fun i => ↑(c i)) e x = 0
  · simp [h0]
  --> h0 : ¬lin s (fun i => ↑(c i)) e x = 0
  obtain ⟨i, hi, h1⟩ := exists_ne_zero_of_sum_ne_zero h0
  --> i : ι;  hi : i ∈ s;  h1 : (fun i => ↑(c i)) i * e i x ≠ 0
  simp only [← sum_mul]
  --> ⊢ (∑ i ∈ A, ‖g i x‖ ^ 2) * ‖lin s (fun i => ↑(c i)) e x‖ ^ 2 ≤ W x * ‖lin s (fun i => ↑(c i)) e x‖ ^ 2
  exact mul_le_mul_of_nonneg_right (h x i hi (right_ne_zero_of_mul h1)) (sq_nonneg _)
theorem ON.closure_one (he : ON e) (H : RMat e V m) (H' : RMat e W m') (s t : Finset ι) (c : ι → ℝ)
    (h : ∀ x, ∀ i ∈ s, e i x ≠ 0 → V x ^ 2 ≤ W x) : ∑ i ∈ t, (∑ j ∈ s, m i j * c j) ^ 2 ≤ bil s m' c c := by
  simpa using he.closure_le {()} (fun _ _ => H) H' s t c (by simpa using h)

theorem ON.approx (he : ON e) (hc : Comp e) (hf : L2 f) (hV : Bdd V) :
    Tendsto (fun s => ∫ x, V x * ‖lin s (fun i => ip (e i) f) e x‖ ^ 2) atTop (𝓝 (∫ x, V x * ‖f x‖ ^ 2)) := by
  have bot : (Submodule.span ℂ (Set.range fun i => (he.l2 i).toLp))ᗮ = ⊥ := by
    rw [Submodule.eq_bot_iff]; intro g hg
    --> g : ↥(Lp ℂ 2 volume);  hg : g ∈ (Submodule.span ℂ (Set.range fun i => MemLp.toLp (e i) ⋯))ᗮ  ⊢ g = 0
    rw [Lp.eq_zero_iff_ae_eq_zero]
    --> ⊢ ↑↑g =ᵐ[volume] 0
    refine hc g (Lp.memLp g) fun i => ?_
    --> i : ι  ⊢ ip (e i) ↑↑g = 0
    rw [← ip_toLp (he.l2 i) (Lp.memLp g), Lp.toLp_coeFn]
    --> ⊢ inner ℂ (MemLp.toLp (e i) ⋯) g = 0
    exact hg _ (Submodule.subset_span ⟨i, rfl⟩)
  have hs := (HilbertBasis.mkOfOrthogonalEqBot he.orth bot).hasSum_repr (hf.toLp f)
  --> hs : HasSum (fun i => ↑((HilbertBasis.mkOfOrthogonalEqBot ⋯ bot).repr (MemLp.toLp f hf)) i • (HilbertBasis.mkOfOrthogonalEqBot ⋯ bot) i) (MemLp.toLp f hf)
  simp only [HilbertBasis.repr_apply_apply, HilbertBasis.coe_mkOfOrthogonalEqBot, ip_toLp] at hs
  --> hs : HasSum (fun i => ip (e i) f • MemLp.toLp (e i) ⋯) (MemLp.toLp f hf)
  set c := fun i => ip (e i) f
  --> ⊢ Tendsto (fun s => ∫ (x : X), V x * ‖lin s c e x‖ ^ 2) atTop (𝓝 (∫ (x : X), V x * ‖f x‖ ^ 2))
  have l (s : Finset ι) : L2 (lin s c e) := l2_lin he.l2
  have h1 : Tendsto (fun s => (l s).toLp) atTop (𝓝 (hf.toLp f)) := by
    refine Tendsto.congr (fun s => ext_inner_left ℂ fun g => ?_) hs
    --> s : Finset ι;  g : ↥(Lp ℂ 2 volume)
    --> ⊢ inner ℂ g (∑ b ∈ s, (fun i => ip (e i) f • MemLp.toLp (e i) ⋯) b) = inner ℂ g (MemLp.toLp (lin s c e) ⋯)
    rw [← Lp.toLp_coeFn g (Lp.memLp g)]
    --> ⊢ inner ℂ (MemLp.toLp ↑↑g ⋯) … = inner ℂ (MemLp.toLp ↑↑g ⋯) (MemLp.toLp (lin s c e) ⋯)
    simp only [inner_sum, inner_smul_right, ip_toLp, ip_lin (Lp.memLp g) he.l2, c]
  obtain ⟨C, hC⟩ := hV.ofReal.2
  --> C : ℝ;  hC : ∀ (x : X), ‖↑(V x)‖ ≤ C
  have h2 : Tendsto (fun s => (hV.ofReal.l2 (l s)).toLp) atTop (𝓝 (hV.ofReal.l2 hf).toLp) := by
    rw [tendsto_iff_norm_sub_tendsto_zero] at h1 ⊢
    --> h1 : Tendsto (fun e_1 => ‖MemLp.toLp (lin e_1 c e) ⋯ - MemLp.toLp f hf‖) atTop (𝓝 0)
    --> ⊢ Tendsto (fun e_1 => ‖MemLp.toLp (fun x => ↑(V x) * lin e_1 c e x) ⋯ - MemLp.toLp (fun x => ↑(V x) * f x) ⋯‖) atTop (𝓝 0)
    refine squeeze_zero (fun _ => norm_nonneg _) (fun s => ?_) (by simpa using h1.const_mul C)
    --> s : Finset ι
    --> ⊢ ‖MemLp.toLp (fun x => ↑(V x) * lin s c e x) ⋯ - …‖ ≤ C * ‖MemLp.toLp (lin s c e) ⋯ - MemLp.toLp f hf‖
    rw [← MemLp.toLp_sub, ← MemLp.toLp_sub]
    --> ⊢ ‖MemLp.toLp ((fun x => ↑(V x) * lin s c e x) - fun x => ↑(V x) * f x) ⋯‖ ≤ C * ‖MemLp.toLp (lin s c e - f) ⋯‖
    apply Lp.norm_le_mul_norm_of_ae_le_mul
    --> ⊢ ∀ᵐ (x : X), ‖↑↑(MemLp.toLp … ⋯) x‖ ≤ C * ‖↑↑(MemLp.toLp (lin s c e - f) ⋯) x‖
    filter_upwards [((hV.ofReal.l2 (l s)).sub (hV.ofReal.l2 hf)).coeFn_toLp, ((l s).sub hf).coeFn_toLp] with x a b
    --> x : X
    --> a : ↑↑(MemLp.toLp ((fun x => ↑(V x) * lin s c e x) - fun x => ↑(V x) * f x) ⋯) x = ((fun x => ↑(V x) * lin s c e x) - fun x => ↑(V x) * f x) x
    --> b : ↑↑(MemLp.toLp (lin s c e - f) ⋯) x = (lin s c e - f) x
    rw [a, b]; simp only [Pi.sub_apply, ← mul_sub, norm_mul]; gcongr; /-> ⊢ ‖↑(V x)‖ ≤ C -/ exact hC x
  have := (Complex.continuous_re.tendsto _).comp (h1.inner (𝕜 := ℂ) h2)
  --> this : Tendsto (Complex.re ∘ fun t => inner ℂ (MemLp.toLp (lin t c e) ⋯) (MemLp.toLp (fun x => ↑(V x) * lin t c e x) ⋯)) atTop (𝓝 (inner ℂ (MemLp.toLp f hf) (MemLp.toLp (fun x => ↑(V x) * f x) ⋯)).re)
  simpa only [Function.comp_def, ip_toLp, ip_mean, Complex.ofReal_re] using this

/-! Products. -/
def pe (e : ι → X → ℂ) (d : κ → Y → ℂ) (p : ι × κ) (x : X × Y) : ℂ := e p.1 x.1 * d p.2 x.2
variable [SigmaFinite (volume : Measure X)] [SigmaFinite (volume : Measure Y)] {d : κ → Y → ℂ}
theorem l2_tensor {k : Y → ℂ} (hf : L2 f) (hk : L2 k) : L2 fun x : X × Y => f x.1 * k x.2 := by
  refine (memLp_two_iff_integrable_sq_norm (hf.1.comp_fst.mul hk.1.comp_snd)).2 ?_
  --> ⊢ Integrable (fun x => ‖((fun z => f z.1) * fun z => k z.2) x‖ ^ 2) (volume.prod volume)
  simpa [mul_pow] using (l2_sq hf).mul_prod (l2_sq hk)
theorem ip_tensor {k l : Y → ℂ} : ip (fun x : X × Y => f x.1 * k x.2) (fun x => g x.1 * l x.2) = ip f g * ip k l := by
  rw [ip, ip, ip, ← integral_prod_mul]; congr; ext x; simp; /-> x : X × Y  ⊢ (starRingEnd ℂ) (f x.1) * (starRingEnd ℂ) (k x.2) * (g x.1 * l x.2) = (starRingEnd ℂ) (f x.1) * g x.1 * ((starRingEnd ℂ) (k x.2) * l x.2) -/ ring
theorem ON.prod (he : ON e) (hd : ON d) : ON (pe e d) :=
  ⟨fun _ => l2_tensor (he.l2 _) (hd.l2 _), fun i j => by
    --> ⊢ ip (pe e d i) (pe e d j) = if i = j then 1 else 0
    unfold pe; rw [ip_tensor, he.on, hd.on]; simp only [Prod.ext_iff]; /-> ⊢ ((if i.1 = j.1 then 1 else 0) * if i.2 = j.2 then 1 else 0) = if i.1 = j.1 ∧ i.2 = j.2 then 1 else 0 -/ split_ifs <;> simp_all⟩
theorem HasMat.prod {k : Y → ℂ} {n : κ → κ → ℝ} (H : HasMat e g m) (K : HasMat d k n) :
    HasMat (pe e d) (fun x => g x.1 * k x.2) fun i j => m i.1 j.1 * n i.2 j.2 :=
  ⟨fun _ => l2_tensor (H.l2 _) (K.l2 _), (H.bdd.comp measurable_fst).mul (K.bdd.comp measurable_snd), fun i j => by
    --> ⊢ (ip (pe e d i) fun x => g x.1 * k x.2 * pe e d j x) = ↑(m i.1 j.1 * n i.2 j.2)
    push_cast; rw [← H.eq, ← K.eq, ← ip_tensor]; unfold pe; congr; ext x; /-> x : X × Y  ⊢ g x.1 * k x.2 * (e j.1 x.1 * d j.2 x.2) = g x.1 * e j.1 x.1 * (k x.2 * d j.2 x.2) -/ ring⟩
theorem RMat.prod {k : Y → ℝ} {n : κ → κ → ℝ} (H : RMat e V m) (K : RMat d k n) :
    RMat (pe e d) (fun x => V x.1 * k x.2) fun i j => m i.1 j.1 * n i.2 j.2 := by
  unfold RMat; push_cast; /-> ⊢ HasMat (pe e d) (fun x => ↑(V x.1) * ↑(k x.2)) fun i j => m i.1 j.1 * n i.2 j.2 -/ exact HasMat.prod H K
theorem RMat.prod2 {V : X × X → ℝ} {W : Y × Y → ℝ} {m : ι × ι → ι × ι → ℝ} {n : κ × κ → κ × κ → ℝ}
    (he : ON e) (hd : ON d) (H : RMat (pe e e) V m) (K : RMat (pe d d) W n) :
    RMat (pe (pe e d) (pe e d)) (fun x => V (x.1.1, x.2.1) * W (x.1.2, x.2.2))
      fun i j => m (i.1.1, i.2.1) (j.1.1, j.2.1) * n (i.1.2, i.2.2) (j.1.2, j.2.2) := by
  have l := ((he.prod hd).prod (he.prod hd)).l2
  --> l : ∀ (i : (ι × κ) × ι × κ), L2 (pe (pe e d) (pe e d) i)
  have b : Bdd fun x : (X × Y) × (X × Y) => ((V (x.1.1, x.2.1) * W (x.1.2, x.2.2) : ℝ) : ℂ) :=
    ((H.bdd.real.comp (by fun_prop)).mul (K.bdd.real.comp (by fun_prop))).ofReal
  refine ⟨l, b, fun i j => ?_⟩
  --> i j : (ι × κ) × ι × κ
  --> ⊢ (ip (pe (pe e d) (pe e d) i) fun x => ↑(… x) * pe (pe e d) (pe e d) j x) = ↑(m (i.1.1, i.2.1) (j.1.1, j.2.1) * n (i.1.2, i.2.2) (j.1.2, j.2.2))
  rw [Complex.ofReal_mul, ← H.eq, ← K.eq]; unfold ip
  --> ⊢ ∫ (x : (X × Y) × X × Y), (starRingEnd ℂ) (pe (pe e d) (pe e d) i x) * (fun x => …) x = (∫ (x : X × X), (starRingEnd ℂ) (pe e e (i.1.1, i.2.1) x) * (fun x => ↑(V x) * pe e e (j.1.1, j.2.1) x) x) * ∫ (x : Y × Y), (starRingEnd ℂ) (pe d d (i.1.2, i.2.2) x) * (fun x => ↑(W x) * pe d d (j.1.2, j.2.2) x) x
  erw [integral_prod _ (l2_int (l i) (b.l2 (l j))), integral_prod _ (l2_int (H.l2 _) (H.bdd.l2 (H.l2 _))),
    integral_prod _ (l2_int (K.l2 _) (K.bdd.l2 (K.l2 _))), ← integral_prod_mul]
  congr; ext x; rw [← integral_prod_mul]; congr; ext y; simp [pe]; /-> x y : X × Y  ⊢ (long) -/ ring

theorem nsq_zero (hf : L2 f) : nsq f = 0 ↔ f =ᵐ[volume] 0 := by
  rw [nsq, integral_eq_zero_iff_of_nonneg (fun _ => sq_nonneg _) (l2_sq hf)]; /-> ⊢ (fun x => ‖f x‖ ^ 2) =ᵐ[volume] 0 ↔ f =ᵐ[volume] 0 -/ simp [EventuallyEq]
theorem Comp.prod [Countable κ] (he : ON e) (hd : ON d) (ce : Comp e) (cd : Comp d) : Comp (pe e d) := by
  intro g hg h0
  --> g : X × Y → ℂ;  hg : L2 g;  h0 : ∀ (i : ι × κ), ip (pe e d i) g = 0  ⊢ g =ᵐ[volume] 0
  have i2 : Integrable _ (volume.prod volume) := l2_sq hg
  --> i2 : Integrable (fun x => ‖g x‖ ^ 2) (volume.prod volume)
  have sl : ∀ᵐ x, L2 fun y => g (x, y) := by
    filter_upwards [i2.prod_right_ae, AEStronglyMeasurable.prodMk_left hg.1] with x a b
    --> x : X;  a : Integrable (fun y => ‖g (x, y)‖ ^ 2) volume
    --> b : AEStronglyMeasurable (fun y => g (x, y)) volume
    exact (memLp_two_iff_integrable_sq_norm b).2 a
  have z (k : κ) : (fun x => ip (d k) fun y => g (x, y)) =ᵐ[volume] 0 := by
    have ms : AEStronglyMeasurable fun x => ip (d k) fun y => g (x, y) :=
      AEStronglyMeasurable.integral_prod_right' (f := fun p : X × Y => conj (d k p.2) * g p) ((hd.l2 k).star.1.comp_snd.mul hg.1)
    refine ce _ ((memLp_two_iff_integrable_sq_norm ms).2 (i2.integral_prod_left.mono' (ms.norm.pow 2) ?_)) fun i => ?_
    --> ⊢ ∀ᵐ (a : X), ‖‖ip (d k) fun y => g (a, y)‖ ^ 2‖ ≤ ∫ (y : Y), ‖g (a, y)‖ ^ 2
    · filter_upwards [sl] with x a
      --> x : X;  a : L2 fun y => g (x, y)  ⊢ ‖‖ip (d k) fun y => g (x, y)‖ ^ 2‖ ≤ ∫ (y : Y), ‖g (x, y)‖ ^ 2
      simpa [nsq] using hd.bessel a {k}
    --> i : ι  ⊢ (ip (e i) fun x => ip (d k) fun y => g (x, y)) = 0
    · rw [← h0 (i, k)]; unfold ip
      --> ⊢ ∫ (x : X), (starRingEnd ℂ) (e i x) * (fun x => ∫ (x_1 : Y), (starRingEnd ℂ) (d k x_1) * (fun y => g (x, y)) x_1) x = ∫ (x : X × Y), (starRingEnd ℂ) (pe e d (i, k) x) * g x
      erw [integral_prod _ (l2_int ((he.prod hd).l2 _) hg)]
      --> ⊢ … = ∫ (x : X) (y : Y), (starRingEnd ℂ) (pe e d (i, k) (x, y)) * g (x, y)
      simp only [pe, map_mul, mul_assoc, integral_const_mul]
  rw [← nsq_zero hg, nsq]; erw [integral_prod _ i2]
  --> ⊢ ∫ (x : X) (y : Y), ‖g (x, y)‖ ^ 2 = 0
  apply integral_eq_zero_of_ae
  --> ⊢ (fun a => ∫ (y : Y), ‖g (a, y)‖ ^ 2) =ᵐ[volume] 0
  filter_upwards [sl, ae_all_iff.2 z] with x a b
  --> x : X;  a : L2 fun y => g (x, y);  b : ∀ (i : κ), (ip (d i) fun y => g (x, y)) = 0 x
  --> ⊢ ∫ (y : Y), ‖g (x, y)‖ ^ 2 = 0 x
  exact (nsq_zero a).2 (cd _ a b)

def tens {n : ℕ} (e : ι → X → ℂ) (p : Fin n → ι) (x : Fin n → X) : ℂ := ∏ i, e (p i) (x i)
variable {n : ℕ}
theorem l2_pi {u : Fin n → X → ℂ} (h : ∀ i, L2 (u i)) : L2 fun x : Fin n → X => ∏ i, u i (x i) := by
  refine (memLp_two_iff_integrable_sq_norm ?_).2 ?_
  --> ⊢ AEStronglyMeasurable (fun x => ∏ i, u i (x i)) volume
  · exact Finset.aestronglyMeasurable_fun_prod _ fun i _ => (h i).1.comp_quasiMeasurePreserving (Measure.quasiMeasurePreserving_eval (fun _ => volume) i)
  --> ⊢ Integrable (fun x => ‖∏ i, u i (x i)‖ ^ 2) volume
  · simp only [norm_prod, ← prod_pow]; /-> ⊢ Integrable (fun x => ∏ x_1, ‖u x_1 (x x_1)‖ ^ 2) volume -/ exact Integrable.fintype_prod (f := fun i x => ‖u i x‖ ^ 2) fun i => l2_sq (h i)
theorem ip_pi (u v : Fin n → X → ℂ) :
    ip (fun x : Fin n → X => ∏ i, u i (x i)) (fun x => ∏ i, v i (x i)) = ∏ i, ip (u i) (v i) := by
  unfold ip; rw [← integral_fintype_prod_volume_eq_prod]; /-> ⊢ ∫ (x : Fin n → X), (starRingEnd ℂ) ((fun x => ∏ i, u i (x i)) x) * (fun x => ∏ i, v i (x i)) x = ∫ (x : Fin n → X), ∏ i, (starRingEnd ℂ) (u i (x i)) * v i (x i) -/ simp [prod_mul_distrib]
theorem ON.pi (he : ON e) : ON (tens (n := n) e) :=
  ⟨fun _ => l2_pi fun _ => he.l2 _, fun p q => by unfold tens; rw [ip_pi]; /-> ⊢ ∏ i, ip (e (p i)) (e (q i)) = if p = q then 1 else 0 -/ simp [he.on, prod_boole, funext_iff]⟩
theorem int_cons (F : X × (Fin n → X) → ℂ) : ∫ x : Fin (n + 1) → X, F (x 0, Fin.tail x) = ∫ p, F p :=
  (volume_preserving_piFinSuccAbove (fun _ : Fin (n + 1) => X) 0).integral_comp' F
theorem Comp.pi [Countable ι] (he : ON e) (ce : Comp e) : Comp (tens (n := n) e) := by
  induction n with
  | zero =>
    intro g _ h
    --> g : (Fin 0 → X) → ℂ;  a✝ : L2 g;  h : ∀ (i : Fin 0 → ι), ip (tens e i) g = 0  ⊢ g =ᵐ[volume] 0
    refine ae_of_all _ fun x => ?_
    --> x : Fin 0 → X  ⊢ g x = 0 x
    have := h Fin.elim0
    --> this : ip (tens e Fin.elim0) g = 0
    simp only [ip, tens, show ∀ y, g y = g x from fun y => congrArg g (Subsingleton.elim _ _)] at this
    --> this : ∫ (x_1 : Fin 0 → X), (starRingEnd ℂ) (∏ i, e i.elim0 (x_1 i)) * g x = 0
    simpa [Measure.real, volume_pi] using this
  | succ n ih =>
    --> ih : Comp (tens e)
    intro g hg h
    --> g : (Fin (n + 1) → X) → ℂ;  hg : L2 g;  h : ∀ (i : Fin (n + 1) → ι), ip (tens e i) g = 0
    --> ⊢ g =ᵐ[volume] 0
    set E := MeasurableEquiv.piFinSuccAbove (fun _ : Fin (n + 1) => X) 0
    have mp : MeasurePreserving E := volume_preserving_piFinSuccAbove _ 0
    have := Comp.prod he he.pi ce ih (g ∘ E.symm) (hg.comp_measurePreserving mp.symm) fun p => by
      --> p : ι × (Fin n → ι)  ⊢ ip (pe e (tens e) p) (g ∘ ⇑E.symm) = 0
      rw [← h (Fin.cons p.1 p.2), ip, ← mp.integral_comp', ip]; congr; ext x
      --> x : Fin (n + 1) → X
      --> ⊢ (starRingEnd ℂ) (pe e (tens e) p (E x)) * (g ∘ ⇑E.symm) (E x) = (starRingEnd ℂ) (tens e (Fin.cons p.1 p.2) x) * g x
      simp only [Function.comp, E.symm_apply_apply]; /-> ⊢ (starRingEnd ℂ) (pe e (tens e) p (E x)) * g x = (starRingEnd ℂ) (tens e (Fin.cons p.1 p.2) x) * g x -/ simp [tens, pe, Fin.prod_univ_succ, E, Fin.tail]
    --> this : g ∘ ⇑E.symm =ᵐ[volume] 0
    filter_upwards [mp.quasiMeasurePreserving.ae this] with x a
    --> x : Fin (n + 1) → X;  a : (g ∘ ⇑E.symm) (E x) = 0 (E x)  ⊢ g x = 0 x
    simpa only [Function.comp, E.symm_apply_apply, Pi.zero_apply] using a
end Be
end
end

-- Module Landau
section
noncomputable section
namespace Be
open Finset ComplexConjugate QM Complex Numerics
open scoped Real

def Wirt (f p q : ℂ → ℂ) : Prop := ∀ z, ∃ L : ℂ →L[ℝ] ℂ, HasFDerivAt f L z ∧ ∀ v, L v = p z * v + q z * conj v
variable {f g p q p' q' : ℂ → ℂ}
theorem Wirt.congr (h : Wirt f p q) (h0 : ∀ z, g z = f z) (h1 : ∀ z, p' z = p z) (h2 : ∀ z, q' z = q z) : Wirt g p' q' := by
  rwa [funext h0, funext h1, funext h2]
theorem Wirt.const (c : ℂ) : Wirt (fun _ => c) (fun _ => 0) (fun _ => 0) := fun z => ⟨_, hasFDerivAt_const c z, by simp⟩
theorem Wirt.id : Wirt (fun z => z) (fun _ => 1) (fun _ => 0) := fun z => ⟨_, hasFDerivAt_id z, by simp⟩
theorem Wirt.cj (h : Wirt f p q) : Wirt (fun z => conj (f z)) (fun z => conj (q z)) fun z => conj (p z) := fun z => by
  --> ⊢ ∃ L, HasFDerivAt (fun z => (starRingEnd ℂ) (f z)) L z ∧ ∀ (v : ℂ), L v = (fun z => (starRingEnd ℂ) (q z)) z * v + (fun z => (starRingEnd ℂ) (p z)) z * (starRingEnd ℂ) v
  obtain ⟨L, a, b⟩ := h z
  --> L : ℂ →L[ℝ] ℂ;  a : HasFDerivAt f L z;  b : ∀ (v : ℂ), L v = p z * v + q z * (starRingEnd ℂ) v
  exact ⟨_, conjCLE.hasFDerivAt.comp z a, by simp [b, add_comm]⟩
theorem Wirt.add (h : Wirt f p q) (k : Wirt g p' q') : Wirt (fun z => f z + g z) (fun z => p z + p' z) fun z => q z + q' z := fun z => by
  --> ⊢ ∃ L, HasFDerivAt (fun z => f z + g z) L z ∧ ∀ (v : ℂ), L v = (fun z => p z + p' z) z * v + (fun z => q z + q' z) z * (starRingEnd ℂ) v
  obtain ⟨L, a, b⟩ := h z; obtain ⟨M, c, d⟩ := k z
  --> L : ℂ →L[ℝ] ℂ;  a : HasFDerivAt f L z;  b : ∀ (v : ℂ), L v = p z * v + q z * (starRingEnd ℂ) v
  --> M : ℂ →L[ℝ] ℂ;  c : HasFDerivAt g M z;  d : ∀ (v : ℂ), M v = p' z * v + q' z * (starRingEnd ℂ) v
  exact ⟨_, a.add c, fun v => by simp [b, d]; /-> v : ℂ  ⊢ p z * v + q z * (starRingEnd ℂ) v + (p' z * v + q' z * (starRingEnd ℂ) v) = (p z + p' z) * v + (q z + q' z) * (starRingEnd ℂ) v -/ ring⟩
theorem Wirt.mul (h : Wirt f p q) (k : Wirt g p' q') :
    Wirt (fun z => f z * g z) (fun z => p z * g z + f z * p' z) fun z => q z * g z + f z * q' z := fun z => by
  --> ⊢ ∃ L, HasFDerivAt (fun z => f z * g z) L z ∧ ∀ (v : ℂ), L v = (fun z => p z * g z + f z * p' z) z * v + (fun z => q z * g z + f z * q' z) z * (starRingEnd ℂ) v
  obtain ⟨L, a, b⟩ := h z; obtain ⟨M, c, d⟩ := k z
  --> L : ℂ →L[ℝ] ℂ;  a : HasFDerivAt f L z;  b : ∀ (v : ℂ), L v = p z * v + q z * (starRingEnd ℂ) v
  --> M : ℂ →L[ℝ] ℂ;  c : HasFDerivAt g M z;  d : ∀ (v : ℂ), M v = p' z * v + q' z * (starRingEnd ℂ) v
  exact ⟨_, a.mul c, fun v => by simp [b, d]; /-> v : ℂ  ⊢ f z * (p' z * v + q' z * (starRingEnd ℂ) v) + g z * (p z * v + q z * (starRingEnd ℂ) v) = (p z * g z + f z * p' z) * v + (q z * g z + f z * q' z) * (starRingEnd ℂ) v -/ ring⟩
theorem Wirt.radial {φ φ' : ℝ → ℝ} (h : ∀ x, 0 ≤ x → HasDerivAt φ (φ' x) x) :
    Wirt (fun z => φ (‖z‖ ^ 2)) (fun z => φ' (‖z‖ ^ 2) * conj z) fun z => φ' (‖z‖ ^ 2) * z := fun z =>
  ⟨_, ofRealCLM.hasFDerivAt.comp z ((h _ (sq_nonneg ‖z‖)).comp_hasFDerivAt z (hasStrictFDerivAt_norm_sq z).hasFDerivAt), fun v => by
    --> ⊢ (ofRealCLM ∘SL (φ' (‖z‖ ^ 2) • 2 • (innerSL ℝ) z)) v = (fun z => ↑(φ' (‖z‖ ^ 2)) * (starRingEnd ℂ) z) z * v + (fun z => ↑(φ' (‖z‖ ^ 2)) * z) z * (starRingEnd ℂ) v
    apply Complex.ext <;> simp <;> ring⟩
theorem Wirt.of_diff (h : Differentiable ℝ f) :
    Wirt f (fun z => (fderiv ℝ f z 1 - I * fderiv ℝ f z I) / 2) fun z => (fderiv ℝ f z 1 + I * fderiv ℝ f z I) / 2 := fun z =>
  ⟨_, (h z).hasFDerivAt, fun v => by
    --> ⊢ (fderiv ℝ f z) v = (fun z => ((fderiv ℝ f z) 1 - I * (fderiv ℝ f z) I) / 2) z * v + (fun z => ((fderiv ℝ f z) 1 + I * (fderiv ℝ f z) I) / 2) z * (starRingEnd ℂ) v
    conv_lhs => rw [show v = v.re • (1 : ℂ) + v.im • I by simp, map_add, map_smul, map_smul]
    --> ⊢ v.re • (fderiv ℝ f z) 1 + v.im • (fderiv ℝ f z) I = …
    apply Complex.ext <;> simp <;> ring⟩
theorem Wirt.int (h : Wirt f p q) (hf : Integrable f) (hp : Integrable p) (hq : Integrable q) : ∫ z, p z = 0 ∧ ∫ z, q z = 0 := by
  choose L a b using h
  --> L : ℂ → ℂ →L[ℝ] ℂ;  a : ∀ (z : ℂ), HasFDerivAt f (L z) z
  --> b : ∀ (z v : ℂ), (L z) v = p z * v + q z * (starRingEnd ℂ) v
  have k (v : ℂ) : (∫ z, p z) * v + (∫ z, q z) * conj v = 0 := by
    have e (z) : fderiv ℝ f z v = p z * v + q z * conj v := by rw [(a z).fderiv, b]
    have := integral_mul_fderiv_eq_neg_fderiv_mul_of_integrable (f := fun _ => (1 : ℂ)) (g := f) (v := v) (μ := volume)
      (by simp) (by simp only [e, one_mul]; exact (hp.mul_const _).add (hq.mul_const _)) (by simpa using hf)
      (by simp) (fun z _ => (a z).differentiableAt)
    --> this : ∫ (x : ℂ), 1 * (fderiv ℝ f x) v = -∫ (x : ℂ), (fderiv ℝ (fun x => 1) x) v * f x
    simpa [e, integral_add (hp.mul_const _) (hq.mul_const _), integral_mul_const] using this
  have k1 := k 1; have k2 := k I
  --> k1 : (∫ (z : ℂ), p z) * 1 + (∫ (z : ℂ), q z) * (starRingEnd ℂ) 1 = 0
  --> k2 : (∫ (z : ℂ), p z) * I + (∫ (z : ℂ), q z) * (starRingEnd ℂ) I = 0
  simp only [map_one, conj_I] at k1 k2
  --> k1 : (∫ (z : ℂ), p z) * 1 + (∫ (z : ℂ), q z) * 1 = 0
  --> k2 : (∫ (z : ℂ), p z) * I + (∫ (z : ℂ), q z) * -I = 0
  have : ∫ z, p z = ∫ z, q z := mul_right_cancel₀ I_ne_zero (by linear_combination k2)
  exact ⟨by linear_combination (k1 + this) / 2, by linear_combination (k1 - this) / 2⟩

/-- `a` and `b` are the images of `f` under the lowering and the raising operator. -/
structure Lad (f a b : ℂ → ℂ) : Prop where
  w : Wirt f (fun z => conj z / 2 * f z - b z) fun z => a z - z / 2 * f z
  f : L2 f
  a : L2 a
  b : L2 b
theorem Lad.prod (h : Lad f p q) (k : Lad g p' q') : Wirt (fun z => conj (f z) * g z)
    (fun z => conj (p z) * g z - conj (f z) * q' z) fun z => conj (f z) * p' z - conj (q z) * g z :=
  (h.w.cj.mul k.w).congr (fun _ => rfl) (fun z => by simp [map_ofNat]; ring) fun z => by simp [map_ofNat]; /-> ⊢ (starRingEnd ℂ) (f z) * p' z - (starRingEnd ℂ) (q z) * g z = (z / 2 * (starRingEnd ℂ) (f z) - (starRingEnd ℂ) (q z)) * g z + (starRingEnd ℂ) (f z) * (p' z - z / 2 * g z) -/ ring
theorem Lad.adj (h : Lad f p q) (k : Lad g p' q') : ip p g = ip f q' ∧ ip f p' = ip q g := by
  have := (h.prod k).int (l2_int h.f k.f) ((l2_int h.a k.f).sub (l2_int h.f k.b)) ((l2_int h.f k.a).sub (l2_int h.b k.f))
  --> this : ∫ (z : ℂ), (starRingEnd ℂ) (p z) * g z - (starRingEnd ℂ) (f z) * q' z = 0 ∧ ∫ (z : ℂ), (starRingEnd ℂ) (f z) * p' z - (starRingEnd ℂ) (q z) * g z = 0
  rwa [integral_sub (l2_int h.a k.f) (l2_int h.f k.b), integral_sub (l2_int h.f k.a) (l2_int h.b k.f), sub_eq_zero, sub_eq_zero] at this
theorem Lad.lin {ι : Type*} {e a b : ι → ℂ → ℂ} (h : ∀ i, Lad (e i) (a i) (b i)) (s : Finset ι) (c : ι → ℂ) :
    Lad (lin s c e) (lin s c a) (lin s c b) := by
  refine ⟨?_, l2_lin fun i => (h i).f, l2_lin fun i => (h i).a, l2_lin fun i => (h i).b⟩
  --> ⊢ Wirt (Be.lin s c e) (fun z => (starRingEnd ℂ) z / 2 * Be.lin s c e z - Be.lin s c b z) fun z => Be.lin s c a z - z / 2 * Be.lin s c e z
  induction s using Finset.cons_induction with
  --> ⊢ Wirt (Be.lin ∅ c e) (fun z => (starRingEnd ℂ) z / 2 * Be.lin ∅ c e z - Be.lin ∅ c b z) fun z => Be.lin ∅ c a z - z / 2 * Be.lin ∅ c e z
  | empty => refine (Wirt.const 0).congr ?_ ?_ ?_ <;> simp [Be.lin]
  --> i : ι;  hi : i ∉ s
  --> ih : Wirt (Be.lin s c e) (fun z => (starRingEnd ℂ) z / 2 * Be.lin s c e z - Be.lin s c b z) fun z => Be.lin s c a z - z / 2 * Be.lin s c e z
  --> ⊢ Wirt (Be.lin (cons i s hi) c e) (fun z => (starRingEnd ℂ) z / 2 * Be.lin (cons i s hi) c e z - Be.lin (cons i s hi) c b z) fun z => Be.lin (cons i s hi) c a z - z / 2 * Be.lin (cons i s hi) c e z
  | cons i s hi ih => refine (((Wirt.const (c i)).mul (h i).w).add ih).congr ?_ ?_ ?_ <;> intro z <;> simp only [Be.lin, sum_cons] <;> ring

section
variable {E : Type*} [NormedAddCommGroup E] [NormedSpace ℝ E] {f g : E → ℂ}
theorem tmul (hf : Tempered f) (hg : Tempered g) : Tempered fun x => f x * g x := by
  have := (((Tempered.clm reCLM).comp hf).smul hg).add (((Tempered.clm imCLM).comp hf).smul ((Tempered.clm (ContinuousLinearMap.mul ℝ ℂ I)).comp hg))
  --> this : Tempered fun x => reCLM (f x) • g x + imCLM (f x) • ((ContinuousLinearMap.mul ℝ ℂ) I) (g x)
  convert this using 2 with x; apply Complex.ext <;> simp; /-> x : E  ⊢ (f x).re * (g x).re - (f x).im * (g x).im = (f x).re * (g x).re + -((f x).im * (g x).im) -/ ring
theorem tpow (hf : Tempered f) (n : ℕ) : Tempered fun x => f x ^ n := by
  induction n with
  --> ⊢ Tempered fun x => f x ^ 0
  | zero => simpa using Tempered.const (1 : ℂ)
  --> ih : Tempered fun x => f x ^ n  ⊢ Tempered fun x => f x ^ (n + 1)
  | succ n ih => simpa only [pow_succ] using tmul ih hf
end
def mon (a b : ℕ) (z : ℂ) : ℂ := z ^ a * conj z ^ b
def ga (s : ℝ) (z : ℂ) : ℝ := Real.exp (-s * ‖z‖ ^ 2)
theorem ga_add (s t z) : ga (s + t) z = ga s z * ga t z := by simp only [ga, ← Real.exp_add]; ring_nf
theorem ga_pos (s z) : 0 < ga s z := Real.exp_pos _
theorem ga_le {s : ℝ} (h : 0 ≤ s) (z) : ga s z ≤ 1 := Real.exp_le_one_iff.2 (by nlinarith [sq_nonneg ‖z‖])
theorem mon_add (a b c d z) : mon (a + c) (b + d) z = mon a b z * mon c d z := by simp only [mon]; ring
theorem temp_mon (a b) : Tempered (mon a b) := tmul (tpow .id a) (tpow (.clm conjCLE.toContinuousLinearMap) b)
theorem trial_ga {s : ℝ} (h : 0 < s) : Trial (ga s) := Trial.gaussian .id h
theorem pg {s : ℝ} (hf : Tempered f) (h : 0 < s) :
    (Integrable fun z => f z * ga s z) ∧ (L2 fun z => f z * ga s z) ∧ Bdd fun z => f z * ga s z := by
  have t := (trial_ga h).tempered_mul hf.norm
  --> t : Trial fun x => ‖f x‖ * ga s x
  have c : Continuous fun z => f z * ga s z := hf.continuous.mul (continuous_ofReal.comp (trial_ga h).continuous)
  exact ⟨t.integrable.mono c.aestronglyMeasurable (by simp), t.memLp.mono c.aestronglyMeasurable (by simp), c.measurable, by simpa using t.rapid.decay 0⟩
theorem wirt_ga (s : ℝ) : Wirt (fun z => ga s z) (fun z => -s * ga s z * conj z) fun z => -s * ga s z * z :=
  (Wirt.radial fun x _ => ((hasDerivAt_id' x).const_mul (-s)).exp).congr (fun _ => rfl)
    (fun z => by simp only [ga]; push_cast; ring) fun z => by simp only [ga]; push_cast; /-> ⊢ -↑s * cexp (-↑s * ↑‖z‖ ^ 2) * z = cexp (-↑s * ↑‖z‖ ^ 2) * (-↑s * 1) * z -/ ring
theorem wirt_pow (k : ℕ) : Wirt (fun z => z ^ k) (fun z => k * z ^ (k - 1)) fun _ => 0 := fun z =>
  ⟨_, (hasDerivAt_pow k z).complexToReal_fderiv, by simp⟩
theorem int_mon {s : ℝ} (h : 0 < s) (a b : ℕ) :
    ∫ z, mon a b z * ga s z = (if a = b then π * (a.factorial / s ^ (a + 1)) else 0 : ℝ) := …  -- left out, as it's proved elsewhere

def hco (n k r : ℕ) : ℝ := (-1) ^ r * r.factorial * n.choose r * k.choose r
def Hp (n k : ℕ) (z : ℂ) : ℂ := ∑ r ∈ range (n + 1), hco n k r * mon (k - r) (n - r) z
theorem Hp_zero (k z) : Hp 0 k z = z ^ k := by simp [Hp, hco, mon]
theorem Hp_succ (n k z) : Hp (n + 1) k z = conj z * Hp n k z - k * Hp n (k - 1) z := by
  have := sum_choose_succ_mul (fun r j => ((-1) ^ r * r.factorial * k.choose r : ℂ) * mon (k - r) j z) n
  --> this : ∑ i ∈ range (n + 2), ↑((n + 1).choose i) * ((-1) ^ i * ↑i.factorial * ↑(k.choose i) * mon (k - i) (n + 1 - i) z) = ∑ i ∈ range (n + 1), ↑(n.choose i) * ((-1) ^ i * ↑i.factorial * ↑(k.choose i) * mon (k - i) (n + 1 - i) z) + ∑ i ∈ range (n + 1), ↑(n.choose i) * ((-1) ^ (i + 1) * ↑(i + 1).factorial * ↑(k.choose (i + 1)) * mon (k - (i + 1)) (n - i) z)
  simp only [Hp, hco, mul_sum, sub_eq_add_neg, ← sum_neg_distrib]; push_cast
  --> ⊢ ∑ x ∈ range (n + 1 + 1), (-1) ^ x * ↑x.factorial * ↑((n + 1).choose x) * ↑(k.choose x) * mon (k - x) (n + 1 - x) z = ∑ x ∈ range (n + 1), (starRingEnd ℂ) z * ((-1) ^ x * ↑x.factorial * ↑(n.choose x) * ↑(k.choose x) * mon (k - x) (n - x) z) + ∑ x ∈ range (n + 1), -(↑k * ((-1) ^ x * ↑x.factorial * ↑(n.choose x) * ↑((k - 1).choose x) * mon (k - 1 - x) (n - x) z))
  refine Eq.trans (by insum; ring) (this.trans ?_)
  --> ⊢ ∑ i ∈ range (n + 1), ↑(n.choose i) * ((-1) ^ i * ↑i.factorial * ↑(k.choose i) * mon (k - i) (n + 1 - i) z) + ∑ i ∈ range (n + 1), ↑(n.choose i) * ((-1) ^ (i + 1) * ↑(i + 1).factorial * ↑(k.choose (i + 1)) * mon (k - (i + 1)) (n - i) z) = …
  congr 1 <;> refine sum_congr rfl fun r hr => ?_
  --> r : ℕ;  hr : r ∈ range (n + 1)
  --> ⊢ ↑(n.choose r) * ((-1) ^ r * ↑r.factorial * ↑(k.choose r) * mon (k - r) (n + 1 - r) z) = (starRingEnd ℂ) z * ((-1) ^ r * ↑r.factorial * ↑(n.choose r) * ↑(k.choose r) * mon (k - r) (n - r) z)
  · rw [show n + 1 - r = n - r + 1 by simp at hr; omega]; simp only [mon]; /-> ⊢ ↑(n.choose r) * (… * (z ^ (k - r) * (starRingEnd ℂ) z ^ (n - r + 1))) = (starRingEnd ℂ) z * (… * (z ^ (k - r) * (starRingEnd ℂ) z ^ (n - r))) -/ ring
  --> r : ℕ;  hr : r ∈ range (n + 1)
  --> ⊢ ↑(n.choose r) * ((-1) ^ (r + 1) * ↑(r + 1).factorial * ↑(k.choose (r + 1)) * mon (k - (r + 1)) (n - r) z) = -(↑k * ((-1) ^ r * ↑r.factorial * ↑(n.choose r) * ↑((k - 1).choose r) * mon (k - 1 - r) (n - r) z))
  · obtain _ | k := k
    --> this : ∑ i ∈ range (n + 2), ↑((n + 1).choose i) * ((-1) ^ i * ↑i.factorial * ↑(Nat.choose 0 i) * mon (0 - i) (n + 1 - i) z) = ∑ i ∈ range (n + 1), ↑(n.choose i) * ((-1) ^ i * ↑i.factorial * ↑(Nat.choose 0 i) * mon (0 - i) (n + 1 - i) z) + ∑ i ∈ range (n + 1), ↑(n.choose i) * ((-1) ^ (i + 1) * ↑(i + 1).factorial * ↑(Nat.choose 0 (i + 1)) * mon (0 - (i + 1)) (n - i) z)
    --> ⊢ ↑(n.choose r) * ((-1) ^ (r + 1) * ↑(r + 1).factorial * ↑(Nat.choose 0 (r + 1)) * mon (0 - (r + 1)) (n - r) z) = -(↑0 * (… * ↑((0 - 1).choose r) * mon (0 - 1 - r) (n - r) z))
    · simp
    --> this : ∑ i ∈ range (n + 2), ↑((n + 1).choose i) * ((-1) ^ i * ↑i.factorial * ↑((k + 1).choose i) * mon (k + 1 - i) (n + 1 - i) z) = ∑ i ∈ range (n + 1), ↑(n.choose i) * ((-1) ^ i * ↑i.factorial * ↑((k + 1).choose i) * mon (k + 1 - i) (n + 1 - i) z) + ∑ i ∈ range (n + 1), ↑(n.choose i) * ((-1) ^ (i + 1) * ↑(i + 1).factorial * ↑((k + 1).choose (i + 1)) * mon (k + 1 - (i + 1)) (n - i) z)
    --> ⊢ ↑(n.choose r) * ((-1) ^ (r + 1) * ↑(r + 1).factorial * ↑((k + 1).choose (r + 1)) * mon (k + 1 - (r + 1)) (n - r) z) = -(↑(k + 1) * (… * ↑((k + 1 - 1).choose r) * mon (k + 1 - 1 - r) (n - r) z))
    have : ((k : ℂ) + 1) * k.choose r = (k + 1).choose (r + 1) * (r + 1) := by exact_mod_cast Nat.add_one_mul_choose_eq k r
    simp only [Nat.factorial_succ, Nat.add_sub_add_right, Nat.add_sub_cancel, Nat.sub_zero]; push_cast
    --> ⊢ ↑(n.choose r) * ((-1) ^ (r + 1) * ((↑r + 1) * ↑r.factorial) * ↑((k + 1).choose (r + 1)) * mon (k - r) (n - r) z) = -((↑k + 1) * (… * ↑(k.choose r) * mon (k - r) (n - r) z))
    linear_combination (n.choose r * (-1) ^ r * r.factorial * mon (k - r) (n - r) z) * this
theorem temp_Hp (n k) : Tempered (Hp n k) := .sum _ fun _ _ => tmul (.const _) (temp_mon _ _)
theorem wirt_Hp (n k : ℕ) : Wirt (Hp n k) (fun z => k * Hp n (k - 1) z) fun z => n * Hp (n - 1) k z := by
  induction n generalizing k with
  --> ⊢ Wirt (Hp 0 k) (fun z => ↑k * Hp 0 (k - 1) z) fun z => ↑0 * Hp (0 - 1) k z
  | zero => refine (wirt_pow k).congr ?_ ?_ ?_ <;> simp [Hp_zero]
  | succ n ih =>
    --> ih : ∀ (k : ℕ), Wirt (Hp n k) (fun z => ↑k * Hp n (k - 1) z) fun z => ↑n * Hp (n - 1) k z
    --> ⊢ Wirt (Hp (n + 1) k) (fun z => ↑k * Hp (n + 1) (k - 1) z) fun z => ↑(n + 1) * Hp (n + 1 - 1) k z
    refine ((Wirt.id.cj.mul (ih k)).add ((Wirt.const (-k)).mul (ih (k - 1)))).congr ?_ ?_ ?_ <;> intro z
    --> z : ℂ  ⊢ Hp (n + 1) k z = (starRingEnd ℂ) z * Hp n k z + -↑k * Hp n (k - 1) z
    · rw [Hp_succ]; /-> ⊢ (starRingEnd ℂ) z * Hp n k z - ↑k * Hp n (k - 1) z = (starRingEnd ℂ) z * Hp n k z + -↑k * Hp n (k - 1) z -/ ring
    --> z : ℂ
    --> ⊢ ↑k * Hp (n + 1) (k - 1) z = (starRingEnd ℂ) 0 * Hp n k z + (starRingEnd ℂ) z * (↑k * Hp n (k - 1) z) + (0 * Hp n (k - 1) z + -↑k * (↑(k - 1) * Hp n (k - 1 - 1) z))
    · rw [Hp_succ, map_zero]; /-> ⊢ ↑k * ((starRingEnd ℂ) z * Hp n (k - 1) z - ↑(k - 1) * Hp n (k - 1 - 1) z) = 0 * Hp n k z + … + … -/ ring
    --> z : ℂ
    --> ⊢ ↑(n + 1) * Hp (n + 1 - 1) k z = (starRingEnd ℂ) 1 * Hp n k z + (starRingEnd ℂ) z * (↑n * Hp (n - 1) k z) + (0 * Hp n (k - 1) z + -↑k * (↑n * Hp (n - 1) (k - 1) z))
    · obtain _ | n := n
      --> ih : ∀ (k : ℕ), Wirt (Hp 0 k) (fun z => ↑k * Hp 0 (k - 1) z) fun z => ↑0 * Hp (0 - 1) k z
      --> ⊢ ↑(0 + 1) * Hp (0 + 1 - 1) k z = (starRingEnd ℂ) 1 * Hp 0 k z + (starRingEnd ℂ) z * (↑0 * Hp (0 - 1) k z) + (0 * Hp 0 (k - 1) z + -↑k * (↑0 * Hp (0 - 1) (k - 1) z))
      · simp
      --> ih : ∀ (k : ℕ), Wirt (Hp (n + 1) k) (fun z => ↑k * Hp (n + 1) (k - 1) z) fun z => ↑(n + 1) * Hp (n + 1 - 1) k z
      --> ⊢ ↑(n + 1 + 1) * Hp (n + 1 + 1 - 1) k z = (starRingEnd ℂ) 1 * Hp (n + 1) k z + (starRingEnd ℂ) z * (↑(n + 1) * Hp (n + 1 - 1) k z) + (0 * Hp (n + 1) (k - 1) z + -↑k * (↑(n + 1) * Hp (n + 1 - 1) (k - 1) z))
      · simp [Hp_succ]; /-> ⊢ (↑n + 1 + 1) * ((starRingEnd ℂ) z * Hp n k z - ↑k * Hp n (k - 1) z) = (starRingEnd ℂ) z * Hp n k z - ↑k * Hp n (k - 1) z + (starRingEnd ℂ) z * ((↑n + 1) * Hp n k z) + -(↑k * ((↑n + 1) * Hp n (k - 1) z)) -/ ring
def hh (n k : ℕ) (z : ℂ) : ℂ := Hp n k z * ga (1 / 2) z
theorem l2_hh (n k) : L2 (hh n k) := (pg (temp_Hp n k) (by norm_num)).2.1
def nf (f : ℕ × ℕ) : ℝ := (√π * √(f.1.factorial * f.2.factorial))⁻¹
def el (f : ℕ × ℕ) (z : ℂ) : ℂ := nf f * hh f.1 f.2 z
def ea (f : ℕ × ℕ) (z : ℂ) : ℂ := √f.1 * el (f.1 - 1, f.2) z
def eb (f : ℕ × ℕ) (z : ℂ) : ℂ := √(f.1 + 1) * el (f.1 + 1, f.2) z
theorem l2_el (f) : L2 (el f) := (l2_hh _ _).const_mul _
theorem nf_succ (n k : ℕ) : nf (n, k) = √(n + 1) * nf (n + 1, k) := by
  simp only [nf, Nat.factorial_succ]; push_cast; rw [mul_assoc, Real.sqrt_mul (x := n + 1) (by positivity)]; /-> ⊢ (√π * √(↑n.factorial * ↑k.factorial))⁻¹ = √(↑n + 1) * (√π * (√(↑n + 1) * √(↑n.factorial * ↑k.factorial)))⁻¹ -/ field_simp
theorem csq (n : ℕ) : (√(n + 1) * √(n + 1) : ℂ) = n + 1 := by rw [← ofReal_mul, Real.mul_self_sqrt (by positivity)]; simp
theorem lad_el (f) : Lad (el f) (ea f) (eb f) := by
  obtain ⟨n, k⟩ := f
  --> n k : ℕ  ⊢ Lad (el (n, k)) (ea (n, k)) (eb (n, k))
  refine ⟨((Wirt.const (nf (n, k))).mul ((wirt_Hp n k).mul (wirt_ga (1 / 2)))).congr (fun _ => rfl) (fun z => ?_) fun z => ?_,
    l2_el _, (l2_el _).const_mul _, (l2_el _).const_mul _⟩
  --> z : ℂ
  --> ⊢ (starRingEnd ℂ) z / 2 * el (n, k) z - eb (n, k) z = 0 * (Hp n k z * ↑(ga (1 / 2) z)) + ↑(nf (n, k)) * (↑k * Hp n (k - 1) z * ↑(ga (1 / 2) z) + Hp n k z * (-↑(1 / 2) * ↑(ga (1 / 2) z) * (starRingEnd ℂ) z))
  · simp only [eb, el, hh, Hp_succ, nf_succ n k]; push_cast; /-> ⊢ (starRingEnd ℂ) z / 2 * (↑√(↑n + 1) * ↑(nf (n + 1, k)) * (Hp n k z * ↑(ga (1 / 2) z))) - ↑√(↑n + 1) * (↑(nf (n + 1, k)) * (((starRingEnd ℂ) z * Hp n k z - ↑k * Hp n (k - 1) z) * ↑(ga (1 / 2) z))) = 0 * (Hp n k z * ↑(ga (1 / 2) z)) + ↑√(↑n + 1) * ↑(nf (n + 1, k)) * (… + Hp n k z * (-(1 / 2) * ↑(ga (1 / 2) z) * (starRingEnd ℂ) z)) -/ ring
  --> z : ℂ
  --> ⊢ ea (n, k) z - z / 2 * el (n, k) z = 0 * (Hp n k z * ↑(ga (1 / 2) z)) + ↑(nf (n, k)) * (↑n * Hp (n - 1) k z * ↑(ga (1 / 2) z) + Hp n k z * (-↑(1 / 2) * ↑(ga (1 / 2) z) * z))
  · obtain _ | n := n
    --> ⊢ ea (0, k) z - z / 2 * el (0, k) z = 0 * (Hp 0 k z * ↑(ga (1 / 2) z)) + ↑(nf (0, k)) * (↑0 * Hp (0 - 1) k z * ↑(ga (1 / 2) z) + Hp 0 k z * (-↑(1 / 2) * ↑(ga (1 / 2) z) * z))
    · simp [ea, el, hh]; /-> ⊢ z / 2 * (↑(nf (0, k)) * (Hp 0 k z * ↑(ga 2⁻¹ z))) = ↑(nf (0, k)) * (Hp 0 k z * (2⁻¹ * ↑(ga 2⁻¹ z) * z)) -/ ring
    --> ⊢ ea (n + 1, k) z - z / 2 * el (n + 1, k) z = 0 * (Hp (n + 1) k z * ↑(ga (1 / 2) z)) + ↑(nf (n + 1, k)) * (↑(n + 1) * Hp (n + 1 - 1) k z * ↑(ga (1 / 2) z) + Hp (n + 1) k z * (-↑(1 / 2) * ↑(ga (1 / 2) z) * z))
    simp only [ea, el, hh, Nat.add_sub_cancel, nf_succ n k]; push_cast
    --> ⊢ ↑√(↑n + 1) * (↑√(↑n + 1) * ↑(nf (n + 1, k)) * (Hp n k z * ↑(ga (1 / 2) z))) - z / 2 * (↑(nf (n + 1, k)) * (Hp (n + 1) k z * ↑(ga (1 / 2) z))) = … + ↑(nf (n + 1, k)) * ((↑n + 1) * Hp n k z * ↑(ga (1 / 2) z) + Hp (n + 1) k z * (-(1 / 2) * ↑(ga (1 / 2) z) * z))
    linear_combination nf (n + 1, k) * Hp n k z * ga (1 / 2) z * csq n
theorem ip_mul_left {X : Type*} [MeasureSpace X] (c : ℝ) (f g : X → ℂ) : ip (fun x => c * f x) g = c * ip f g := by
  simp [ip, mul_assoc, integral_const_mul]
theorem ip_mul_right {X : Type*} [MeasureSpace X] (c : ℂ) (f g : X → ℂ) : ip f (fun x => c * g x) = c * ip f g := by
  simp only [ip, mul_left_comm _ c, integral_const_mul]
theorem Lad.weak (h : Lad g p q) (f : ℕ × ℕ) : ip (ea f) p = f.1 * ip (el f) g ∧ ip (eb f) q = (f.1 + 1) * ip (el f) g := by
  obtain ⟨n, k⟩ := f
  --> n k : ℕ
  --> ⊢ ip (ea (n, k)) p = ↑(n, k).1 * ip (el (n, k)) g ∧ ip (eb (n, k)) q = (↑(n, k).1 + 1) * ip (el (n, k)) g
  constructor
  --> ⊢ ip (ea (n, k)) p = ↑(n, k).1 * ip (el (n, k)) g
  · unfold ea; rw [ip_mul_left, ((lad_el _).adj h).2]; unfold eb; rw [ip_mul_left]
    --> ⊢ ↑√↑(n, k).1 * (↑√(↑((n, k).1 - 1, (n, k).2).1 + 1) * ip (el (((n, k).1 - 1, (n, k).2).1 + 1, ((n, k).1 - 1, (n, k).2).2)) g) = ↑(n, k).1 * ip (el (n, k)) g
    obtain _ | n := n <;> simp [← mul_assoc, csq]
  --> ⊢ ip (eb (n, k)) q = (↑(n, k).1 + 1) * ip (el (n, k)) g
  · unfold eb; rw [ip_mul_left, ← ((lad_el _).adj h).1]; unfold ea; rw [ip_mul_left]; /-> ⊢ ↑√(↑(n, k).1 + 1) * (↑√↑((n, k).1 + 1, (n, k).2).1 * ip (el (((n, k).1 + 1, (n, k).2).1 - 1, ((n, k).1 + 1, (n, k).2).2)) g) = (↑(n, k).1 + 1) * ip (el (n, k)) g -/ simp [← mul_assoc, csq]

/-- A product of two Landau functions, as a functional on monomials. -/
def dens (f g : ℕ × ℕ) (M : ℕ → ℕ → ℝ) : ℝ :=
  ∑ r ∈ range (f.1 + 1), ∑ s ∈ range (g.1 + 1), lc f.1 f.2 r * lc g.1 g.2 s * M (f.1 - r + (g.2 - s)) (f.2 - r + (g.1 - s))
theorem el_eq (f z) : el f z = ∑ r ∈ range (f.1 + 1), lc f.1 f.2 r * mon (f.2 - r) (f.1 - r) z * (ga (1 / 2) z / √π : ℝ) := by
  simp only [el, hh, Hp, sum_mul, mul_sum]; insum; simp only [lc, lco, hco, nf]; push_cast; /-> x✝¹ : ℕ;  x✝ : x✝¹ ∈ range (f.1 + 1)  ⊢ (↑√π * ↑√(↑f.1.factorial * ↑f.2.factorial))⁻¹ * ((-1) ^ x✝¹ * ↑x✝¹.factorial * ↑(f.1.choose x✝¹) * ↑(f.2.choose x✝¹) * mon (f.2 - x✝¹) (f.1 - x✝¹) z * ↑(ga (1 / 2) z)) = (-1) ^ x✝¹ * ↑x✝¹.factorial * ↑(f.1.choose x✝¹) * ↑(f.2.choose x✝¹) / ↑√(↑f.1.factorial * ↑f.2.factorial) * mon (f.2 - x✝¹) (f.1 - x✝¹) z * (↑(ga (1 / 2) z) / ↑√π) -/ ring
theorem int_dens (f g : ℕ × ℕ) {w : ℂ → ℂ} {M : ℕ → ℕ → ℝ} (hi : ∀ a b, Integrable fun z => mon a b z * ga 1 z * w z)
    (h : ∀ a b, ∫ z, mon a b z * ga 1 z * w z = π * M a b) : ∫ z, conj (el f z) * el g z * w z = dens f g M := by
  have e (z) : conj (el f z) * el g z * w z = ∑ r ∈ range (f.1 + 1), ∑ s ∈ range (g.1 + 1),
      (lc f.1 f.2 r * lc g.1 g.2 s / π : ℂ) * (mon (f.1 - r + (g.2 - s)) (f.2 - r + (g.1 - s)) z * ga 1 z * w z) := by
    have : ga 1 z = (ga (1 / 2) z / √π) ^ 2 * π := by
      rw [div_pow, Real.sq_sqrt Real.pi_pos.le, sq, ← ga_add]; /-> ⊢ ga 1 z = ga (1 / 2 + 1 / 2) z / π * π -/ norm_num
    rw [el_eq, el_eq, this]; generalize ga (1 / 2) z / √π = G
    --> G : ℝ
    --> ⊢ ((starRingEnd ℂ) (∑ r ∈ range (f.1 + 1), ↑(lc f.1 f.2 r) * mon (f.2 - r) (f.1 - r) z * ↑G) * ∑ r ∈ range (g.1 + 1), ↑(lc g.1 g.2 r) * mon (g.2 - r) (g.1 - r) z * ↑G) * w z = ∑ r ∈ range (f.1 + 1), ∑ s ∈ range (g.1 + 1), … * (… * ↑(G ^ 2 * π) * w z)
    rw [map_sum, sum_mul_sum]; simp only [sum_mul]; insum; simp [mon]; field_simp; /-> x✝³ : ℕ;  x✝² : x✝³ ∈ range (f.1 + 1);  x✝¹ : ℕ;  x✝ : x✝¹ ∈ range (g.1 + 1)  ⊢ ↑(lc f.1 f.2 x✝³) * (starRingEnd ℂ) z ^ (f.2 - x✝³) * z ^ (f.1 - x✝³) * ↑G ^ 2 * ↑(lc g.1 g.2 x✝¹) * z ^ (g.2 - x✝¹) * (starRingEnd ℂ) z ^ (g.1 - x✝¹) * w z = ↑(lc f.1 f.2 x✝³) * ↑G ^ 2 * ↑(lc g.1 g.2 x✝¹) * w z * z ^ (f.1 - x✝³ + (g.2 - x✝¹)) * (starRingEnd ℂ) z ^ (f.2 - x✝³ + (g.1 - x✝¹)) -/ ring
  simp only [e, dens]; push_cast
  --> ⊢ ∫ (z : ℂ), ∑ r ∈ range (f.1 + 1), ∑ s ∈ range (g.1 + 1), ↑(lc f.1 f.2 r) * ↑(lc g.1 g.2 s) / ↑π * (mon (f.1 - r + (g.2 - s)) (f.2 - r + (g.1 - s)) z * ↑(ga 1 z) * w z) = ∑ x ∈ range (f.1 + 1), ∑ x_1 ∈ range (g.1 + 1), ↑(lc f.1 f.2 x) * ↑(lc g.1 g.2 x_1) * ↑(M (f.1 - x + (g.2 - x_1)) (f.2 - x + (g.1 - x_1)))
  rw [integral_finsetSum _ fun _ _ => integrable_finsetSum _ fun _ _ => (hi _ _).const_mul _]; insum
  --> x✝¹ : ℕ;  x✝ : x✝¹ ∈ range (f.1 + 1)
  --> ⊢ ∫ (a : ℂ), ∑ i ∈ range (g.1 + 1), ↑(lc f.1 f.2 x✝¹) * ↑(lc g.1 g.2 i) / ↑π * (mon (f.1 - x✝¹ + (g.2 - i)) (f.2 - x✝¹ + (g.1 - i)) a * ↑(ga 1 a) * w a) ∂volume = ∑ x ∈ range (g.1 + 1), ↑(lc f.1 f.2 x✝¹) * ↑(lc g.1 g.2 x) * ↑(M (f.1 - x✝¹ + (g.2 - x)) (f.2 - x✝¹ + (g.1 - x)))
  rw [integral_finsetSum _ fun _ _ => (hi _ _).const_mul _]; insum
  --> x✝² : x✝³ ∈ range (f.1 + 1);  x✝ : x✝¹ ∈ range (g.1 + 1)
  --> ⊢ ∫ (a : ℂ), ↑(lc f.1 f.2 x✝³) * ↑(lc g.1 g.2 x✝¹) / ↑π * (mon (f.1 - x✝³ + (g.2 - x✝¹)) (f.2 - x✝³ + (g.1 - x✝¹)) a * ↑(ga 1 a) * w a) ∂volume = ↑(lc f.1 f.2 x✝³) * ↑(lc g.1 g.2 x✝¹) * ↑(M (f.1 - x✝³ + (g.2 - x✝¹)) (f.2 - x✝³ + (g.1 - x✝¹)))
  rw [integral_const_mul, h]; /-> ⊢ … * (↑π * …) = ↑(lc f.1 f.2 x✝³) * ↑(lc g.1 g.2 x✝¹) * ↑(M (f.1 - x✝³ + (g.2 - x✝¹)) (f.2 - x✝³ + (g.1 - x✝¹))) -/ field_simp
theorem int_mom1 {x : ℝ} (hx : 0 ≤ x) (a b u w : ℕ) : (Integrable fun z => mon a b z * ga 1 z * (mon u w z * ga x z)) ∧
    ∫ z, mon a b z * ga 1 z * (mon u w z * ga x z) = π * mom1 x (a + u) (b + w) := by
  have this (z : ℂ) : mon a b z * ga 1 z * (mon u w z * ga x z) = mon (a + u) (b + w) z * ga (1 + x) z := by
    rw [mon_add, ga_add]; push_cast; /-> ⊢ mon a b z * ↑(ga 1 z) * (mon u w z * ↑(ga x z)) = mon a b z * mon u w z * (↑(ga 1 z) * ↑(ga x z)) -/ ring
  simp only [this]
  --> ⊢ Integrable (fun z => mon (a + u) (b + w) z * ↑(ga (1 + x) z)) volume ∧ ∫ (z : ℂ), mon (a + u) (b + w) z * ↑(ga (1 + x) z) = ↑π * ↑(mom1 x (a + u) (b + w))
  refine ⟨(pg (temp_mon _ _) (by positivity)).1, ?_⟩
  --> ⊢ ∫ (z : ℂ), mon (a + u) (b + w) z * ↑(ga (1 + x) z) = ↑π * ↑(mom1 x (a + u) (b + w))
  rw [int_mon (by positivity), mom1]; /-> ⊢ ↑(if a + u = b + w then π * (↑(a + u).factorial / (1 + x) ^ (a + u + 1)) else 0) = ↑π * ↑(if a + u = b + w then ↑(a + u).factorial / (1 + x) ^ (a + u + 1) else 0) -/ split_ifs <;> simp
def T1 (x : ℝ) (u w : ℕ) (f g : ℕ × ℕ) : ℝ := tr1 x u w f.1 f.2 g.1 g.2
theorem T1_eq (x u w f g) : T1 x u w f g = dens f g fun a b => mom1 x (a + u) (b + w) := rfl
theorem ip_T1 {x : ℝ} (hx : 0 ≤ x) (u w f g) : ip (el f) (fun z => mon u w z * ga x z * el g z) = T1 x u w f g := by
  rw [T1_eq, ← int_dens f g (fun a b => (int_mom1 hx a b u w).1) fun a b => (int_mom1 hx a b u w).2, ip]; congr; ext z; /-> z : ℂ  ⊢ (starRingEnd ℂ) (el f z) * (mon u w z * ↑(ga x z) * el g z) = (starRingEnd ℂ) (el f z) * el g z * (mon u w z * ↑(ga x z)) -/ ring
theorem T1_lll (x k k') : T1 x 0 0 (0, k) (0, k') = if k = k' then 1 / (1 + x) ^ (k + 1) else 0 := by
  by_cases h : k = k' <;> simp [T1, tr1, lc, lco, mom1, h, eq_comm (a := k')]
  --> h : k = k'
  --> ⊢ (√↑k'.factorial)⁻¹ * (√↑k'.factorial)⁻¹ * (↑k'.factorial / (1 + x) ^ (k' + 1)) = ((1 + x) ^ (k' + 1))⁻¹
  rw [← mul_inv, Real.mul_self_sqrt (by positivity), div_eq_mul_inv, inv_mul_cancel_left₀ (by positivity)]
theorem on_el : ON el := ⟨l2_el, by
  --> ⊢ ∀ (i j : ℕ × ℕ), ip (el i) (el j) = if i = j then 1 else 0
  have a (n k f) : √((n : ℕ) + 1) * ip (el (n + 1, k)) (el f) = √f.1 * ip (el (n, k)) (el (f.1 - 1, f.2)) := by
    rw [← ip_mul_left, ← ip_mul_right]; /-> ⊢ ip (fun x => ↑√(↑n + 1) * el (n + 1, k) x) (el f) = ip (el (n, k)) fun x => ↑√↑f.1 * el (f.1 - 1, f.2) x -/ exact ((lad_el (n, k)).adj (lad_el f)).2.symm
  have nz (n : ℕ) : (√(n + 1) : ℂ) ≠ 0 := ofReal_ne_zero.2 (by positivity)
  have z (n k k') : ip (el (n + 1, k)) (el (0, k')) = 0 := mul_left_cancel₀ (nz n) (by rw [a]; /-> n k k' : ℕ  ⊢ ↑√↑(0, k').1 * ip (el (n, k)) (el ((0, k').1 - 1, (0, k').2)) = ↑√(↑n + 1) * 0 -/ simp)
  rintro ⟨n, k⟩ ⟨n', k'⟩
  --> n k n' k' : ℕ  ⊢ ip (el (n, k)) (el (n', k')) = if (n, k) = (n', k') then 1 else 0
  induction n generalizing n' with
  | zero =>
    --> ⊢ ip (el (0, k)) (el (n', k')) = if (0, k) = (n', k') then 1 else 0
    obtain _ | n' := n'
    --> ⊢ ip (el (0, k)) (el (0, k')) = if (0, k) = (0, k') then 1 else 0
    · simpa [mon, ga, T1_lll, apply_ite ofReal] using ip_T1 le_rfl 0 0 (0, k) (0, k')
    --> ⊢ ip (el (0, k)) (el (n' + 1, k')) = if (0, k) = (n' + 1, k') then 1 else 0
    · rw [← ip_conj, z]; /-> ⊢ (starRingEnd ℂ) 0 = if (0, k) = (n' + 1, k') then 1 else 0 -/ simp
  | succ n ih =>
    --> ih : ∀ (n' : ℕ), ip (el (n, k)) (el (n', k')) = if (n, k) = (n', k') then 1 else 0
    --> ⊢ ip (el (n + 1, k)) (el (n', k')) = if (n + 1, k) = (n', k') then 1 else 0
    obtain _ | n' := n'
    --> ⊢ ip (el (n + 1, k)) (el (0, k')) = if (n + 1, k) = (0, k') then 1 else 0
    · simp [z]
    --> ⊢ ip (el (n + 1, k)) (el (n' + 1, k')) = if (n + 1, k) = (n' + 1, k') then 1 else 0
    refine mul_left_cancel₀ (nz n) ?_
    --> ⊢ ↑√(↑n + 1) * ip (el (n + 1, k)) (el (n' + 1, k')) = ↑√(↑n + 1) * if (n + 1, k) = (n' + 1, k') then 1 else 0
    rw [a, ih]; /-> ⊢ (↑√↑(n' + 1, k').1 * if (n, k) = ((n' + 1, k').1 - 1, k') then 1 else 0) = … -/ by_cases h : n = n' <;> simp [h]⟩
theorem comp_el : Comp el := by
  intro g hg h0
  --> g : ℂ → ℂ;  hg : L2 g;  h0 : ∀ (i : ℕ × ℕ), ip (el i) g = 0  ⊢ g =ᵐ[volume] 0
  have i {P : ℂ → ℂ} (h : Tempered P) : Integrable fun z => conj (P z) * (ga (1 / 2) z * g z) := by
    simpa [mul_assoc] using l2_int (pg h (s := 1 / 2) (by norm_num)).2.1 hg
  let Z (P : ℂ → ℂ) : Prop := Tempered P ∧ ∫ z, conj (P z) * (ga (1 / 2) z * g z) = 0
  have cl {P Q S : ℂ → ℂ} (a b : ℂ) (hP : Z P) (hQ : Z Q) (e : ∀ z, S z = a * P z + b * Q z) : Z S := by
    rw [funext e]
    --> ⊢ Z fun x => a * P x + b * Q x
    refine ⟨(tmul (.const a) hP.1).add (tmul (.const b) hQ.1), ?_⟩
    --> ⊢ ∫ (z : ℂ), (starRingEnd ℂ) ((fun x => a * P x + b * Q x) z) * (↑(ga (1 / 2) z) * g z) = 0
    simp only [map_add, map_mul, add_mul, mul_assoc]
    --> ⊢ ∫ (z : ℂ), (starRingEnd ℂ) a * ((starRingEnd ℂ) (P z) * (↑(ga (1 / 2) z) * g z)) + (starRingEnd ℂ) b * ((starRingEnd ℂ) (Q z) * (↑(ga (1 / 2) z) * g z)) = 0
    rw [integral_add ((i hP.1).const_mul _) ((i hQ.1).const_mul _), integral_const_mul, integral_const_mul, hP.2, hQ.2]; /-> ⊢ (starRingEnd ℂ) a * 0 + (starRingEnd ℂ) b * 0 = 0 -/ simp
  have z1 (b n k) : Z fun z => conj z ^ b * Hp n k z := by
    induction b generalizing n k with
    | zero =>
      --> ⊢ Z fun z => (starRingEnd ℂ) z ^ 0 * Hp n k z
      have := h0 (n, k); unfold el at this; rw [ip_mul_left] at this
      --> this : ↑(nf (n, k)) * ip (hh (n, k).1 (n, k).2) g = 0
      have := (mul_eq_zero.1 this).resolve_left (ofReal_ne_zero.2 (by unfold nf; /-> ⊢ (√π * √(↑(n, k).1.factorial * ↑(n, k).2.factorial))⁻¹ ≠ 0 -/ positivity))
      --> this : ip (hh (n, k).1 (n, k).2) g = 0
      exact ⟨by simpa using temp_Hp n k, by simpa [ip, hh, mul_assoc] using this⟩
    --> ih : ∀ (n k : ℕ), Z fun z => (starRingEnd ℂ) z ^ b * Hp n k z
    --> ⊢ Z fun z => (starRingEnd ℂ) z ^ (b + 1) * Hp n k z
    | succ b ih => exact cl 1 k (ih (n + 1) k) (ih n (k - 1)) fun z => by rw [Hp_succ]; /-> z : ℂ  ⊢ … = 1 * ((starRingEnd ℂ) z ^ b * ((starRingEnd ℂ) z * Hp n k z - ↑k * Hp n (k - 1) z)) + ↑k * ((starRingEnd ℂ) z ^ b * Hp n (k - 1) z) -/ ring
  have z2 (v : ℂ) (j a b : ℕ) : Z fun z => (inner ℝ z v : ℂ) ^ j * mon a b z := by
    induction j generalizing a b with
    --> ⊢ Z fun z => ↑(inner ℝ z v) ^ 0 * mon a b z
    | zero => simpa [mon, Hp_zero, mul_comm] using z1 b 0 a
    --> ih : ∀ (a b : ℕ), Z fun z => ↑(inner ℝ z v) ^ j * mon a b z
    --> ⊢ Z fun z => ↑(inner ℝ z v) ^ (j + 1) * mon a b z
    | succ j ih => exact cl (conj v / 2) (v / 2) (ih (a + 1) b) (ih a (b + 1)) fun z => by
                     --> z : ℂ
                     --> ⊢ … = (starRingEnd ℂ) v / 2 * (↑(inner ℝ z v) ^ j * mon (a + 1) b z) + v / 2 * (↑(inner ℝ z v) ^ j * mon a (b + 1) z)
                     rw [pow_succ]; generalize (inner ℝ z v : ℂ) ^ j = c; rw [Complex.inner, re_eq_add_conj]; simp [mon]; /-> c : ℂ  ⊢ c * ((v * (starRingEnd ℂ) z + (starRingEnd ℂ) v * z) / 2) * (z ^ a * (starRingEnd ℂ) z ^ b) = (starRingEnd ℂ) v / 2 * (c * (z ^ (a + 1) * (starRingEnd ℂ) z ^ b)) + v / 2 * (c * (z ^ a * (starRingEnd ℂ) z ^ (b + 1))) -/ ring
  have ie : Integrable fun z => (Real.exp (1 * ‖z‖) : ℂ) * (ga (1 / 2) z * g z) := by
    have t : Trial fun z : ℂ => Real.exp (1 * ‖z‖ + -(1 / 2) * ‖z‖ ^ 2) :=
      Trial.exp (a := 1) (by fun_prop) one_pos 2 fun z => by nlinarith [sq_nonneg (‖z‖ - 2)]
    have := l2_int (t.memLp.ofReal (K := ℂ)) hg
    --> this : Integrable (fun x => (starRingEnd ℂ) ↑(rexp (1 * ‖x‖ + -(1 / 2) * ‖x‖ ^ 2)) * g x) volume
    simpa only [RCLike.conj_ofReal, Real.exp_add, ← mul_assoc, ← ofReal_mul, ga] using! this
  have fin (L : ℂ →L[ℝ] ℝ) : (fun z => L (ga (1 / 2) z * g z)) =ᵐ[volume] 0 := by
    have e (r : ℝ) (w : ℂ) : r * L w = L (r * w) := (L.map_smul r w).symm
    refine ae_eq_zero_of_moments one_pos (by simp only [e]; exact L.integrable_comp ie) fun v j => ?_
    --> v : ℂ;  j : ℕ  ⊢ ∫ (x : ℂ), inner ℝ x v ^ j * L (↑(ga (1 / 2) x) * g x) = 0
    have a := i (z2 v j 0 0).1; have b := (z2 v j 0 0).2
    --> a : Integrable (fun z => (starRingEnd ℂ) (↑(inner ℝ z v) ^ j * mon 0 0 z) * (↑(ga (1 / 2) z) * g z)) volume
    --> b : ∫ (z : ℂ), (starRingEnd ℂ) ((fun z => ↑(inner ℝ z v) ^ j * mon 0 0 z) z) * (↑(ga (1 / 2) z) * g z) = 0
    simp only [mon, pow_zero, mul_one, ← ofReal_pow, conj_ofReal] at a b
    --> a : Integrable (fun z => ↑(inner ℝ z v ^ j) * (↑(ga (1 / 2) z) * g z)) volume
    --> b : ∫ (z : ℂ), ↑(inner ℝ z v ^ j) * (↑(ga (1 / 2) z) * g z) = 0
    simp only [e]; /-> ⊢ ∫ (x : ℂ), L (↑(inner ℝ x v ^ j) * (↑(ga (1 / 2) x) * g x)) = 0 -/ rw [L.integral_comp_comm a, b, map_zero]
  filter_upwards [fin reCLM, fin imCLM] with z a b
  --> z : ℂ;  a : reCLM (↑(ga (1 / 2) z) * g z) = 0 z;  b : imCLM (↑(ga (1 / 2) z) * g z) = 0 z
  --> ⊢ g z = 0 z
  exact (mul_eq_zero.1 (Complex.ext a b : ga (1 / 2) z * g z = 0)).resolve_left (ofReal_ne_zero.2 (ga_pos _ _).ne')

theorem mat_T1 {x : ℝ} (hx : 0 < x) (u w) : HasMat el (fun z => mon u w z * ga x z) (T1 x u w) :=
  ⟨l2_el, (pg (temp_mon u w) hx).2.2, ip_T1 hx.le u w⟩
theorem rmat_T1 {x : ℝ} (hx : 0 < x) (e) : RMat el (fun z => (‖z‖ ^ 2) ^ e * ga x z) (T1 x e e) :=
  (mat_T1 hx e e).congr (fun z => by simp [mon, ← mul_pow, mul_conj']) fun _ _ => rfl
theorem rmat_ga {x : ℝ} (hx : 0 < x) : RMat el (ga x) (T1 x 0 0) := by simpa using rmat_T1 hx 0
def T2 (x : ℝ) (F G : (ℕ × ℕ) × ℕ × ℕ) : ℝ := dens F.1 G.1 fun a b => dens F.2 G.2 (mom2 x a b)
theorem conv_mon {x : ℝ} (hx : 0 < x) (c d : ℕ) (z : ℂ) : ∫ y, mon c d y * ga 1 y * ga x (z - y) = ∑ j ∈ range (c + 1),
    (π * (c.choose j * d.choose j * j.factorial / (1 + x) ^ (j + 1) * (x / (1 + x)) ^ (c - j + (d - j))) : ℝ) * (mon (c - j) (d - j) z * ga (x / (1 + x)) z) := by
  set γ := x / (1 + x) with hγ
  --> ⊢ … = ∑ j ∈ range (c + 1), ↑(π * (… * γ ^ (c - j + (d - j)))) * (mon (c - j) (d - j) z * ↑(ga γ z))
  have p : 0 < 1 + x := by positivity
  rw [← integral_add_right_eq_self _ (γ * z)]
  --> ⊢ ∫ (x_1 : ℂ), mon c d (x_1 + ↑γ * z) * ↑(ga 1 (x_1 + ↑γ * z)) * ↑(ga x (z - (x_1 + ↑γ * z))) ∂volume = …
  have e (y) : mon c d (y + γ * z) * ga 1 (y + γ * z) * ga x (z - (y + γ * z)) = ∑ j ∈ range (c + 1), ∑ k ∈ range (d + 1),
      c.choose j * d.choose k * γ ^ (c - j + (d - k)) * (mon (c - j) (d - k) z * ga γ z) * (mon j k y * ga (1 + x) y) := by
    have : ga 1 (y + γ * z) * ga x (z - (y + γ * z)) = ga γ z * ga (1 + x) y := by
      simp only [ga, ← Real.exp_add, Complex.sq_norm, normSq_apply]; congr 1; simp; rw [hγ]; field_simp; /-> ⊢ -(y.im * (1 + x) + x * z.im) ^ 2 + -((1 + x) * y.re + x * z.re) ^ 2 + -(x * (((1 + x) * z.re - ((1 + x) * y.re + x * z.re)) ^ 2 + ((1 + x) * z.im - (y.im * (1 + x) + x * z.im)) ^ 2)) = (1 + x) * (-(x * (z.re ^ 2 + z.im ^ 2)) + (1 + x) * (-x + -1) * (y.re ^ 2 + y.im ^ 2)) -/ ring
    rw [mul_assoc, ← ofReal_mul, this, mon, map_add, add_pow, add_pow, sum_mul_sum]; simp only [sum_mul]; insum; simp [mon]; /-> x✝² : x✝³ ∈ range (c + 1);  x✝ : x✝¹ ∈ range (d + 1)  ⊢ y ^ x✝³ * (↑γ * z) ^ (c - x✝³) * ↑(c.choose x✝³) * ((starRingEnd ℂ) y ^ x✝¹ * (↑γ * (starRingEnd ℂ) z) ^ (d - x✝¹) * ↑(d.choose x✝¹)) * (↑(ga γ z) * ↑(ga (1 + x) y)) = ↑(c.choose x✝³) * ↑(d.choose x✝¹) * ↑γ ^ (c - x✝³ + (d - x✝¹)) * (z ^ (c - x✝³) * (starRingEnd ℂ) z ^ (d - x✝¹) * ↑(ga γ z)) * (y ^ x✝³ * (starRingEnd ℂ) y ^ x✝¹ * ↑(ga (1 + x) y)) -/ ring
  have i (j k) := (pg (temp_mon j k) p).1
  --> i : ∀ (j k : ℕ), Integrable (fun z => mon j k z * ↑(ga (1 + x) z)) volume
  simp only [e]
  --> ⊢ ∫ (x_1 : ℂ), ∑ j ∈ range (c + 1), ∑ k ∈ range (d + 1), ↑(c.choose j) * ↑(d.choose k) * ↑γ ^ (c - j + (d - k)) * (mon (c - j) (d - k) z * ↑(ga γ z)) * (mon j k x_1 * ↑(ga (1 + x) x_1)) ∂volume = …
  rw [integral_finsetSum _ fun _ _ => integrable_finsetSum _ fun _ _ => (i _ _).const_mul _]
  --> ⊢ ∑ i ∈ range (c + 1), ∫ (a : ℂ), ∑ i_1 ∈ range (d + 1), ↑(c.choose i) * ↑(d.choose i_1) * ↑γ ^ (c - i + (d - i_1)) * (mon (c - i) (d - i_1) z * ↑(ga γ z)) * (mon i i_1 a * ↑(ga (1 + x) a)) = …
  refine sum_congr rfl fun j _ => ?_
  --> j : ℕ;  x✝ : j ∈ range (c + 1)
  --> ⊢ ∫ (a : ℂ), ∑ i ∈ range (d + 1), ↑(c.choose j) * ↑(d.choose i) * ↑γ ^ (c - j + (d - i)) * (mon (c - j) (d - i) z * ↑(ga γ z)) * (mon j i a * ↑(ga (1 + x) a)) = …
  rw [integral_finsetSum _ fun _ _ => (i _ _).const_mul _]; simp only [integral_const_mul, int_mon p]
  --> ⊢ ∑ x_1 ∈ range (d + 1), ↑(c.choose j) * ↑(d.choose x_1) * ↑γ ^ (c - j + (d - x_1)) * (mon (c - j) (d - x_1) z * ↑(ga γ z)) * ↑(if j = x_1 then π * (↑j.factorial / (1 + x) ^ (j + 1)) else 0) = …
  rw [sum_eq_single j (fun k _ h => by simp [h.symm]) fun h => by simp at h; /-> h : d < j  ⊢ ↑(c.choose j) * ↑(d.choose j) * ↑γ ^ (c - j + (d - j)) * (mon (c - j) (d - j) z * ↑(ga γ z)) * ↑(if j = j then … else 0) = 0 -/ simp [Nat.choose_eq_zero_of_lt h]]
  --> ⊢ ↑(c.choose j) * ↑(d.choose j) * ↑γ ^ (c - j + (d - j)) * (mon (c - j) (d - j) z * ↑(ga γ z)) * ↑(if j = j then … else 0) = …
  simp; /-> ⊢ … * (↑π * (↑j.factorial / (1 + ↑x) ^ (j + 1))) = ↑π * (… / (1 + ↑x) ^ (j + 1) * ↑γ ^ (c - j + (d - j))) * (mon (c - j) (d - j) z * ↑(ga γ z)) -/ ring
theorem dens_comm (f g f' g') (M : ℕ → ℕ → ℕ → ℕ → ℝ) :
    (dens f g fun a b => dens f' g' (M a b)) = dens f' g' fun c d => dens f g fun a b => M a b c d := by
  simp only [dens, mul_sum]; rw [sum_comm4]; insum; ring
theorem rmat_T2 {x : ℝ} (hx : 0 < x) : RMat (pe el el) (fun z => ga x (z.1 - z.2)) (T2 x) := by
  have b : Bdd fun z : ℂ × ℂ => (ga x (z.1 - z.2) : ℂ) := (rmat_ga hx).bdd.comp (by fun_prop)
  have l := (on_el.prod on_el).l2
  --> l : ∀ (i : (ℕ × ℕ) × ℕ × ℕ), L2 (pe el el i)
  refine ⟨l, b, fun F G => ?_⟩
  --> F G : (ℕ × ℕ) × ℕ × ℕ
  --> ⊢ (ip (pe el el F) fun x_1 => ↑((fun z => ga x (z.1 - z.2)) x_1) * pe el el G x_1) = ↑(T2 x F G)
  obtain ⟨C, hC⟩ := b.2
  --> C : ℝ;  hC : ∀ (x_1 : ℂ × ℂ), ‖↑(ga x (x_1.1 - x_1.2))‖ ≤ C
  let W (y : ℂ) := ∫ z, conj (el F.1 z) * el G.1 z * ga x (z - y)
  have γ : 0 < x / (1 + x) := by positivity
  have I (c d) : Integrable (fun p : ℂ × ℂ => mon c d p.2 * ga 1 p.2 * (conj (el F.1 p.1) * el G.1 p.1 * ga x (p.1 - p.2))) (volume.prod volume) :=
    (((l2_int (l2_el F.1) (l2_el G.1)).mul_prod (pg (temp_mon c d) one_pos).1).bdd_mul b.1.aestronglyMeasurable (ae_of_all _ hC)).congr
      (ae_of_all _ fun p => by ring)
  rw [T2, dens_comm, ← int_dens F.2 G.2 (w := W)]
  --> ⊢ … = ∫ (z : ℂ), (starRingEnd ℂ) (el F.2 z) * el G.2 z * W z
  · unfold ip; erw [integral_prod_symm _ (l2_int (l F) (b.l2 (l G)))]
    --> ⊢ ∫ (y : ℂ) (x_1 : ℂ), (starRingEnd ℂ) (pe el el F (x_1, y)) * (↑(ga x ((x_1, y).1 - (x_1, y).2)) * pe el el G (x_1, y)) = …
    simp only [W, ← integral_const_mul, pe, map_mul]; congr; ext y; congr; ext z; /-> y z : ℂ  ⊢ (starRingEnd ℂ) (el F.1 z) * (starRingEnd ℂ) (el F.2 y) * (↑(ga x (z - y)) * (el G.1 z * el G.2 y)) = (starRingEnd ℂ) (el F.2 y) * el G.2 y * ((starRingEnd ℂ) (el F.1 z) * el G.1 z * ↑(ga x (z - y))) -/ ring
  --> ⊢ ∀ (a b : ℕ), Integrable (fun z => mon a b z * ↑(ga 1 z) * W z) volume
  · intro c d; /-> c d : ℕ  ⊢ Integrable (fun z => mon c d z * ↑(ga 1 z) * W z) volume -/ simpa only [integral_const_mul] using (I c d).integral_prod_right
  --> ⊢ ∀ (a b : ℕ), ∫ (z : ℂ), mon a b z * ↑(ga 1 z) * W z = ↑π * ↑(dens F.1 G.1 fun a_1 b_1 => mom2 x a_1 b_1 a b)
  · intro c d
    --> c d : ℕ  ⊢ ∫ (z : ℂ), mon c d z * ↑(ga 1 z) * W z = ↑π * ↑(dens F.1 G.1 fun a b => mom2 x a b c d)
    simp only [W, ← integral_const_mul]
    --> ⊢ ∫ (z : ℂ) (a : ℂ), mon c d z * ↑(ga 1 z) * ((starRingEnd ℂ) (el F.1 a) * el G.1 a * ↑(ga x (a - z))) = …
    rw [← integral_prod_symm _ (I c d), integral_prod _ (I c d)]
    --> ⊢ ∫ (x_1 : ℂ) (y : ℂ), mon c d (x_1, y).2 * ↑(ga 1 (x_1, y).2) * ((starRingEnd ℂ) (el F.1 (x_1, y).1) * el G.1 (x_1, y).1 * ↑(ga x ((x_1, y).1 - (x_1, y).2))) = …
    simp only [mul_left_comm _ (conj _ * el _ _), integral_const_mul, conv_mon hx, mul_sum]
    --> ⊢ ∫ (x_1 : ℂ), ∑ i ∈ range (c + 1), (starRingEnd ℂ) (el F.1 x_1) * el G.1 x_1 * (↑(π * (↑(c.choose i) * ↑(d.choose i) * ↑i.factorial / (1 + x) ^ (i + 1) * (x / (1 + x)) ^ (c - i + (d - i)))) * (mon (c - i) (d - i) x_1 * ↑(ga (x / (1 + x)) x_1))) = …
    have e (z) (r m : ℂ) : conj (el F.1 z) * el G.1 z * (r * m) = r * (conj (el F.1 z) * (m * el G.1 z)) := by ring
    simp only [fun z (r : ℝ) m => e z r m]
    --> ⊢ ∫ (x_1 : ℂ), ∑ x_2 ∈ range (c + 1), ↑(π * (↑(c.choose x_2) * ↑(d.choose x_2) * ↑x_2.factorial / (1 + x) ^ (x_2 + 1) * (x / (1 + x)) ^ (c - x_2 + (d - x_2)))) * ((starRingEnd ℂ) (el F.1 x_1) * (mon (c - x_2) (d - x_2) x_1 * ↑(ga (x / (1 + x)) x_1) * el G.1 x_1)) = …
    rw [integral_finsetSum _ fun j _ => (l2_int (l2_el _) ((mat_T1 γ _ _).bdd.l2 (l2_el _))).const_mul _]
    --> ⊢ ∑ i ∈ range (c + 1), ∫ (a : ℂ), ↑(π * (↑(c.choose i) * ↑(d.choose i) * ↑i.factorial / (1 + x) ^ (i + 1) * (x / (1 + x)) ^ (c - i + (d - i)))) * ((starRingEnd ℂ) (el F.1 a) * (mon (c - i) (d - i) a * ↑(ga (x / (1 + x)) a) * el G.1 a)) = …
    have := ip_T1 γ.le; unfold ip at this
    --> this : ∀ (u w : ℕ) (f g : ℕ × ℕ), ∫ (x_1 : ℂ), (starRingEnd ℂ) (el f x_1) * (fun z => mon u w z * ↑(ga (x / (1 + x)) z) * el g z) x_1 = ↑(T1 (x / (1 + x)) u w f g)
    simp only [integral_const_mul, this]; norm_cast
    --> ⊢ ∑ x_1 ∈ range (c + 1), π * (↑(c.choose x_1 * d.choose x_1 * x_1.factorial) / (1 + x) ^ (x_1 + 1) * (x / (1 + x)) ^ (c - x_1 + (d - x_1))) * T1 (x / (1 + x)) (c - x_1) (d - x_1) F.1 G.1 = π * dens F.1 G.1 fun a b => mom2 x a b c d
    simp only [T1_eq, dens, mom2, mul_sum]; conv_rhs => rw [sum_comm3]
    insum; push_cast; /-> x✝⁴ : x✝⁵ ∈ range (c + 1);  x✝² : x✝³ ∈ range (F.1.1 + 1);  x✝ : x✝¹ ∈ range (G.1.1 + 1)  ⊢ (long) -/ ring

def am (f : ℕ × ℕ) : ℤ := f.2 - f.1
theorem lc_le {n k r} (h : lc n k r ≠ 0) : r ≤ k := by
  contrapose! h; /-> h : k < r  ⊢ lc n k r = 0 -/ simp [lc, lco, Nat.choose_eq_zero_of_lt h]
theorem dens_sel {f g M} (h : dens f g M ≠ 0) : ∃ a b, M a b ≠ 0 ∧ (a : ℤ) - b = am g - am f := by
  obtain ⟨r, hr, h⟩ := exists_ne_zero_of_sum_ne_zero h
  --> r : ℕ;  hr : r ∈ range (f.1 + 1)
  --> h : ∑ s ∈ range (g.1 + 1), lc f.1 f.2 r * lc g.1 g.2 s * M (f.1 - r + (g.2 - s)) (f.2 - r + (g.1 - s)) ≠ 0
  obtain ⟨s, hs, h⟩ := exists_ne_zero_of_sum_ne_zero h
  --> s : ℕ;  hs : s ∈ range (g.1 + 1)
  --> h : lc f.1 f.2 r * lc g.1 g.2 s * M (f.1 - r + (g.2 - s)) (f.2 - r + (g.1 - s)) ≠ 0
  simp only [mul_ne_zero_iff, mem_range] at h hr hs
  --> h : (lc f.1 f.2 r ≠ 0 ∧ lc g.1 g.2 s ≠ 0) ∧ M (f.1 - r + (g.2 - s)) (f.2 - r + (g.1 - s)) ≠ 0
  --> hr : r < f.1 + 1;  hs : s < g.1 + 1
  exact ⟨_, _, h.2, by have := lc_le h.1.1; have := lc_le h.1.2; unfold am; /-> this✝ : r ≤ f.2;  this : s ≤ g.2  ⊢ ↑(f.1 - r + (g.2 - s)) - ↑(f.2 - r + (g.1 - s)) = ↑g.2 - ↑g.1 - (↑f.2 - ↑f.1) -/ omega⟩
theorem mom1_sel {x a b} (h : mom1 x a b ≠ 0) : a = b := by contrapose! h; /-> h : a ≠ b  ⊢ mom1 x a b = 0 -/ simp [mom1, h]
theorem T1_sel {x u w f g} (h : T1 x u w f g ≠ 0) : am f + w = am g + u := by
  rw [T1_eq] at h
  --> h : (dens f g fun a b => mom1 x (a + u) (b + w)) ≠ 0
  obtain ⟨a, b, h, e⟩ := dens_sel h
  --> a b : ℕ;  h : mom1 x (a + u) (b + w) ≠ 0;  e : ↑a - ↑b = am g - am f
  have := mom1_sel h; /-> this : a + u = b + w -/ omega
theorem T2_sel {x F G} (h : T2 x F G ≠ 0) : am F.1 + am F.2 = am G.1 + am G.2 := by
  obtain ⟨a, b, h, e⟩ := dens_sel h
  --> a b : ℕ;  h : dens F.2 G.2 (mom2 x a b) ≠ 0;  e : ↑a - ↑b = am G.1 - am F.1
  obtain ⟨c, d, h, e'⟩ := dens_sel h
  --> c d : ℕ;  h : mom2 x a b c d ≠ 0;  e' : ↑c - ↑d = am G.2 - am F.2
  obtain ⟨j, hj, h⟩ := exists_ne_zero_of_sum_ne_zero h
  --> j : ℕ;  hj : j ∈ range (c + 1)
  --> h : ↑(c.choose j) * ↑(d.choose j) * ↑j.factorial / (1 + x) ^ (j + 1) * (x / (1 + x)) ^ (c - j + (d - j)) * mom1 (x / (1 + x)) (a + (c - j)) (b + (d - j)) ≠ 0
  have := mom1_sel (right_ne_zero_of_mul h)
  --> this : a + (c - j) = b + (d - j)
  have : j ≤ d := by contrapose! h; /-> h : d < j  ⊢ ↑(c.choose j) * ↑(d.choose j) * ↑j.factorial / (1 + x) ^ (j + 1) * (x / (1 + x)) ^ (c - j + (d - j)) * mom1 (x / (1 + x)) (a + (c - j)) (b + (d - j)) = 0 -/ simp [Nat.choose_eq_zero_of_lt h]
  simp only [mem_range] at hj; /-> hj : j < c + 1 -/ omega

/-- The hydrogen atom in the plane. -/
theorem plane_bound {V : ℂ → ℝ} {m} (H : RMat el V m) (h1 : ∀ z, V z * ‖z‖ ≤ 1) {l : ℝ} (hl : 0 < l)
    (s : Finset (ℕ × ℕ)) (c : ℕ × ℕ → ℝ) : bil s m c c ≤ ∑ f ∈ s, 1.01 * (l * (2 * f.1 + 1) + 2 / l) * c f ^ 2 := by
  obtain ⟨C, hC⟩ := H.bdd.real.2
  --> C : ℝ;  hC : ∀ (x : ℂ), ‖V x‖ ≤ C
  obtain ⟨δ, hδ, hV⟩ : ∃ δ > 0, ∀ z, V z * √(‖z‖ ^ 2 + δ) ≤ 1.01 := by
    refine ⟨0.02 / (C ^ 2 + 1), by positivity, fun z => ?_⟩
    --> z : ℂ  ⊢ V z * √(‖z‖ ^ 2 + 2e-2 / (C ^ 2 + 1)) ≤ 1.01
    rcases le_total (V z) 0 with h0 | h0
    --> h0 : V z ≤ 0
    · exact (mul_nonpos_of_nonpos_of_nonneg h0 (by positivity)).trans (by norm_num)
    --> h0 : 0 ≤ V z
    refine (abs_le_of_sq_le_sq' ?_ (by norm_num)).2
    --> ⊢ (V z * √(‖z‖ ^ 2 + 2e-2 / (C ^ 2 + 1))) ^ 2 ≤ 1.01 ^ 2
    rw [mul_pow, Real.sq_sqrt (by positivity)]
    --> ⊢ V z ^ 2 * (‖z‖ ^ 2 + 2e-2 / (C ^ 2 + 1)) ≤ 1.01 ^ 2
    have a := (le_abs_self _).trans (hC z)
    --> a : V z ≤ C
    have : V z ^ 2 * (0.02 / (C ^ 2 + 1)) ≤ 0.02 := by rw [← mul_div_assoc, div_le_iff₀ (by positivity)]; /-> ⊢ V z ^ 2 * 2e-2 ≤ 2e-2 * (C ^ 2 + 1) -/ nlinarith [h0]
    nlinarith [h1 z, mul_nonneg h0 (norm_nonneg z)]
  have L := Lad.lin lad_el s fun i => c i
  --> L : Lad (lin s (fun i => ↑(c i)) el) (lin s (fun i => ↑(c i)) ea) (lin s (fun i => ↑(c i)) eb)
  have n0 := nsq_lin (s := s) (c := c) (m := fun i j => if i = j then 1 else 0) l2_el (by simp [on_el.on, apply_ite ofReal])
  --> n0 : nsq (lin s (fun i => ↑(c i)) el) = bil s (fun i j => if i = j then 1 else 0) c c
  have n1 := nsq_lin (s := s) (c := c) (m := fun i j => if i = j then i.1 else 0) (fun i => (lad_el i).a) fun i j => by
    --> i j : ℕ × ℕ  ⊢ ip (ea i) (ea j) = ↑(if i = j then ↑i.1 else 0)
    simp [((lad_el j).weak i).1, on_el.on, apply_ite ofReal]
  --> n1 : nsq (lin s (fun i => ↑(c i)) ea) = bil s (fun i j => if i = j then ↑i.1 else 0) c c
  have n2 := nsq_lin (s := s) (c := c) (m := fun i j => if i = j then i.1 + 1 else 0) (fun i => (lad_el i).b) fun i j => by
    --> i j : ℕ × ℕ  ⊢ ip (eb i) (eb j) = ↑(if i = j then ↑i.1 + 1 else 0)
    simp [((lad_el j).weak i).2, on_el.on, apply_ite ofReal]
  --> n2 : nsq (lin s (fun i => ↑(c i)) eb) = bil s (fun i j => if i = j then ↑i.1 + 1 else 0) c c
  rw [← H.mean_real]
  --> ⊢ ∫ (x : ℂ), V x * ‖lin s (fun i => ↑(c i)) el x‖ ^ 2 ≤ ∑ f ∈ s, 1.01 * (l * (2 * ↑f.1 + 1) + 2 / l) * c f ^ 2
  generalize lin s (fun i => c i) el = f at *; generalize lin s (fun i => c i) ea = a at *; generalize lin s (fun i => c i) eb = b at *
  --> f : ℂ → ℂ;  n0 : nsq f = bil s (fun i j => if i = j then 1 else 0) c c;  a : ℂ → ℂ
  --> n1 : nsq a = bil s (fun i j => if i = j then ↑i.1 else 0) c c;  b : ℂ → ℂ
  --> n2 : nsq b = bil s (fun i j => if i = j then ↑i.1 + 1 else 0) c c;  L : Lad f a b
  --> ⊢ ∫ (x : ℂ), V x * ‖f x‖ ^ 2 ≤ ∑ f ∈ s, 1.01 * (l * (2 * ↑f.1 + 1) + 2 / l) * c f ^ 2
  trans 1.01 * (l * nsq a + l * nsq b + 2 / l * nsq f); swap
  --> ⊢ 1.01 * (l * nsq a + l * nsq b + 2 / l * nsq f) ≤ ∑ f ∈ s, 1.01 * (l * (2 * ↑f.1 + 1) + 2 / l) * c f ^ 2
  · rw [n0, n1, n2]; simp only [bil_diag, mul_sum, ← sum_add_distrib]; /-> ⊢ ∑ i ∈ s, 1.01 * (l * (↑i.1 * (c i * c i)) + l * ((↑i.1 + 1) * (c i * c i)) + 2 / l * (1 * (c i * c i))) ≤ … -/ exact le_of_eq (by insum; /-> x✝¹ : ℕ × ℕ;  x✝ : x✝¹ ∈ s  ⊢ 1.01 * (l * (↑x✝¹.1 * (c x✝¹ * c x✝¹)) + l * ((↑x✝¹.1 + 1) * (c x✝¹ * c x✝¹)) + 2 / l * (1 * (c x✝¹ * c x✝¹))) = 1.01 * (l * (2 * ↑x✝¹.1 + 1) + 2 / l) * c x✝¹ ^ 2 -/ ring)
  --> ⊢ ∫ (x : ℂ), V x * ‖f x‖ ^ 2 ≤ 1.01 * (l * nsq a + l * nsq b + 2 / l * nsq f)
  obtain ⟨r, rc, rp, rz, rV, w⟩ : ∃ r : ℂ → ℝ, Bdd r ∧ (∀ z, 0 < r z) ∧ (∀ z, ‖z‖ * r z ≤ 1) ∧ (∀ z, V z ≤ 1.01 * r z) ∧
      Wirt (fun z => r z) (fun z => (-r z ^ 3 / 2 : ℝ) * conj z) fun z => (-r z ^ 3 / 2 : ℝ) * z := by
    refine ⟨fun z => (√(‖z‖ ^ 2 + δ))⁻¹, ⟨by fun_prop, (√δ)⁻¹, fun z => ?_⟩, fun z => by positivity, fun z => ?_, fun z => ?_, ?_⟩
    --> z : ℂ  ⊢ ‖(√(‖z‖ ^ 2 + δ))⁻¹‖ ≤ (√δ)⁻¹
    · rw [Real.norm_of_nonneg (by positivity)]; gcongr; /-> ⊢ δ ≤ ‖z‖ ^ 2 + δ -/ nlinarith [sq_nonneg ‖z‖]
    --> z : ℂ  ⊢ ‖z‖ * (fun z => (√(‖z‖ ^ 2 + δ))⁻¹) z ≤ 1
    · exact mul_inv_le_one_of_le₀ (Real.le_sqrt_of_sq_le (by linarith)) (by positivity)
    --> z : ℂ  ⊢ V z ≤ 1.01 * (fun z => (√(‖z‖ ^ 2 + δ))⁻¹) z
    · exact (le_mul_inv_iff₀ (by positivity)).2 (hV z)
    --> ⊢ Wirt (fun z => ↑((fun z => (√(‖z‖ ^ 2 + δ))⁻¹) z)) (fun z => ↑(-(fun z => (√(‖z‖ ^ 2 + δ))⁻¹) z ^ 3 / 2) * (starRingEnd ℂ) z) fun z => ↑(-(fun z => (√(‖z‖ ^ 2 + δ))⁻¹) z ^ 3 / 2) * z
    · refine Wirt.radial (φ := fun x => (√(x + δ))⁻¹) (φ' := fun x => -(√(x + δ))⁻¹ ^ 3 / 2) fun x hx => ?_
      --> x : ℝ;  hx : 0 ≤ x  ⊢ HasDerivAt (fun x => (√(x + δ))⁻¹) (-(√(x + δ))⁻¹ ^ 3 / 2) x
      exact ((((hasDerivAt_id' x).add_const δ).sqrt (by positivity)).inv (by positivity)).congr_deriv (by ring)
  have yb : Bdd fun z : ℂ => z * r z := ⟨measurable_id.mul rc.ofReal.1, 1, fun z => by simpa [abs_of_pos (rp z)] using rz z⟩
  have db : Bdd fun z => r z * (1 - 1 / 2 * ‖z * r z‖ ^ 2) := rc.mul ((Bdd.const _).sub ((Bdd.const _).mul yb.norm.sq))
  have wy : Wirt (fun z => z * r z) (fun z => (r z * (1 - 1 / 2 * ‖z * r z‖ ^ 2) : ℝ)) fun z => -(1 / 2) * r z * (z * r z) ^ 2 :=
    (Wirt.id.mul w).congr (fun _ => rfl) (fun z => by push_cast; rw [← mul_conj']; simp; ring) fun z => by push_cast; /-> z : ℂ  ⊢ -(1 / 2) * ↑(r z) * (z * ↑(r z)) ^ 2 = 0 * ↑(r z) + z * (-↑(r z) ^ 3 / 2 * z) -/ ring
  have bm {u v : ℂ → ℂ} (hu : Bdd u) (hv : Integrable v) : Integrable fun z => u z * v z :=
    hu.2.elim fun _ h => hv.bdd_mul hu.1.aestronglyMeasurable (ae_of_all _ h)
  have ff := l2_int L.f L.f
  --> ff : Integrable (fun x => (starRingEnd ℂ) (f x) * f x) volume
  have ip := (bm db.ofReal ff).add (bm yb ((l2_int L.a L.f).sub (l2_int L.f L.b)))
  --> ip : Integrable ((fun z => ↑(r z * (1 - 1 / 2 * ‖z * ↑(r z)‖ ^ 2)) * ((starRingEnd ℂ) (f z) * f z)) + fun z => z * ↑(r z) * ((fun x => (starRingEnd ℂ) (a x) * f x) - fun x => (starRingEnd ℂ) (f x) * b x) z) volume
  have z := ((wy.mul (L.prod L)).int (bm yb ff) ip ((bm (((Bdd.const _).mul rc.ofReal).mul yb.sq) ff).add (bm yb ((l2_int L.f L.a).sub (l2_int L.b L.f))))).1
  --> z : ∫ (z : ℂ), ↑(r z * (1 - 1 / 2 * ‖z * ↑(r z)‖ ^ 2)) * ((starRingEnd ℂ) (f z) * f z) + z * ↑(r z) * ((starRingEnd ℂ) (a z) * f z - (starRingEnd ℂ) (f z) * b z) = 0
  have z := (integral_re ip).trans (congrArg RCLike.re z)
  --> z : ∫ (x : ℂ), RCLike.re (((fun z => …) + fun z => z * ↑(r z) * ((fun x => (starRingEnd ℂ) (a x) * f x) - fun x => (starRingEnd ℂ) (f x) * b x) z) x) = RCLike.re 0
  have i3 := (((l2_sq L.a).const_mul l).add ((l2_sq L.b).const_mul l)).add ((l2_sq L.f).const_mul (2 / l))
  --> i3 : Integrable (((fun x => l * ‖a x‖ ^ 2) + fun x => l * ‖b x‖ ^ 2) + fun x => 2 / l * ‖f x‖ ^ 2) volume
  refine (integral_mono (H.bdd.real.int_sq L.f) ((i3.add (ip.re.const_mul 2)).const_mul 1.01) fun z => ?_).trans_eq ?_
  --> z : ℂ
  --> ⊢ V z * ‖f z‖ ^ 2 ≤ 1.01 * ((((fun x => l * ‖a x‖ ^ 2) + fun x => l * ‖b x‖ ^ 2) + fun x => 2 / l * ‖f x‖ ^ 2) + fun x => 2 * RCLike.re (((fun z => ↑(r z * (1 - 1 / 2 * ‖z * ↑(r z)‖ ^ 2)) * ((starRingEnd ℂ) (f z) * f z)) + fun z => z * ↑(r z) * ((fun x => (starRingEnd ℂ) (a x) * f x) - fun x => (starRingEnd ℂ) (f x) * b x) z) x)) z
  · simp only [Pi.add_apply, Pi.sub_apply, RCLike.re_to_complex, add_re, conj_mul' (f z), ← ofReal_pow, ← ofReal_mul, ofReal_re]
    --> ⊢ V z * ‖f z‖ ^ 2 ≤ 1.01 * (l * ‖a z‖ ^ 2 + l * ‖b z‖ ^ 2 + 2 / l * ‖f z‖ ^ 2 + 2 * (r z * (1 - 1 / 2 * ‖z * ↑(r z)‖ ^ 2) * ‖f z‖ ^ 2 + (z * ↑(r z) * ((starRingEnd ℂ) (a z) * f z - (starRingEnd ℂ) (f z) * b z)).re))
    have y1 : ‖z * r z‖ ≤ 1 := by simpa [abs_of_pos (rp z)] using rz z
    have k := (neg_le_abs _).trans ((abs_re_le_norm _).trans (norm_mul_le_of_le y1 (norm_sub_le (conj (a z) * f z) (conj (f z) * b z))))
    --> k : -(z * ↑(r z) * ((starRingEnd ℂ) (a z) * f z - (starRingEnd ℂ) (f z) * b z)).re ≤ 1 * (‖(starRingEnd ℂ) (a z) * f z‖ + ‖(starRingEnd ℂ) (f z) * b z‖)
    simp only [norm_mul (conj _), norm_conj] at k
    --> k : … ≤ 1 * (‖a z‖ * ‖f z‖ + ‖f z‖ * ‖b z‖)
    have k1 := amgm hl ‖a z‖ (-‖f z‖); have k2 := amgm hl ‖b z‖ (-‖f z‖)
    --> k1 : -(l * ‖a z‖ ^ 2) - (-‖f z‖) ^ 2 / l ≤ 2 * (‖a z‖ * -‖f z‖)
    --> k2 : -(l * ‖b z‖ ^ 2) - (-‖f z‖) ^ 2 / l ≤ 2 * (‖b z‖ * -‖f z‖)
    have k3 := mul_le_mul_of_nonneg_right (rV z) (sq_nonneg ‖f z‖)
    --> k3 : V z * ‖f z‖ ^ 2 ≤ 1.01 * r z * ‖f z‖ ^ 2
    have k4 := mul_le_mul_of_nonneg_right (pow_le_one₀ (n := 2) (norm_nonneg _) y1) (mul_nonneg (rp z).le (sq_nonneg ‖f z‖))
    --> k4 : ‖z * ↑(r z)‖ ^ 2 * (r z * ‖f z‖ ^ 2) ≤ 1 * (r z * ‖f z‖ ^ 2)
    linear_combination k3 + 1.01 * (2 * k + k1 + k2 + k4)
  --> ⊢ ∫ (x : ℂ), 1.01 * ((((fun x => l * ‖a x‖ ^ 2) + fun x => l * ‖b x‖ ^ 2) + fun x => 2 / l * ‖f x‖ ^ 2) + fun x => 2 * RCLike.re (((fun z => ↑(r z * (1 - 1 / 2 * ‖z * ↑(r z)‖ ^ 2)) * ((starRingEnd ℂ) (f z) * f z)) + fun z => z * ↑(r z) * ((fun x => (starRingEnd ℂ) (a x) * f x) - fun x => (starRingEnd ℂ) (f x) * b x) z) x)) x = …
  · rw [integral_const_mul, integral_add' i3 (ip.re.const_mul 2), integral_const_mul, z,
      integral_add' (((l2_sq L.a).const_mul l).add ((l2_sq L.b).const_mul l)) ((l2_sq L.f).const_mul _),
      integral_add' ((l2_sq L.a).const_mul l) ((l2_sq L.b).const_mul l)]
    --> ⊢ 1.01 * ((((∫ (a_1 : ℂ), l * ‖a a_1‖ ^ 2) + ∫ (a : ℂ), l * ‖b a‖ ^ 2) + ∫ (a : ℂ), 2 / l * ‖f a‖ ^ 2) + 2 * RCLike.re 0) = …
    simp [integral_const_mul, nsq]
end Be
end
end

-- Module Trig
section
set_option maxHeartbeats 400000
noncomputable section
namespace Be
open Finset Numerics Real
variable {L : ℝ}

def bx (L z : ℝ) : ℝ := if -L ≤ z ∧ z < L then 1 else 0
def cb (L : ℝ) (c : ℕ) (z : ℝ) : ℝ := cos (kz L c * (z + L))
def sb (L : ℝ) (c : ℕ) (z : ℝ) : ℝ := sin (kz L c * (z + L))
def tg (p : ℕ) (x : ℝ) : ℝ := if p = 0 then cos x else sin x
def tp (b : ℝ) (J : ℕ) (g : ℕ → ℝ) (z : ℝ) : ℝ := ∑ j ∈ range J, g j * cos (j * b * z)
def mo (L : ℝ) (g : ℝ → ℝ) (c : ℕ) : ℝ := ∫ z in -L..L, cb L c z * g z
theorem bx_cases (L z) : bx L z = 1 ∧ |z| ≤ L ∨ bx L z = 0 ∧ L ≤ |z| := by
  unfold bx; /-> ⊢ (if -L ≤ z ∧ z < L then 1 else 0) = 1 ∧ |z| ≤ L ∨ (if -L ≤ z ∧ z < L then 1 else 0) = 0 ∧ L ≤ |z| -/ split_ifs with h <;> grind
theorem bx_sq (L z) : bx L z * bx L z = bx L z := by unfold bx; /-> ⊢ ((if -L ≤ z ∧ z < L then 1 else 0) * if -L ≤ z ∧ z < L then 1 else 0) = if -L ≤ z ∧ z < L then 1 else 0 -/ split_ifs <;> simp
@[fun_prop] theorem bdd_bx (L) : Bdd (bx L) :=
  ⟨Measurable.ite measurableSet_Ico measurable_const measurable_const, 1, fun z => by unfold bx; /-> ⊢ ‖if -L ≤ z ∧ z < L then 1 else 0‖ ≤ 1 -/ split_ifs <;> simp⟩
@[fun_prop] theorem bdd_cos {f : ℝ → ℝ} (h : Measurable f) : Bdd fun z => cos (f z) := ⟨by fun_prop, 1, fun _ => abs_cos_le_one _⟩
@[fun_prop] theorem bdd_sin {f : ℝ → ℝ} (h : Measurable f) : Bdd fun z => sin (f z) := ⟨by fun_prop, 1, fun _ => abs_sin_le_one _⟩
theorem bdd_cb (L c) : Bdd (cb L c) := bdd_cos (by fun_prop)
theorem bdd_tg (p) (q : ℝ) : Bdd fun z => tg p (q * z) := by
  unfold tg; split_ifs; /-> h✝ : p = 0  ⊢ Bdd fun z => cos (q * z) -/ exacts [bdd_cos (by fun_prop), bdd_sin (by fun_prop)]
theorem bdd_tp (b J g) : Bdd (tp b J g) := Bdd.sum _ fun _ _ => (Bdd.const _).mul (bdd_cos (by fun_prop))
theorem Bdd.ii {g : ℝ → ℝ} (h : Bdd g) (a b) : IntervalIntegrable g volume a b :=
  h.2.elim fun C hC => (intervalIntegrable_const (c := C)).mono_fun' h.1.aestronglyMeasurable (ae_of_all _ hC)
theorem int_bx {E : Type*} [NormedAddCommGroup E] [NormedSpace ℝ E] (hL : 0 < L) (g : ℝ → E) : ∫ z, bx L z • g z = ∫ z in -L..L, g z := by
  rw [intervalIntegral.integral_of_le (by linarith), ← integral_Ico_eq_integral_Ioc, ← integral_indicator measurableSet_Ico]
  --> ⊢ ∫ (z : ℝ), bx L z • g z = ∫ (x : ℝ), (Set.Ico (-L) L).indicator g x ∂volume
  congr; ext z; /-> z : ℝ  ⊢ bx L z • g z = (Set.Ico (-L) L).indicator g z -/ simp [bx, Set.indicator]
theorem mo_sum {κ : Type*} (s : Finset κ) (w : κ → ℝ) {g : κ → ℝ → ℝ} (h : ∀ k, Bdd (g k)) (c) :
    mo L (fun z => ∑ k ∈ s, w k * g k z) c = ∑ k ∈ s, w k * mo L (g k) c := by
  simp only [mo, mul_sum, mul_left_comm _ (w _)]
  --> ⊢ ∫ (z : ℝ) in -L..L, ∑ x ∈ s, w x * (cb L c z * g x z) = ∑ k ∈ s, w k * ∫ (z : ℝ) in -L..L, cb L c z * g k z
  rw [intervalIntegral.integral_finsetSum fun k _ => (((bdd_cb L c).mul (h k)).ii _ _).const_mul _]; /-> ⊢ ∑ i ∈ s, ∫ (x : ℝ) in -L..L, w i * (cb L c x * g i x) = ∑ k ∈ s, w k * ∫ (z : ℝ) in -L..L, cb L c z * g k z -/ simp
theorem int_cos (hL : 0 < L) (a p : ℝ) : ∫ z in -L..L, cos (a * z + p) = 2 * L * cos p * snc (a * L) := by
  by_cases h : a = 0
  --> h : a = 0
  · simp [h, snc, two_mul]
  --> h : ¬a = 0
  rw [intervalIntegral.integral_comp_mul_add _ h]; simp [snc, h, hL.ne', sin_add]; field_simp; /-> ⊢ sin (a * L) * cos p * (1 + 1) = sin (a * L) * cos p * 2 -/ ring
theorem mo_cos (hL : 0 < L) (q p : ℝ) (c : ℕ) : mo L (fun z => cos (q * z + p)) c =
    L * (cos (p + c * π / 2) * snc (q * L + c * π / 2) + cos (p - c * π / 2) * snc (q * L - c * π / 2)) := by
  have k : kz L c * L = c * π / 2 := by unfold kz; /-> ⊢ ↑c * (π / (2 * L)) * L = ↑c * π / 2 -/ field_simp
  have this (z : ℝ) : cb L c z * cos (q * z + p) = (cos ((q + kz L c) * z + (p + kz L c * L)) + cos ((q - kz L c) * z + (p - kz L c * L))) / 2 := by
    rw [cos_add_cos, cb]; /-> ⊢ cos (kz L c * (z + L)) * cos (q * z + p) = 2 * cos (((q + kz L c) * z + (p + kz L c * L) + …) / 2) * cos (((q + kz L c) * z + (p + kz L c * L) - ((q - kz L c) * z + (p - kz L c * L))) / 2) / 2 -/ ring_nf
  simp only [mo, this]
  --> ⊢ ∫ (z : ℝ) in -L..L, (cos ((q + kz L c) * z + (p + kz L c * L)) + cos ((q - kz L c) * z + (p - kz L c * L))) / 2 = …
  rw [intervalIntegral.integral_div, intervalIntegral.integral_add ((bdd_cos (by fun_prop)).ii _ _) ((bdd_cos (by fun_prop)).ii _ _), int_cos hL, int_cos hL, add_mul, sub_mul, k]; /-> ⊢ (2 * L * cos (p + ↑c * π / 2) * snc (q * L + ↑c * π / 2) + 2 * L * cos (p - ↑c * π / 2) * snc (q * L - ↑c * π / 2)) / 2 = … -/ ring
theorem mo_tg (hL : 0 < L) {p : ℕ} (hp : p < 2) (q : ℝ) (c : ℕ) : mo L (fun z => tg p (q * z)) c = if c % 2 = p then csm L c q else 0 := by
  have : (fun z => tg p (q * z)) = fun z => cos (q * z + -(p * π / 2)) := by
    ext z; /-> z : ℝ  ⊢ tg p (q * z) = cos (q * z + -(↑p * π / 2)) -/ interval_cases p <;> simp [tg, cos_add]
  rw [this, mo_cos hL, csm]
  --> ⊢ L * (cos (-(↑p * π / 2) + ↑c * π / 2) * snc (q * L + ↑c * π / 2) + cos (-(↑p * π / 2) - ↑c * π / 2) * snc (q * L - ↑c * π / 2)) = if c % 2 = p then L * (-1) ^ (c / 2) * (snc (q * L + ↑c * π / 2) + (-1) ^ c * snc (q * L - ↑c * π / 2)) else 0
  generalize snc (_ + _) = A; generalize snc (_ - _) = B
  --> A B : ℝ
  --> ⊢ L * (cos (-(↑p * π / 2) + ↑c * π / 2) * A + cos (-(↑p * π / 2) - ↑c * π / 2) * B) = if c % 2 = p then L * (-1) ^ (c / 2) * (A + (-1) ^ c * B) else 0
  obtain ⟨k, rfl | rfl⟩ := Nat.even_or_odd' c
  --> k : ℕ
  --> ⊢ L * (cos (-(↑p * π / 2) + ↑(2 * k) * π / 2) * A + cos (-(↑p * π / 2) - ↑(2 * k) * π / 2) * B) = if 2 * k % 2 = p then L * (-1) ^ (2 * k / 2) * (A + (-1) ^ (2 * k) * B) else 0
  · rw [show ((2 * k : ℕ) : ℝ) * π / 2 = k * π by push_cast; /-> ⊢ 2 * ↑k * π / 2 = ↑k * π -/ ring]
    --> ⊢ L * (cos (-(↑p * π / 2) + ↑k * π) * A + cos (-(↑p * π / 2) - ↑k * π) * B) = …
    interval_cases p <;> simp [cos_add, cos_sub, cos_nat_mul_pi]; /-> hp : 0 < 2;  this : (fun z => tg 0 (q * z)) = fun z => cos (q * z + -(↑0 * π / 2))  ⊢ L * ((-1) ^ k * A + (-1) ^ k * B) = L * (-1) ^ k * (A + B) -/ ring
  --> k : ℕ
  --> ⊢ L * (cos (-(↑p * π / 2) + ↑(2 * k + 1) * π / 2) * A + cos (-(↑p * π / 2) - ↑(2 * k + 1) * π / 2) * B) = if (2 * k + 1) % 2 = p then L * (-1) ^ ((2 * k + 1) / 2) * (A + (-1) ^ (2 * k + 1) * B) else 0
  · rw [show ((2 * k + 1 : ℕ) : ℝ) * π / 2 = k * π + π / 2 by push_cast; ring, show (2 * k + 1) / 2 = k by omega]
    --> ⊢ L * (cos (-(↑p * π / 2) + (↑k * π + π / 2)) * A + cos (-(↑p * π / 2) - (↑k * π + π / 2)) * B) = if (2 * k + 1) % 2 = p then L * (-1) ^ k * (A + (-1) ^ (2 * k + 1) * B) else 0
    interval_cases p <;> simp [cos_add, cos_sub, sin_add, cos_nat_mul_pi, pow_succ]; /-> hp : 1 < 2;  this : (fun z => tg 1 (q * z)) = fun z => cos (q * z + -(↑1 * π / 2))  ⊢ L * ((-1) ^ k * A + -((-1) ^ k * B)) = L * (-1) ^ k * (A + -B) -/ ring
theorem cos_cos (a b : ℕ) (x : ℝ) : cos (a * x) * cos (b * x) = (cos (Nat.dist a b * x) + cos ((a + b : ℕ) * x)) / 2 ∧
    sin (a * x) * sin (b * x) = (cos (Nat.dist a b * x) - cos ((a + b : ℕ) * x)) / 2 := by
  have : cos (Nat.dist a b * x) = cos (a * x - b * x) := by
    rcases le_total a b with h | h
    --> h : a ≤ b
    · rw [Nat.dist_eq_sub_of_le h, Nat.cast_sub h, ← cos_neg]; /-> ⊢ cos (-((↑b - ↑a) * x)) = cos (↑a * x - ↑b * x) -/ ring_nf
    --> h : b ≤ a
    · rw [Nat.dist_eq_sub_of_le_right h, Nat.cast_sub h]; /-> ⊢ cos ((↑a - ↑b) * x) = cos (↑a * x - ↑b * x) -/ ring_nf
  rw [this, Nat.cast_add, add_mul, cos_add, cos_sub]; /-> ⊢ cos (↑a * x) * cos (↑b * x) = (cos (↑a * x) * cos (↑b * x) + sin (↑a * x) * sin (↑b * x) + (cos (↑a * x) * cos (↑b * x) - sin (↑a * x) * sin (↑b * x))) / 2 ∧ sin (↑a * x) * sin (↑b * x) = (cos (↑a * x) * cos (↑b * x) + sin (↑a * x) * sin (↑b * x) - (cos (↑a * x) * cos (↑b * x) - sin (↑a * x) * sin (↑b * x))) / 2 -/ constructor <;> ring
theorem cb_cb (L a b z) : cb L a z * cb L b z = (cb L (Nat.dist a b) z + cb L (a + b) z) / 2 ∧
    sb L a z * sb L b z = (cb L (Nat.dist a b) z - cb L (a + b) z) / 2 := by
  simpa only [cb, sb, kz, mul_assoc] using cos_cos a b (π / (2 * L) * (z + L))
theorem mo_one (hL : 0 < L) (c : ℕ) : mo L (fun _ => 1) c = if c = 0 then 2 * L else 0 := by
  split_ifs with h
  --> h : c = 0  ⊢ mo L (fun x => 1) c = 2 * L
  · simp [h, mo, cb, kz, two_mul]
  --> h : ¬c = 0  ⊢ mo L (fun x => 1) c = 0
  simp only [mo, cb, mul_one, mul_add]
  --> ⊢ ∫ (z : ℝ) in -L..L, cos (kz L c * z + kz L c * L) = 0
  rw [intervalIntegral.integral_comp_mul_add _ (by unfold kz; positivity), integral_cos, show kz L c * L + kz L c * L = c * π by unfold kz; field_simp; ring]; /-> ⊢ (kz L c)⁻¹ • (sin (↑c * π) - sin (kz L c * -L + kz L c * L)) = 0 -/ simp
theorem mo_cb (hL : 0 < L) (j c : ℕ) : mo L (cb L j) c = if j = c then (if c = 0 then 2 * L else L) else 0 := by
  have := mo_one hL; simp only [mo, mul_one] at this
  --> this : ∀ (c : ℕ), ∫ (z : ℝ) in -L..L, cb L c z = if c = 0 then 2 * L else 0
  simp only [mo, (cb_cb _ _ _ _).1]
  --> ⊢ ∫ (z : ℝ) in -L..L, (cb L (c.dist j) z + cb L (c + j) z) / 2 = if j = c then if c = 0 then 2 * L else L else 0
  rw [intervalIntegral.integral_div, intervalIntegral.integral_add ((bdd_cb _ _).ii _ _) ((bdd_cb _ _).ii _ _), this, this]
  --> ⊢ ((if c.dist j = 0 then 2 * L else 0) + if c + j = 0 then 2 * L else 0) / 2 = …
  unfold Nat.dist; /-> ⊢ ((if c - j + (j - c) = 0 then 2 * L else 0) + if c + j = 0 then 2 * L else 0) / 2 = … -/ split_ifs <;> first | omega | ring

/-- A product of two cosines (`s = 1`) or sines (`s = -1`), as a functional on cosines. -/
def pm (s : ℝ) (a b : ℕ) (M : ℕ → ℝ) : ℝ := (M (Nat.dist a b) + s * M (a + b)) / 2
theorem pm_sum {κ : Type*} (t : Finset κ) (s a b) (w : κ → ℝ) (M : κ → ℕ → ℝ) :
    pm s a b (fun c => ∑ k ∈ t, w k * M k c) = ∑ k ∈ t, w k * pm s a b (M k) := by
  simp only [pm, mul_sum, ← sum_add_distrib, sum_div]; insum; /-> x✝¹ : κ;  x✝ : x✝¹ ∈ t  ⊢ (w x✝¹ * M x✝¹ (a.dist b) + s * (w x✝¹ * M x✝¹ (a + b))) / 2 = w x✝¹ * ((M x✝¹ (a.dist b) + s * M x✝¹ (a + b)) / 2) -/ ring
def conv (s : ℝ) (n : ℕ) (A B : ℕ → ℝ) (c : ℕ) : ℝ :=
  ∑ a ∈ range n, A a * ((B (a + c) + (if 0 < c ∧ c ≤ a then B (a - c) else 0) + s * (if a ≤ c then B (c - a) else 0)) / 2)
theorem conv_pm (s : ℝ) {n n' K : ℕ} (A B M : ℕ → ℝ) (hB : ∀ b, n' ≤ b → B b = 0) (hK : n + n' ≤ K) :
    ∑ a ∈ range n, ∑ b ∈ range n', A a * B b * pm s a b M = ∑ c ∈ range K, conv s n A B c * M c := by
  simp only [conv, sum_mul]; conv_rhs => rw [sum_comm]
  --> ⊢ … = ∑ y ∈ range n, ∑ x ∈ range K, A y * (((B (y + x) + if 0 < x ∧ x ≤ y then B (y - x) else 0) + s * if y ≤ x then B (x - y) else 0) / 2) * M x
  refine sum_congr rfl fun a ha => ?_
  --> a : ℕ;  ha : a ∈ range n
  --> ⊢ … = ∑ x ∈ range K, A a * (((B (a + x) + if 0 < x ∧ x ≤ a then B (a - x) else 0) + s * if a ≤ x then B (x - a) else 0) / 2) * M x
  have e (x) (P : Prop) [Decidable P] : (if P then B x else 0) = ∑ b ∈ range n', if b = x ∧ P then B b else 0 := by
    by_cases h : P <;> simp [h]; /-> h : P  ⊢ n' ≤ x → B x = 0 -/ exact hB x
  trans ∑ b ∈ range n', ∑ c ∈ range K, A a * B b * (((if c = Nat.dist a b then M c else 0) + s * if c = a + b then M c else 0) / 2)
  --> ⊢ … = ∑ b ∈ range n', ∑ c ∈ range K, A a * B b * (((if c = a.dist b then M c else 0) + s * if c = a + b then M c else 0) / 2)
  · refine sum_congr rfl fun b hb => ?_
    --> b : ℕ;  hb : b ∈ range n'  ⊢ A a * B b * pm s a b M = …
    simp only [mem_range] at ha hb
    --> ha : a < n;  hb : b < n'
    simp only [← mul_sum, ← sum_div, sum_add_distrib, sum_ite_eq', mem_range]
    --> ⊢ A a * B b * pm s a b M = A a * B b * (((if a.dist b < K then M (a.dist b) else 0) + s * if a + b < K then M (a + b) else 0) / 2)
    rw [if_pos (by unfold Nat.dist; omega), if_pos (by omega), pm]
  --> ⊢ ∑ b ∈ range n', ∑ c ∈ range K, A a * B b * (((if c = a.dist b then M c else 0) + s * if c = a + b then M c else 0) / 2) = …
  rw [sum_comm]; refine sum_congr rfl fun c _ => ?_
  --> c : ℕ;  x✝ : c ∈ range K
  --> ⊢ ∑ x ∈ range n', A a * B x * (((if c = a.dist x then M c else 0) + s * if c = a + x then M c else 0) / 2) = A a * (((B (a + c) + if 0 < c ∧ c ≤ a then B (a - c) else 0) + s * if a ≤ c then B (c - a) else 0) / 2) * M c
  rw [← if_true (B (a + c)) 0, e, e, e]; simp only [mul_sum, ← sum_add_distrib, sum_div, sum_mul]; insum
  --> x✝ : x✝¹ ∈ range n'
  --> ⊢ A a * B x✝¹ * (((if c = a.dist x✝¹ then M c else 0) + s * if c = a + x✝¹ then M c else 0) / 2) = A a * ((((if x✝¹ = a + c ∧ True then B x✝¹ else 0) + if x✝¹ = a - c ∧ 0 < c ∧ c ≤ a then B x✝¹ else 0) + s * if x✝¹ = c - a ∧ a ≤ c then B x✝¹ else 0) / 2) * M c
  rename_i b _
  --> b : ℕ;  x✝ : b ∈ range n'
  --> ⊢ A a * B b * (((if c = a.dist b then M c else 0) + s * if c = a + b then M c else 0) / 2) = A a * ((((if b = a + c ∧ True then B b else 0) + if b = a - c ∧ 0 < c ∧ c ≤ a then B b else 0) + s * if b = c - a ∧ a ≤ c then B b else 0) / 2) * M c
  have h1 : (b = c - a ∧ a ≤ c) ↔ c = a + b := by omega
  have h2 : ((if b = a + c ∧ True then B b else 0) + if b = a - c ∧ 0 < c ∧ c ≤ a then B b else 0) = if c = Nat.dist a b then B b else 0 := by
    by_cases x : c = Nat.dist a b <;> [rw [if_pos x]; rw [if_neg x]] <;> unfold Nat.dist at x <;> simp only [and_true]
    --> x : c = a - b + (b - a)
    --> ⊢ ((if b = a + c then B b else 0) + if b = a - c ∧ 0 < c ∧ c ≤ a then B b else 0) = B b
    · by_cases y : b = a + c
      --> y : b = a + c
      · rw [if_pos y, if_neg (by omega), add_zero]
      --> y : ¬b = a + c
      · rw [if_neg y, if_pos (by omega), zero_add]
    --> x : ¬c = a - b + (b - a)
    --> ⊢ ((if b = a + c then B b else 0) + if b = a - c ∧ 0 < c ∧ c ≤ a then B b else 0) = 0
    · rw [if_neg (by omega), if_neg (by omega), add_zero]
  rw [h2]; simp only [h1]; /-> ⊢ … = A a * (((if c = a.dist b then B b else 0) + s * if c = a + b then B b else 0) / 2) * M c -/ split_ifs <;> ring

def rc {κ : Type*} (e : κ → ℝ → ℝ) (i : κ) (z : ℝ) : ℂ := e i z
theorem l2_bx (L x : ℝ) {g : ℝ → ℝ} (hg : Bdd g) : L2 fun z => ((bx L (z - x) * g (z - x) : ℝ) : ℂ) := by
  have : L2 fun z => ((bx L z * g z : ℝ) : ℂ) := by
    convert hg.ofReal.l2 (memLp_indicator_const (s := Set.Ico (-L) L) 2 measurableSet_Ico (1 : ℂ) (by simp)) using 2 with z
    --> z : ℝ  ⊢ ↑(bx L z * g z) = ↑(g z) * (Set.Ico (-L) L).indicator (fun x => 1) z
    simp only [bx, Set.indicator, Set.mem_Ico]; /-> ⊢ ↑((if -L ≤ z ∧ z < L then 1 else 0) * g z) = ↑(g z) * if -L ≤ z ∧ z < L then 1 else 0 -/ split_ifs <;> simp
  exact this.comp_measurePreserving (measurePreserving_sub_right volume x)
theorem ip_real (f g : ℝ → ℝ) : ip (fun z => (f z : ℂ)) (fun z => g z) = (∫ z, f z * g z : ℝ) := by
  simp [ip, ← integral_complex_ofReal]
theorem rmat_real {κ : Type*} {e : κ → ℝ → ℝ} (he : ∀ i, L2 (rc e i)) {g : ℝ → ℝ} (hg : Bdd g) :
    RMat (rc e) g fun i j => ∫ z, e i z * e j z * g z :=
  ⟨he, hg.ofReal, fun i j => by simp only [ip, rc, ← integral_complex_ofReal]; congr; ext z; simp; /-> z : ℝ  ⊢ ↑(e i z) * (↑(g z) * ↑(e j z)) = ↑(e i z) * ↑(e j z) * ↑(g z) -/ ring⟩
theorem int_pm (hL : 0 < L) {g : ℝ → ℝ} (hg : Bdd g) (w s a b) :
    ∫ z, bx L z * (w * pm s a b (cb L · z)) * g z = w * pm s a b (mo L g) := by
  have i (c) := ((bdd_cb L c).mul hg).ii (-L) L
  --> i : ∀ (c : ℕ), IntervalIntegrable (fun x => cb L c x * g x) volume (-L) L
  simp only [pm, mo]
  --> ⊢ ∫ (z : ℝ), bx L z * (w * ((cb L (a.dist b) z + s * cb L (a + b) z) / 2)) * g z = w * (((∫ (z : ℝ) in -L..L, cb L (a.dist b) z * g z) + s * ∫ (z : ℝ) in -L..L, cb L (a + b) z * g z) / 2)
  rw [← intervalIntegral.integral_const_mul, ← intervalIntegral.integral_add (i _) ((i _).const_mul _), ← intervalIntegral.integral_div,
    ← intervalIntegral.integral_const_mul, ← int_bx hL]; congr; ext z; simp; /-> z : ℝ  ⊢ … = bx L z * (w * ((cb L (a.dist b) z * g z + s * (cb L (a + b) z * g z)) / 2)) -/ ring

/-- A family on the line whose products, inside the box, are those of cosines or sines. -/
structure ZF {κ : Type*} (L : ℝ) (e : κ → ℝ → ℝ) (s : ℝ) (w : κ → ℝ) (n : κ → ℕ) : Prop where
  pos : 0 < L
  l2 : ∀ i, L2 (rc e i)
  mul : ∀ i j z, e i z * e j z * bx L z = bx L z * (w i * w j * pm s (n i) (n j) (cb L · z))
section
variable {κ : Type*} {e : κ → ℝ → ℝ} {s : ℝ} {w : κ → ℝ} {n : κ → ℕ}
def Z1 (s : ℝ) (w : κ → ℝ) (n : κ → ℕ) (M : ℕ → ℝ) (i j : κ) : ℝ := w i * w j * pm s (n i) (n j) M
def Z2 (s : ℝ) (w : κ → ℝ) (n : κ → ℕ) (I : ℕ → ℕ → ℝ) (i j : κ × κ) : ℝ := Z1 s w n (fun c => Z1 s w n (I c) i.2 j.2) i.1 j.1
theorem Z1_sum {σ : Type*} (t : Finset σ) (u : σ → ℝ) (M : σ → ℕ → ℝ) (i j) :
    Z1 s w n (fun c => ∑ k ∈ t, u k * M k c) i j = ∑ k ∈ t, u k * Z1 s w n (M k) i j := by
  simp only [Z1, pm_sum, mul_sum]; insum; /-> x✝¹ : σ;  x✝ : x✝¹ ∈ t  ⊢ w i * w j * (u x✝¹ * pm s (n i) (n j) (M x✝¹)) = u x✝¹ * (w i * w j * pm s (n i) (n j) (M x✝¹)) -/ ring
theorem ZF.one (h : ZF L e s w n) {g : ℝ → ℝ} (hg : Bdd g) : RMat (rc e) (fun z => bx L z * g z) (Z1 s w n (mo L g)) :=
  (rmat_real h.l2 ((bdd_bx L).mul hg)).congr (fun _ => rfl) fun i j => by
    --> ⊢ Z1 s w n (mo L g) i j = ∫ (z : ℝ), e i z * e j z * (bx L z * g z)
    rw [Z1, ← int_pm h.pos hg]; /-> ⊢ ∫ (z : ℝ), bx L z * (w i * w j * pm s (n i) (n j) fun x => cb L x z) * g z = … -/ simp only [← h.mul, ← mul_assoc]
theorem ZF.two {σ : Type*} (h : ZF L e s w n) (t : Finset σ) (u : σ → ℝ) {g : σ → ℝ → ℝ} (hg : ∀ k, Bdd (g k)) :
    RMat (pe (rc e) (rc e)) (fun z => bx L z.1 * bx L z.2 * ∑ k ∈ t, u k * (g k z.1 * g k z.2))
      (Z2 s w n fun c d => ∑ k ∈ t, u k * mo L (g k) c * mo L (g k) d) := by
  classical
  refine (RMat.sum (fun _ => l2_tensor (h.l2 _) (h.l2 _)) t fun k _ => ((h.one (hg k)).prod (h.one (hg k))).mul (u k)).congr
    (fun z => by rw [mul_sum]; insum; ring) fun i j => ?_
  --> i j : κ × κ
  --> ⊢ Z2 s w n (fun c d => …) i j = ∑ k ∈ t, u k * (Z1 s w n (mo L (g k)) i.1 j.1 * Z1 s w n (mo L (g k)) i.2 j.2)
  simp only [Z2, Z1_sum, mul_right_comm _ (mo _ _ _) (Z1 _ _ _ _ _ _)]; insum; /-> x✝¹ : σ;  x✝ : x✝¹ ∈ t  ⊢ u x✝¹ * Z1 s w n (mo L (g x✝¹)) i.2 j.2 * Z1 s w n (mo L (g x✝¹)) i.1 j.1 = u x✝¹ * (Z1 s w n (mo L (g x✝¹)) i.1 j.1 * Z1 s w n (mo L (g x✝¹)) i.2 j.2) -/ ring
def kerI (L b : ℝ) (J : ℕ) (g : ℕ → ℝ) (c d : ℕ) : ℝ :=
  if c % 2 = d % 2 then ∑ j ∈ range J, g j * csm L c (j * b) * csm L d (j * b) else 0
theorem ZF.tp (h : ZF L e s w n) (b J g) :
    RMat (pe (rc e) (rc e)) (fun z => bx L z.1 * bx L z.2 * tp b J g (z.1 - z.2)) (Z2 s w n (kerI L b J g)) := by
  convert h.two (range J ×ˢ range 2) (fun k => g k.1) fun k => bdd_tg k.2 (k.1 * b) using 2 with z
  --> z : ℝ × ℝ
  --> ⊢ … = bx L z.1 * bx L z.2 * ∑ k ∈ range J ×ˢ range 2, g k.1 * (tg k.2 (↑k.1 * b * z.1) * tg k.2 (↑k.1 * b * z.2))
  · congr 1; rw [sum_product, Be.tp]; insum; simp [sum_range_succ, tg, mul_sub, cos_sub]; /-> x✝ : x✝¹ ∈ range J  ⊢ g x✝¹ * (cos (↑x✝¹ * b * z.1) * cos (↑x✝¹ * b * z.2) + sin (↑x✝¹ * b * z.1) * sin (↑x✝¹ * b * z.2)) = g x✝¹ * (cos (↑x✝¹ * b * z.1) * cos (↑x✝¹ * b * z.2)) + g x✝¹ * (sin (↑x✝¹ * b * z.1) * sin (↑x✝¹ * b * z.2)) -/ ring
  --> ⊢ kerI L b J g = fun c d => ∑ k ∈ range J ×ˢ range 2, g k.1 * mo L (fun z => tg k.2 (↑k.1 * b * z)) c * mo L (fun z => tg k.2 (↑k.1 * b * z)) d
  · ext c d; simp only [sum_product, sum_range_succ, range_zero, sum_empty, mo_tg h.pos two_pos, mo_tg h.pos one_lt_two, kerI]
    --> c d : ℕ
    --> ⊢ (if c % 2 = d % 2 then ∑ j ∈ range J, g j * csm L c (↑j * b) * csm L d (↑j * b) else 0) = ∑ x ∈ range J, ((0 + (g x * if c % 2 = 0 then csm L c (↑x * b) else 0) * if d % 2 = 0 then csm L d (↑x * b) else 0) + (g x * if c % 2 = 1 then csm L c (↑x * b) else 0) * if d % 2 = 1 then csm L d (↑x * b) else 0)
    rcases Nat.mod_two_eq_zero_or_one c with a | a <;> rcases Nat.mod_two_eq_zero_or_one d with a' | a' <;> simp [a, a']
end

def ez (L : ℝ) (i : ℤ × ℕ) (z : ℝ) : ℝ := bx L (z - 2 * L * i.1) * (nr L i.2 * cb L i.2 (z - 2 * L * i.1))
def wz (L : ℝ) (i : ℤ × ℕ) : ℝ := if i.1 = 0 then nr L i.2 else 0
def sz (L : ℝ) (a : ℕ) (z : ℝ) : ℝ := bx L z * (nr L 1 * sb L a z)
theorem l2_ez (L i) : L2 (rc (ez L) i) := l2_bx L _ ((Bdd.const _).mul (bdd_cb L i.2))
theorem l2_sz (L a) : L2 (rc (sz L) a) := by
  simpa only [sub_zero] using! l2_bx L 0 ((Bdd.const (nr L 1)).mul (bdd_sin (f := fun z => kz L a * (z + L)) (by fun_prop)))
theorem bx_tile (hL : 0 < L) (z : ℝ) (b : ℤ) : bx L (z - 2 * L * b) = if ⌊(z + L) / (2 * L)⌋ = b then 1 else 0 := by
  refine if_congr ?_ rfl rfl
  --> ⊢ -L ≤ z - 2 * L * ↑b ∧ z - 2 * L * ↑b < L ↔ ⌊(z + L) / (2 * L)⌋ = b
  rw [Int.floor_eq_iff, le_div_iff₀ (by positivity), div_lt_iff₀ (by positivity)]; /-> ⊢ -L ≤ z - 2 * L * ↑b ∧ z - 2 * L * ↑b < L ↔ ↑b * (2 * L) ≤ z + L ∧ z + L < (↑b + 1) * (2 * L) -/ constructor <;> rintro ⟨_, _⟩ <;> constructor <;> linarith
theorem ez_apart (hL : 0 < L) {i j : ℤ × ℕ} (h : i.1 ≠ j.1) (z) : ez L i z * ez L j z = 0 := by
  simp only [ez, bx_tile hL]; /-> ⊢ (if ⌊(z + L) / (2 * L)⌋ = i.1 then 1 else 0) * (nr L i.2 * cb L i.2 (z - 2 * L * ↑i.1)) * ((if ⌊(z + L) / (2 * L)⌋ = j.1 then 1 else 0) * (nr L j.2 * cb L j.2 (z - 2 * L * ↑j.1))) = 0 -/ split_ifs <;> first | omega | simp
theorem ez_bx (hL : 0 < L) (i z) : ez L i z * bx L z = if i.1 = 0 then ez L i z else 0 := by
  have := bx_tile hL z 0; simp only [Int.cast_zero, mul_zero, sub_zero] at this
  --> this : bx L z = if ⌊(z + L) / (2 * L)⌋ = 0 then 1 else 0
  simp only [ez, this, bx_tile hL]; /-> ⊢ ((if ⌊(z + L) / (2 * L)⌋ = i.1 then 1 else 0) * (nr L i.2 * cb L i.2 (z - 2 * L * ↑i.1)) * if ⌊(z + L) / (2 * L)⌋ = 0 then 1 else 0) = if i.1 = 0 then (if ⌊(z + L) / (2 * L)⌋ = i.1 then 1 else 0) * (nr L i.2 * cb L i.2 (z - 2 * L * ↑i.1)) else 0 -/ split_ifs <;> first | omega | simp
theorem zf_ez (hL : 0 < L) : ZF L (ez L) 1 (wz L) Prod.snd := ⟨hL, l2_ez L, fun i j z => by
  --> ⊢ ez L i z * ez L j z * bx L z = bx L z * (wz L i * wz L j * pm 1 i.2 j.2 fun x => cb L x z)
  rw [← bx_sq, mul_mul_mul_comm, ez_bx hL, ez_bx hL]
  --> ⊢ ((if i.1 = 0 then ez L i z else 0) * if j.1 = 0 then ez L j z else 0) = bx L z * bx L z * …
  simp only [pm, one_mul, ← (cb_cb _ _ _ _).1, wz]; split_ifs <;> simp [ez, *]; /-> h✝¹ : i.1 = 0;  h✝ : j.1 = 0  ⊢ bx L z * (nr L i.2 * cb L i.2 z) * (bx L z * (nr L j.2 * cb L j.2 z)) = bx L z * bx L z * (nr L i.2 * nr L j.2 * (cb L i.2 z * cb L j.2 z)) -/ ring⟩
theorem sz_mul (L a b z) : sz L a z * sz L b z = bx L z * (nr L 1 * nr L 1 * pm (-1) a b (cb L · z)) := by
  simp only [sz, pm, neg_mul, one_mul, ← sub_eq_add_neg, ← (cb_cb _ _ _ _).2]; rw [mul_mul_mul_comm, bx_sq]; /-> ⊢ bx L z * (nr L 1 * sb L a z * (nr L 1 * sb L b z)) = bx L z * (nr L 1 * nr L 1 * (sb L a z * sb L b z)) -/ ring
theorem zf_sz (hL : 0 < L) : ZF L (sz L) (-1) (fun _ => nr L 1) id := ⟨hL, l2_sz L, fun i j z => by
  --> ⊢ sz L i z * sz L j z * bx L z = bx L z * (nr L 1 * nr L 1 * pm (-1) (id i) (id j) fun x => cb L x z)
  rw [sz_mul, mul_right_comm, bx_sq]; /-> ⊢ bx L z * (nr L 1 * nr L 1 * pm (-1) i j fun x => cb L x z) = … -/ rfl⟩
theorem nr_sq (hL : 0 < L) (a) : nr L a * nr L a = 1 / if a = 0 then 2 * L else L := by
  rw [nr, div_mul_div_comm, mul_self_sqrt (by split_ifs <;> positivity), one_mul]
theorem ip_sz (hL : 0 < L) (a b) : ip (rc (sz L) a) (rc (sz L) b) = (if a = b ∧ a ≠ 0 then 1 else 0 : ℝ) := by
  have := int_pm hL (Bdd.const 1); simp only [mul_one] at this
  --> this : ∀ (w s : ℝ) (a b : ℕ), ∫ (z : ℝ), bx L z * (w * pm s a b fun x => cb L x z) = w * pm s a b (mo L fun x => 1)
  unfold rc; rw [ip_real]; congr 1; simp only [sz_mul, this]
  --> ⊢ nr L 1 * nr L 1 * pm (-1) a b (mo L fun x => 1) = if a = b ∧ a ≠ 0 then 1 else 0
  simp only [pm, mo_one hL, nr_sq hL, Nat.dist]; /-> ⊢ (1 / if 1 = 0 then 2 * L else L) * (((if a - b + (b - a) = 0 then 2 * L else 0) + -1 * if a + b = 0 then 2 * L else 0) / 2) = if a = b ∧ a ≠ 0 then 1 else 0 -/ split_ifs <;> first | omega | contradiction | (field_simp; ring)
theorem on_ez (hL : 0 < L) : ON (rc (ez L)) := ⟨l2_ez L, fun ⟨b, a⟩ ⟨b', a'⟩ => by
  --> ⊢ ip (rc (ez L) (b, a)) (rc (ez L) (b', a')) = if (b, a) = (b', a') then 1 else 0
  unfold rc; rw [ip_real]
  --> ⊢ ↑(∫ (z : ℝ), ez L (b, a) z * ez L (b', a') z) = if (b, a) = (b', a') then 1 else 0
  by_cases h : b = b'; swap
  --> h : ¬b = b'
  · simp [ez_apart hL (i := (b, a)) (j := (b', a')) h, h]
  --> h : b = b'
  subst h
  --> ⊢ ↑(∫ (z : ℝ), ez L (b, a) z * ez L (b, a') z) = if (b, a) = (b, a') then 1 else 0
  have e (z) : ez L (b, a) (z + 2 * L * b) * ez L (b, a') (z + 2 * L * b) = bx L z * (nr L a * nr L a' * pm 1 a a' (cb L · z)) * 1 := by
    simp only [ez, pm, one_mul, ← (cb_cb _ _ _ _).1, add_sub_cancel_right]; rw [mul_mul_mul_comm, bx_sq]; /-> ⊢ bx L z * (nr L a * cb L a z * (nr L a' * cb L a' z)) = bx L z * (nr L a * nr L a' * (cb L a z * cb L a' z)) * 1 -/ ring
  rw [← integral_add_right_eq_self _ (2 * L * b)]; simp only [e]; rw [int_pm hL (Bdd.const 1)]
  --> ⊢ ↑(nr L a * nr L a' * pm 1 a a' (mo L fun x => 1)) = if (b, a) = (b, a') then 1 else 0
  simp only [pm, mo_one hL, Nat.dist, Prod.mk.injEq, true_and]
  --> ⊢ ↑(nr L a * nr L a' * (((if a - a' + (a' - a) = 0 then 2 * L else 0) + 1 * if a + a' = 0 then 2 * L else 0) / 2)) = if a = a' then 1 else 0
  by_cases h : a = a'
  --> h : a = a'
  · subst h; rw [nr_sq hL, if_pos rfl]; norm_cast; /-> e : ∀ (z : ℝ), ez L (b, a) (z + 2 * L * ↑b) * ez L (b, a) (z + 2 * L * ↑b) = bx L z * (nr L a * nr L a * pm 1 a a fun x => cb L x z) * 1  ⊢ (1 / if a = 0 then 2 * L else L) * (((if a - a + (a - a) = 0 then 2 * L else 0) + 1 * if a + a = 0 then 2 * L else 0) / 2) = 1 -/ split_ifs <;> first | omega | (field_simp; ring)
  --> h : ¬a = a'
  · rw [if_neg (by omega), if_neg (by omega)]; /-> ⊢ ↑(nr L a * nr L a' * ((0 + 1 * 0) / 2)) = if a = a' then 1 else 0 -/ simp [h]⟩
theorem comp_ez (hL : 0 < L) : Comp (rc (ez L)) := by
  intro g hg h0
  --> g : ℝ → ℂ;  hg : L2 g;  h0 : ∀ (i : ℤ × ℕ), ip (rc (ez L) i) g = 0  ⊢ g =ᵐ[volume] 0
  have key (b : ℤ) (R : ℂ →L[ℝ] ℝ) : ∀ᵐ z, z ∈ Set.Ico (-L) L → R (g (z + 2 * L * b)) = 0 := by
    have g' : L2 fun z => g (z + 2 * L * b) := hg.comp_measurePreserving (measurePreserving_add_right volume _)
    have m : MemLp (fun z => R (g (z + 2 * L * b))) 2 (volume.restrict (Set.Ico (-L) L)) := (R.comp_memLp' g').restrict _
    have := (QM.parseval_cosineMode (a := -L) (b := L) (by linarith)).hasSum _ m
    --> this : HasSum (fun m => (∫ (x : ℝ) in Set.Ico (-L) L, QM.cosineMode (-L) L m x * R (g (x + 2 * L * ↑b))) ^ 2) (∫ (x : ℝ) in Set.Ico (-L) L, R (g (x + 2 * L * ↑b)) ^ 2)
    have z (a : ℕ) : ∫ x in Set.Ico (-L) L, QM.cosineMode (-L) L a x * R (g (x + 2 * L * b)) = 0 := by
      have e (x) : QM.cosineMode (-L) L a x = nr L a * cb L a x := by
        simp only [QM.cosineMode, nr, cb, kz, sub_neg_eq_add, ← two_mul, mul_assoc]; split_ifs <;> simp; left; /-> h✝ : ¬a = 0  ⊢ √2 / (√2 * √L) = (√L)⁻¹ -/ field_simp
      have := R.integral_comp_comm (l2_int (l2_ez L (b, a)) hg)
      --> this : ∫ (x : ℝ), R ((starRingEnd ℂ) (rc (ez L) (b, a) x) * g x) = R (∫ (x : ℝ), (starRingEnd ℂ) (rc (ez L) (b, a) x) * g x)
      rw [← ip, h0, map_zero, ← integral_add_right_eq_self _ (2 * L * b)] at this
      --> this : ∫ (x : ℝ), R ((starRingEnd ℂ) (rc (ez L) (b, a) (x + 2 * L * ↑b)) * g (x + 2 * L * ↑b)) ∂volume = 0
      rw [← this, ← integral_indicator measurableSet_Ico]; congr; ext x
      --> x : ℝ
      --> ⊢ (Set.Ico (-L) L).indicator (fun x => …) x = R ((starRingEnd ℂ) (rc (ez L) (b, a) (x + 2 * L * ↑b)) * g (x + 2 * L * ↑b))
      rw [rc, Complex.conj_ofReal, ← Complex.real_smul, map_smul]; /-> ⊢ … = ez L (b, a) (x + 2 * L * ↑b) • R (g (x + 2 * L * ↑b)) -/ simp [e, ez, bx, Set.indicator]
    simp only [z, zero_pow two_ne_zero] at this
    --> this : HasSum (fun m => 0) (∫ (x : ℝ) in Set.Ico (-L) L, R (g (x + 2 * L * ↑b)) ^ 2)
    have := (integral_eq_zero_iff_of_nonneg (fun _ => sq_nonneg _) m.integrable_sq).1 (this.unique hasSum_zero)
    --> this : (fun x => R (g (x + 2 * L * ↑b)) ^ 2) =ᵐ[volume.restrict (Set.Ico (-L) L)] 0
    simpa using (ae_restrict_iff' measurableSet_Ico).1 this
  have k (R : ℂ →L[ℝ] ℝ) : ∀ᵐ z, R (g z) = 0 := by
    filter_upwards [ae_all_iff.2 fun b : ℤ => (measurePreserving_sub_right volume (2 * L * b)).quasiMeasurePreserving.ae (key b R)] with z h
    --> z : ℝ;  h : ∀ (i : ℤ), z - 2 * L * ↑i ∈ Set.Ico (-L) L → R (g (z - 2 * L * ↑i + 2 * L * ↑i)) = 0
    have := bx_tile hL z ⌊(z + L) / (2 * L)⌋
    --> this : bx L (z - 2 * L * ↑⌊(z + L) / (2 * L)⌋) = if ⌊(z + L) / (2 * L)⌋ = ⌊(z + L) / (2 * L)⌋ then 1 else 0
    simpa using h ⌊(z + L) / (2 * L)⌋ (by by_contra c; rw [if_pos rfl, bx, if_neg (by exact c)] at this; /-> this : 0 = 1;  c : z - 2 * L * ↑⌊(z + L) / (2 * L)⌋ ∉ Set.Ico (-L) L  ⊢ False -/ simp at this)
  filter_upwards [k Complex.reCLM, k Complex.imCLM] with z a b using Complex.ext a b

/-! Gaussians as trigonometric polynomials. -/
theorem gauss_tail {X h : ℝ} (hX : 1 ≤ X) (hh : 0 < h) {f : ℕ → ℝ} {C : ℝ} (hC : 0 ≤ C) (hf : ∀ n : ℕ, |f n| ≤ C * exp (-(X + n * h) ^ 2)) :
    Summable f ∧ |∑' n, f n| ≤ C * exp (-X ^ 2) * (1 + 1 / (2 * h)) := by
  have g := (hasSum_geometric_of_lt_one (r := (1 + 2 * h)⁻¹) (by positivity) (inv_lt_one_of_one_lt₀ (by linarith))).mul_left (C * exp (-X ^ 2))
  --> g : HasSum (fun i => C * rexp (-X ^ 2) * (1 + 2 * h)⁻¹ ^ i) (C * rexp (-X ^ 2) * (1 - (1 + 2 * h)⁻¹)⁻¹)
  have b (n : ℕ) : ‖f n‖ ≤ C * exp (-X ^ 2) * (1 + 2 * h)⁻¹ ^ n := by
    refine (hf n).trans ?_
    --> ⊢ C * rexp (-(X + ↑n * h) ^ 2) ≤ C * rexp (-X ^ 2) * (1 + 2 * h)⁻¹ ^ n
    rw [mul_assoc]; gcongr
    --> ⊢ rexp (-(X + ↑n * h) ^ 2) ≤ rexp (-X ^ 2) * (1 + 2 * h)⁻¹ ^ n
    calc _ ≤ exp (-X ^ 2) * (exp (2 * h))⁻¹ ^ n := by
          rw [← exp_neg, ← exp_nat_mul, ← exp_add]; gcongr exp ?_
          --> ⊢ -(X + ↑n * h) ^ 2 ≤ -X ^ 2 + ↑n * -(2 * h)
          have : 0 ≤ n * h := by positivity
          nlinarith
      _ ≤ _ := by gcongr; /-> ⊢ 1 + 2 * h ≤ rexp (2 * h) -/ linarith [add_one_le_exp (2 * h)]
  refine ⟨g.summable.of_norm_bounded b, (tsum_of_norm_bounded g b).trans_eq ?_⟩
  --> ⊢ C * rexp (-X ^ 2) * (1 - (1 + 2 * h)⁻¹)⁻¹ = C * rexp (-X ^ 2) * (1 + 1 / (2 * h))
  congr 1; rw [show 1 - (1 + 2 * h)⁻¹ = 2 * h / (1 + 2 * h) by field_simp; ring]; field_simp; /-> ⊢ 1 + 2 * h = 2 * h + 1 -/ ring
theorem poisson {h : ℝ} (hh : 0 < h) (v : ℝ) :
    ∑' n : ℤ, exp (-(v + n * (π / h)) ^ 2) = ∑' j : ℤ, h / √π * exp (-(j * h) ^ 2) * cos (2 * j * h * v) := by
  have h0 : (h : ℂ) ≠ 0 := by exact_mod_cast hh.ne'
  have P := Complex.tsum_exp_neg_quadratic (a := (h ^ 2 / π : ℝ)) (by rw [Complex.ofReal_re]; positivity) (-Complex.I * (h * v / π))
  --> P : ∑' (n : ℤ), Complex.exp (-↑π * ↑(h ^ 2 / π) * ↑n ^ 2 + 2 * ↑π * (-Complex.I * (↑h * ↑v / ↑π)) * ↑n) = 1 / ↑(h ^ 2 / π) ^ (1 / 2) * ∑' (n : ℤ), Complex.exp (-↑π / ↑(h ^ 2 / π) * (↑n + Complex.I * (-Complex.I * (↑h * ↑v / ↑π))) ^ 2)
  have e1 (n : ℤ) : Complex.exp (-π * (h ^ 2 / π : ℝ) * n ^ 2 + 2 * π * (-Complex.I * (h * v / π)) * n) = Complex.exp ((-(n * h) ^ 2 : ℝ) + (-(2 * n * h * v) : ℝ) * Complex.I) := by
    congr 1; push_cast; /-> ⊢ -↑π * (↑h ^ 2 / ↑π) * ↑n ^ 2 + … = -(↑n * ↑h) ^ 2 + -(2 * ↑n * ↑h * ↑v) * Complex.I -/ field_simp
  have e2 (n : ℤ) : Complex.exp (-π / (h ^ 2 / π : ℝ) * (n + Complex.I * (-Complex.I * (h * v / π))) ^ 2) = exp (-(v + n * (π / h)) ^ 2) := by
    rw [← mul_assoc, mul_neg, Complex.I_mul_I]; push_cast; congr 1; field_simp; /-> ⊢ -(↑π * ↑n + ↑h * ↑v) ^ 2 = -(↑h * ↑v + ↑π * ↑n) ^ 2 -/ ring
  have e3 : ((h ^ 2 / π : ℝ) : ℂ) ^ (1 / 2 : ℂ) = (h / √π : ℝ) := by
    rw [show (1 / 2 : ℂ) = (1 / 2 : ℝ) by simp, ← Complex.ofReal_cpow (by positivity), ← sqrt_eq_rpow, sqrt_div (by positivity), sqrt_sq hh.le]
  simp only [e1, e2, e3] at P
  --> P : ∑' (n : ℤ), Complex.exp (↑(-(↑n * h) ^ 2) + ↑(-(2 * ↑n * h * v)) * Complex.I) = 1 / ↑(h / √π) * ∑' (n : ℤ), ↑(rexp (-(v + ↑n * (π / h)) ^ 2))
  have S : Summable fun n : ℤ => Complex.exp ((-(n * h) ^ 2 : ℝ) + (-(2 * n * h * v) : ℝ) * Complex.I) := by
    have s : Summable fun n : ℕ => exp (-(n * h) ^ 2) := by
      simpa [mul_pow, mul_comm] using Real.summable_exp_nat_mul_of_ge (c := -h ^ 2) (by nlinarith) (f := fun n => (n : ℝ) ^ 2) fun n => by exact_mod_cast Nat.le_self_pow two_ne_zero n
    refine .of_norm ?_
    --> ⊢ Summable fun a => ‖Complex.exp (↑(-(↑a * h) ^ 2) + ↑(-(2 * ↑a * h * v)) * Complex.I)‖
    simp only [Complex.norm_exp, Complex.add_re, Complex.ofReal_re, Complex.re_ofReal_mul, Complex.I_re, mul_zero, add_zero]
    --> ⊢ Summable fun a => rexp (-(↑a * h) ^ 2)
    exact .of_nat_of_neg (by simpa using s) (by simpa using s)
  have P := congrArg Complex.re P
  --> P : (∑' (n : ℤ), …).re = (1 / ↑(h / √π) * …).re
  rw [Complex.re_tsum S, ← Complex.ofReal_tsum, ← Complex.ofReal_one, ← Complex.ofReal_div, ← Complex.ofReal_mul, Complex.ofReal_re] at P
  --> P : ∑' (a : ℤ), (Complex.exp (↑(-(↑a * h) ^ 2) + ↑(-(2 * ↑a * h * v)) * Complex.I)).re = 1 / (h / √π) * ∑' (a : ℤ), rexp (-(v + ↑a * (π / h)) ^ 2)
  simp only [Complex.exp_re, Complex.add_re, Complex.add_im, Complex.ofReal_re, Complex.ofReal_im, Complex.re_ofReal_mul, Complex.im_ofReal_mul, Complex.I_re, Complex.I_im,
    mul_zero, add_zero, zero_add, mul_one, cos_neg] at P
  --> P : ∑' (a : ℤ), rexp (-(↑a * h) ^ 2) * cos (2 * ↑a * h * v) = …
  simp only [mul_assoc (h / √π), tsum_mul_left, P]; /-> ⊢ … = h / √π * (1 / (h / √π) * ∑' (n : ℤ), rexp (-(v + ↑n * (π / h)) ^ 2)) -/ rw [← mul_assoc, mul_one_div_cancel (by positivity), one_mul]
theorem tp_gauss {t b X u : ℝ} {J : ℕ} (hb : 0 < b) (ht : b ≤ 2 * t) (hX : 1 ≤ X) (hJ : 2 * t * X ≤ J * b)
    (hu : t * |u| + X ≤ t * (2 * π / b)) : |tp b J (gh t b) u - exp (-t ^ 2 * u ^ 2)| ≤ 8 * exp (-X ^ 2) := by
  have t0 : 0 < t := by linarith
  obtain ⟨h, rfl⟩ : ∃ h, b = 2 * t * h := ⟨b / (2 * t), by field_simp⟩
  --> ⊢ |tp (2 * t * h) J (gh t (2 * t * h)) u - rexp (-t ^ 2 * u ^ 2)| ≤ 8 * rexp (-X ^ 2)
  have hh : 0 < h := pos_of_mul_pos_right hb (by positivity)
  have h1 : h ≤ 1 := by nlinarith
  have hJ : X ≤ J * h := by nlinarith
  rw [show t * (2 * π / (2 * t * h)) = π / h by field_simp, ← abs_of_pos t0, ← abs_mul] at hu
  --> hu : |t * u| + X ≤ π / h
  have P1 : 1 ≤ π / h := by rw [le_div_iff₀ hh]; /-> ⊢ 1 * h ≤ π -/ linarith [two_le_pi]
  have img (v : ℝ) (hv : |v| + X ≤ π / h) := gauss_tail hX (h := π / h) (by positivity) (f := fun n : ℕ => exp (-(v + (n + 1) * (π / h)) ^ 2)) zero_le_one
    fun n => by rw [abs_exp, one_mul]; gcongr exp (-?_ ^ 2); /-> v : ℝ;  hv : |v| + X ≤ π / h;  n : ℕ  ⊢ X + ↑n * (π / h) ≤ v + (↑n + 1) * (π / h) -/ linarith [neg_abs_le v]
  --> img : ∀ (v : ℝ), |v| + X ≤ π / h → (Summable fun n => rexp (-(v + (↑n + 1) * (π / h)) ^ 2)) ∧ |∑' (n : ℕ), rexp (-(v + (↑n + 1) * (π / h)) ^ 2)| ≤ 1 * rexp (-X ^ 2) * (1 + 1 / (2 * (π / h)))
  have i1 := img _ hu; have i2 := img (-(t * u)) (by rwa [abs_neg])
  --> i1 : (Summable fun n => rexp (-(t * u + (↑n + 1) * (π / h)) ^ 2)) ∧ |∑' (n : ℕ), rexp (-(t * u + (↑n + 1) * (π / h)) ^ 2)| ≤ 1 * rexp (-X ^ 2) * (1 + 1 / (2 * (π / h)))
  --> i2 : (Summable fun n => rexp (-(-(t * u) + (↑n + 1) * (π / h)) ^ 2)) ∧ |∑' (n : ℕ), rexp (-(-(t * u) + (↑n + 1) * (π / h)) ^ 2)| ≤ 1 * rexp (-X ^ 2) * (1 + 1 / (2 * (π / h)))
  set F : ℤ → ℝ := fun j => h / √π * exp (-(j * h) ^ 2) * cos (2 * j * h * (t * u))
  have i3 := gauss_tail hX hh (f := fun n : ℕ => F (n + J : ℕ)) (C := h) hh.le fun n => by
    --> n : ℕ  ⊢ |F ↑(n + J)| ≤ h * rexp (-(X + ↑n * h) ^ 2)
    simp only [F]; rw [abs_mul, abs_of_nonneg (by positivity)]
    --> ⊢ h / √π * rexp (-(↑↑(n + J) * h) ^ 2) * |cos (2 * ↑↑(n + J) * h * (t * u))| ≤ h * rexp (-(X + ↑n * h) ^ 2)
    refine (mul_le_of_le_one_right (by positivity) (abs_cos_le_one _)).trans ?_
    --> ⊢ h / √π * rexp (-(↑↑(n + J) * h) ^ 2) ≤ h * rexp (-(X + ↑n * h) ^ 2)
    gcongr ?_ * exp (-?_ ^ 2)
    --> ⊢ h / √π ≤ h
    · exact div_le_self hh.le (one_le_sqrt.2 (by linarith [two_le_pi]))
    --> ⊢ X + ↑n * h ≤ ↑↑(n + J) * h
    · push_cast; /-> ⊢ X + ↑n * h ≤ (↑n + ↑J) * h -/ linarith
  --> i3 : (Summable fun n => F ↑(n + J)) ∧ |∑' (n : ℕ), F ↑(n + J)| ≤ h * rexp (-X ^ 2) * (1 + 1 / (2 * h))
  have P := poisson hh (t * u)
  --> P : ∑' (n : ℤ), rexp (-(t * u + ↑n * (π / h)) ^ 2) = ∑' (j : ℤ), h / √π * rexp (-(↑j * h) ^ 2) * cos (2 * ↑j * h * (t * u))
  have s1 := HasSum.of_add_one_of_neg_add_one (f := fun n : ℤ => exp (-(t * u + n * (π / h)) ^ 2)) (i1.1.hasSum.congr_fun fun n => by push_cast; /-> n : ℕ  ⊢ rexp (-(t * u + (↑n + 1) * (π / h)) ^ 2) = rexp (-(t * u + (↑n + 1) * (π / h)) ^ 2) -/ rfl)
    (i2.1.hasSum.congr_fun fun n => by push_cast; /-> n : ℕ  ⊢ rexp (-(t * u + -(↑n + 1) * (π / h)) ^ 2) = rexp (-(-(t * u) + (↑n + 1) * (π / h)) ^ 2) -/ ring_nf)
  --> s1 : HasSum (fun n => rexp (-(t * u + ↑n * (π / h)) ^ 2)) (∑' (b : ℕ), rexp (-(t * u + (↑b + 1) * (π / h)) ^ 2) + rexp (-(t * u + ↑0 * (π / h)) ^ 2) + ∑' (b : ℕ), rexp (-(-(t * u) + (↑b + 1) * (π / h)) ^ 2))
  have s := (hasSum_nat_add_iff (f := fun n : ℕ => F n) J).1 i3.1.hasSum
  --> s : HasSum (fun n => F ↑n) (∑' (b : ℕ), F ↑(b + J) + ∑ i ∈ range J, F ↑i)
  have s2 := HasSum.of_nat_of_neg (f := F) s (s.congr_fun fun n => by simp [F])
  --> s2 : HasSum F (∑' (b : ℕ), F ↑(b + J) + ∑ i ∈ range J, F ↑i + (∑' (b : ℕ), F ↑(b + J) + ∑ i ∈ range J, F ↑i) - F 0)
  rw [s1.tsum_eq, s2.tsum_eq] at P
  --> P : ∑' (b : ℕ), rexp (-(t * u + (↑b + 1) * (π / h)) ^ 2) + rexp (-(t * u + ↑0 * (π / h)) ^ 2) + ∑' (b : ℕ), rexp (-(-(t * u) + (↑b + 1) * (π / h)) ^ 2) = ∑' (b : ℕ), F ↑(b + J) + ∑ i ∈ range J, F ↑i + (∑' (b : ℕ), F ↑(b + J) + ∑ i ∈ range J, F ↑i) - F 0
  have e : tp (2 * t * h) J (gh t (2 * t * h)) u = 2 * ∑ i ∈ range J, F i - F 0 := by
    have J0 : 0 < J := Nat.pos_of_ne_zero fun e => by simp [e] at hJ; /-> e : J = 0;  hJ : X ≤ 0  ⊢ False -/ linarith
    rw [show F 0 = ∑ i ∈ range J, if i = 0 then F i else 0 by simp [J0], mul_sum, ← sum_sub_distrib, tp]; insum
    --> x✝ : x✝¹ ∈ range J
    --> ⊢ gh t (2 * t * h) x✝¹ * cos (↑x✝¹ * (2 * t * h) * u) = 2 * F ↑x✝¹ - if x✝¹ = 0 then F ↑x✝¹ else 0
    rw [gh, mul_div_cancel_left₀ _ (by positivity)]; simp only [F, Int.cast_natCast]; /-> ⊢ (if x✝¹ = 0 then 1 else 2) * (h / √π * rexp (-(↑x✝¹ * h) ^ 2)) * cos (↑x✝¹ * (2 * t * h) * u) = 2 * (h / √π * rexp (-(↑x✝¹ * h) ^ 2) * cos (2 * ↑x✝¹ * h * (t * u))) - if x✝¹ = 0 then h / √π * rexp (-(↑x✝¹ * h) ^ 2) * cos (2 * ↑x✝¹ * h * (t * u)) else 0 -/ split_ifs <;> ring_nf
  simp only [Int.cast_zero, zero_mul, add_zero, mul_pow t u] at P
  --> P : … + rexp (-(t ^ 2 * u ^ 2)) + … = …
  have a := mul_le_mul_of_nonneg_left (show 1 / (2 * (π / h)) ≤ 1 by rw [div_le_one (by positivity)]; linarith) (exp_pos (-X ^ 2)).le
  --> a : rexp (-X ^ 2) * (1 / (2 * (π / h))) ≤ rexp (-X ^ 2) * 1
  have b : h * exp (-X ^ 2) * (1 + 1 / (2 * h)) ≤ 2 * exp (-X ^ 2) := by field_simp; /-> ⊢ h * 2 + 1 ≤ 2 ^ 2 -/ linarith
  have i1 := abs_le.1 i1.2; have i2 := abs_le.1 i2.2; have i3 := abs_le.1 i3.2
  --> i1 : -(1 * rexp (-X ^ 2) * (1 + 1 / (2 * (π / h)))) ≤ … ∧ ∑' (n : ℕ), rexp (-(t * u + (↑n + 1) * (π / h)) ^ 2) ≤ …
  --> i2 : -(1 * rexp (-X ^ 2) * (1 + 1 / (2 * (π / h)))) ≤ … ∧ ∑' (n : ℕ), rexp (-(-(t * u) + (↑n + 1) * (π / h)) ^ 2) ≤ …
  --> i3 : -(h * rexp (-X ^ 2) * (1 + 1 / (2 * h))) ≤ ∑' (n : ℕ), F ↑(n + J) ∧ ∑' (n : ℕ), F ↑(n + J) ≤ …
  rw [e, abs_le, neg_mul]; /-> ⊢ -(8 * rexp (-X ^ 2)) ≤ 2 * ∑ i ∈ range J, F ↑i - F 0 - rexp (-(t ^ 2 * u ^ 2)) ∧ 2 * ∑ i ∈ range J, F ↑i - F 0 - rexp (-(t ^ 2 * u ^ 2)) ≤ 8 * rexp (-X ^ 2) -/ constructor <;> linarith

/-- A narrow Gaussian, with its images in the walls. -/
def Js (L t : ℝ) : ℕ := 1000 + ⌈2 * t * (t * 0.64) / (π / (2 * L))⌉₊
def Ks (L t z y : ℝ) : ℝ := ∑ j ∈ range (Js L t), 2 * gh t (π / (2 * L)) j * (cb L j z * cb L j y)
theorem Ks_bounds (hL : 1 ≤ L) {t z y : ℝ} (ht : 2 ≤ t) (hz : |z| ≤ L) (hy : |y| ≤ L) :
    exp (-t ^ 2 * (z - y) ^ 2) - 17 * exp (-(t * 0.64) ^ 2) ≤ Ks L t z y ∧
    (|y| ≤ L - 0.64 → Ks L t z y ≤ exp (-t ^ 2 * (z - y) ^ 2) + 17 * exp (-(t * 0.64) ^ 2)) := by
  have L0 : 0 < L := by linarith
  set f := tp (π / (2 * L)) (Js L t) (gh t (π / (2 * L)))
  have k (u : ℝ) (hu : |u| ≤ 4 * L - 0.64) : |f u - exp (-t ^ 2 * u ^ 2)| ≤ 8 * exp (-(t * 0.64) ^ 2) := by
    refine tp_gauss (by positivity) ?_ (by linarith) ?_ ?_
    --> ⊢ π / (2 * L) ≤ 2 * t
    · rw [div_le_iff₀ (by positivity)]; /-> ⊢ π ≤ 2 * t * (2 * L) -/ nlinarith [pi_le_four]
    --> ⊢ 2 * t * (t * 0.64) ≤ ↑(Js L t) * (π / (2 * L))
    · rw [← div_le_iff₀ (by positivity), Js]; /-> ⊢ 2 * t * (t * 0.64) / (π / (2 * L)) ≤ ↑(1000 + ⌈2 * t * (t * 0.64) / (π / (2 * L))⌉₊) -/ exact (Nat.le_ceil _).trans (by exact_mod_cast Nat.le_add_left _ _)
    --> ⊢ t * |u| + t * 0.64 ≤ t * (2 * π / (π / (2 * L)))
    · rw [show 2 * π / (π / (2 * L)) = 4 * L by field_simp; ring]; /-> ⊢ t * |u| + t * 0.64 ≤ t * (4 * L) -/ nlinarith
  have e : Ks L t z y = f (z - y) + f (z + y + 2 * L) := by
    simp only [f, tp, Ks, ← sum_add_distrib, ← mul_add]; insum; rw [add_comm (cos _), cos_add_cos]; simp only [cb, kz]
    --> x✝¹ : ℕ;  x✝ : x✝¹ ∈ range (Js L t)
    --> ⊢ 2 * gh t (π / (2 * L)) x✝¹ * (cos (↑x✝¹ * (π / (2 * L)) * (z + L)) * cos (↑x✝¹ * (π / (2 * L)) * (y + L))) = gh t (π / (2 * L)) x✝¹ * (2 * cos ((↑x✝¹ * (π / (2 * L)) * (z + y + 2 * L) + ↑x✝¹ * (π / (2 * L)) * (z - y)) / 2) * cos ((↑x✝¹ * (π / (2 * L)) * (z + y + 2 * L) - ↑x✝¹ * (π / (2 * L)) * (z - y)) / 2))
    generalize π / (2 * L) = b; /-> b : ℝ  ⊢ 2 * gh t b x✝¹ * (cos (↑x✝¹ * b * (z + L)) * cos (↑x✝¹ * b * (y + L))) = gh t b x✝¹ * (2 * cos ((↑x✝¹ * b * (z + y + 2 * L) + ↑x✝¹ * b * (z - y)) / 2) * cos ((↑x✝¹ * b * (z + y + 2 * L) - ↑x✝¹ * b * (z - y)) / 2)) -/ ring_nf
  have per (u) : f (u - 4 * L) = f u := by
    simp only [f, tp]; refine sum_congr rfl fun j _ => ?_
    --> j : ℕ;  x✝ : j ∈ range (Js L t)
    --> ⊢ gh t (π / (2 * L)) j * cos (↑j * (π / (2 * L)) * (u - 4 * L)) = gh t (π / (2 * L)) j * cos (↑j * (π / (2 * L)) * u)
    rw [← cos_add_nat_mul_two_pi _ j]; congr 2; field_simp; /-> ⊢ ↑j * (u - L * 4 + 2 ^ 2 * L) = ↑j * u -/ ring
  clear_value f
  obtain ⟨z1, z2⟩ := abs_le.1 hz; obtain ⟨y1, y2⟩ := abs_le.1 hy
  --> z1 : -L ≤ z;  z2 : z ≤ L;  y1 : -L ≤ y;  y2 : y ≤ L
  have k1 := abs_le.1 (k (z - y) (abs_le.2 ⟨by linarith, by linarith⟩))
  --> k1 : -(8 * rexp (-(t * 0.64) ^ 2)) ≤ f (z - y) - rexp (-t ^ 2 * (z - y) ^ 2) ∧ f (z - y) - rexp (-t ^ 2 * (z - y) ^ 2) ≤ 8 * rexp (-(t * 0.64) ^ 2)
  have := exp_pos (-(t * 0.64) ^ 2)
  --> this : 0 < rexp (-(t * 0.64) ^ 2)
  rw [e]; constructor
  --> ⊢ rexp (-t ^ 2 * (z - y) ^ 2) - 17 * rexp (-(t * 0.64) ^ 2) ≤ f (z - y) + f (z + y + 2 * L)
  · rcases le_total (z + y) 0 with h | h
    --> h : z + y ≤ 0
    · linarith [(abs_le.1 (k (z + y + 2 * L) (abs_le.2 ⟨by linarith, by linarith⟩))).1, exp_pos (-t ^ 2 * (z + y + 2 * L) ^ 2)]
    --> h : 0 ≤ z + y
    · linarith [(abs_le.1 (k (z + y + 2 * L - 4 * L) (abs_le.2 ⟨by linarith, by linarith⟩))).1, exp_pos (-t ^ 2 * (z + y + 2 * L - 4 * L) ^ 2), per (z + y + 2 * L)]
  --> ⊢ |y| ≤ L - 0.64 → f (z - y) + f (z + y + 2 * L) ≤ rexp (-t ^ 2 * (z - y) ^ 2) + 17 * rexp (-(t * 0.64) ^ 2)
  · intro h
    --> h : |y| ≤ L - 0.64
    have h2 := (abs_le.1 h).2
    --> h2 : y ≤ L - 0.64
    have : exp (-t ^ 2 * (z + y + 2 * L) ^ 2) ≤ exp (-(t * 0.64) ^ 2) := by
      rw [neg_mul, ← mul_pow, exp_le_exp, neg_le_neg_iff]
      --> ⊢ (t * 0.64) ^ 2 ≤ (t * (z + y + 2 * L)) ^ 2
      exact pow_le_pow_left₀ (by positivity) (mul_le_mul_of_nonneg_left (by linarith [(abs_le.1 h).1]) (by positivity)) 2
    linarith [(abs_le.1 (k (z + y + 2 * L) (abs_le.2 ⟨by linarith, by linarith⟩))).2]
theorem gh_sharp (hL : 0 < L) (t c) : 2 * gh t (π / (2 * L)) c * (if c = 0 then 2 * L else L) = sharp L t c := by
  rw [gh, sharp, kz, mul_div_assoc (c : ℝ)]; generalize exp _ = E
  --> E : ℝ
  --> ⊢ (2 * ((if c = 0 then 1 else 2) * (π / (2 * L) / (2 * t) / √π * E)) * if c = 0 then 2 * L else L) = √π / t * E
  have := sq_sqrt pi_pos.le
  --> this : √π ^ 2 = π
  split_ifs <;> field_simp <;> rw [this] <;> ring
theorem bdd_Ks (L t y) : Bdd fun z => Ks L t z y := Bdd.sum _ fun _ _ => (Bdd.const _).mul ((bdd_cb _ _).mul (Bdd.const _))
theorem mo_Ks (hL : 0 < L) (t y c) : mo L (Ks L t · y) c = (if c < Js L t then sharp L t c else 0) * cb L c y := by
  simp only [Ks, mul_comm _ (cb L _ y), ← mul_assoc]
  --> ⊢ mo L (fun x => ∑ x_1 ∈ range (Js L t), cb L x_1 y * 2 * gh t (π / (2 * L)) x_1 * cb L x_1 x) c = cb L c y * if c < Js L t then sharp L t c else 0
  rw [mo_sum _ _ (bdd_cb L)]; simp only [mo_cb hL, ← gh_sharp hL]
  --> ⊢ (∑ x ∈ range (Js L t), cb L x y * 2 * gh t (π / (2 * L)) x * if x = c then if c = 0 then 2 * L else L else 0) = cb L c y * if c < Js L t then 2 * gh t (π / (2 * L)) c * if c = 0 then 2 * L else L else 0
  generalize (if c = 0 then 2 * L else L) = n; simp; /-> n : ℝ  ⊢ (if c < Js L t then cb L c y * 2 * gh t (π / (2 * L)) c * n else 0) = if c < Js L t then cb L c y * (2 * gh t (π / (2 * L)) c * n) else 0 -/ split_ifs <;> ring
def KsI (L t : ℝ) (c d : ℕ) : ℝ := if c = d ∧ c < Js L t then sharp L t c * (if c = 0 then 2 * L else L) else 0
theorem ZF.Ks {κ : Type*} {e : κ → ℝ → ℝ} {s w n} (h : ZF L e s w n) (t) :
    RMat (pe (rc e) (rc e)) (fun z => bx L z.1 * bx L z.2 * Ks L t z.1 z.2) (Z2 s w n (KsI L t)) := by
  refine (h.two (range (Js L t)) (fun j => 2 * gh t (π / (2 * L)) j) (bdd_cb L)).congr (fun _ => rfl) fun i j => ?_
  --> i j : κ × κ
  --> ⊢ Z2 s w n (KsI L t) i j = Z2 s w n (fun c d => ∑ k ∈ range (Js L t), 2 * gh t (π / (2 * L)) k * mo L (cb L k) c * mo L (cb L k) d) i j
  congr; ext c d; simp only [mo_cb h.pos, KsI, ← gh_sharp h.pos]
  --> c d : ℕ
  --> ⊢ (if c = d ∧ c < Js L t then (2 * gh t (π / (2 * L)) c * if c = 0 then 2 * L else L) * if c = 0 then 2 * L else L else 0) = ∑ x ∈ range (Js L t), (2 * gh t (π / (2 * L)) x * if x = c then if c = 0 then 2 * L else L else 0) * if x = d then if d = 0 then 2 * L else L else 0
  by_cases e : c = d
  --> h : ZF L e✝ s w n;  e : c = d
  · subst e; generalize (if c = 0 then 2 * L else L) = n; /-> e : κ → ℝ → ℝ;  h : ZF L e s w n✝;  n : ℝ  ⊢ (if c = c ∧ c < Js L t then 2 * gh t (π / (2 * L)) c * n * n else 0) = ∑ x ∈ range (Js L t), (2 * gh t (π / (2 * L)) x * if x = c then n else 0) * if x = c then n else 0 -/ simp
  --> h : ZF L e✝ s w n;  e : ¬c = d
  · rw [sum_eq_zero fun j _ => by by_cases a : j = c <;> simp [a, e]]; /-> ⊢ (if c = d ∧ c < Js L t then (2 * gh t (π / (2 * L)) c * if c = 0 then 2 * L else L) * if c = 0 then 2 * L else L else 0) = 0 -/ simp [e]
end Be
end
end

-- Module Car
section
noncomputable section
namespace Be
open Finset
variable {ι κ Ω : Type} [Fintype ι] [DecidableEq ι] [Fintype κ] [DecidableEq κ] [Fintype Ω]

structure CAR (ι Ω : Type) [DecidableEq ι] [Fintype Ω] where
  (a c : ι → Module.End ℝ (Ω → ℝ))
  adj : ∀ i u w, c i u ⬝ᵥ w = u ⬝ᵥ a i w
  aa : ∀ i j u, a i (a j u) = -a j (a i u)
  ac : ∀ i j u, a i (c j u) = (if i = j then u else 0) - c j (a i u)

theorem dot_nonneg (u : Ω → ℝ) : 0 ≤ u ⬝ᵥ u := sum_nonneg fun _ _ => mul_self_nonneg _
namespace CAR
variable (F : CAR ι Ω) {n : ℝ} {u v w : Ω → ℝ}
theorem adj' (i) (u w) : w ⬝ᵥ F.c i u = F.a i w ⬝ᵥ u := by rw [dotProduct_comm, F.adj, dotProduct_comm]
theorem cc (i j u) : F.c i (F.c j u) = -F.c j (F.c i u) :=
  dotProduct_eq _ _ fun w => by simp only [neg_dotProduct, F.adj]; /-> ⊢ u ⬝ᵥ (F.a j) ((F.a i) w) = -(u ⬝ᵥ (F.a i) ((F.a j) w)) -/ rw [F.aa, dotProduct_neg]
theorem dot_cc (i j) (u w) : F.c i u ⬝ᵥ F.c j w = (if i = j then u ⬝ᵥ w else 0) - F.a j u ⬝ᵥ F.a i w := by
  rw [F.adj, F.ac, dotProduct_sub, F.adj']; /-> ⊢ (u ⬝ᵥ if i = j then w else 0) - (F.a j) u ⬝ᵥ (F.a i) w = … -/ split_ifs <;> simp
def Num (n : ℝ) (v : Ω → ℝ) : Prop := ∑ j, F.c j (F.a j v) = n • v
variable {F}
theorem Num.a (h : F.Num (n + 1) v) (i) : F.Num n (F.a i v) := by
  have := congrArg (F.a i) h
  --> this : (F.a i) (∑ j, (F.c j) ((F.a j) v)) = (F.a i) ((n + 1) • v)
  simp only [map_sum, F.ac, map_smul, F.aa i, map_neg, sub_neg_eq_add, sum_add_distrib, sum_ite_eq, mem_univ, if_true] at this
  --> this : (F.a i) v + ∑ x, (F.c x) ((F.a x) ((F.a i) v)) = (n + 1) • (F.a i) v
  unfold Num; /-> ⊢ ∑ j, (F.c j) ((F.a j) ((F.a i) v)) = n • (F.a i) v -/ linear_combination (norm := module) this
theorem Num.c (h : F.Num n v) (i) : F.Num (n + 1) (F.c i v) := by
  have := congrArg (F.c i) h
  --> this : (F.c i) (∑ j, (F.c j) ((F.a j) v)) = (F.c i) (n • v)
  simp only [map_sum, map_smul] at this
  --> this : ∑ x, (F.c i) ((F.c x) ((F.a x) v)) = n • (F.c i) v
  simp only [Num, F.ac, map_sub, apply_ite (F.c _), map_zero, F.cc _ i, sub_neg_eq_add, sum_add_distrib, sum_ite_eq', mem_univ, if_true, this]
  --> ⊢ (F.c i) v + n • (F.c i) v = (n + 1) • (F.c i) v
  module
theorem Num.smul (h : F.Num n v) (r : ℝ) : F.Num n (r • v) := by
  unfold Num at *; simp only [map_smul, ← smul_sum, h]; /-> h : ∑ j, (F.c j) ((F.a j) v) = n • v  ⊢ r • n • v = n • r • v -/ module
theorem Num.add (h : F.Num n v) (h' : F.Num n w) : F.Num n (v + w) := by
  unfold Num at *; /-> h : ∑ j, (F.c j) ((F.a j) v) = n • v;  h' : ∑ j, (F.c j) ((F.a j) w) = n • w  ⊢ ∑ j, (F.c j) ((F.a j) (v + w)) = n • (v + w) -/ simp only [map_add, sum_add_distrib, h, h', smul_add]
theorem Num.sum {σ : Type} {s : Finset σ} {v : σ → Ω → ℝ} (h : ∀ k, F.Num n (v k)) : F.Num n (∑ k ∈ s, v k) := by
  unfold Num at *; simp only [map_sum]; rw [sum_comm]; /-> h : ∀ (k : σ), ∑ j, (F.c j) ((F.a j) (v k)) = n • v k  ⊢ ∑ y ∈ s, ∑ x, (F.c x) ((F.a x) (v y)) = n • ∑ k ∈ s, v k -/ simp only [h, smul_sum]
theorem Num.dot (h : F.Num n v) (w) : ∑ j, F.a j v ⬝ᵥ F.a j w = n * (v ⬝ᵥ w) := by
  have := congrArg (· ⬝ᵥ w) h
  --> this : (∑ j, (F.c j) ((F.a j) v)) ⬝ᵥ w = n • v ⬝ᵥ w
  simpa [sum_dotProduct, F.adj] using this
variable (F)
def dG (m : ι → ι → ℝ) (v : Ω → ℝ) : Ω → ℝ := ∑ i, ∑ j, m i j • F.c i (F.a j v)
def G1 (v : Ω → ℝ) (m : ι → ι → ℝ) : ℝ := ∑ i, ∑ j, m i j * (F.a i v ⬝ᵥ F.a j v)
def xx (v : Ω → ℝ) (P : ι × ι) : Ω → ℝ := F.a P.2 (F.a P.1 v)
def G2 (v : Ω → ℝ) (m : ι × ι → ι × ι → ℝ) : ℝ := ∑ P, ∑ Q, m P Q * (F.xx v P ⬝ᵥ F.xx v Q)
theorem a_dG (m k v) : F.a k (F.dG m v) = ∑ j, m k j • F.a j v + F.dG m (F.a k v) := by
  simp [dG, F.ac, F.aa k, sum_add_distrib]
theorem dot_dG (m u v) : u ⬝ᵥ F.dG m v = ∑ i, ∑ j, m i j * (F.a i u ⬝ᵥ F.a j v) := by
  simp [dG, dotProduct_sum, F.adj']
theorem Num.dG {F : CAR ι Ω} (h : F.Num n v) (m) : F.Num n (F.dG m v) := by
  rw [← sub_add_cancel n 1] at h ⊢
  --> h : F.Num (n - 1 + 1) v  ⊢ F.Num (n - 1 + 1) (F.dG m v)
  exact .sum fun i => .sum fun j => ((h.a j).c i).smul _
theorem gram_eq (x : κ → Ω → ℝ) (m : κ → κ → ℝ) :
    ∑ i, ∑ j, m i j * (x i ⬝ᵥ x j) = ∑ o, bil univ m (x · o) (x · o) := by
  simp only [dotProduct, mul_sum, bil]; rw [sum_comm3]; insum; /-> x✝⁵ : Ω;  x✝⁴ : x✝⁵ ∈ univ;  x✝³ : κ;  x✝² : x✝³ ∈ univ;  x✝¹ : κ;  x✝ : x✝¹ ∈ univ  ⊢ m x✝³ x✝¹ * (x x✝³ x✝⁵ * x x✝¹ x✝⁵) = x x✝³ x✝⁵ * m x✝³ x✝¹ * x x✝¹ x✝⁵ -/ ring

/-- The coefficients of the wave function. -/
def T (o : Ω) : (n : ℕ) → (Fin n → ι) → (Ω → ℝ) →ₗ[ℝ] ℝ
  | 0, _ => LinearMap.proj o
  | n + 1, p => (T o n (Fin.tail p)).comp (F.a (p 0))
structure Vac (o : Ω) : Prop where
  only : ∀ v, (∀ j, F.a j v = 0) → ∀ s, s ≠ o → v s = 0
  ex : ∃ v, (∀ j, F.a j v = 0) ∧ v o = 1
variable {F} {o : Ω} {N : ℕ}
@[simp] theorem T_cons (j) (p : Fin N → ι) (v) : F.T o (N + 1) (Fin.cons j p) v = F.T o N p (F.a j v) := by simp [T]
theorem sum_fcons {M : Type} [AddCommMonoid M] (f : (Fin (N + 1) → ι) → M) : ∑ p, f p = ∑ j, ∑ p : Fin N → ι, f (Fin.cons j p) := by
  rw [← Fintype.sum_prod_type']; exact ((Fin.consEquiv fun _ => ι).sum_comp f).symm
theorem T_dot (V : F.Vac o) (h : F.Num N v) (w) : ∑ p, F.T o N p v * F.T o N p w = N.factorial * (v ⬝ᵥ w) := by
  induction N generalizing v w with
  | zero =>
    --> h : F.Num (↑0) v  ⊢ ∑ p, (F.T o 0 p) v * (F.T o 0 p) w = ↑(Nat.factorial 0) * v ⬝ᵥ w
    have h0 := h.dot v
    --> h0 : ∑ j, (F.a j) v ⬝ᵥ (F.a j) v = ↑0 * v ⬝ᵥ v
    rw [Nat.cast_zero, zero_mul, sum_eq_zero_iff_of_nonneg fun _ _ => dot_nonneg _] at h0
    --> h0 : ∀ i ∈ univ, (F.a i) v ⬝ᵥ (F.a i) v = 0
    have := V.only v fun j => dotProduct_self_eq_zero.1 (h0 j (mem_univ _))
    --> this : ∀ (s : Ω), s ≠ o → v s = 0
    rw [dotProduct, sum_eq_single o (fun s _ hs => by simp [this s hs]) (by simp)]; /-> ⊢ ∑ p, (F.T o 0 p) v * (F.T o 0 p) w = ↑(Nat.factorial 0) * (v o * w o) -/ simp [T]
  | succ N ih =>
    --> ih : ∀ {v : Ω → ℝ}, F.Num (↑N) v → ∀ (w : Ω → ℝ), ∑ p, (F.T o N p) v * (F.T o N p) w = ↑N.factorial * v ⬝ᵥ w
    --> h : F.Num (↑(N + 1)) v
    --> ⊢ ∑ p, (F.T o (N + 1) p) v * (F.T o (N + 1) p) w = ↑(N + 1).factorial * v ⬝ᵥ w
    push_cast at h
    --> h : F.Num (↑N + 1) v
    simp only [sum_fcons, T_cons, ih (h.a _), ← mul_sum, h.dot, Nat.factorial_succ]; push_cast; /-> ⊢ ↑N.factorial * ((↑N + 1) * v ⬝ᵥ w) = (↑N + 1) * ↑N.factorial * v ⬝ᵥ w -/ ring

def Anti {R : Type} [Neg R] {α : Type} (C : (Fin N → α) → R) : Prop := ∀ i j, i ≠ j → ∀ p, C (p ∘ Equiv.swap i j) = -C p
theorem cons_swap {α : Type} (a : α) (p : Fin N → α) (i j : Fin N) :
    (Fin.cons a p : Fin (N + 1) → α) ∘ Equiv.swap i.succ j.succ = Fin.cons a (p ∘ Equiv.swap i j) := by
  ext k; refine Fin.cases ?_ (fun k => ?_) k
  · simp [Equiv.swap_apply_of_ne_of_ne (Fin.succ_ne_zero _).symm (Fin.succ_ne_zero _).symm]
  · simp [(Fin.succ_injective N).swap_apply]
theorem cons_swap01 {α : Type} (a b : α) (p : Fin N → α) :
    (Fin.cons a (Fin.cons b p) : Fin (N + 2) → α) ∘ Equiv.swap 0 1 = Fin.cons b (Fin.cons a p) := by
  ext k; refine Fin.cases ?_ (Fin.cases ?_ fun k => ?_) k
  · simp
  · simp
  · simp [Equiv.swap_apply_of_ne_of_ne (Fin.succ_ne_zero _) (Fin.succ_succ_ne_one _)]
theorem T_anti (v) : Anti fun p => F.T o N p v := by
  induction N generalizing v with
  --> ⊢ Anti fun p => (F.T o 0 p) v
  | zero => exact fun i => i.elim0
  | succ N ih =>
    --> ih : ∀ (v : Ω → ℝ), Anti fun p => (F.T o N p) v  ⊢ Anti fun p => (F.T o (N + 1) p) v
    have ss (i j : Fin N) (h : i ≠ j) (p) : F.T o (N + 1) (p ∘ Equiv.swap i.succ j.succ) v = -F.T o (N + 1) p v := by
      rw [← Fin.cons_self_tail p, cons_swap, T_cons, T_cons]; /-> ⊢ (F.T o N (Fin.tail p ∘ ⇑(Equiv.swap i j))) ((F.a (p 0)) v) = -(F.T o N (Fin.tail p)) ((F.a (p 0)) v) -/ exact ih _ i j h _
    have zs (j : Fin N) (p) : F.T o (N + 1) (p ∘ Equiv.swap 0 j.succ) v = -F.T o (N + 1) p v := by
      obtain _ | N := N
      --> ih : ∀ (v : Ω → ℝ), Anti fun p => (F.T o 0 p) v
      --> ss : ∀ (i j : Fin 0), i ≠ j → ∀ (p : Fin (0 + 1) → ι), (F.T o (0 + 1) (p ∘ ⇑(Equiv.swap i.succ j.succ))) v = -(F.T o (0 + 1) p) v
      --> j : Fin 0;  p : Fin (0 + 1) → ι
      --> ⊢ (F.T o (0 + 1) (p ∘ ⇑(Equiv.swap 0 j.succ))) v = -(F.T o (0 + 1) p) v
      · exact j.elim0
      --> ih : ∀ (v : Ω → ℝ), Anti fun p => (F.T o (N + 1) p) v
      --> ss : ∀ (i j : Fin (N + 1)), i ≠ j → ∀ (p : Fin (N + 1 + 1) → ι), (F.T o (N + 1 + 1) (p ∘ ⇑(Equiv.swap i.succ j.succ))) v = -(F.T o (N + 1 + 1) p) v
      --> j : Fin (N + 1);  p : Fin (N + 1 + 1) → ι
      --> ⊢ (F.T o (N + 1 + 1) (p ∘ ⇑(Equiv.swap 0 j.succ))) v = -(F.T o (N + 1 + 1) p) v
      have z1 (p) : F.T o (N + 1 + 1) (p ∘ Equiv.swap 0 1) v = -F.T o (N + 1 + 1) p v := by
        rw [← Fin.cons_self_tail p, ← Fin.cons_self_tail (Fin.tail p), cons_swap01]; simp only [T_cons]; /-> ⊢ (F.T o N (Fin.tail (Fin.tail p))) ((F.a (p 0)) ((F.a (Fin.tail p 0)) v)) = -(F.T o N (Fin.tail (Fin.tail p))) ((F.a (Fin.tail p 0)) ((F.a (p 0)) v)) -/ rw [F.aa, map_neg]
      by_cases h : 0 = j
      --> h : 0 = j
      · subst h; /-> ⊢ (F.T o (N + 1 + 1) (p ∘ ⇑(Equiv.swap 0 (Fin.succ 0)))) v = -(F.T o (N + 1 + 1) p) v -/ exact z1 p
      --> h : ¬0 = j
      have : p ∘ Equiv.swap 0 j.succ = ((p ∘ Equiv.swap (Fin.succ 0) j.succ) ∘ Equiv.swap 0 1) ∘ Equiv.swap (Fin.succ 0) j.succ := by
        have a := Fin.succ_ne_zero j
        --> a : j.succ ≠ 0
        have b : j.succ ≠ 1 := fun e => h (Fin.succ_injective _ e.symm)
        have c : (0 : Fin (N + 2)) ≠ 1 := by simp
        ext k; simp only [Function.comp, Fin.succ_zero_eq_one]; congr 1
        --> k : Fin (N + 1 + 1)
        --> ⊢ (Equiv.swap 0 j.succ) k = (Equiv.swap 1 j.succ) ((Equiv.swap 0 1) ((Equiv.swap 1 j.succ) k))
        simp only [Equiv.swap_apply_def]; grind
      rw [this, ss _ _ h, z1, ss _ _ h, neg_neg]
    intro i j
    --> i j : Fin (N + 1)
    --> ⊢ i ≠ j → ∀ (p : Fin (N + 1) → ι), (fun p => (F.T o (N + 1) p) v) (p ∘ ⇑(Equiv.swap i j)) = -(fun p => (F.T o (N + 1) p) v) p
    refine Fin.cases (Fin.cases (by simp) (fun j _ => zs j) j) (fun i => Fin.cases (fun _ => ?_) (fun j h => ss i j (by simpa using h)) j) i
    --> i : Fin N;  x✝ : i.succ ≠ 0
    --> ⊢ ∀ (p : Fin (N + 1) → ι), (fun p => (F.T o (N + 1) p) v) (p ∘ ⇑(Equiv.swap i.succ 0)) = -(fun p => (F.T o (N + 1) p) v) p
    rw [Equiv.swap_comm]; /-> ⊢ ∀ (p : Fin (N + 1) → ι), (fun p => (F.T o (N + 1) p) v) (p ∘ ⇑(Equiv.swap 0 i.succ)) = -(fun p => (F.T o (N + 1) p) v) p -/ exact zs i
theorem T_inj (V : F.Vac o) (h : F.Num N v) (h' : F.Num N w) (e : ∀ p, F.T o N p v = F.T o N p w) : v = w := by
  refine dotProduct_eq _ _ fun u => mul_left_cancel₀ (a := (N.factorial : ℝ)) (by positivity) ?_
  --> u : Ω → ℝ  ⊢ ↑N.factorial * v ⬝ᵥ u = ↑N.factorial * w ⬝ᵥ u
  rw [← T_dot V h, ← T_dot V h']; /-> ⊢ ∑ p, (F.T o N p) v * (F.T o N p) u = ∑ p, (F.T o N p) w * (F.T o N p) u -/ simp only [e]
theorem T_surj (V : F.Vac o) (C : (Fin N → ι) → ℝ) (hC : Anti C) : ∃ v, F.Num N v ∧ ∀ p, F.T o N p v = C p := by
  induction N with
  | zero =>
    --> C : (Fin 0 → ι) → ℝ  ⊢ ∃ v, F.Num (↑0) v ∧ ∀ (p : Fin 0 → ι), (F.T o 0 p) v = C p
    obtain ⟨v, h, h1⟩ := V.ex
    --> v : Ω → ℝ;  h : ∀ (j : ι), (F.a j) v = 0;  h1 : v o = 1
    exact ⟨C Fin.elim0 • v, by simp [Num, h], fun p => by simp [T, h1, Subsingleton.elim p Fin.elim0]⟩
  | succ N ih =>
    --> ih : ∀ (C : (Fin N → ι) → ℝ), Anti C → ∃ v, F.Num (↑N) v ∧ ∀ (p : Fin N → ι), (F.T o N p) v = C p
    --> C : (Fin (N + 1) → ι) → ℝ
    --> ⊢ ∃ v, F.Num (↑(N + 1)) v ∧ ∀ (p : Fin (N + 1) → ι), (F.T o (N + 1) p) v = C p
    choose v hv hT using fun q => ih (fun p => C (Fin.cons q p)) fun i j h p => by
      --> q : ι;  i j : Fin N;  h : i ≠ j;  p : Fin N → ι
      --> ⊢ (fun p => C (Fin.cons q p)) (p ∘ ⇑(Equiv.swap i j)) = -(fun p => C (Fin.cons q p)) p
      simpa only [cons_swap] using hC i.succ j.succ (by simpa using h) (Fin.cons q p)
    --> v : ι → Ω → ℝ;  hv : ∀ (q : ι), F.Num (↑N) (v q)
    --> hT : ∀ (q : ι) (p : Fin N → ι), (F.T o N p) (v q) = C (Fin.cons q p)
    have key (r q) : F.a r (v q) = -F.a q (v r) := by
      obtain _ | N := N
      --> ih : ∀ (C : (Fin 0 → ι) → ℝ), Anti C → ∃ v, F.Num (↑0) v ∧ ∀ (p : Fin 0 → ι), (F.T o 0 p) v = C p
      --> C : (Fin (0 + 1) → ι) → ℝ;  hv : ∀ (q : ι), F.Num (↑0) (v q)
      --> hT : ∀ (q : ι) (p : Fin 0 → ι), (F.T o 0 p) (v q) = C (Fin.cons q p)
      · have z (q j) : F.a j (v q) = 0 := by
          have h0 := (hv q).dot (v q)
          --> h0 : ∑ j, (F.a j) (v q) ⬝ᵥ (F.a j) (v q) = ↑0 * v q ⬝ᵥ v q
          rw [Nat.cast_zero, zero_mul, sum_eq_zero_iff_of_nonneg fun _ _ => dot_nonneg _] at h0
          --> h0 : ∀ i ∈ univ, (F.a i) (v q) ⬝ᵥ (F.a i) (v q) = 0
          exact dotProduct_self_eq_zero.1 (h0 j (mem_univ _))
        simp [z]
      --> ih : ∀ (C : (Fin (N + 1) → ι) → ℝ), Anti C → ∃ v, F.Num (↑(N + 1)) v ∧ ∀ (p : Fin (N + 1) → ι), (F.T o (N + 1) p) v = C p
      --> C : (Fin (N + 1 + 1) → ι) → ℝ;  hv : ∀ (q : ι), F.Num (↑(N + 1)) (v q)
      --> hT : ∀ (q : ι) (p : Fin (N + 1) → ι), (F.T o (N + 1) p) (v q) = C (Fin.cons q p)
      push_cast at hv
      --> hv : ∀ (q : ι), F.Num (↑N + 1) (v q)
      refine T_inj V ((hv q).a r) (by simpa using ((hv r).a q).smul (-1)) fun p => ?_
      --> p : Fin N → ι  ⊢ (F.T o N p) ((F.a r) (v q)) = (F.T o N p) (-(F.a q) (v r))
      rw [map_neg, ← T_cons, ← T_cons, hT, hT, ← cons_swap01, hC 0 1 (by simp)]
    refine ⟨((N : ℝ) + 1)⁻¹ • ∑ q, F.c q (v q), by push_cast; exact (Num.sum fun q => (hv q).c q).smul _, fun p => ?_⟩
    --> p : Fin (N + 1) → ι  ⊢ (F.T o (N + 1) p) ((↑N + 1)⁻¹ • ∑ q, (F.c q) (v q)) = C p
    rw [← Fin.cons_self_tail p, T_cons, ← hT]; congr 1
    --> ⊢ (F.a (p 0)) ((↑N + 1)⁻¹ • ∑ q, (F.c q) (v q)) = v (p 0)
    have := hv (p 0); unfold Num at this
    --> this : ∑ j, (F.c j) ((F.a j) (v (p 0))) = ↑N • v (p 0)
    simp only [map_smul, map_sum, F.ac, key (p 0), map_neg, sub_neg_eq_add, sum_add_distrib, this, sum_ite_eq, mem_univ, if_true]
    --> ⊢ (↑N + 1)⁻¹ • (v (p 0) + ↑N • v (p 0)) = v (p 0)
    match_scalars; field_simp; /-> ⊢ 1 + ↑N = ↑N + 1 -/ ring
theorem T_dG (m : ι → ι → ℝ) (V : F.Vac o) (p : Fin N → ι) (v) :
    ∑ i, ∑ j, m (p i) j * F.T o N (Function.update p i j) v = F.T o N p (F.dG m v) := by
  induction N generalizing v with
  | zero =>
    --> p : Fin 0 → ι  ⊢ ∑ i, ∑ j, m (p i) j * (F.T o 0 (Function.update p i j)) v = (F.T o 0 p) (F.dG m v)
    obtain ⟨u, h, h1⟩ := V.ex
    --> u : Ω → ℝ;  h : ∀ (j : ι), (F.a j) u = 0;  h1 : u o = 1
    have := F.dot_dG m u v
    --> this : u ⬝ᵥ F.dG m v = ∑ i, ∑ j, m i j * (F.a i) u ⬝ᵥ (F.a j) v
    rw [dotProduct, sum_eq_single o (fun s _ hs => by simp [V.only u h s hs]) (by simp)] at this
    --> this : u o * F.dG m v o = ∑ i, ∑ j, m i j * (F.a i) u ⬝ᵥ (F.a j) v
    simpa [T, h, h1] using this.symm
  | succ N ih =>
    --> ih : ∀ (p : Fin N → ι) (v : Ω → ℝ), ∑ i, ∑ j, m (p i) j * (F.T o N (Function.update p i j)) v = (F.T o N p) (F.dG m v)
    --> p : Fin (N + 1) → ι
    --> ⊢ ∑ i, ∑ j, m (p i) j * (F.T o (N + 1) (Function.update p i j)) v = (F.T o (N + 1) p) (F.dG m v)
    rw [← Fin.cons_self_tail p, Fin.sum_univ_succ]
    --> ⊢ ∑ j, m (Fin.cons (p 0) (Fin.tail p) 0) j * (F.T o (N + 1) (Function.update (Fin.cons (p 0) (Fin.tail p)) 0 j)) v + ∑ i, ∑ j, m (Fin.cons (p 0) (Fin.tail p) i.succ) j * (F.T o (N + 1) (Function.update (Fin.cons (p 0) (Fin.tail p)) i.succ j)) v = (F.T o (N + 1) (Fin.cons (p 0) (Fin.tail p))) (F.dG m v)
    simp only [Fin.cons_zero, Fin.cons_succ, Fin.update_cons_zero, ← Fin.cons_update, T_cons, ih, a_dG, map_add, map_sum, map_smul, smul_eq_mul]

/-- Another orthonormal family. -/
def rot (F : CAR ι Ω) (U : κ → ι → ℝ) (h : ∀ p q, ∑ j, U p j * U q j = if p = q then 1 else 0) : CAR κ Ω where
  a p := ∑ j, U p j • F.a j
  c p := ∑ j, U p j • F.c j
  adj p u w := by simp [sum_dotProduct, dotProduct_sum, F.adj]
  aa p q u := by
    --> ⊢ (∑ j, U p j • F.a j) ((∑ j, U q j • F.a j) u) = -(∑ j, U q j • F.a j) ((∑ j, U p j • F.a j) u)
    simp only [LinearMap.sum_apply, LinearMap.smul_apply, map_sum, map_smul, smul_sum, ← sum_neg_distrib]
    --> ⊢ ∑ x, ∑ x_1, U q x • U p x_1 • (F.a x_1) ((F.a x) u) = ∑ x, ∑ x_1, -(U p x • U q x_1 • (F.a x_1) ((F.a x) u))
    rw [sum_comm]; insum; rw [F.aa]; /-> x✝³ : ι;  x✝² : x✝³ ∈ univ;  x✝¹ : ι;  x✝ : x✝¹ ∈ univ  ⊢ U q x✝¹ • U p x✝³ • -(F.a x✝¹) ((F.a x✝³) u) = -(U p x✝³ • U q x✝¹ • (F.a x✝¹) ((F.a x✝³) u)) -/ module
  ac p q u := by
    --> ⊢ (∑ j, U p j • F.a j) ((∑ j, U q j • F.c j) u) = (if p = q then u else 0) - (∑ j, U q j • F.c j) ((∑ j, U p j • F.a j) u)
    have : (if p = q then u else 0) = (∑ j, U p j * U q j) • u := by rw [h]; /-> ⊢ (if p = q then u else 0) = (if p = q then 1 else 0) • u -/ split_ifs <;> simp
    rw [this]
    --> ⊢ … = (∑ j, U p j * U q j) • u - …
    simp only [LinearMap.sum_apply, LinearMap.smul_apply]
    --> ⊢ ∑ x, U p x • (F.a x) (∑ x, U q x • (F.c x) u) = (∑ j, U p j * U q j) • u - ∑ x, U q x • (F.c x) (∑ x, U p x • (F.a x) u)
    simp only [map_sum, map_smul, smul_sum, F.ac, smul_sub, sum_sub_distrib]
    --> ⊢ (∑ x, ∑ x_1, U p x • U q x_1 • if x = x_1 then u else 0) - ∑ x, ∑ x_1, U p x • U q x_1 • (F.c x_1) ((F.a x) u) = (∑ j, U p j * U q j) • u - ∑ x, ∑ x_1, U q x • U p x_1 • (F.c x) ((F.a x_1) u)
    congr 1
    --> ⊢ (∑ x, ∑ x_1, U p x • U q x_1 • if x = x_1 then u else 0) = (∑ j, U p j * U q j) • u
    · simp [sum_smul, mul_smul]
    --> ⊢ ∑ x, ∑ x_1, U p x • U q x_1 • (F.c x_1) ((F.a x) u) = ∑ x, ∑ x_1, U q x • U p x_1 • (F.c x) ((F.a x_1) u)
    · rw [sum_comm]; insum; /-> x✝³ : ι;  x✝² : x✝³ ∈ univ;  x✝¹ : ι;  x✝ : x✝¹ ∈ univ  ⊢ U p x✝¹ • U q x✝³ • (F.c x✝³) ((F.a x✝¹) u) = U q x✝³ • U p x✝¹ • (F.c x✝³) ((F.a x✝¹) u) -/ module
theorem rot_a (F : CAR ι Ω) (U : κ → ι → ℝ) (h p v) : (F.rot U h).a p v = ∑ j, U p j • F.a j v := by simp [rot]
theorem rot_c (F : CAR ι Ω) (U : κ → ι → ℝ) (h p v) : (F.rot U h).c p v = ∑ j, U p j • F.c j v := by simp [rot]

theorem model (ι : Type) [Fintype ι] [DecidableEq ι] : ∃ F : CAR ι (Finset ι), F.Vac ∅ := by
  obtain ⟨sg, s1, s2⟩ : ∃ sg : ι → ι → ℝ, (∀ i j, sg i j * sg i j = 1) ∧ ∀ i j, i ≠ j → sg j i = -sg i j := by
    refine ⟨fun i j => if Fintype.equivFin ι i < Fintype.equivFin ι j then 1 else -1, fun i j => by dsimp; split_ifs <;> simp, fun i j h => ?_⟩
    --> i j : ι;  h : i ≠ j
    --> ⊢ (fun i j => if (Fintype.equivFin ι) i < (Fintype.equivFin ι) j then 1 else -1) j i = -(fun i j => if (Fintype.equivFin ι) i < (Fintype.equivFin ι) j then 1 else -1) i j
    have := (Fintype.equivFin ι).injective.ne h
    --> this : (Fintype.equivFin ι) i ≠ (Fintype.equivFin ι) j
    dsimp; /-> ⊢ (if (Fintype.equivFin ι) j < (Fintype.equivFin ι) i then 1 else -1) = -… -/ split_ifs <;> first | omega | simp
  obtain ⟨ph, p1, p2⟩ : ∃ ph : ι → Finset ι → ℝ, (∀ i S, ph i S * ph i S = 1) ∧ ∀ i j S, j ∉ S → ph i (insert j S) = sg i j * ph i S :=
    ⟨fun i S => ∏ j ∈ S, sg i j, fun i S => by simp [← prod_mul_distrib, s1], fun i j S h => prod_insert h⟩
  let a (i : ι) : Module.End ℝ (Finset ι → ℝ) := LinearMap.pi fun S => (if i ∈ S then 0 else ph i S) • LinearMap.proj (insert i S)
  let c (i : ι) : Module.End ℝ (Finset ι → ℝ) := LinearMap.pi fun S => (if i ∈ S then ph i (S.erase i) else 0) • LinearMap.proj (S.erase i)
  have ha (i v S) : a i v S = (if i ∈ S then 0 else ph i S) * v (insert i S) := rfl
  have hc (i v S) : c i v S = (if i ∈ S then ph i (S.erase i) else 0) * v (S.erase i) := rfl
  clear_value a c
  refine ⟨⟨a, c, fun i u w => ?_, fun i j u => ?_, fun i j u => ?_⟩, fun v h S hS => ?_, fun S => if S = ∅ then 1 else 0, fun j => ?_, by simp⟩
  --> i : ι;  u w : Finset ι → ℝ  ⊢ (c i) u ⬝ᵥ w = u ⬝ᵥ (a i) w
  · simp only [dotProduct, ha, hc]
    --> ⊢ ∑ x, (if i ∈ x then ph i (x.erase i) else 0) * u (x.erase i) * w x = ∑ x, u x * ((if i ∈ x then 0 else ph i x) * w (insert i x))
    have inv : Function.Involutive fun S : Finset ι => if i ∈ S then S.erase i else insert i S := fun S => by
      --> S : Finset ι
      --> ⊢ (fun S => if i ∈ S then S.erase i else insert i S) ((fun S => if i ∈ S then S.erase i else insert i S) S) = S
      by_cases h : i ∈ S <;> simp [h]
    refine Fintype.sum_bijective _ inv.bijective _ _ fun S => ?_
    --> S : Finset ι
    --> ⊢ (if i ∈ S then ph i (S.erase i) else 0) * u (S.erase i) * w S = u (if i ∈ S then S.erase i else insert i S) * ((if i ∈ if i ∈ S then S.erase i else insert i S then 0 else ph i (if i ∈ S then S.erase i else insert i S)) * w (insert i (if i ∈ S then S.erase i else insert i S)))
    by_cases h : i ∈ S <;> simp [h]; /-> h : i ∈ S  ⊢ ph i (S.erase i) * u (S.erase i) * w S = u (S.erase i) * (ph i (S.erase i) * w S) -/ ring
  --> i j : ι;  u : Finset ι → ℝ  ⊢ (a i) ((a j) u) = -(a j) ((a i) u)
  · ext S; simp only [Pi.neg_apply, ha]
    --> S : Finset ι
    --> ⊢ (if i ∈ S then 0 else ph i S) * ((if j ∈ insert i S then 0 else ph j (insert i S)) * u (insert j (insert i S))) = -((if j ∈ S then 0 else ph j S) * ((if i ∈ insert j S then 0 else ph i (insert j S)) * u (insert i (insert j S))))
    by_cases e : i = j
    --> e : i = j
    · simp [e]
    --> e : ¬i = j
    by_cases hi : i ∈ S <;> by_cases hj : j ∈ S <;> simp [hi, hj, e, Ne.symm e]
    --> hi : i ∉ S;  hj : j ∉ S
    --> ⊢ ph i S * (ph j (insert i S) * u (insert j (insert i S))) = -(ph j S * (ph i (insert j S) * u (insert i (insert j S))))
    rw [p2 _ _ _ hi, p2 _ _ _ hj, s2 i j e, insert_comm]; /-> ⊢ ph i S * (-sg i j * ph j S * u (insert i (insert j S))) = -(ph j S * (sg i j * ph i S * u (insert i (insert j S)))) -/ ring
  --> i j : ι;  u : Finset ι → ℝ  ⊢ (a i) ((c j) u) = (if i = j then u else 0) - (c j) ((a i) u)
  · ext S
    --> S : Finset ι  ⊢ (a i) ((c j) u) S = ((if i = j then u else 0) - (c j) ((a i) u)) S
    by_cases e : i = j
    --> e : i = j
    · subst e; /-> ⊢ (a i) ((c i) u) S = ((if i = i then u else 0) - (c i) ((a i) u)) S -/ by_cases hi : i ∈ S <;> simp [ha, hc, hi, ← mul_assoc, p1]
    --> e : ¬i = j
    by_cases hi : i ∈ S <;> by_cases hj : j ∈ S <;> simp [ha, hc, hi, hj, e, Ne.symm e]
    --> hi : i ∉ S;  hj : j ∈ S
    --> ⊢ ph i S * (ph j ((insert i S).erase j) * u ((insert i S).erase j)) = -(ph j (S.erase j) * (ph i (S.erase j) * u (insert i (S.erase j))))
    have := p2 i j (S.erase j) (by simp); rw [insert_erase hj] at this
    --> this : ph i S = sg i j * ph i (S.erase j)
    rw [this, erase_insert_of_ne e, p2 _ _ _ (by simp [hi]), s2 i j e]; /-> ⊢ sg i j * ph i (S.erase j) * (-sg i j * ph j (S.erase j) * u (insert i (S.erase j))) = … -/ linear_combination -(ph i (S.erase j) * ph j (S.erase j) * u (insert i (S.erase j))) * s1 i j
  --> v : Finset ι → ℝ;  h : ∀ (j : ι), ({ a := a, c := c, adj := ⋯, aa := ⋯, ac := ⋯ }.a j) v = 0
  --> S : Finset ι;  hS : S ≠ ∅  ⊢ v S = 0
  · obtain ⟨i, hi⟩ := nonempty_iff_ne_empty.2 hS
    --> i : ι;  hi : i ∈ S
    have := congrFun (h i) (S.erase i)
    --> this : ({ a := a, c := c, adj := ⋯, aa := ⋯, ac := ⋯ }.a i) v (S.erase i) = 0 (S.erase i)
    simp [ha, hi] at this
    --> this : ph i (S.erase i) = 0 ∨ v S = 0
    exact this.resolve_left fun e => by simpa [e] using p1 i (S.erase i)
  --> j : ι  ⊢ (({ a := a, c := c, adj := ⋯, aa := ⋯, ac := ⋯ }.a j) fun S => if S = ∅ then 1 else 0) = 0
  · ext S; /-> S : Finset ι  ⊢ ({ a := a, c := c, adj := ⋯, aa := ⋯, ac := ⋯ }.a j) (fun S => if S = ∅ then 1 else 0) S = 0 S -/ simp [ha]
end CAR
end Be
end
end

-- Module Phys
section
noncomputable section
namespace Be
open Finset ComplexConjugate Filter Topology CAR QM Complex
abbrev XX := ℂ × ℝ
variable {n : ℕ}
instance haarXX : (volume : Measure XX).IsAddHaarMeasure := Measure.prod.instIsAddHaarMeasure _ _
instance haarXs : (volume : Measure (Fin n → XX)).IsAddHaarMeasure := Measure.pi.isAddHaarMeasure fun _ => (volume : Measure XX)

def Dl (d : Fin 3) (D : XX → ℂ) (x : XX) (u : ℂ) : ℂ :=
  ![(D (1, 0) + I * D (I, 0)) / 2 + x.1 / 2 * u, conj x.1 / 2 * u - (D (1, 0) - I * D (I, 0)) / 2, D (0, 1)] d
def Dop (d : Fin 3) (i : Fin n) (ψ : (Fin n → XX) → ℂ) (x : Fin n → XX) : ℂ := Dl d (fun v => fderiv ℝ ψ x (Pi.single i v)) (x i) (ψ x)
def wd : Fin 3 → ℝ := ![750, 750, 1 / 2]
def kinX (ψ : (Fin n → XX) → ℂ) (x : Fin n → XX) : ℝ := ∑ i, ∑ d, wd d * ‖Dop d i ψ x‖ ^ 2
theorem int_kinX {ψ : (Fin n → XX) → ℂ} (h : ∀ d i, L2 (Dop d i ψ)) : ∫ x, kinX ψ x = ∑ i, ∑ d, wd d * nsq (Dop d i ψ) := by
  unfold kinX; rw [integral_finsetSum _ fun i _ => integrable_finsetSum _ fun d _ => (l2_sq (h d i)).const_mul _]; insum
  --> x✝¹ : Fin n;  x✝ : x✝¹ ∈ univ
  --> ⊢ ∫ (a : Fin n → XX), ∑ i, wd i * ‖Dop i x✝¹ ψ a‖ ^ 2 = ∑ d, wd d * nsq (Dop d x✝¹ ψ)
  rw [integral_finsetSum _ fun d _ => (l2_sq (h d _)).const_mul _]; /-> ⊢ ∑ i, ∫ (a : Fin n → XX), wd i * ‖Dop i x✝¹ ψ a‖ ^ 2 = ∑ d, wd d * nsq (Dop d x✝¹ ψ) -/ simp only [integral_const_mul, nsq]

def toX : Space ≃L[ℝ] XX := LinearEquiv.toContinuousLinearEquiv
  { toFun := fun r => (⟨√750 * r 0, -(√750 * r 1)⟩, r 2)
    invFun := fun x => !₂[x.1.re / √750, -x.1.im / √750, x.2]
    map_add' := fun a b => by simp [Complex.ext_iff]; /-> ⊢ √750 * (a.ofLp 0 + b.ofLp 0) = √750 * a.ofLp 0 + √750 * b.ofLp 0 ∧ -(√750 * (a.ofLp 1 + b.ofLp 1)) = -(√750 * a.ofLp 1) + -(√750 * b.ofLp 1) -/ constructor <;> ring
    map_smul' := fun a b => by simp [Complex.ext_iff]; /-> ⊢ √750 * (a * b.ofLp 0) = a * (√750 * b.ofLp 0) ∧ √750 * (a * b.ofLp 1) = a * (√750 * b.ofLp 1) -/ constructor <;> ring
    left_inv := fun r => by ext k; /-> k : Fin 3  ⊢ ((fun x => !₂[x.1.re / √750, -x.1.im / √750, x.2]) ((fun r => ({ re := √750 * r.ofLp 0, im := -(√750 * r.ofLp 1) }, r.ofLp 2)) r)).ofLp k = r.ofLp k -/ fin_cases k <;> simp
    right_inv := fun x => by refine Prod.ext (Complex.ext ?_ ?_) rfl <;> simp <;> field_simp }
theorem toX_apply (r : Space) : toX r = (⟨√750 * r 0, -(√750 * r 1)⟩, r 2) := rfl
def toXs (n : ℕ) : Config n ≃L[ℝ] (Fin n → XX) := .piCongrRight fun _ => toX
theorem toXs_apply (x : Config n) (i) : toXs n x i = toX (x i) := rfl
def dsq (x y : XX) : ℝ := ‖x.1 - y.1‖ ^ 2 / 750 + (x.2 - y.2) ^ 2
theorem dsq_toX (a b : Space) : dsq (toX a) (toX b) = ‖a - b‖ ^ 2 := by
  rw [EuclideanSpace.norm_sq_eq, dsq, Complex.sq_norm]; simp [toX_apply, normSq_apply, Fin.sum_univ_three]
  --> ⊢ ((√750 * a.ofLp 0 - √750 * b.ofLp 0) * (√750 * a.ofLp 0 - √750 * b.ofLp 0) + (-(√750 * a.ofLp 1) + √750 * b.ofLp 1) * (-(√750 * a.ofLp 1) + √750 * b.ofLp 1)) / 750 = (a.ofLp 0 - b.ofLp 0) ^ 2 + (a.ofLp 1 - b.ofLp 1) ^ 2
  linear_combination ((a 0 - b 0) ^ 2 + (a 1 - b 1) ^ 2) / 750 * Real.sq_sqrt (x := 750) (by norm_num)
theorem jac (n) : ∃ k : ℝ, 0 < k ∧ ∀ G : (Fin n → XX) → ℝ, ∫ x, G (toXs n x) = k * ∫ x, G x := by
  have := (toXs n).isAddHaarMeasure_map volume
  --> this : (Measure.map (⇑(toXs n)) volume).IsAddHaarMeasure
  refine ⟨Measure.addHaarScalarFactor (volume.map (toXs n)) volume, Measure.addHaarScalarFactor_pos_of_isAddHaarMeasure _ _, fun G => ?_⟩
  --> G : (Fin n → XX) → ℝ
  --> ⊢ ∫ (x : Config n), G ((toXs n) x) = ↑((Measure.map (⇑(toXs n)) volume).addHaarScalarFactor volume) * ∫ (x : Fin n → XX), G x
  refine ((toXs n).toHomeomorph.measurableEmbedding.integral_map G).symm.trans ?_
  --> ⊢ ∫ (y : Fin n → XX), G y ∂Measure.map (⇑(toXs n).toHomeomorph) volume = …
  change ∫ x, G x ∂volume.map (toXs n) = _
  --> ⊢ ∫ (x : Fin n → XX), G x ∂Measure.map (⇑(toXs n)) volume = …
  conv_lhs => rw [Measure.isAddLeftInvariant_eq_smul (volume.map (toXs n)) volume]
  --> ⊢ ∫ (x : Fin n → XX), G x ∂… volume • volume = ↑((Measure.map (⇑(toXs n)) volume).addHaarScalarFactor volume) * ∫ (x : Fin n → XX), G x
  exact integral_smul_nnreal_measure _ _

def Avec (r : Space) : Space := !₂[-1500 * r 1 / 2, 1500 * r 0 / 2, 0]
def cov (i : Fin n) (k : Fin 3) (ψ : Config n → ℂ) (x : Config n) : ℂ := fderiv ℝ ψ x (unitOf i k) + I * (Avec (x i) k : ℝ) * ψ x
def kinA (ψ : Config n → ℂ) (x : Config n) : ℝ := ∑ i, ∑ k, ‖cov i k ψ x‖ ^ 2 / (2 * 1)
theorem kinA_toX (ψ : (Fin n → XX) → ℂ) (x) : kinA (ψ ∘ toXs n) x = kinX ψ (toXs n x) := by
  refine sum_congr rfl fun i _ => ?_
  --> i : Fin n;  x✝ : i ∈ univ
  --> ⊢ ∑ k, ‖cov i k (ψ ∘ ⇑(toXs n)) x‖ ^ 2 / (2 * 1) = ∑ d, wd d * ‖Dop d i ψ ((toXs n) x)‖ ^ 2
  have e (k) : toXs n (unitOf i k) = ![√750, -√750, 1] k • (Pi.single i (![(1, 0), (I, 0), (0, 1)] k) : Fin n → XX) := by
    funext j; rw [toXs_apply]
    --> j : Fin n  ⊢ toX (unitOf i k j) = (![√750, -√750, 1] k • Pi.single i (![(1, 0), (I, 0), (0, 1)] k)) j
    by_cases h : j = i
    --> h : j = i
    · subst h; /-> x✝ : j ∈ univ  ⊢ toX (unitOf j k j) = (![√750, -√750, 1] k • Pi.single j (![(1, 0), (I, 0), (0, 1)] k)) j -/ fin_cases k <;> simp [unitOf, unit, toX_apply, Complex.ext_iff]
    --> h : ¬j = i
    · simp [unitOf, h]
  simp only [cov, Dop, Dl, ContinuousLinearEquiv.comp_right_fderiv, ContinuousLinearMap.comp_apply, ContinuousLinearEquiv.coe_coe, e, map_smul,
    Fin.sum_univ_three, toXs_apply, toX_apply, Function.comp, Matrix.cons_val, wd, Avec]
  generalize fderiv ℝ ψ _ (Pi.single i (1, 0)) = a; generalize fderiv ℝ ψ _ (Pi.single i (I, 0)) = b; generalize fderiv ℝ ψ _ (Pi.single i (0, 1)) = c
  --> a b c : ℂ  ⊢ (long)
  generalize ψ _ = u
  --> u : ℂ
  --> ⊢ ‖√750 • a + I * ↑(-1500 * (x i).ofLp 1 / 2) * u‖ ^ 2 / (2 * 1) + ‖-√750 • b + I * ↑(1500 * (x i).ofLp 0 / 2) * u‖ ^ 2 / (2 * 1) + ‖1 • c + I * ↑0 * u‖ ^ 2 / (2 * 1) = 750 * ‖(a + I * b) / 2 + { re := √750 * (x i).ofLp 0, im := -(√750 * (x i).ofLp 1) } / 2 * u‖ ^ 2 + 750 * ‖(starRingEnd ℂ) { re := √750 * (x i).ofLp 0, im := -(√750 * (x i).ofLp 1) } / 2 * u - (a - I * b) / 2‖ ^ 2 + 1 / 2 * ‖c‖ ^ 2
  have h := Real.sq_sqrt (x := 750) (by norm_num); generalize √750 = s at *
  --> s : ℝ
  --> e : ∀ (k : Fin 3), (toXs n) (unitOf i k) = ![s, -s, 1] k • Pi.single i (![(1, 0), (I, 0), (0, 1)] k)
  --> h : s ^ 2 = 750
  --> ⊢ ‖s • a + I * ↑(-1500 * (x i).ofLp 1 / 2) * u‖ ^ 2 / (2 * 1) + ‖-s • b + I * ↑(1500 * (x i).ofLp 0 / 2) * u‖ ^ 2 / (2 * 1) + ‖1 • c + I * ↑0 * u‖ ^ 2 / (2 * 1) = 750 * ‖(a + I * b) / 2 + { re := s * (x i).ofLp 0, im := -(s * (x i).ofLp 1) } / 2 * u‖ ^ 2 + 750 * ‖(starRingEnd ℂ) { re := s * (x i).ofLp 0, im := -(s * (x i).ofLp 1) } / 2 * u - (a - I * b) / 2‖ ^ 2 + 1 / 2 * ‖c‖ ^ 2
  rw [show (1500 : ℝ) = 2 * 750 by norm_num, ← h]
  --> ⊢ ‖s • a + I * ↑(-(2 * s ^ 2) * (x i).ofLp 1 / 2) * u‖ ^ 2 / (2 * 1) + ‖-s • b + I * ↑(2 * s ^ 2 * (x i).ofLp 0 / 2) * u‖ ^ 2 / (2 * 1) + ‖1 • c + I * ↑0 * u‖ ^ 2 / (2 * 1) = s ^ 2 * … + s ^ 2 * … + 1 / 2 * ‖c‖ ^ 2
  simp only [Complex.sq_norm, normSq_apply, add_re, add_im, sub_re, sub_im, mul_re, mul_im, smul_re, smul_im, I_re, I_im, ofReal_re, ofReal_im,
    div_ofNat_re, div_ofNat_im, conj_re, conj_im, smul_eq_mul]; ring
@[fun_prop] theorem temp_Avec (i : Fin n) (k) : Tempered fun x : Config n => Avec (x i) k := by
  fin_cases k <;> simp only [Avec] <;> simp <;> fun_prop
def kinR (f g : Config n → ℝ) (x : Config n) : ℝ :=
  ∑ i, ∑ k, ((pd (unitOf i k) f x + -Avec (x i) k * g x) ^ 2 + (pd (unitOf i k) g x + Avec (x i) k * f x) ^ 2) / (2 * 1)
theorem pd_clm {ψ : Config n → ℂ} {x} (h : DifferentiableAt ℝ ψ x) (v) :
    pd v (fun x => (ψ x).re) x = (fderiv ℝ ψ x v).re ∧ pd v (fun x => (ψ x).im) x = (fderiv ℝ ψ x v).im :=
  ⟨congr($((reCLM.hasFDerivAt.comp x h.hasFDerivAt).fderiv) v), congr($((imCLM.hasFDerivAt.comp x h.hasFDerivAt).fderiv) v)⟩
theorem kinA_eq {ψ : Config n → ℂ} {x} (h : DifferentiableAt ℝ ψ x) : kinA ψ x = kinR (fun x => (ψ x).re) (fun x => (ψ x).im) x := by
  unfold kinA kinR; insum; rw [(pd_clm h _).1, (pd_clm h _).2, Complex.sq_norm, normSq_apply]; simp [cov]; /-> x✝³ : Fin n;  x✝² : x✝³ ∈ univ;  x✝¹ : Fin 3;  x✝ : x✝¹ ∈ univ  ⊢ (long) -/ ring
theorem nrm_sq (z : ℂ) : ‖z‖ ^ 2 = z.re ^ 2 + z.im ^ 2 := by rw [Complex.sq_norm, normSq_apply]; ring
structure CTest {E : Type} [NormedAddCommGroup E] [NormedSpace ℝ E] (ψ : E → ℂ) : Prop where
  smooth : ContDiff ℝ (⊤ : ℕ∞) ψ
  compact : HasCompactSupport ψ
variable {ψ : Config n → ℂ}
theorem CTest.diff {E : Type} [NormedAddCommGroup E] [NormedSpace ℝ E] {ψ : E → ℂ} (h : CTest ψ) : Differentiable ℝ ψ := h.1.differentiable (by simp)
theorem CTest.re (h : CTest ψ) : Test fun x => (ψ x).re := ⟨reCLM.contDiff.comp h.1, h.2.comp_left (g := Complex.re) rfl⟩
theorem CTest.im (h : CTest ψ) : Test fun x => (ψ x).im := ⟨imCLM.contDiff.comp h.1, h.2.comp_left (g := Complex.im) rfl⟩
theorem CTest.sq (h : CTest ψ) : Test fun x => ‖ψ x‖ ^ 2 := by simp only [nrm_sq]; /-> ⊢ Test fun x => (ψ x).re ^ 2 + (ψ x).im ^ 2 -/ exact (h.re.pow 2).add (h.im.pow 2)
theorem CTest.int (h : CTest ψ) {W : Config n → ℝ} (hW : Weight W) : Integrable fun x => W x * ‖ψ x‖ ^ 2 := (hW.mul_rapid h.sq.rapid).integrable
theorem CTest.int_cov (h : CTest ψ) (i k) : Integrable fun x => ‖cov i k ψ x‖ ^ 2 :=
  l2_sq (Continuous.memLp_of_hasCompactSupport (((h.1.continuous_fderiv (by simp)).clm_apply continuous_const).add
    ((continuous_const.mul (continuous_ofReal.comp (temp_Avec i k).continuous)).mul h.1.continuous)) ((h.2.fderiv_apply ℝ _).add h.2.mul_left))
theorem diamag (h : CTest ψ) (i : Fin n) {W : Config n → ℝ} (hW : Weight W) (H : ∀ u, Test u → ∫ x, W x * u x ^ 2 ≤ 4 * ∫ x, gradSqOf i u x) :
    ∫ x, W x * ‖ψ x‖ ^ 2 ≤ 4 * ∫ x, ∑ k, ‖cov i k ψ x‖ ^ 2 := by
  have lim : Tendsto (fun e : ℝ => ∫ x, W x * (√(‖ψ x‖ ^ 2 + e ^ 2) - e) ^ 2) (𝓝[>] 0) (𝓝 (∫ x, W x * ‖ψ x‖ ^ 2)) := by
    have := h.1.continuous
    --> this : Continuous ψ
    refine tendsto_integral_filter_of_dominated_convergence _ (.of_forall fun e => hW.aestronglyMeasurable.mul (by fun_prop)) ?_ (h.int hW).norm (ae_of_all _ fun x => ?_)
    --> ⊢ ∀ᶠ (n_1 : ℝ) in 𝓝[>] 0, ∀ᵐ (a : Config n), ‖W a * (√(‖ψ a‖ ^ 2 + n_1 ^ 2) - n_1) ^ 2‖ ≤ ‖W a * ‖ψ a‖ ^ 2‖
    · filter_upwards [self_mem_nhdsWithin] with e (he : 0 < e); refine ae_of_all _ fun x => ?_
      --> e : ℝ;  he : 0 < e;  x : Config n  ⊢ ‖W x * (√(‖ψ x‖ ^ 2 + e ^ 2) - e) ^ 2‖ ≤ ‖W x * ‖ψ x‖ ^ 2‖
      simp only [norm_mul, norm_pow, norm_norm]; gcongr
      --> ⊢ ‖√(‖ψ x‖ ^ 2 + e ^ 2) - e‖ ≤ ‖ψ x‖
      rw [Real.norm_of_nonneg (sub_nonneg.2 (Real.le_sqrt_of_sq_le (by nlinarith [sq_nonneg ‖ψ x‖]))), sub_le_iff_le_add]
      --> ⊢ √(‖ψ x‖ ^ 2 + e ^ 2) ≤ ‖ψ x‖ + e
      exact Real.sqrt_le_iff.2 ⟨by positivity, by nlinarith [norm_nonneg (ψ x)]⟩
    --> x : Config n
    --> ⊢ Tendsto (fun n => W x * (√(‖ψ x‖ ^ 2 + n ^ 2) - n) ^ 2) (𝓝[>] 0) (𝓝 (W x * ‖ψ x‖ ^ 2))
    · exact (Continuous.tendsto' (by fun_prop) 0 _ (by simp)).mono_left nhdsWithin_le_nhds
  refine le_of_tendsto lim ?_
  --> ⊢ ∀ᶠ (c : ℝ) in 𝓝[>] 0, ∫ (x : Config n), W x * (√(‖ψ x‖ ^ 2 + c ^ 2) - c) ^ 2 ≤ …
  filter_upwards [self_mem_nhdsWithin] with e (he : 0 < e)
  --> e : ℝ;  he : 0 < e
  --> ⊢ ∫ (x : Config n), W x * (√(‖ψ x‖ ^ 2 + e ^ 2) - e) ^ 2 ≤ 4 * ∫ (x : Config n), ∑ k, ‖cov i k ψ x‖ ^ 2
  have t : Test fun x => √(‖ψ x‖ ^ 2 + e ^ 2) - e :=
    ⟨((h.sq.1.add contDiff_const).sqrt fun x => by positivity).sub contDiff_const, h.2.comp_left (g := fun z => √(‖z‖ ^ 2 + e ^ 2) - e) (by simp [he.le])⟩
  refine (H _ t).trans (mul_le_mul_of_nonneg_left (integral_mono (t.gradSqOf i).integrable (integrable_finsetSum _ fun k _ => h.int_cov i k) fun x => sum_le_sum fun k _ => ?_) (by norm_num))
  --> x : Config n;  k : Fin 3;  x✝ : k ∈ univ
  --> ⊢ pd (unitOf i k) (fun x => √(‖ψ x‖ ^ 2 + e ^ 2) - e) x ^ 2 ≤ ‖cov i k ψ x‖ ^ 2
  have : pd (unitOf i k) (fun x => √(‖ψ x‖ ^ 2 + e ^ 2) - e) x = inner ℝ (ψ x) (cov i k ψ x) / √(‖ψ x‖ ^ 2 + e ^ 2) := by
    rw [pd, ((((h.diff x).hasFDerivAt.norm_sq.add_const (e ^ 2)).sqrt (by positivity)).sub_const e).fderiv]
    --> ⊢ ((1 / (2 * √(‖ψ x‖ ^ 2 + e ^ 2))) • 2 • (innerSL ℝ) (ψ x) ∘SL fderiv ℝ ψ x) (unitOf i k) = …
    simp [cov]; /-> ⊢ (√(‖ψ x‖ ^ 2 + e ^ 2))⁻¹ * 2⁻¹ * (2 * (((fderiv ℝ ψ x) (unitOf i k)).re * (ψ x).re) + 2 * (((fderiv ℝ ψ x) (unitOf i k)).im * (ψ x).im)) = ((((fderiv ℝ ψ x) (unitOf i k)).re + -((Avec (x i)).ofLp k * (ψ x).im)) * (ψ x).re + (((fderiv ℝ ψ x) (unitOf i k)).im + (Avec (x i)).ofLp k * (ψ x).re) * (ψ x).im) / √(‖ψ x‖ ^ 2 + e ^ 2) -/ ring
  rw [this, div_pow, Real.sq_sqrt (by positivity), div_le_iff₀ (by positivity)]
  --> ⊢ inner ℝ (ψ x) (cov i k ψ x) ^ 2 ≤ ‖cov i k ψ x‖ ^ 2 * (‖ψ x‖ ^ 2 + e ^ 2)
  have := pow_le_pow_left₀ (abs_nonneg _) (abs_real_inner_le_norm (ψ x) (cov i k ψ x)) 2
  --> this : |inner ℝ (ψ x) (cov i k ψ x)| ^ 2 ≤ (‖ψ x‖ * ‖cov i k ψ x‖) ^ 2
  rw [sq_abs] at this; /-> this : inner ℝ (ψ x) (cov i k ψ x) ^ 2 ≤ (‖ψ x‖ * ‖cov i k ψ x‖) ^ 2 -/ nlinarith [sq_nonneg (‖cov i k ψ x‖ * e)]
theorem hardy_sum {σ : Type} (h : CTest ψ) (s : Fin n → Finset σ) {c : ℝ} (hc : ∀ i, #(s i) ≤ c) {W : Fin n → σ → Config n → ℝ} (hW : ∀ i j, Weight (W i j))
    (H : ∀ i, ∀ j ∈ s i, ∀ u, Test u → ∫ x, W i j x * u x ^ 2 ≤ 4 * ∫ x, gradSqOf i u x) :
    ∫ x, (∑ i, ∑ j ∈ s i, W i j x) * ‖ψ x‖ ^ 2 ≤ 8 * c * ∫ x, kinA ψ x := by
  simp only [sum_mul, kinA, ← sum_div, integral_div]
  --> ⊢ ∫ (x : Config n), ∑ x_1, ∑ i ∈ s x_1, W x_1 i x * ‖ψ x‖ ^ 2 ≤ 8 * c * ((∫ (a : Config n), ∑ i, ∑ i_1, ‖cov i i_1 ψ a‖ ^ 2) / (2 * 1))
  rw [integral_finsetSum _ fun i _ => integrable_finsetSum _ fun j _ => h.int (hW i j), integral_finsetSum _ fun i _ => integrable_finsetSum _ fun k _ => h.int_cov i k, sum_div, mul_sum]
  --> ⊢ ∑ i, ∫ (a : Config n), ∑ i_1 ∈ s i, W i i_1 a * ‖ψ a‖ ^ 2 ≤ ∑ i, 8 * c * ((∫ (a : Config n), ∑ i_1, ‖cov i i_1 ψ a‖ ^ 2) / (2 * 1))
  refine sum_le_sum fun i _ => ?_
  --> i : Fin n;  x✝ : i ∈ univ
  --> ⊢ ∫ (a : Config n), ∑ i_1 ∈ s i, W i i_1 a * ‖ψ a‖ ^ 2 ≤ 8 * c * ((∫ (a : Config n), ∑ i_1, ‖cov i i_1 ψ a‖ ^ 2) / (2 * 1))
  rw [integral_finsetSum _ fun j _ => h.int (hW i j)]
  --> ⊢ ∑ i_1 ∈ s i, ∫ (a : Config n), W i i_1 a * ‖ψ a‖ ^ 2 ≤ …
  refine (sum_le_sum fun j hj => diamag h i (hW i j) (H i j hj)).trans ?_
  --> ⊢ ∑ i_1 ∈ s i, 4 * ∫ (x : Config n), ∑ k, ‖cov i k ψ x‖ ^ 2 ≤ …
  have : 0 ≤ ∫ x, ∑ k, ‖cov i k ψ x‖ ^ 2 := by positivity
  rw [sum_const, nsmul_eq_mul]; /-> ⊢ ↑(#(s i)) * (4 * …) ≤ … -/ nlinarith [hc i]
theorem Bdd.wt {V : (Fin n → XX) → ℝ} (h : Bdd V) : Weight fun x => V (toXs n x) :=
  h.2.elim fun C hC => (Slow.of_bounded (h.1.comp (toXs n).continuous.measurable) C fun _ => hC _).weight

def pot (x : Config 40) : ℝ := coulomb nuclei x + nuclearRepulsion nuclei
def Eset : Set ℝ := {E | ∃ ψ : Config 40 → ℂ, ContDiff ℝ (⊤ : ℕ∞) ψ ∧ HasCompactSupport ψ ∧
  Pauli 0 (fun x => (ψ x).re) ∧ Pauli 0 (fun x => (ψ x).im) ∧ (∫ x, ‖ψ x‖ ^ 2) = 1 ∧ E = ∫ x, (kinA ψ x + pot x * ‖ψ x‖ ^ 2)}
theorem quantity_eq : quantity = sInf Eset - 30000 := by
  have : quantity = sInf Eset + 1500 * (((0 : ℕ) : ℝ) - (40 : ℕ) / 2) := rfl
  rw [this]; norm_num; /-> ⊢ sInf Eset + -30000 = sInf Eset - 30000 -/ ring
theorem wt_pot : Weight pot := Weight.molecule 0 nuclei
theorem CTest.int_kin (h : CTest ψ) : Integrable (kinA ψ) :=
  integrable_finsetSum _ fun i _ => integrable_finsetSum _ fun k _ => (h.int_cov i k).div_const _
theorem CTest.mono (h : CTest ψ) {A B C : Config n → ℝ} (hA : Weight A) (hB : Weight B) (hC : Weight C) {a b c : ℝ} (H : ∀ᵐ x, a * A x ≤ b * B x + c * C x) :
    a * ∫ x, A x * ‖ψ x‖ ^ 2 ≤ b * (∫ x, B x * ‖ψ x‖ ^ 2) + c * ∫ x, C x * ‖ψ x‖ ^ 2 := by
  simp only [← integral_const_mul]; rw [← integral_add ((h.int hB).const_mul _) ((h.int hC).const_mul _)]
  --> ⊢ ∫ (a_1 : Config n), a * (A a_1 * ‖ψ a_1‖ ^ 2) ≤ ∫ (a : Config n), b * (B a * ‖ψ a‖ ^ 2) + c * (C a * ‖ψ a‖ ^ 2)
  refine integral_mono_ae ((h.int hA).const_mul _) (((h.int hB).const_mul _).add ((h.int hC).const_mul _)) ?_
  --> ⊢ (fun a_1 => a * (A a_1 * ‖ψ a_1‖ ^ 2)) ≤ᵐ[volume] fun a => b * (B a * ‖ψ a‖ ^ 2) + c * (C a * ‖ψ a‖ ^ 2)
  filter_upwards [H] with x hx; /-> x : Config n;  hx : a * A x ≤ b * B x + c * C x  ⊢ a * (A x * ‖ψ x‖ ^ 2) ≤ b * (B x * ‖ψ x‖ ^ 2) + c * (C x * ‖ψ x‖ ^ 2) -/ nlinarith [sq_nonneg ‖ψ x‖]
def Zs (a : ℕ) : ℝ := 0.28 * a - 1.26
def Rn (a : ℕ) : Space := !₂[0, 0, Zs a]
def Good (x : Config 40) : Prop := (∀ i j, i ≠ j → x i ≠ x j) ∧ ∀ i a, x i ≠ Rn a
theorem ae_good : ∀ᵐ x, Good x := ae_distinct.and (ae_all_iff.2 fun i => ae_all_iff.2 fun a => ae_particle (volume.ae_ne (Rn a)) i)

theorem lower_of {V : (Fin 40 → XX) → ℝ} (hV : Bdd V) {E0 : ℝ}
    (pw : ∀ x, Good x → V (toXs 40 x) ≤ 1.0000004 * (pot x - E0) + 0.000000005 * ∑ i, ∑ a ∈ range 10, 1 / ‖x i - Rn a‖ ^ 2)
    (H : ∀ ψ : (Fin 40 → XX) → ℂ, CTest ψ → Anti ψ → 0 ≤ (∫ x, kinX ψ x) + ∫ x, V x * ‖ψ x‖ ^ 2) : ∀ E ∈ Eset, E0 ≤ E := by
  rintro E ⟨ψ, h1, h2, p1, p2, nm, rfl⟩
  --> ψ : Config 40 → ℂ;  h1 : ContDiff ℝ (↑⊤) ψ;  h2 : HasCompactSupport ψ;  p1 : Pauli 0 fun x => (ψ x).re
  --> p2 : Pauli 0 fun x => (ψ x).im;  nm : ∫ (x : Config 40), ‖ψ x‖ ^ 2 = 1
  --> ⊢ E0 ≤ ∫ (x : Config 40), kinA ψ x + pot x * ‖ψ x‖ ^ 2
  have h : CTest ψ := ⟨h1, h2⟩
  have a := H (ψ ∘ (toXs 40).symm) ⟨h1.comp (toXs 40).symm.contDiff, h2.comp_homeomorph (toXs 40).symm.toHomeomorph⟩
    fun i j ne x => Complex.ext (p1 i j ne (by simp) ((toXs 40).symm x)) (p2 i j ne (by simp) ((toXs 40).symm x))
  --> a : 0 ≤ (∫ (x : Fin 40 → XX), kinX (ψ ∘ ⇑(toXs 40).symm) x) + ∫ (x : Fin 40 → XX), V x * ‖(ψ ∘ ⇑(toXs 40).symm) x‖ ^ 2
  obtain ⟨k, k0, J⟩ := jac 40
  --> k : ℝ;  k0 : 0 < k
  --> J : ∀ (G : (Fin 40 → XX) → ℝ), ∫ (x : Config 40), G ((toXs 40) x) = k * ∫ (x : Fin 40 → XX), G x
  have a := mul_nonneg k0.le a
  --> a : 0 ≤ k * ((∫ (x : Fin 40 → XX), kinX (ψ ∘ ⇑(toXs 40).symm) x) + ∫ (x : Fin 40 → XX), V x * ‖(ψ ∘ ⇑(toXs 40).symm) x‖ ^ 2)
  rw [mul_add, ← J, ← J] at a
  --> a : 0 ≤ (∫ (x : Config 40), kinX (ψ ∘ ⇑(toXs 40).symm) ((toXs 40) x)) + ∫ (x : Config 40), V ((toXs 40) x) * ‖(ψ ∘ ⇑(toXs 40).symm) ((toXs 40) x)‖ ^ 2
  simp only [← kinA_toX, Function.comp_def, ContinuousLinearEquiv.symm_apply_apply] at a
  --> a : 0 ≤ (∫ (x : Config 40), kinA (fun x => ψ x) x) + ∫ (x : Config 40), V ((toXs 40) x) * ‖ψ x‖ ^ 2
  have b := hardy_sum h (fun _ => range 10) (c := 10) (by simp) (W := fun i a x => 1 / ‖x i - Rn a‖ ^ 2) (fun i a => by fun_prop) fun i a _ u hu => hardy_nucleus hu i _
  --> b : ∫ (x : Config 40), (∑ i, ∑ j ∈ range 10, 1 / ‖x i - Rn j‖ ^ 2) * ‖ψ x‖ ^ 2 ≤ 8 * 10 * ∫ (x : Config 40), kinA ψ x
  have c := h.mono hV.wt (wt_pot.sub (.const E0)) (C := fun x => ∑ i, ∑ a ∈ range 10, 1 / ‖x i - Rn a‖ ^ 2) (by fun_prop) (a := 1)
    (ae_good.mono fun x hx => (one_mul _).trans_le (pw x hx))
  --> c : 1 * ∫ (x : Config 40), V ((toXs 40) x) * ‖ψ x‖ ^ 2 ≤ (1.0000004 * ∫ (x : Config 40), (pot x - E0) * ‖ψ x‖ ^ 2) + 5e-9 * ∫ (x : Config 40), (∑ i, ∑ a ∈ range 10, 1 / ‖x i - Rn a‖ ^ 2) * ‖ψ x‖ ^ 2
  simp only [sub_mul] at c
  --> c : … ≤ (1.0000004 * ∫ (x : Config 40), pot x * ‖ψ x‖ ^ 2 - E0 * ‖ψ x‖ ^ 2) + …
  rw [integral_sub (h.int wt_pot) (h.int (.const _)), integral_const_mul, nm] at c
  --> c : … ≤ 1.0000004 * ((∫ (a : Config 40), pot a * ‖ψ a‖ ^ 2) - E0 * 1) + …
  rw [integral_add h.int_kin (h.int wt_pot)]; /-> ⊢ E0 ≤ (∫ (a : Config 40), kinA ψ a) + ∫ (a : Config 40), pot a * ‖ψ a‖ ^ 2 -/ linarith

theorem conv_slow {F : ℕ → Config n → ℝ} {f A : Config n → ℝ} (h : Converges F f) (hA : Slow A) :
    Converges (fun k x => A x * F k x) fun x => A x * f x := by
  refine ⟨fun k => hA.1.mul (h.1 k), fun j => ?_, h.3.mono fun x hx => hx.const_mul _⟩
  --> j : ℕ  ⊢ ∃ C, ∀ (n_1 : ℕ) (x : Config n), (1 + ‖x‖) ^ j * |A x * F n_1 x| ≤ C
  obtain ⟨C, m, hC⟩ := hA.2; obtain ⟨D, hD⟩ := h.2 (j + m)
  --> C : ℝ;  m : ℕ;  hC : ∀ (x : Config n), |A x| ≤ C * (1 + ‖x‖) ^ m;  D : ℝ
  --> hD : ∀ (n_1 : ℕ) (x : Config n), (1 + ‖x‖) ^ (j + m) * |F n_1 x| ≤ D
  refine ⟨|C| * D, fun k x => le_trans ?_ (mul_le_mul_of_nonneg_left (hD k x) (abs_nonneg C))⟩
  --> k : ℕ;  x : Config n  ⊢ (1 + ‖x‖) ^ j * |A x * F k x| ≤ |C| * ((1 + ‖x‖) ^ (j + m) * |F k x|)
  calc _ ≤ (1 + ‖x‖) ^ j * (|C| * (1 + ‖x‖) ^ m * |F k x|) := by rw [abs_mul]; gcongr; /-> ⊢ |A x| ≤ |C| * (1 + ‖x‖) ^ m -/ exact (hC x).trans (by gcongr; /-> ⊢ C ≤ |C| -/ exact le_abs_self _)
    _ = _ := by ring
theorem upper_of {V : (Fin 40 → XX) → ℝ} (hV : Bdd V) {E1 : ℝ}
    (pw : ∀ x, Good x → 0.9999996 * (pot x - E1) ≤ V (toXs 40 x) + 0.00000000125 * ∑ i, ∑ j ∈ Iio i, 1 / ‖x i - x j‖ ^ 2)
    {φ : (Fin 40 → XX) → ℂ} (t1 : Trial fun x => (φ x).re) (t2 : Trial fun x => (φ x).im) (an : Anti φ)
    (H : (∫ x, kinX φ x) + ∫ x, V x * ‖φ x‖ ^ 2 < 0) : ∃ E ∈ Eset, E < E1 := by
  obtain ⟨k, k0, J⟩ := jac 40
  --> k : ℝ;  k0 : 0 < k
  --> J : ∀ (G : (Fin 40 → XX) → ℝ), ∫ (x : Config 40), G ((toXs 40) x) = k * ∫ (x : Fin 40 → XX), G x
  have a := mul_neg_of_pos_of_neg k0 H
  --> a : k * ((∫ (x : Fin 40 → XX), kinX φ x) + ∫ (x : Fin 40 → XX), V x * ‖φ x‖ ^ 2) < 0
  rw [mul_add, ← J, ← J] at a
  --> a : (∫ (x : Config 40), kinX φ ((toXs 40) x)) + ∫ (x : Config 40), V ((toXs 40) x) * ‖φ ((toXs 40) x)‖ ^ 2 < 0
  have t1 := t1.comp (.equiv (toXs 40)); have t2 := t2.comp (.equiv (toXs 40))
  --> t1 : Trial fun x => (φ ((toXs 40) x)).re;  t2 : Trial fun x => (φ ((toXs 40) x)).im
  obtain ⟨F, hF, pF⟩ := (smoothable_pauli 0).admits t1 fun i j ne _ x => congrArg re (an i j ne (toXs 40 x))
  --> F : ℕ → Config 40 → ℝ;  hF : Approximates F fun x => (φ ((toXs 40) x)).re
  --> pF : ∀ (n : ℕ), Pauli 0 (F n)
  obtain ⟨G, hG, pG⟩ := (smoothable_pauli 0).admits t2 fun i j ne _ x => congrArg im (an i j ne (toXs 40 x))
  --> G : ℕ → Config 40 → ℝ;  hG : Approximates G fun x => (φ ((toXs 40) x)).im
  --> pG : ∀ (n : ℕ), Pauli 0 (G n)
  have e : ∫ x, kinX φ (toXs 40 x) = ∫ x, kinR (fun x => (φ (toXs 40 x)).re) (fun x => (φ (toXs 40 x)).im) x := by
    apply integral_congr_ae; filter_upwards [t1.ae_differentiableAt, t2.ae_differentiableAt] with x d1 d2
    --> x : Config 40;  d1 : DifferentiableAt ℝ (fun x => (φ ((toXs 40) x)).re) x
    --> d2 : DifferentiableAt ℝ (fun x => (φ ((toXs 40) x)).im) x
    --> ⊢ kinX φ ((toXs 40) x) = kinR (fun x => (φ ((toXs 40) x)).re) (fun x => (φ ((toXs 40) x)).im) x
    rw [← kinA_toX]; /-> ⊢ kinA (φ ∘ ⇑(toXs 40)) x = kinR (fun x => (φ ((toXs 40) x)).re) (fun x => (φ ((toXs 40) x)).im) x -/ exact kinA_eq (equivRealProdCLM.symm.differentiableAt.comp x (d1.prodMk d2))
  have l1 : Converges (fun k => kinR (F k) (G k)) (kinR (fun x => (φ (toXs 40 x)).re) fun x => (φ (toXs 40 x)).im) :=
    Converges.sum _ fun i _ => Converges.sum _ fun k _ => (((hF.slope _).add (conv_slow hG.value (temp_Avec i k).neg.slow)).sq.add
      ((hG.slope _).add (conv_slow hF.value (temp_Avec i k).slow)).sq).div_const _
  rw [e] at a; simp only [nrm_sq] at a
  --> a : (∫ (x : Config 40), kinR (fun x => (φ ((toXs 40) x)).re) (fun x => (φ ((toXs 40) x)).im) x) + ∫ (x : Config 40), V ((toXs 40) x) * ((φ ((toXs 40) x)).re ^ 2 + (φ ((toXs 40) x)).im ^ 2) < 0
  obtain ⟨m, hm⟩ := ((l1.integral.add ((hF.value.sq.add hG.value.sq).integral_mul hV.wt)).eventually (gt_mem_nhds a)).exists
  --> m : ℕ
  --> hm : (∫ (x : Config 40), kinR (F m) (G m) x) + ∫ (x : Config 40), V ((toXs 40) x) * (F m x ^ 2 + G m x ^ 2) < 0
  obtain ⟨ψ, h, p1, p2, a⟩ : ∃ ψ : Config 40 → ℂ, CTest ψ ∧ Pauli 0 (fun x => (ψ x).re) ∧ Pauli 0 (fun x => (ψ x).im) ∧
      (∫ x, kinA ψ x) + ∫ x, V (toXs 40 x) * ‖ψ x‖ ^ 2 < 0 := by
    have h : CTest fun x => (⟨F m x, G m x⟩ : ℂ) :=
      ⟨equivRealProdCLM.symm.contDiff.comp ((hF.test m).1.prodMk (hG.test m).1), (hF.test m).2.comp₂_left (hG.test m).2 rfl⟩
    refine ⟨_, h, pF m, pG m, ?_⟩
    --> ⊢ (∫ (x : Config 40), kinA (fun x => { re := F m x, im := G m x }) x) + ∫ (x : Config 40), V ((toXs 40) x) * ‖{ re := F m x, im := G m x }‖ ^ 2 < 0
    simp only [kinA_eq (h.diff _), nrm_sq]; /-> ⊢ (∫ (x : Config 40), kinR (fun x => F m x) (fun x => G m x) x) + ∫ (x : Config 40), V ((toXs 40) x) * (F m x ^ 2 + G m x ^ 2) < 0 -/ exact hm
  have b := hardy_sum h (fun i => Iio i) (c := 40) (fun i => by rw [Fin.card_Iio]; exact_mod_cast i.2.le) (W := fun i j x => 1 / ‖x i - x j‖ ^ 2)
    (fun i j => by fun_prop) fun i j hj u hu => hardy_pair hu (mem_Iio.1 hj).ne'
  --> b : ∫ (x : Config 40), (∑ i, ∑ j < i, 1 / ‖x i - x j‖ ^ 2) * ‖ψ x‖ ^ 2 ≤ 8 * 40 * ∫ (x : Config 40), kinA ψ x
  have c := h.mono (wt_pot.sub (.const E1)) hV.wt (C := fun x => ∑ i, ∑ j ∈ Iio i, 1 / ‖x i - x j‖ ^ 2) (by fun_prop) (a := 0.9999996) (b := 1) (c := 0.00000000125)
    (ae_good.mono fun x hx => by rw [one_mul]; /-> x : Config 40;  hx : Good x  ⊢ 0.9999996 * (pot x - E1) ≤ V ((toXs 40) x) + 125e-11 * ∑ i, ∑ j < i, 1 / ‖x i - x j‖ ^ 2 -/ exact pw x hx)
  --> c : 0.9999996 * ∫ (x : Config 40), (pot x - E1) * ‖ψ x‖ ^ 2 ≤ (1 * ∫ (x : Config 40), V ((toXs 40) x) * ‖ψ x‖ ^ 2) + 125e-11 * ∫ (x : Config 40), (∑ i, ∑ j < i, 1 / ‖x i - x j‖ ^ 2) * ‖ψ x‖ ^ 2
  simp only [sub_mul] at c
  --> c : 0.9999996 * ∫ (x : Config 40), pot x * ‖ψ x‖ ^ 2 - E1 * ‖ψ x‖ ^ 2 ≤ …
  rw [integral_sub (h.int wt_pot) (h.int (.const _)), integral_const_mul] at c
  --> c : 0.9999996 * ((∫ (a : Config 40), pot a * ‖ψ a‖ ^ 2) - E1 * ∫ (a : Config 40), ‖ψ a‖ ^ 2) ≤ …
  have d : (∫ x, kinA ψ x) + ∫ x, pot x * ‖ψ x‖ ^ 2 < E1 * ∫ x, ‖ψ x‖ ^ 2 := by linarith
  have pos : 0 < ∫ x, ‖ψ x‖ ^ 2 := by
    refine lt_of_le_of_ne (by positivity) fun z => ?_
    --> z : 0 = ∫ (x : Config 40), ‖ψ x‖ ^ 2  ⊢ False
    have z := (integral_eq_zero_iff_of_nonneg (fun _ => sq_nonneg _) h.sq.integrable).1 z.symm
    --> z : (fun x => ‖ψ x‖ ^ 2) =ᵐ[volume] 0
    have : ∫ x, V (toXs 40 x) * ‖ψ x‖ ^ 2 = 0 := integral_eq_zero_of_ae (z.mono fun x hx => mul_eq_zero_of_right _ hx)
    have : 0 ≤ ∫ x, kinA ψ x := by unfold kinA; /-> ⊢ 0 ≤ ∫ (x : Config 40), ∑ i, ∑ k, ‖cov i k ψ x‖ ^ 2 / (2 * 1) -/ positivity
    linarith
  obtain ⟨r, hr⟩ : ∃ r : ℝ, r ^ 2 = (∫ x, ‖ψ x‖ ^ 2)⁻¹ := ⟨_, Real.sq_sqrt (by positivity)⟩
  have s1 (x) : ‖r * ψ x‖ ^ 2 = r ^ 2 * ‖ψ x‖ ^ 2 := by simp [mul_pow]
  have s2 (x) : kinA (fun x => r * ψ x) x = r ^ 2 * kinA ψ x := by
    have e (i k) : cov i k (fun x => r * ψ x) x = r * cov i k ψ x := by
      simp only [cov, fderiv_const_mul (h.diff x), ContinuousLinearMap.smul_apply, smul_eq_mul]; /-> ⊢ ↑r * (fderiv ℝ ψ x) (unitOf i k) + I * ↑((Avec (x i)).ofLp k) * (↑r * ψ x) = ↑r * ((fderiv ℝ ψ x) (unitOf i k) + I * ↑((Avec (x i)).ofLp k) * ψ x) -/ ring
    simp [kinA, e, mul_pow, mul_sum, mul_div_assoc]
  refine ⟨_, ⟨fun x => r * ψ x, contDiff_const.mul h.1, h.2.mul_left, fun i j ne s x => ?_, fun i j ne s x => ?_, ?_, rfl⟩, ?_⟩
  --> i j : Fin 40;  ne : i ≠ j;  s : ↑i < 0 ↔ ↑j < 0;  x : Fin 40 → Space
  --> ⊢ (fun x => ((fun x => ↑r * ψ x) x).re) (x ∘ ⇑(Equiv.swap i j)) = -(fun x => ((fun x => ↑r * ψ x) x).re) x
  · simp only [re_ofReal_mul]; /-> ⊢ r * (ψ (x ∘ ⇑(Equiv.swap i j))).re = -(r * (ψ x).re) -/ linear_combination r * p1 i j ne s x
  --> i j : Fin 40;  ne : i ≠ j;  s : ↑i < 0 ↔ ↑j < 0;  x : Fin 40 → Space
  --> ⊢ (fun x => ((fun x => ↑r * ψ x) x).im) (x ∘ ⇑(Equiv.swap i j)) = -(fun x => ((fun x => ↑r * ψ x) x).im) x
  · simp only [im_ofReal_mul]; /-> ⊢ r * (ψ (x ∘ ⇑(Equiv.swap i j))).im = -(r * (ψ x).im) -/ linear_combination r * p2 i j ne s x
  --> ⊢ ∫ (x : Config 40), ‖(fun x => ↑r * ψ x) x‖ ^ 2 = 1
  · simp only [s1, integral_const_mul, hr, inv_mul_cancel₀ pos.ne']
  --> ⊢ ∫ (x : Config 40), kinA (fun x => ↑r * ψ x) x + pot x * ‖(fun x => ↑r * ψ x) x‖ ^ 2 < E1
  · simp only [s1, s2, mul_left_comm (pot _), ← mul_add, integral_const_mul, hr]
    --> ⊢ (∫ (x : Config 40), ‖ψ x‖ ^ 2)⁻¹ * ∫ (a : Config 40), kinA ψ a + pot a * ‖ψ a‖ ^ 2 < E1
    rwa [inv_mul_lt_iff₀' pos, integral_add h.int_kin (h.int wt_pot)]
theorem claims {lo hi : ℝ} (h1 : ∀ E ∈ Eset, lo + 30000 ≤ E) (h2 : ∃ E ∈ Eset, E < hi + 30000) : Claim lo ∧ ¬Claim hi := by
  obtain ⟨E, hE, lt⟩ := h2
  --> E : ℝ;  hE : E ∈ Eset;  lt : E < hi + 30000
  simp only [Claim, quantity_eq, not_le]
  --> ⊢ lo ≤ sInf Eset - 30000 ∧ sInf Eset - 30000 < hi
  exact ⟨by linarith [le_csInf ⟨E, hE⟩ h1], by linarith [csInf_le ⟨_, h1⟩ hE]⟩
end Be
end
end

-- Module Kern
def Kern.Facts : Prop :=
  (∀ «s» : ℕ, «s» < (59 : ℕ) → (((0 : ℝ) < (Numerics.«tt» «s»)) ∧ ((0 : ℝ) < (Numerics.«cl» «s»)))) ∧
  (∀ «s» : ℕ, «s» < (47 : ℕ) → (((2 : ℝ) ≤ (Numerics.«tt» ((12 : ℕ) + «s»))) ∧ (((0 : ℝ) < (Numerics.«cu» ((12 : ℕ) + «s»))) ∧ ((Numerics.«cu» ((12 : ℕ) + «s»)) ≤ ((1.001 : … (the rest restates the numerics in Lean)
section
set_option maxHeartbeats 200000
noncomputable section
namespace Be
open Finset Numerics QM Real

def gs (t : ℝ) (x y : XX) : ℝ := ga (t ^ 2 / 750) (x.1 - y.1) * exp (-t ^ 2 * (x.2 - y.2) ^ 2)
theorem gs_eq (t x y) : gs t x y = exp (-t ^ 2 * dsq x y) := by rw [gs, ga, ← exp_add, dsq]; congr 1; /-> ⊢ -(t ^ 2 / 750) * ‖x.1 - y.1‖ ^ 2 + -t ^ 2 * (x.2 - y.2) ^ 2 = -t ^ 2 * (‖x.1 - y.1‖ ^ 2 / 750 + (x.2 - y.2) ^ 2) -/ ring
def Xn (a : ℕ) : XX := (0, zn a)
theorem toX_Rn (a) : toX (Rn a) = Xn a := by simp [toX_apply, Rn, Xn, zn, Zs, Complex.ext_iff]
theorem zn_le {a} (h : a ∈ range 10) : |zn a| ≤ 1.26 := by
  have : (a : ℝ) ≤ 9 := by exact_mod_cast Nat.le_of_lt_succ (mem_range.1 h)
  have := Nat.cast_nonneg (α := ℝ) a
  --> this : 0 ≤ ↑a
  rw [zn, abs_le]; /-> ⊢ -1.26 ≤ 0.28 * ↑a - 1.26 ∧ 0.28 * ↑a - 1.26 ≤ 1.26 -/ constructor <;> linarith
theorem zn_refl (f : ℝ → ℝ) : ∑ a ∈ range 10, f (-zn a) = ∑ a ∈ range 10, f (zn a) := by
  rw [← sum_range_reflect]; refine sum_congr rfl fun a h => ?_
  congr 1; rw [zn, zn, Nat.cast_sub (by simp at h; omega)]; norm_num; ring
theorem pot_eq (x : Config 40) : pot x = Enn + ∑ i, ∑ j ∈ Iio i, 1 / ‖x i - x j‖ - 4 * ∑ i, ∑ a ∈ range 10, 1 / ‖x i - Rn a‖ := by
  have e : nuclei = (List.range 10).map fun a => (4, Rn a) := by
    simp only [nuclei, List.range_succ, List.range_zero, List.nil_append, List.cons_append, List.map, Rn, Zs]; norm_num
  have d (a b) : ‖Rn a - Rn b‖ = |Zs a - Zs b| := by simp [EuclideanSpace.norm_eq, Rn, Fin.sum_univ_three, sqrt_sq_eq_abs]
  have r : nuclearRepulsion nuclei = Enn := by
    simp only [e, List.range_succ, List.range_zero, List.nil_append, List.cons_append, List.map, nuclearRepulsion, d, Zs, Enn, sum_range_succ, sum_range_zero]; norm_num
  have c (y : Space) : (nuclei.map fun n => n.1 / ‖y - n.2‖).sum = 4 * ∑ a ∈ range 10, 1 / ‖y - Rn a‖ := by
    simp only [e, mul_sum, mul_one_div, List.map_map]; /-> ⊢ (List.map ((fun n => n.1 / ‖y - n.2‖) ∘ fun a => (4, Rn a)) (List.range 10)).sum = ∑ x ∈ range 10, 4 / ‖y - Rn x‖ -/ rfl
  simp only [pot, coulomb, r, c, sum_sub_distrib, ← mul_sum]; /-> ⊢ ∑ x_1, ∑ j < x_1, 1 / ‖x x_1 - x j‖ - … + Enn = Enn + ∑ x_1, ∑ j < x_1, 1 / ‖x x_1 - x j‖ - 4 * ∑ i, ∑ a ∈ range 10, 1 / ‖x i - Rn a‖ -/ ring
theorem gauss_low (K : Kern.Facts) {r : ℝ} (h : 0 < r) : ∑ s ∈ range 59, cl s * exp (-tt s ^ 2 * r ^ 2) ≤ 0.9999996 * (1 / r) + 0.000000001 := by
  obtain ⟨-, -, ⟨a, b, c, -⟩, k, -⟩ := K
  --> a : 0 < nmesh;  b : mesh 0 = 0;  c : mesh nmesh = 0
  --> k : ∀ i < nmesh, -1e-9 ≤ cellL (mesh i) (mesh (i + 1)) 0 + ∑ k ∈ range 7, min 0 (cellL (mesh i) (mesh (i + 1)) (k + 1))
  have := ((minorant_poles 0 0.9999996 (by norm_num)).add (.sum fun j _ => minorant_gaussian (-cl j) (sq_nonneg (tt j)))).le k a b.ge h (b.le.trans h.le) (.inl c)
  --> this : -1e-9 ≤ 0 / r ^ 2 + 0.9999996 / r + ∑ j ∈ range 59, -cl j * rexp (-tt j ^ 2 * r ^ 2)
  simp only [neg_mul (cl _), sum_neg_distrib] at this; /-> this : -1e-9 ≤ 0 / r ^ 2 + 0.9999996 / r + -∑ x ∈ range 59, cl x * rexp (-tt x ^ 2 * r ^ 2) -/ linear_combination this
theorem gauss_up (K : Kern.Facts) {r : ℝ} (h : 0 < r) :
    1.0000004 * (1 / r) ≤ cu0 + ∑ s ∈ range 59, cu s * exp (-tt s ^ 2 * r ^ 2) + 0.00000000125 * (1 / r ^ 2) := by
  obtain ⟨-, -, ⟨a, b, c, -⟩, -, k, -⟩ := K
  --> a : 0 < nmesh;  b : mesh 0 = 0;  c : mesh nmesh = 0
  --> k : ∀ i < nmesh, -cu0 ≤ cellU (mesh i) (mesh (i + 1)) 0 + ∑ k ∈ range 7, min 0 (cellU (mesh i) (mesh (i + 1)) (k + 1))
  have := ((minorant_poles 0.00000000125 (-1.0000004) (by norm_num)).add (.sum fun j _ => minorant_gaussian (cu j) (sq_nonneg (tt j)))).le k a b.ge h (b.le.trans h.le) (.inl c)
  --> this : -cu0 ≤ 125e-11 / r ^ 2 + -1.0000004 / r + ∑ j ∈ range 59, cu j * rexp (-tt j ^ 2 * r ^ 2)
  linear_combination this
theorem coul_low (K : Kern.Facts) {x y : Space} (h : x ≠ y) : ∑ s ∈ range 59, cl s * gs (tt s) (toX x) (toX y) ≤ 0.9999996 * (1 / ‖x - y‖) + 0.000000001 := by
  simpa only [gs_eq, dsq_toX] using gauss_low K (norm_sub_pos_iff.2 h)
theorem coul_up (K : Kern.Facts) {x y : Space} (h : x ≠ y) :
    1.0000004 * (1 / ‖x - y‖) ≤ cu0 + ∑ s ∈ range 59, cu s * gs (tt s) (toX x) (toX y) + 0.00000000125 * (1 / ‖x - y‖ ^ 2) := by
  simpa only [gs_eq, dsq_toX] using gauss_up K (norm_sub_pos_iff.2 h)
theorem tau_pos (K : Kern.Facts) {s} (h : s < 59) : 0 < tau s := by have := (K.1 s h).1; unfold tau; /-> this : 0 < tt s  ⊢ 0 < tt s ^ 2 / 750 -/ positivity
def tw (s : ℕ) : ℝ → ℝ := tp bet (Jw s) (gh (tt s) bet)
theorem tw_near (K : Kern.Facts) {s} (h : s < 12) {u : ℝ} (hu : |u| ≤ 20) : |tw s u - exp (-tt s ^ 2 * u ^ 2)| ≤ 0.000000000001 := by
  obtain ⟨p, -, ⟨-, -, -, b⟩, -, -, k, -, e, -⟩ := K
  --> p : ∀ s < 59, 0 < tt s ∧ 0 < cl s;  b : 0 < bet
  --> k : ∀ s < 12, bet ≤ 2 * tt s ∧ 2 * tt s * 5.5 ≤ ↑(Jw s) * bet ∧ tt s * 20 + 5.5 ≤ tt s * (2 * π / bet) ∧ |cu s| ≤ 3
  --> e : 8 * rexp (-5.5 ^ 2) ≤ 1e-12
  obtain ⟨k1, k2, k3, -⟩ := k s h
  --> k1 : bet ≤ 2 * tt s;  k2 : 2 * tt s * 5.5 ≤ ↑(Jw s) * bet
  --> k3 : tt s * 20 + 5.5 ≤ tt s * (2 * π / bet)
  exact (tp_gauss b k1 (by norm_num) k2 (by nlinarith [(p s (by omega)).1])).trans e
theorem near_mul {c g a b e C : ℝ} (h : |a - b| ≤ e) (hc : |c| ≤ C) (g0 : 0 < g) (g1 : g ≤ 1) : |c * (g * a) - c * (g * b)| ≤ C * e := by
  rw [← mul_sub, ← mul_sub, abs_mul, abs_mul, abs_of_pos g0]
  --> ⊢ |c| * (g * |a - b|) ≤ C * e
  exact mul_le_mul hc ((mul_le_of_le_one_left (abs_nonneg _) g1).trans h) (by positivity) ((abs_nonneg _).trans hc)
theorem near_sum {ι : Type*} {s : Finset ι} {f g e : ι → ℝ} (h : ∀ i ∈ s, |f i - g i| ≤ e i) : |∑ i ∈ s, f i - ∑ i ∈ s, g i| ≤ ∑ i ∈ s, e i := by
  rw [← sum_sub_distrib]; exact (abs_sum_le_sum_abs _ _).trans (sum_le_sum h)
def wk (c : ℕ → ℝ) (x y : XX) : ℝ := ∑ s ∈ range 12, c s * (ga (tau s) (x.1 - y.1) * tw s (x.2 - y.2))
def sk (L : ℝ) (c : ℕ → ℝ) (x y : XX) : ℝ := ∑ s ∈ range 47, c (12 + s) * (ga (tau (12 + s)) (x.1 - y.1) * Ks L (tt (12 + s)) x.2 y.2)
theorem wk_near (K : Kern.Facts) {c : ℕ → ℝ} (hc : ∀ s < 12, |c s| ≤ 50) {x y : XX} (h : |x.2 - y.2| ≤ 20) :
    |wk c x y - ∑ s ∈ range 12, c s * gs (tt s) x y| ≤ 0.000000001 :=
  (near_sum fun s hs => near_mul (tw_near K (mem_range.1 hs) h) (hc s (mem_range.1 hs)) (ga_pos _ _)
    (ga_le (tau_pos K (s := s) (by simp at hs; omega)).le _)).trans (by norm_num)
theorem sk_near (K : Kern.Facts) {L : ℝ} (hL : 1.9 ≤ L) {c : ℕ → ℝ} (hc : ∀ s < 47, |c (12 + s)| ≤ cu (12 + s)) {x : XX} (h : |x.2| ≤ L) {a} (ha : a ∈ range 10) :
    |sk L c x (Xn a) - ∑ s ∈ range 47, c (12 + s) * gs (tt (12 + s)) x (Xn a)| ≤ 0.0000001 := by
  refine le_trans (near_sum fun s hs => near_mul ?_ (hc s (mem_range.1 hs)) (ga_pos _ _) (ga_le (tau_pos K (s := 12 + s) (by simp at hs; omega)).le _)) K.2.2.2.2.2.2.2.2.1
  --> s : ℕ;  hs : s ∈ range 47
  --> ⊢ |Ks L (tt (12 + s)) x.2 (Xn a).2 - rexp (-tt (12 + s) ^ 2 * (x.2 - (Xn a).2) ^ 2)| ≤ serr (tt (12 + s))
  have z := zn_le ha
  --> z : |zn a| ≤ 1.26
  have := Ks_bounds (L := L) (y := zn a) (by linarith) (K.2.1 s (mem_range.1 hs)).1 h (by linarith)
  --> this : rexp (-tt (12 + s) ^ 2 * (x.2 - zn a) ^ 2) - 17 * rexp (-(tt (12 + s) * 0.64) ^ 2) ≤ Ks L (tt (12 + s)) x.2 (zn a) ∧ (|zn a| ≤ L - 0.64 → Ks L (tt (12 + s)) x.2 (zn a) ≤ rexp (-tt (12 + s) ^ 2 * (x.2 - zn a) ^ 2) + 17 * rexp (-(tt (12 + s) * 0.64) ^ 2))
  simp only [abs_le, serr, Xn]; /-> ⊢ -(17 * rexp (-(tt (12 + s) * 0.64) ^ 2)) ≤ Ks L (tt (12 + s)) x.2 (zn a) - rexp (-tt (12 + s) ^ 2 * (x.2 - zn a) ^ 2) ∧ Ks L (tt (12 + s)) x.2 (zn a) - rexp (-tt (12 + s) ^ 2 * (x.2 - zn a) ^ 2) ≤ 17 * rexp (-(tt (12 + s) * 0.64) ^ 2) -/ constructor <;> linarith [this.1, this.2 (by linarith)]
theorem cl_abs (K : Kern.Facts) : ∀ s < 12, |cl s| ≤ 50 := fun s h => by rw [abs_of_pos (K.1 s (by omega)).2]; /-> ⊢ cl s ≤ 50 -/ exact K.2.2.2.2.2.2.1 s (by omega)
theorem cu_abs (K : Kern.Facts) : ∀ s < 12, |cu s| ≤ 50 := fun s h => by linarith [(K.2.2.2.2.2.1 s h).2.2.2]
theorem split59 (f : ℕ → ℝ) : ∑ s ∈ range 59, f s = ∑ s ∈ range 12, f s + ∑ s ∈ range 47, f (12 + s) := sum_range_add f 12 47
theorem tw_nuclei (s z) : ∑ a ∈ range 10, tw s (z - zn a) = tp bet (Jw s) (fun j => gh (tt s) bet j * ∑ a ∈ range 10, cos (j * bet * zn a)) z := by
  simp only [tw, tp]; rw [sum_comm]; refine sum_congr rfl fun j _ => ?_
  --> j : ℕ;  x✝ : j ∈ range (Jw s)
  --> ⊢ ∑ x ∈ range 10, gh (tt s) bet j * cos (↑j * bet * (z - zn x)) = (gh (tt s) bet j * …) * cos (↑j * bet * z)
  have := zn_refl fun y => sin (j * bet * y)
  --> this : ∑ a ∈ range 10, sin (↑j * bet * -zn a) = ∑ a ∈ range 10, sin (↑j * bet * zn a)
  simp only [mul_neg, sin_neg, sum_neg_distrib] at this
  --> this : -∑ x ∈ range 10, sin (↑j * bet * zn x) = ∑ a ∈ range 10, sin (↑j * bet * zn a)
  simp only [mul_sub, cos_sub, ← mul_sum, sum_add_distrib]; /-> ⊢ gh (tt s) bet j * (cos (↑j * bet * z) * ∑ i ∈ range 10, cos (↑j * bet * zn i) + sin (↑j * bet * z) * ∑ i ∈ range 10, sin (↑j * bet * zn i)) = … -/ linear_combination -(gh (tt s) bet j * sin (j * bet * z)) / 2 * this
theorem cb_odd {L : ℝ} (hL : 0 < L) {c : ℕ} (h : c % 2 = 1) (z) : cb L c (-z) = -cb L c z := by
  rw [cb, show kz L c * (-z + L) = c * π - kz L c * (z + L) by unfold kz; field_simp; ring, cos_nat_mul_pi_sub, (Nat.odd_iff.2 h).neg_one_pow, cb]; /-> ⊢ -1 * cos (kz L c * (z + L)) = -cos (kz L c * (z + L)) -/ ring
theorem mo_tp {L : ℝ} (hL : 0 < L) (b J g c) : mo L (tp b J g) c = if c % 2 = 0 then ∑ j ∈ range J, g j * csm L c (j * b) else 0 := by
  refine (mo_sum (range J) g (fun j => bdd_tg 0 (j * b)) c).trans ?_
  --> ⊢ ∑ k ∈ range J, g k * mo L (fun z => tg 0 (↑k * b * z)) c = …
  simp only [mo_tg hL two_pos]; /-> ⊢ (∑ x ∈ range J, g x * if c % 2 = 0 then csm L c (↑x * b) else 0) = … -/ split_ifs <;> simp
theorem card_pairs (c : ℝ) : ∑ i : Fin 40, ∑ _j ∈ Iio i, c = 780 * c := by
  simp only [sum_const, Fin.card_Iio, ← sum_smul]; rw [show ∑ i : Fin 40, (i : ℕ) = 780 by decide]; simp
end Be
end
end

-- Module Ons
def Ons.Facts : Prop :=
  (∀ «D» : ℕ, «D» < (6 : ℕ) → (∀ «p» : ℕ, «p» < (2 : ℕ) → (Numerics.psd (Numerics.«cnt» (((2 : ℕ) * «D») + «p»)) fun «i» «k» : ℕ => ((if («i» = «k») then ((1 : ℝ)) else (0 : ℝ)) - (∑ «s» ∈ Finset.range (12 : ℕ), (∑ «e» ∈ Finset.range (5 : ℕ), (∑ «j» ∈ Finset.range … (the rest restates the numerics in Lean)
section
set_option maxHeartbeats 300000
noncomputable section
namespace Be
open Finset Numerics ComplexConjugate

theorem sum_two {M : Type*} [AddCommMonoid M] (f : ℕ → M) (n : ℕ) : ∑ g ∈ range (2 * n), f g = ∑ D ∈ range n, ∑ p ∈ range 2, f (2 * D + p) := by
  induction n with
  | zero => rfl
  | succ n ih => rw [mul_add, sum_range_add, ih, sum_range_succ _ n]
theorem gram_bessel {ι : Type*} (s : Finset ι) (W : ι → ℝ) (hW : ∀ x ∈ s, 0 ≤ W x) (n : ℕ) (O : ℕ → ι → ℝ)
    (h : psd n fun i k => (if i = k then 1 else 0) - ∑ x ∈ s, W x * (O i x * O k x)) (Φ : ι → ℂ) :
    ∑ i ∈ range n, ‖∑ x ∈ s, (W x * O i x : ℝ) * Φ x‖ ^ 2 ≤ ∑ x ∈ s, W x * ‖Φ x‖ ^ 2 := by
  have k (φ : ι → ℝ) : ∑ i ∈ range n, (∑ x ∈ s, W x * O i x * φ x) ^ 2 ≤ ∑ x ∈ s, W x * φ x ^ 2 := by
    obtain ⟨c, hc⟩ : ∃ c : ℕ → ℝ, ∀ i, ∑ x ∈ s, W x * O i x * φ x = c i := ⟨_, fun _ => rfl⟩
    have a : 0 ≤ bil (range n) _ c c := h c
    --> a : 0 ≤ bil (range n) (fun i k => (if i = k then 1 else 0) - ∑ x ∈ s, W x * (O i x * O k x)) c c
    simp only [bil_sub, bil_diag, bil_sum, bil_mul, bil_outer, one_mul, ← sq] at a
    --> a : 0 ≤ ∑ x ∈ range n, c x ^ 2 - ∑ x ∈ s, W x * (∑ i ∈ range n, O i x * c i) ^ 2
    have e : ∑ i ∈ range n, c i ^ 2 = ∑ x ∈ s, W x * φ x * ∑ i ∈ range n, O i x * c i := by
      simp only [mul_sum]; rw [sum_comm]; refine sum_congr rfl fun i _ => ?_; rw [sq]; nth_rw 1 [← hc]; rw [sum_mul]; insum; /-> i : ℕ;  x✝² : i ∈ range n;  x✝¹ : ι;  x✝ : x✝¹ ∈ s  ⊢ W x✝¹ * O i x✝¹ * φ x✝¹ * c i = W x✝¹ * φ x✝¹ * (O i x✝¹ * c i) -/ ring
    have b : ∑ x ∈ s, 2 * (W x * φ x * ∑ i ∈ range n, O i x * c i) ≤ ∑ x ∈ s, (W x * φ x ^ 2 + W x * (∑ i ∈ range n, O i x * c i) ^ 2) :=
      sum_le_sum fun x hx => by nlinarith [mul_nonneg (hW x hx) (sq_nonneg (φ x - ∑ i ∈ range n, O i x * c i))]
    rw [← mul_sum, sum_add_distrib] at b; simp only [hc]; /-> b : 2 * ∑ i ∈ s, W i * φ i * ∑ i_1 ∈ range n, O i_1 i * c i_1 ≤ ∑ x ∈ s, W x * φ x ^ 2 + ∑ x ∈ s, …  ⊢ ∑ x ∈ range n, c x ^ 2 ≤ ∑ x ∈ s, W x * φ x ^ 2 -/ linarith
  simpa only [nrm_sq, Complex.re_sum, Complex.im_sum, Complex.re_ofReal_mul, Complex.im_ofReal_mul, mul_add, sum_add_distrib] using add_le_add (k (Φ · |>.re)) (k (Φ · |>.im))
theorem ga_features {κ : Type} [Fintype κ] {τ : ℝ} (hτ : 0 < τ) (t : κ → ℝ) (z : κ → ℂ) :
    ∑ D ∈ range 6, ∑ e ∈ range 5, (if D = 0 then 1 / 2 else 1) * (τ ^ (e + D) / (e + D).factorial * (τ ^ e / e.factorial)) *
      ‖∑ k, (t k * ga τ (z k) : ℝ) * mon (e + D) e (z k)‖ ^ 2 ≤ (∑ k, ∑ l, t k * t l * ga τ (z k - z l)) / 2 := by
  set F : ℕ → ℕ → ℝ := fun a b => τ ^ a / a.factorial * (τ ^ b / b.factorial) * ‖∑ k, (t k * ga τ (z k) : ℝ) * mon a b (z k)‖ ^ 2 with hF
  have F0 (a b) : 0 ≤ F a b := by positivity
  have Fs (a b) : F a b = F b a := by
    simp only [F]; rw [← Complex.norm_conj, map_sum, mul_comm (τ ^ a / _)]; congr 3; insum; /-> x✝¹ : κ;  x✝ : x✝¹ ∈ univ  ⊢ (starRingEnd ℂ) (↑(t x✝¹ * ga τ (z x✝¹)) * mon a b (z x✝¹)) = ↑(t x✝¹ * ga τ (z x✝¹)) * mon b a (z x✝¹) -/ simp [mon, mul_comm]
  have H : HasSum (fun p : ℕ × ℕ => F p.1 p.2) (∑ k, ∑ l, t k * t l * ga τ (z k - z l)) := by
    have ex (x : ℂ) : HasSum (fun n : ℕ => x ^ n / n.factorial) (Complex.exp x) := Complex.exp_eq_exp_ℂ ▸ NormedSpace.expSeries_div_hasSum_exp x
    have e2 (x y : ℂ) := (ex x).mul (ex y) (summable_mul_of_summable_norm (f := fun n : ℕ => x ^ n / n.factorial) (g := fun n : ℕ => y ^ n / n.factorial) (ex x).summable.norm (ex y).summable.norm)
    --> e2 : ∀ (x y : ℂ), HasSum (fun x_1 => x ^ x_1.1 / ↑x_1.1.factorial * (y ^ x_1.2 / ↑x_1.2.factorial)) (Complex.exp x * Complex.exp y)
    have := hasSum_sum (s := univ) fun k _ => hasSum_sum (s := univ) fun l _ =>
      (e2 (τ * (z k * conj (z l))) (τ * (conj (z k) * z l))).mul_left ((t k * ga τ (z k) * (t l * ga τ (z l)) : ℝ) : ℂ)
    --> this : HasSum (fun b => ∑ i, ∑ i_1, ↑(t i * ga τ (z i) * (t i_1 * ga τ (z i_1))) * ((↑τ * (z i * (starRingEnd ℂ) (z i_1))) ^ b.1 / ↑b.1.factorial * ((↑τ * ((starRingEnd ℂ) (z i) * z i_1)) ^ b.2 / ↑b.2.factorial))) (∑ i, ∑ i_1, ↑(t i * ga τ (z i) * (t i_1 * ga τ (z i_1))) * (Complex.exp (↑τ * (z i * (starRingEnd ℂ) (z i_1))) * Complex.exp (↑τ * ((starRingEnd ℂ) (z i) * z i_1))))
    rw [← Complex.hasSum_ofReal]; refine Eq.mpr (congrArg₂ (fun (f : ℕ × ℕ → ℂ) a => HasSum f a) ?_ ?_) this
    --> ⊢ (fun x => ↑(F x.1 x.2)) = fun b => ∑ i, ∑ i_1, ↑(t i * ga τ (z i) * (t i_1 * ga τ (z i_1))) * ((↑τ * (z i * (starRingEnd ℂ) (z i_1))) ^ b.1 / ↑b.1.factorial * ((↑τ * ((starRingEnd ℂ) (z i) * z i_1)) ^ b.2 / ↑b.2.factorial))
    · ext p; simp only [F]; push_cast; rw [← Complex.mul_conj', map_sum, sum_mul_sum]; simp only [mul_sum]; insum; simp [mon]; ring
    --> ⊢ ↑… = ∑ i, ∑ i_1, ↑(t i * ga τ (z i) * (t i_1 * ga τ (z i_1))) * (Complex.exp (↑τ * (z i * (starRingEnd ℂ) (z i_1))) * Complex.exp (↑τ * ((starRingEnd ℂ) (z i) * z i_1)))
    · simp only [Complex.ofReal_sum]; insum; simp only [ga]; push_cast
      --> x✝³ : κ;  x✝² : x✝³ ∈ univ;  x✝¹ : κ;  x✝ : x✝¹ ∈ univ
      --> ⊢ ↑(t x✝³) * ↑(t x✝¹) * Complex.exp (-↑τ * ↑‖z x✝³ - z x✝¹‖ ^ 2) = ↑(t x✝³) * Complex.exp (-↑τ * ↑‖z x✝³‖ ^ 2) * (↑(t x✝¹) * Complex.exp (-↑τ * ↑‖z x✝¹‖ ^ 2)) * (Complex.exp (↑τ * (z x✝³ * (starRingEnd ℂ) (z x✝¹))) * Complex.exp (↑τ * ((starRingEnd ℂ) (z x✝³) * z x✝¹)))
      rw [mul_mul_mul_comm (t _ : ℂ), mul_assoc (_ * _)]; simp only [← Complex.exp_add, ← Complex.mul_conj', map_sub]; congr 2; /-> ⊢ -↑τ * ((z x✝³ - z x✝¹) * ((starRingEnd ℂ) (z x✝³) - (starRingEnd ℂ) (z x✝¹))) = -↑τ * (z x✝³ * (starRingEnd ℂ) (z x✝³)) + -↑τ * (z x✝¹ * (starRingEnd ℂ) (z x✝¹)) + (↑τ * (z x✝³ * (starRingEnd ℂ) (z x✝¹)) + ↑τ * ((starRingEnd ℂ) (z x✝³) * z x✝¹)) -/ ring
  let G (a b : ℕ) := (if a < b then 0 else if a = b then 1 / 2 else 1) * F a b
  have h1 := sum_le_hasSum (range 11 ×ˢ range 11) (fun p _ => F0 _ _) H
  --> h1 : ∑ i ∈ range 11 ×ˢ range 11, F i.1 i.2 ≤ ∑ k, ∑ l, t k * t l * ga τ (z k - z l)
  have h2 : ∑ p ∈ range 11 ×ˢ range 11, F p.1 p.2 = 2 * ∑ p ∈ range 11 ×ˢ range 11, G p.1 p.2 := by
    rw [two_mul]; nth_rw 3 [sum_product_right]; simp only [sum_product, ← sum_add_distrib]
    --> ⊢ ∑ x ∈ range 11, ∑ x_1 ∈ range 11, F x x_1 = ∑ x ∈ range 11, ∑ x_1 ∈ range 11, (G x x_1 + G x_1 x)
    refine sum_congr rfl fun a _ => sum_congr rfl fun b _ => ?_
    --> a : ℕ;  x✝¹ : a ∈ range 11;  b : ℕ;  x✝ : b ∈ range 11  ⊢ F a b = G a b + G b a
    simp only [G, Fs b a]; /-> ⊢ F a b = (if a < b then 0 else if a = b then 1 / 2 else 1) * F a b + (if b < a then 0 else if b = a then 1 / 2 else 1) * F a b -/ split_ifs <;> first | omega | ring
  have h3 : ∑ p ∈ (range 6 ×ˢ range 5).image (fun p : ℕ × ℕ => (p.2 + p.1, p.2)), G p.1 p.2 ≤ ∑ p ∈ range 11 ×ˢ range 11, G p.1 p.2 :=
    sum_le_sum_of_subset_of_nonneg (image_subset_iff.2 fun p => by simp only [mem_product, mem_range]; omega) fun p _ _ => mul_nonneg (by split_ifs <;> norm_num) (F0 _ _)
  rw [sum_image fun p _ q _ h => by simp only [Prod.ext_iff] at h ⊢; omega, sum_product] at h3
  --> h3 : ∑ x ∈ range 6, ∑ y ∈ range 5, G ((x, y).2 + (x, y).1, (x, y).2).1 ((x, y).2 + (x, y).1, (x, y).2).2 ≤ …
  refine le_trans (le_of_eq ?_) (h3.trans (by linarith))
  --> ⊢ … = ∑ x ∈ range 6, ∑ y ∈ range 5, G ((x, y).2 + (x, y).1, (x, y).2).1 ((x, y).2 + (x, y).1, (x, y).2).2
  insum; simp only [G, F]; rw [if_neg (Nat.not_lt.2 (Nat.le_add_right _ _)), mul_assoc]; /-> x✝³ : ℕ;  x✝² : x✝³ ∈ range 6;  x✝¹ : ℕ;  x✝ : x✝¹ ∈ range 5  ⊢ (if x✝³ = 0 then 1 / 2 else 1) * (τ ^ (x✝¹ + x✝³) / ↑(x✝¹ + x✝³).factorial * (τ ^ x✝¹ / ↑x✝¹.factorial) * ‖∑ k, ↑(t k * ga τ (z k)) * mon (x✝¹ + x✝³) x✝¹ (z k)‖ ^ 2) = (if x✝¹ + x✝³ = x✝¹ then 1 / 2 else 1) * (τ ^ (x✝¹ + x✝³) / ↑(x✝¹ + x✝³).factorial * (τ ^ x✝¹ / ↑x✝¹.factorial) * ‖∑ k, ↑(t k * ga τ (z k)) * mon (x✝¹ + x✝³) x✝¹ (z k)‖ ^ 2) -/ simp only [Nat.add_eq_left]

def zA (g i s e : ℕ) (z : ℝ) : ℝ := ∑ j ∈ range (Jw s), wa (g / 2) s e * ghw s j * AO (ai g + i) s e j * tg (g % 2) (j * bet * z)
def fA (u w g i : ℕ) (x : XX) : ℂ := ∑ s ∈ range 12, ∑ e ∈ range 5, mon (e + u) (e + w) x.1 * ga (tau s) x.1 * (bx 10 x.2 * zA g i s e x.2 : ℝ)
theorem fA_conj (u w g i x) : conj (fA u w g i x) = fA w u g i x := by
  simp only [fA, map_sum]; insum; simp only [mon, map_mul, map_pow, Complex.conj_conj, Complex.conj_ofReal]; /-> x✝² : x✝³ ∈ range 12;  x✝ : x✝¹ ∈ range 5  ⊢ (starRingEnd ℂ) x.1 ^ (x✝¹ + u) * x.1 ^ (x✝¹ + w) * ↑(ga (tau x✝³) x.1) * ↑(bx 10 x.2 * zA g i x✝³ x✝¹ x.2) = x.1 ^ (x✝¹ + w) * (starRingEnd ℂ) x.1 ^ (x✝¹ + u) * ↑(ga (tau x✝³) x.1) * ↑(bx 10 x.2 * zA g i x✝³ x✝¹ x.2) -/ ring
def wB (x y : XX) : ℝ := bx 10 x.2 * bx 10 y.2 * wk cl x y
theorem features (K : Kern.Facts) (O : Ons.Facts) {κ : Type} [Fintype κ] (x : κ → XX) :
    ∑ g ∈ range 12, ∑ i ∈ range (cnt g), ‖∑ k, fA (g / 2) 0 g i (x k)‖ ^ 2 ≤ (∑ k, ∑ l, wB (x k) (x l)) / 2 := by
  have pos {s} (h : s ∈ range 12) (j) : 0 < tau s ∧ 0 < cl s ∧ 0 < ghw s j := by
    have h : s < 59 := by simp at h; /-> h : s < 12 -/ omega
    have := (K.1 s h).1; have := K.2.2.1.2.2.2
    --> this✝ : 0 < tt s;  this : 0 < bet
    exact ⟨tau_pos K h, (K.1 s h).2, by unfold ghw gh; /-> ⊢ 0 < (if j = 0 then 1 else 2) * (bet / (2 * tt s) / √Real.pi * Real.exp (-(↑j * (bet / (2 * tt s))) ^ 2)) -/ split_ifs <;> positivity⟩
  let Φ (p s j D e : ℕ) : ℂ := ∑ k, (bx 10 (x k).2 * tg p (j * bet * (x k).2) * ga (tau s) (x k).1 : ℝ) * mon (e + D) e (x k).1
  rw [sum_two _ 6]
  --> ⊢ ∑ D ∈ range 6, ∑ p ∈ range 2, ∑ i ∈ range (cnt (2 * D + p)), ‖∑ k, fA ((2 * D + p) / 2) 0 (2 * D + p) i (x k)‖ ^ 2 ≤ (∑ k, ∑ l, wB (x k) (x l)) / 2
  calc _ ≤ ∑ D ∈ range 6, ∑ p ∈ range 2, ∑ s ∈ range 12, ∑ j ∈ range (Jw s), ∑ e ∈ range 5, wa D s e * ghw s j * ‖Φ p s j D e‖ ^ 2 := by
        refine sum_le_sum fun D hD => sum_le_sum fun p hp => ?_
        --> D : ℕ;  hD : D ∈ range 6;  p : ℕ;  hp : p ∈ range 2
        --> ⊢ ∑ i ∈ range (cnt (2 * D + p)), ‖∑ k, fA ((2 * D + p) / 2) 0 (2 * D + p) i (x k)‖ ^ 2 ≤ ∑ s ∈ range 12, ∑ j ∈ range (Jw s), ∑ e ∈ range 5, wa D s e * ghw s j * ‖Φ p s j D e‖ ^ 2
        rw [mem_range] at hD hp
        --> hD : D < 6;  hp : p < 2
        have := gram_bessel ((range 12).sigma fun s => range 5 ×ˢ range (Jw s)) (fun X => wa D X.1 X.2.1 * ghw X.1 X.2.2)
          (fun X h => by obtain ⟨_, _, _⟩ := pos (mem_sigma.1 h).1 X.2.2; unfold wa; split_ifs <;> positivity) (cnt (2 * D + p))
          (fun i X => AO (ai (2 * D + p) + i) X.1 X.2.1 X.2.2) (by simpa only [sum_sigma, sum_product] using O.1 D hD p hp) fun X => Φ p X.1 X.2.2 D X.2.1
        --> this : ∑ i ∈ range (cnt (2 * D + p)), ‖∑ x ∈ (range 12).sigma fun s => range 5 ×ˢ range (Jw s), ↑(wa D x.fst x.snd.1 * ghw x.fst x.snd.2 * AO (ai (2 * D + p) + i) x.fst x.snd.1 x.snd.2) * Φ p x.fst x.snd.2 D x.snd.1‖ ^ 2 ≤ ∑ x ∈ (range 12).sigma fun s => range 5 ×ˢ range (Jw s), wa D x.fst x.snd.1 * ghw x.fst x.snd.2 * ‖Φ p x.fst x.snd.2 D x.snd.1‖ ^ 2
        simp only [sum_sigma, sum_product] at this
        --> this : ∑ x ∈ range (cnt (2 * D + p)), ‖∑ x_1 ∈ range 12, ∑ x_2 ∈ range 5, ∑ x_3 ∈ range (Jw x_1), ↑(wa D x_1 x_2 * ghw x_1 x_3 * AO (ai (2 * D + p) + x) x_1 x_2 x_3) * Φ p x_1 x_3 D x_2‖ ^ 2 ≤ ∑ x ∈ range 12, ∑ x_1 ∈ range 5, ∑ x_2 ∈ range (Jw x), wa D x x_1 * ghw x x_2 * ‖Φ p x x_2 D x_1‖ ^ 2
        refine le_trans (le_of_eq (sum_congr rfl fun i _ => ?_)) (this.trans_eq (sum_congr rfl fun _ _ => sum_comm))
        --> i : ℕ;  x✝ : i ∈ range (cnt (2 * D + p))
        --> ⊢ … = ‖∑ x ∈ range 12, ∑ x_1 ∈ range 5, ∑ x_2 ∈ range (Jw x), ↑(wa D x x_1 * ghw x x_2 * AO (ai (2 * D + p) + i) x x_1 x_2) * Φ p x x_2 D x_1‖ ^ 2
        congr 2; simp only [fA, zA, Φ, mul_sum, Complex.ofReal_sum, show (2 * D + p) / 2 = D by omega, show (2 * D + p) % 2 = p by omega]
        rw [← sum_comm3]; refine sum_congr rfl fun _ _ => sum_congr rfl fun _ _ => ?_; rw [sum_comm]; insum; push_cast; ring
    _ ≤ ∑ p ∈ range 2, ∑ s ∈ range 12, ∑ j ∈ range (Jw s), cl s * ghw s j * ((∑ k, ∑ l,
          bx 10 (x k).2 * tg p (j * bet * (x k).2) * (bx 10 (x l).2 * tg p (j * bet * (x l).2)) * ga (tau s) ((x k).1 - (x l).1)) / 2) := by
        rw [← sum_comm3]; refine sum_le_sum fun p _ => sum_le_sum fun s hs => ?_
        --> p : ℕ;  x✝ : p ∈ range 2;  s : ℕ;  hs : s ∈ range 12
        --> ⊢ ∑ k ∈ range 6, ∑ j ∈ range (Jw s), ∑ e ∈ range 5, wa k s e * ghw s j * ‖Φ p s j k e‖ ^ 2 ≤ …
        rw [sum_comm]; refine sum_le_sum fun j _ => ?_
        --> j : ℕ;  x✝ : j ∈ range (Jw s)
        --> ⊢ ∑ x ∈ range 6, ∑ e ∈ range 5, wa x s e * ghw s j * ‖Φ p s j x e‖ ^ 2 ≤ …
        obtain ⟨a, _, _⟩ := pos hs j
        --> a : 0 < tau s;  left✝ : 0 < cl s;  right✝ : 0 < ghw s j
        refine le_of_eq_of_le ?_ (mul_le_mul_of_nonneg_left (ga_features a (fun k => bx 10 (x k).2 * tg p (j * bet * (x k).2)) fun k => (x k).1) (by positivity))
        --> ⊢ … = cl s * ghw s j * ∑ D ∈ range 6, ∑ e ∈ range 5, (if D = 0 then 1 / 2 else 1) * (tau s ^ (e + D) / ↑(e + D).factorial * (tau s ^ e / ↑e.factorial)) * ‖∑ k, ↑(… * ga (tau s) (x k).1) * mon (e + D) e (x k).1‖ ^ 2
        simp only [mul_sum, wa, Φ]; insum; ring
    _ = _ := by
        simp only [wB, wk, tw, tp, sum_div, mul_sum]; conv_rhs => rw [sum_comm3]
        rw [sum_comm]; refine sum_congr rfl fun s _ => ?_
        --> s : ℕ;  x✝ : s ∈ range 12
        --> ⊢ ∑ x_1 ∈ range 2, ∑ x_2 ∈ range (Jw s), ∑ x_3, ∑ i, cl s * ghw s x_2 * (bx 10 (x x_3).2 * tg x_1 (↑x_2 * bet * (x x_3).2) * (bx 10 (x i).2 * tg x_1 (↑x_2 * bet * (x i).2)) * ga (tau s) ((x x_3).1 - (x i).1) / 2) = ∑ i, ∑ j, ∑ i_1 ∈ range (Jw s), bx 10 (x i).2 * bx 10 (x j).2 * (cl s * (ga (tau s) ((x i).1 - (x j).1) * (gh (tt s) bet i_1 * Real.cos (↑i_1 * bet * ((x i).2 - (x j).2))))) / 2
        conv_rhs => rw [sum_comm3]
        --> ⊢ … = ∑ k ∈ range (Jw s), ∑ i, ∑ j, bx 10 (x i).2 * bx 10 (x j).2 * (cl s * (ga (tau s) ((x i).1 - (x j).1) * (gh (tt s) bet k * Real.cos (↑k * bet * ((x i).2 - (x j).2))))) / 2
        rw [sum_range_succ, sum_range_one]; simp only [← sum_add_distrib]; insum
        --> x✝⁴ : x✝⁵ ∈ range (Jw s);  x✝³ : κ;  x✝² : x✝³ ∈ univ;  x✝¹ : κ;  x✝ : x✝¹ ∈ univ  ⊢ (long)
        simp only [tg, ghw, mul_sub, Real.cos_sub, if_true, one_ne_zero, if_false]; ring
theorem gs_pos (t x y) : 0 < gs t x y := by rw [gs_eq]; /-> ⊢ 0 < Real.exp (-t ^ 2 * dsq x y) -/ positivity
theorem wB_le (K : Kern.Facts) (x y) : wB x y ≤ bx 10 x.2 * (∑ s ∈ range 12, cl s * gs (tt s) x y + 0.000000001) := by
  have : 0 ≤ ∑ s ∈ range 12, cl s * gs (tt s) x y := sum_nonneg fun s h => (mul_pos (K.1 s (by simp at h; omega)).2 (gs_pos _ _ _)).le
  rcases bx_cases 10 x.2 with a | a <;> rcases bx_cases 10 y.2 with b | b <;> rw [wB, a.1, b.1]
  --> a : bx 10 x.2 = 1 ∧ |x.2| ≤ 10;  b : bx 10 y.2 = 1 ∧ |y.2| ≤ 10
  --> ⊢ 1 * 1 * wk cl x y ≤ 1 * (∑ s ∈ range 12, cl s * gs (tt s) x y + 1e-9)
  · linarith [(abs_le.1 (wk_near K (cl_abs K) (x := x) (y := y) ((abs_sub _ _).trans (by linarith [a.2, b.2])))).2]
  --> a : bx 10 x.2 = 1 ∧ |x.2| ≤ 10;  b : bx 10 y.2 = 0 ∧ 10 ≤ |y.2|
  --> ⊢ 1 * 0 * wk cl x y ≤ 1 * (∑ s ∈ range 12, cl s * gs (tt s) x y + 1e-9)
  all_goals linarith
theorem wB_self (K : Kern.Facts) (x) : wB x x ≤ bx 10 x.2 * w0 := by simpa [gs, ga, w0] using wB_le K x x
theorem wB_comm (x y) : wB x y = wB y x := by
  simp only [wB, wk, ga, tw, tp, norm_sub_rev x.1, mul_comm (bx 10 x.2), ← neg_sub x.2, mul_neg, Real.cos_neg]

def Usm (x : XX) : ℝ := ∑ s ∈ range 12, ∑ e ∈ range 5, (‖x.1‖ ^ 2) ^ e * ga (tau s) x.1 * tp bet (Jw s) (gU s e) x.2
def Ush (x : XX) : ℝ := ∑ a ∈ range 10, sk 1.9 cu x (Xn a)
def Ug (x : XX) : ℝ := ∑ a ∈ range 10, ∑ s ∈ range 47, cu (12 + s) * gs (tt (12 + s)) x (Xn a)
def Utot (x : XX) : ℝ := bx 1.9 x.2 * (-4 * Ush x + Usm x - kap0)
theorem Usm_eq {x : XX} (h : bx 10 x.2 = 1) : Usm x = -4 * ∑ a ∈ range 10, wk cu x (Xn a) + ∑ i ∈ range (cnt 0), 2 * cF i * (fA 0 0 0 i x).re := by
  have m (e) : mon e e x.1 = ((‖x.1‖ ^ 2) ^ e : ℝ) := by simp [mon, ← mul_pow, Complex.mul_conj']
  simp only [Usm, tp, gU, add_mul, mul_add, sum_add_distrib]; congr 1
  --> ⊢ ∑ x_1 ∈ range 12, ∑ x_2 ∈ range 5, (‖x.1‖ ^ 2) ^ x_2 * ga (tau x_1) x.1 * ∑ x_3 ∈ range (Jw x_1), (if x_2 = 0 then -4 * cu x_1 else 0) * (ghw x_1 x_3 * ∑ a ∈ range 10, Real.cos (↑x_3 * bet * zn a)) * Real.cos (↑x_3 * bet * x.2) = -4 * ∑ a ∈ range 10, wk cu x (Xn a)
  · simp only [wk, Xn, sub_zero]; rw [sum_comm (s := range 10), mul_sum]; refine sum_congr rfl fun s _ => ?_
    --> s : ℕ;  x✝ : s ∈ range 12
    --> ⊢ ∑ x_1 ∈ range 5, (‖x.1‖ ^ 2) ^ x_1 * ga (tau s) x.1 * ∑ x_2 ∈ range (Jw s), (if x_1 = 0 then -4 * cu s else 0) * (ghw s x_2 * ∑ a ∈ range 10, Real.cos (↑x_2 * bet * zn a)) * Real.cos (↑x_2 * bet * x.2) = -4 * ∑ x_1 ∈ range 10, cu s * (ga (tau s) x.1 * tw s (x.2 - zn x_1))
    rw [sum_eq_single 0 (fun e _ h => by simp [h]) (by simp), ← mul_sum, ← mul_sum, tw_nuclei, tp]
    --> ⊢ (‖x.1‖ ^ 2) ^ 0 * ga (tau s) x.1 * ∑ x_1 ∈ range (Jw s), (if 0 = 0 then -4 * cu s else 0) * (ghw s x_1 * ∑ a ∈ range 10, Real.cos (↑x_1 * bet * zn a)) * Real.cos (↑x_1 * bet * x.2) = -4 * (cu s * (ga (tau s) x.1 * ∑ j ∈ range (Jw s), (gh (tt s) bet j * ∑ a ∈ range 10, Real.cos (↑j * bet * zn a)) * Real.cos (↑j * bet * x.2)))
    simp only [mul_sum (range (Jw s))]; insum; simp only [ghw, if_true]; /-> x✝ : x✝¹ ∈ range (Jw s)  ⊢ (‖x.1‖ ^ 2) ^ 0 * ga (tau s) x.1 * (-4 * cu s * (gh (tt s) bet x✝¹ * ∑ a ∈ range 10, Real.cos (↑x✝¹ * bet * zn a)) * Real.cos (↑x✝¹ * bet * x.2)) = -4 * (cu s * (ga (tau s) x.1 * ((gh (tt s) bet x✝¹ * ∑ a ∈ range 10, Real.cos (↑x✝¹ * bet * zn a)) * Real.cos (↑x✝¹ * bet * x.2)))) -/ ring
  --> ⊢ ∑ x_1 ∈ range 12, ∑ x_2 ∈ range 5, (‖x.1‖ ^ 2) ^ x_2 * ga (tau x_1) x.1 * ∑ x_3 ∈ range (Jw x_1), (∑ i ∈ range (cnt 0), 2 * cF i * (wa 0 x_1 x_2 * ghw x_1 x_3 * AO (ai 0 + i) x_1 x_2 x_3)) * Real.cos (↑x_3 * bet * x.2) = …
  · simp only [fA, zA, h, add_zero, m, ← Complex.ofReal_mul, ← Complex.ofReal_sum, Complex.ofReal_re]; simp only [sum_mul, mul_sum]
    --> ⊢ ∑ x_1 ∈ range 12, ∑ x_2 ∈ range 5, ∑ x_3 ∈ range (Jw x_1), ∑ i ∈ range (cnt 0), … * (… * Real.cos (↑x_3 * bet * x.2)) = ∑ x_1 ∈ range (cnt 0), ∑ x_2 ∈ range 12, ∑ x_3 ∈ range 5, ∑ i ∈ range (Jw x_2), 2 * cF x_1 * ((‖x.1‖ ^ 2) ^ x_3 * ga (tau x_2) x.1 * (1 * (wa (0 / 2) x_2 x_3 * ghw x_2 i * AO (ai 0 + x_1) x_2 x_3 i * tg (0 % 2) (↑i * bet * x.2))))
    conv_rhs => rw [← sum_comm3]
    --> ⊢ … = ∑ i ∈ range 12, ∑ j ∈ range 5, ∑ k ∈ range (cnt 0), ∑ i_1 ∈ range (Jw i), 2 * cF k * ((‖x.1‖ ^ 2) ^ j * ga (tau i) x.1 * (1 * (wa (0 / 2) i j * ghw i i_1 * AO (ai 0 + k) i j i_1 * tg (0 % 2) (↑i_1 * bet * x.2))))
    refine sum_congr rfl fun _ _ => sum_congr rfl fun _ _ => ?_; rw [sum_comm]; insum; simp only [tg, Nat.zero_mod, Nat.zero_div, if_true]; ring
theorem Usm_bounds (K : Kern.Facts) (O : Ons.Facts) (x : XX) (h : |x.2| ≤ 10) :
    (1.9 ≤ |x.2| → 0 ≤ Usm x - kap0) ∧ (|x.2| ≤ 1.9 → |Usm x - cU| ≤ 3.3 ∧ 0.5 - 4 * ga 0.06 x.1 ≤ Usm x - kap0) := by
  obtain ⟨-, ⟨x0, xp⟩, chk, -⟩ := O
  --> x0 : xm 0 = 0;  xp : ∀ i < nX + 1, 0 ≤ xm i
  --> chk : ∀ i < nX + 1, ∀ k < 2001, (k < 380 ∨ 0 ≤ umid i k - uerr i k - kap0) ∧ (380 < k ∨ |umid i k - cU| + uerr i k ≤ 3.3 ∧ (0.5 - 4 * if i < nX then Real.exp (-6e-2 * xm (i + 1)) else 0) ≤ umid i k - uerr i k - kap0)
  obtain ⟨i, hi, lo, up⟩ : ∃ i < nX + 1, xm i ≤ ‖x.1‖ ^ 2 ∧ (i < nX → ‖x.1‖ ^ 2 ≤ xm (i + 1)) := by
    generalize nX = n
    --> n : ℕ  ⊢ ∃ i < n + 1, xm i ≤ ‖x.1‖ ^ 2 ∧ (i < n → ‖x.1‖ ^ 2 ≤ xm (i + 1))
    induction n with
    --> ⊢ ∃ i < 0 + 1, xm i ≤ ‖x.1‖ ^ 2 ∧ (i < 0 → ‖x.1‖ ^ 2 ≤ xm (i + 1))
    | zero => exact ⟨0, one_pos, by simp [x0], by simp⟩
    | succ n ih =>
      --> ih : ∃ i < n + 1, xm i ≤ ‖x.1‖ ^ 2 ∧ (i < n → ‖x.1‖ ^ 2 ≤ xm (i + 1))
      --> ⊢ ∃ i < n + 1 + 1, xm i ≤ ‖x.1‖ ^ 2 ∧ (i < n + 1 → ‖x.1‖ ^ 2 ≤ xm (i + 1))
      rcases le_total (xm (n + 1)) (‖x.1‖ ^ 2) with c | c
      --> c : xm (n + 1) ≤ ‖x.1‖ ^ 2
      · exact ⟨n + 1, by omega, c, by simp⟩
      --> c : ‖x.1‖ ^ 2 ≤ xm (n + 1)
      obtain ⟨i, a, b, d⟩ := ih
      --> i : ℕ;  a : i < n + 1;  b : xm i ≤ ‖x.1‖ ^ 2;  d : i < n → ‖x.1‖ ^ 2 ≤ xm (i + 1)
      exact ⟨i, by omega, b, fun _ => if e : i = n then e ▸ c else d (by omega)⟩
  obtain ⟨k, k1, k2⟩ : ∃ k : ℕ, k ≤ 200 * |x.2| ∧ 200 * |x.2| < k + 1 := ⟨_, Nat.floor_le (by positivity), Nat.lt_floor_add_one _⟩
  have near : |Usm x - umid i k| ≤ uerr i k := near_sum fun s hs => near_sum fun e _ => by
    --> s : ℕ;  hs : s ∈ range 12;  e : ℕ;  x✝ : e ∈ range 5
    --> ⊢ |(‖x.1‖ ^ 2) ^ e * ga (tau s) x.1 * tp bet (Jw s) (gU s e) x.2 - Rlo i s e * zval k s e| ≤ (Rhi i s e - Rlo i s e) * |zval k s e| + Rhi i s e * zlip s e
    have τ := tau_pos K (s := s) (by simp at hs; /-> hs : s < 12  ⊢ s < 59 -/ omega)
    --> τ : 0 < tau s
    have p := xp i hi
    --> p : 0 ≤ xm i
    have a : |tp bet (Jw s) (gU s e) x.2 - zval k s e| ≤ zlip s e := near_sum fun j _ => by
      --> j : ℕ;  x✝ : j ∈ range (Jw s)
      --> ⊢ |gU s e j * Real.cos (↑j * bet * x.2) - gU s e j * zcos k j| ≤ |gU s e j| * (|↑j * bet| * (1 / 400))
      rw [← mul_sub, abs_mul]; gcongr
      --> ⊢ |Real.cos (↑j * bet * x.2) - zcos k j| ≤ |↑j * bet| * (1 / 400)
      rw [show Real.cos (j * bet * x.2) = Real.cos (j * bet * |x.2|) by rcases abs_choice x.2 with c | c <;> simp [c]]
      --> ⊢ |Real.cos (↑j * bet * |x.2|) - zcos k j| ≤ |↑j * bet| * (1 / 400)
      refine (Real.abs_cos_sub_cos_le _ _).trans ?_
      --> ⊢ |↑j * bet * |x.2| - ↑j * bet * ((↑k + 0.5) / 200)| ≤ |↑j * bet| * (1 / 400)
      rw [← mul_sub, abs_mul]; gcongr; /-> ⊢ ||x.2| - (↑k + 0.5) / 200| ≤ 1 / 400 -/ exact abs_le.2 ⟨by linarith, by linarith⟩
    have b : Rlo i s e ≤ (‖x.1‖ ^ 2) ^ e * ga (tau s) x.1 ∧ (‖x.1‖ ^ 2) ^ e * ga (tau s) x.1 ≤ Rhi i s e := by
      unfold Rlo Rhi ga; have r0 := sq_nonneg ‖x.1‖; generalize ‖x.1‖ ^ 2 = r at *; simp only [neg_mul]; split_ifs with c
      --> r : ℝ;  lo : xm i ≤ r;  up : i < nX → r ≤ xm (i + 1);  r0 : 0 ≤ r;  c : i < nX
      --> ⊢ xm i ^ e * Real.exp (-(tau s * xm (i + 1))) ≤ r ^ e * Real.exp (-(tau s * r)) ∧ r ^ e * Real.exp (-(tau s * r)) ≤ xm (i + 1) ^ e * Real.exp (-(tau s * xm i))
      · have := up c; have := r0.trans this; /-> this✝ : r ≤ xm (i + 1);  this : 0 ≤ xm (i + 1) -/ constructor <;> gcongr
      --> r : ℝ;  lo : xm i ≤ r;  up : i < nX → r ≤ xm (i + 1);  r0 : 0 ≤ r;  c : ¬i < nX
      --> ⊢ 0 ≤ r ^ e * Real.exp (-(tau s * r)) ∧ r ^ e * Real.exp (-(tau s * r)) ≤ ↑e.factorial / (tau s / 2) ^ e * Real.exp (-(tau s / 2 * xm i))
      refine ⟨by positivity, ?_⟩
      --> ⊢ r ^ e * Real.exp (-(tau s * r)) ≤ ↑e.factorial / (tau s / 2) ^ e * Real.exp (-(tau s / 2 * xm i))
      calc _ = e.factorial / (tau s / 2) ^ e * ((tau s / 2 * r) ^ e / e.factorial * Real.exp (-(tau s * r))) := by rw [mul_pow]; /-> ⊢ r ^ e * Real.exp (-(tau s * r)) = ↑e.factorial / (tau s / 2) ^ e * ((tau s / 2) ^ e * r ^ e / ↑e.factorial * Real.exp (-(tau s * r))) -/ field_simp
        _ ≤ e.factorial / (tau s / 2) ^ e * (Real.exp (tau s / 2 * r) * Real.exp (-(tau s * r))) := by gcongr; /-> ⊢ (tau s / 2 * r) ^ e / ↑e.factorial ≤ Real.exp (tau s / 2 * r) -/ exact Real.pow_div_factorial_le_exp _ (by positivity) _
        _ ≤ _ := by rw [← Real.exp_add]; gcongr _ * Real.exp ?_; /-> ⊢ tau s / 2 * r + -(tau s * r) ≤ -(tau s / 2 * xm i) -/ nlinarith
    have c : 0 ≤ (‖x.1‖ ^ 2) ^ e * ga (tau s) x.1 := by unfold ga; /-> ⊢ 0 ≤ (‖x.1‖ ^ 2) ^ e * Real.exp (-tau s * ‖x.1‖ ^ 2) -/ positivity
    generalize (‖x.1‖ ^ 2) ^ e * ga (tau s) x.1 = R at b c ⊢; generalize tp _ _ _ _ = T at a ⊢
    --> R : ℝ;  b : Rlo i s e ≤ R ∧ R ≤ Rhi i s e;  c : 0 ≤ R;  T : ℝ;  a : |T - zval k s e| ≤ zlip s e
    --> ⊢ |R * T - Rlo i s e * zval k s e| ≤ (Rhi i s e - Rlo i s e) * |zval k s e| + Rhi i s e * zlip s e
    rw [show R * T - Rlo i s e * zval k s e = (R - Rlo i s e) * zval k s e + R * (T - zval k s e) by ring]
    --> ⊢ |(R - Rlo i s e) * zval k s e + R * (T - zval k s e)| ≤ …
    refine (abs_add_le _ _).trans ?_
    --> ⊢ |(R - Rlo i s e) * zval k s e| + |R * (T - zval k s e)| ≤ …
    rw [abs_mul, abs_mul, abs_of_nonneg c, abs_of_nonneg (sub_nonneg.2 b.1)]; have := b.2; have := c.trans this; /-> this✝ : R ≤ Rhi i s e;  this : 0 ≤ Rhi i s e  ⊢ (R - Rlo i s e) * |zval k s e| + R * |T - zval k s e| ≤ … -/ gcongr
  obtain ⟨c1, c2⟩ := chk i hi k (by rify; /-> ⊢ ↑k < 2001 -/ linarith)
  --> c1 : k < 380 ∨ 0 ≤ umid i k - uerr i k - kap0
  --> c2 : 380 < k ∨ |umid i k - cU| + uerr i k ≤ 3.3 ∧ (0.5 - 4 * if i < nX then Real.exp (-6e-2 * xm (i + 1)) else 0) ≤ umid i k - uerr i k - kap0
  obtain ⟨n1, n2⟩ := abs_le.1 near
  --> n1 : -uerr i k ≤ Usm x - umid i k;  n2 : Usm x - umid i k ≤ uerr i k
  refine ⟨fun a => by linarith [c1.resolve_left (fun c => by have : k + 1 ≤ 380 := c; rify at this; linarith)], fun a => ?_⟩
  --> a : |x.2| ≤ 1.9  ⊢ |Usm x - cU| ≤ 3.3 ∧ 0.5 - 4 * ga 6e-2 x.1 ≤ Usm x - kap0
  obtain ⟨d1, d2⟩ := c2.resolve_left (by rify; /-> ⊢ ¬380 < ↑k -/ linarith)
  --> d1 : |umid i k - cU| + uerr i k ≤ 3.3
  --> d2 : (0.5 - 4 * if i < nX then Real.exp (-6e-2 * xm (i + 1)) else 0) ≤ umid i k - uerr i k - kap0
  refine ⟨by linarith [abs_sub_le (Usm x) (umid i k) cU], ?_⟩
  --> ⊢ 0.5 - 4 * ga 6e-2 x.1 ≤ Usm x - kap0
  have : (if i < nX then Real.exp (-0.06 * xm (i + 1)) else 0) ≤ ga 0.06 x.1 := by
    split_ifs with c; /-> c : i < nX  ⊢ Real.exp (-6e-2 * xm (i + 1)) ≤ ga 6e-2 x.1 -/ exacts [Real.exp_le_exp.2 (by linarith [up c]), (ga_pos _ _).le]
  linarith
theorem Ush_near (K : Kern.Facts) {x : XX} (h : |x.2| ≤ 1.9) : |Ush x - Ug x| ≤ 0.000001 :=
  (near_sum fun a ha => sk_near K le_rfl (fun s hs => (abs_of_pos (K.2.1 s hs).2.1).le) h ha).trans (by norm_num)
theorem gs_le {t d : ℝ} {x y : XX} (h : d ≤ (x.2 - y.2) ^ 2) : gs t x y ≤ Real.exp (-t ^ 2 * d) := by
  rw [gs_eq, neg_mul, neg_mul, dsq]; gcongr; /-> ⊢ d ≤ ‖x.1 - y.1‖ ^ 2 / 750 + (x.2 - y.2) ^ 2 -/ exact le_add_of_nonneg_of_le (by positivity) h
theorem Utot_le (K : Kern.Facts) (O : Ons.Facts) (x : XX) : Utot x ≤ -4 * ∑ a ∈ range 10, (cu0 + ∑ s ∈ range 59, cu s * gs (tt s) x (Xn a))
    - wB x x / 2 + ∑ i ∈ range (cnt 0), 2 * cF i * (fA 0 0 0 i x).re - muc := by
  have far {a} (ha : a ∈ range 10) {d : ℝ} (d0 : 0 ≤ d) (h : d + 1.26 ≤ |x.2|) : d ^ 2 ≤ (x.2 - (Xn a).2) ^ 2 := by
    rw [← sq_abs (_ - _)]; gcongr; /-> ⊢ d ≤ |x.2 - (Xn a).2| -/ linarith [zn_le ha, abs_sub_abs_le_abs_sub x.2 (Xn a).2, show |(Xn a).2| = |zn a| from rfl]
  have out (h : 1.9 ≤ |x.2|) : Ug x ≤ 0.000001 := by
    refine (sum_le_sum fun a ha => le_trans (sum_le_sum fun s hs => ?_) K.2.2.2.2.2.2.2.2.1).trans (by norm_num)
    --> a : ℕ;  ha : a ∈ range 10;  s : ℕ;  hs : s ∈ range 47
    --> ⊢ cu (12 + s) * gs (tt (12 + s)) x (Xn a) ≤ cu (12 + s) * serr (tt (12 + s))
    refine mul_le_mul_of_nonneg_left ((gs_le (far ha (d := 0.64) (by norm_num) (by linarith))).trans ?_) (K.2.1 s (mem_range.1 hs)).2.1.le
    --> ⊢ Real.exp (-tt (12 + s) ^ 2 * 0.64 ^ 2) ≤ serr (tt (12 + s))
    rw [serr, mul_pow, neg_mul]; /-> ⊢ Real.exp (-(tt (12 + s) ^ 2 * 0.64 ^ 2)) ≤ 17 * Real.exp (-(tt (12 + s) ^ 2 * 0.64 ^ 2)) -/ exact le_mul_of_one_le_left (by positivity) (by norm_num)
  have s := wB_self K x
  --> s : wB x x ≤ bx 10 x.2 * w0
  simp only [split59, sum_add_distrib, sum_const, card_range, nsmul_eq_mul, Nat.cast_ofNat]; rw [← Ug, Utot]
  --> ⊢ bx 1.9 x.2 * (-4 * Ush x + Usm x - kap0) ≤ -4 * (10 * cu0 + (∑ x_1 ∈ range 10, ∑ s ∈ range 12, cu s * gs (tt s) x (Xn x_1) + Ug x)) - wB x x / 2 + … - muc
  rcases bx_cases 10 x.2 with ⟨a, a'⟩ | ⟨a, a'⟩ <;> rw [a] at s
  --> s : wB x x ≤ 1 * w0;  a : bx 10 x.2 = 1;  a' : |x.2| ≤ 10
  · have n := (abs_le.1 (near_sum (s := range 10) fun b hb => wk_near K (cu_abs K) (x := x) (y := Xn b) ((abs_sub _ (zn b)).trans (by linarith [zn_le hb])))).1
    --> n : -∑ i ∈ range 10, 1e-9 ≤ ∑ i ∈ range 10, wk cu x (Xn i) - ∑ i ∈ range 10, ∑ s ∈ range 12, cu s * gs (tt s) x (Xn i)
    rw [sum_const, card_range, nsmul_eq_mul, Nat.cast_ofNat] at n
    --> n : -(10 * 1e-9) ≤ ∑ i ∈ range 10, wk cu x (Xn i) - ∑ i ∈ range 10, ∑ s ∈ range 12, cu s * gs (tt s) x (Xn i)
    have e := Usm_eq a; have k : kap0 = w0 / 2 + 40 * cu0 + muc + 0.00002 := rfl
    --> e : Usm x = -4 * ∑ a ∈ range 10, wk cu x (Xn a) + ∑ i ∈ range (cnt 0), 2 * cF i * (fA 0 0 0 i x).re
    rcases bx_cases 1.9 x.2 with ⟨b, b'⟩ | ⟨b, b'⟩ <;> rw [b]
    --> b : bx 1.9 x.2 = 1;  b' : |x.2| ≤ 1.9  ⊢ 1 * (-4 * Ush x + Usm x - kap0) ≤ …
    · linarith [(abs_le.1 (Ush_near K b')).1]
    --> b : bx 1.9 x.2 = 0;  b' : 1.9 ≤ |x.2|  ⊢ 0 * (-4 * Ush x + Usm x - kap0) ≤ …
    · linarith [out b', (Usm_bounds K O x a').1 b']
  --> s : wB x x ≤ 0 * w0;  a : bx 10 x.2 = 0;  a' : 10 ≤ |x.2|
  · rcases bx_cases 1.9 x.2 with ⟨b, b'⟩ | ⟨b, b'⟩
    --> b : bx 1.9 x.2 = 1;  b' : |x.2| ≤ 1.9
    · linarith
    --> b : bx 1.9 x.2 = 0;  b' : 1.9 ≤ |x.2|
    have n := sum_le_sum (s := range 10) fun c hc => sum_le_sum (s := range 12) fun s _ =>
      mul_le_mul (le_max_left (cu s) 0) (gs_le (t := tt s) (d := 76) (le_trans (by norm_num) (far hc (d := 8.74) (by norm_num) (by linarith)))) (gs_pos _ _ _).le (le_max_right _ _)
    --> n : ∑ i ∈ range 10, ∑ i_1 ∈ range 12, cu i_1 * gs (tt i_1) x (Xn i) ≤ ∑ i ∈ range 10, ∑ i ∈ range 12, max (cu i) 0 * Real.exp (-tt i ^ 2 * 76)
    rw [sum_const, card_range, nsmul_eq_mul, Nat.cast_ofNat] at n
    --> n : ∑ i ∈ range 10, ∑ i_1 ∈ range 12, cu i_1 * gs (tt i_1) x (Xn i) ≤ 10 * ∑ i ∈ range 12, max (cu i) 0 * Real.exp (-tt i ^ 2 * 76)
    simp only [b, fA, a, zero_mul, Complex.ofReal_zero, mul_zero, sum_const_zero, Complex.zero_re]
    --> ⊢ 0 ≤ … + 0 - muc
    linarith [out b', O.2.2.2.1]
end Be
end
end

-- Module Gen
section
set_option maxHeartbeats 300000
noncomputable section
namespace Be
open Finset
variable {α β : Type*}
theorem sum_inj {M : Type*} [AddCommMonoid M] {s : Finset α} {f : α → M} (t : Finset β) (e : β → α) (inj : ∀ a ∈ t, ∀ b ∈ t, e a = e b → a = b)
    (mem : ∀ r ∈ t, f (e r) ≠ 0 → e r ∈ s) (cov : ∀ x ∈ s, f x ≠ 0 → ∃ r ∈ t, e r = x) : ∑ x ∈ s, f x = ∑ r ∈ t, f (e r) :=
  (sum_bij_ne_zero (fun r _ _ => e r) mem (fun a ha _ b hb _ => inj a ha b hb)
    (fun x hx h => by obtain ⟨r, a, rfl⟩ := cov x hx h; exact ⟨r, a, h, rfl⟩) fun _ _ _ => rfl).symm
/-- A sum over every second number from `o`. -/
theorem sum_step {n : ℕ} {f : ℕ → ℝ} (o K : ℕ) (hK : o + 2 * K ≤ n + 1) (h : ∀ c < n, f c ≠ 0 → o ≤ c ∧ c < o + 2 * K ∧ c % 2 = o % 2) :
    ∑ c ∈ range n, f c = ∑ c ∈ range K, f (2 * c + o) :=
  sum_inj _ _ (by intros; omega) (by simp only [mem_range]; intros; omega) fun c hc h0 => by
    --> ⊢ ∃ r ∈ range K, 2 * r + o = c
    have := h c (mem_range.1 hc) h0; /-> this : o ≤ c ∧ c < o + 2 * K ∧ c % 2 = o % 2 -/ exact ⟨(c - o) / 2, mem_range.2 (by omega), by omega⟩
theorem sum_box {f : ℕ → ℝ} (M C : ℕ) (hM : M ≤ 44) (hC : C ≤ 46) (h : ∀ p < 2024, f p ≠ 0 → p / 46 < M ∧ p % 46 < C) :
    ∑ p ∈ range 2024, f p = ∑ m ∈ range M, ∑ c ∈ range C, f (46 * m + c) := by
  rw [← sum_product']
  --> ⊢ ∑ p ∈ range 2024, f p = ∑ x ∈ range M ×ˢ range C, f (46 * x.1 + x.2)
  refine sum_inj _ (fun x : ℕ × ℕ => 46 * x.1 + x.2) ?_ ?_ fun p hp h0 => ⟨(p / 46, p % 46), by simpa using h p (mem_range.1 hp) h0, Nat.div_add_mod _ _⟩ <;>
    simp only [mem_product, mem_range, Prod.ext_iff] <;> intros <;> omega
theorem sum_le_range {f : ℕ → ℝ} {n : ℕ} (m : ℕ) (hm : m ≤ n) (h : ∀ p < n, f p ≠ 0 → p < m) : ∑ p ∈ range n, f p = ∑ p ∈ range m, f p :=
  (sum_subset (range_mono hm) fun p a b => by_contra fun c => b (mem_range.2 (h p (mem_range.1 a) c))).symm
theorem of_ite {P : Prop} [Decidable P] {x : ℝ} (h : (if P then x else 0) ≠ 0) : P := by_contra fun c => h (if_neg c)
theorem of_ite' {P : Prop} [Decidable P] {x : ℝ} (h : (if P then x else 0) ≠ 0) : P ∧ x ≠ 0 := ite_ne_right_iff.1 h
alias of_sum := exists_ne_zero_of_sum_ne_zero
theorem ofl {a b : ℝ} (h : a * b ≠ 0) : a ≠ 0 := left_ne_zero_of_mul h
theorem ofr {a b : ℝ} (h : a * b ≠ 0) : b ≠ 0 := right_ne_zero_of_mul h

/-- A product of reflections. -/
theorem house (n S : ℕ) (w y : ℕ → ℕ → ℝ)
    (hy : ∀ j s, y j s = 2 * (w s j - ∑ t ∈ range s, y j t * ∑ a ∈ range n, w s a * w t a) / ∑ a ∈ range n, w s a * w s a) {i j : ℕ} (hi : i < n) (hj : j < n) :
    ∑ a ∈ range n, ((if i = a then 1 else 0) - ∑ s ∈ range S, y i s * w s a) * ((if j = a then 1 else 0) - ∑ s ∈ range S, y j s * w s a) = if i = j then 1 else 0 := by
  induction S with
  --> ⊢ ∑ a ∈ range n, ((if i = a then 1 else 0) - ∑ s ∈ range 0, y i s * w s a) * ((if j = a then 1 else 0) - ∑ s ∈ range 0, y j s * w s a) = if i = j then 1 else 0
  | zero => simp [hj]
  | succ S ih =>
    --> ih : ∑ a ∈ range n, ((if i = a then 1 else 0) - ∑ s ∈ range S, y i s * w s a) * ((if j = a then 1 else 0) - ∑ s ∈ range S, y j s * w s a) = if i = j then 1 else 0
    --> ⊢ ∑ a ∈ range n, ((if i = a then 1 else 0) - ∑ s ∈ range (S + 1), y i s * w s a) * ((if j = a then 1 else 0) - ∑ s ∈ range (S + 1), y j s * w s a) = if i = j then 1 else 0
    have k {j} (hj : j < n) : y j S = 2 * (∑ a ∈ range n, w S a * ((if j = a then 1 else 0) - ∑ s ∈ range S, y j s * w s a)) / ∑ a ∈ range n, w S a * w S a := by
      rw [hy j S]; congr 2; simp only [mul_sub, sum_sub_distrib, mul_sum]; congr 1
      --> ⊢ w S j = ∑ x ∈ range n, w S x * if j = x then 1 else 0
      · simp [hj]
      --> ⊢ ∑ x ∈ range S, ∑ i ∈ range n, y j x * (w S i * w x i) = ∑ x ∈ range n, ∑ i ∈ range S, w S x * (y j i * w i x)
      · rw [sum_comm]; insum; /-> x✝² : x✝³ ∈ range n;  x✝ : x✝¹ ∈ range S  ⊢ y j x✝¹ * (w S x✝³ * w x✝¹ x✝³) = w S x✝³ * (y j x✝¹ * w x✝¹ x✝³) -/ ring
    have gen (u v : ℕ → ℝ) (p q : ℝ) : ∑ a ∈ range n, (u a - p * w S a) * (v a - q * w S a) =
        ∑ a ∈ range n, u a * v a - p * ∑ a ∈ range n, w S a * v a - q * ∑ a ∈ range n, w S a * u a + p * q * ∑ a ∈ range n, w S a * w S a := by
      simp only [mul_sum, ← sum_sub_distrib, ← sum_add_distrib]; insum; /-> x✝ : x✝¹ ∈ range n  ⊢ (u x✝¹ - p * w S x✝¹) * (v x✝¹ - q * w S x✝¹) = u x✝¹ * v x✝¹ - p * (w S x✝¹ * v x✝¹) - q * (w S x✝¹ * u x✝¹) + p * q * (w S x✝¹ * w S x✝¹) -/ ring
    simp only [sum_range_succ, ← sub_sub]; rw [gen, ih, k hi, k hj]
    generalize ∑ a ∈ range n, w S a * w S a = G
    --> G : ℝ  ⊢ (long)
    by_cases h : G = 0
    --> h : G = 0  ⊢ (long)
    · simp [h]
    --> h : ¬G = 0  ⊢ (long)
    · field_simp; ring
theorem ortho_cols (n : ℕ) (H : ℕ → ℕ → ℝ) (h : ∀ i < n, ∀ j < n, ∑ a ∈ range n, H i a * H j a = if i = j then 1 else 0) {a b : ℕ} (ha : a < n) (hb : b < n) :
    ∑ i ∈ range n, H i a * H i b = if a = b then 1 else 0 := by
  let A : Matrix (Fin n) (Fin n) ℝ := .of fun i j => H i j
  have : A * A.transpose = 1 := by
    ext i j; simpa [A, Matrix.mul_apply, Matrix.one_apply, sum_range, Fin.ext_iff] using h i i.2 j j.2
  have e : A.transpose * A = 1 := mul_eq_one_comm.1 this
  simpa [A, Matrix.mul_apply, Matrix.one_apply, sum_range] using Matrix.ext_iff.2 e ⟨a, ha⟩ ⟨b, hb⟩
theorem conv_sel {s n A B c} (h : conv s n A B c ≠ 0) : ∃ a b, A a ≠ 0 ∧ B b ≠ 0 ∧ c ≤ a + b ∧ c % 2 = (a + b) % 2 := by
  obtain ⟨a, -, h⟩ := of_sum h
  --> a : ℕ
  --> h : A a * (((B (a + c) + if 0 < c ∧ c ≤ a then B (a - c) else 0) + s * if a ≤ c then B (c - a) else 0) / 2) ≠ 0
  by_contra! z
  --> z : ∀ (a b : ℕ), A a ≠ 0 → B b ≠ 0 → c ≤ a + b → c % 2 ≠ (a + b) % 2  ⊢ False
  have k (b) (x : c ≤ a + b) (y : c % 2 = (a + b) % 2) : B b = 0 := by_contra fun e => z a b (ofl h) e x y
  apply ofr h
  --> ⊢ ((B (a + c) + if 0 < c ∧ c ≤ a then B (a - c) else 0) + s * if a ≤ c then B (c - a) else 0) / 2 = 0
  rw [k _ (by omega) (by omega), ite_eq_right_iff.2 fun _ => k _ (by omega) (by omega), ite_eq_right_iff.2 fun _ => k _ (by omega) (by omega)]; /-> ⊢ (0 + 0 + s * 0) / 2 = 0 -/ simp
theorem conv_par (s : ℝ) {n n' p q : ℕ} (K : ℕ) (A B M : ℕ → ℝ) (hA : ∀ a, A a ≠ 0 → a % 2 = p % 2) (hB : ∀ b, B b ≠ 0 → b < n' ∧ b % 2 = q % 2) (hK : n + n' ≤ 2 * K) :
    ∑ a ∈ range n, ∑ b ∈ range n', A a * B b * pm s a b M = ∑ c ∈ range K, conv s n A B (2 * c + (q + p) % 2) * M (2 * c + (q + p) % 2) := by
  rw [conv_pm s A B M (fun b h => by_contra fun c => by have := hB b c; omega) hK]
  --> ⊢ ∑ c ∈ range (2 * K), conv s n A B c * M c = …
  refine sum_step _ _ (by omega) fun c hc h => ?_
  --> c : ℕ;  hc : c < 2 * K;  h : conv s n A B c * M c ≠ 0
  --> ⊢ (q + p) % 2 ≤ c ∧ c < (q + p) % 2 + 2 * K ∧ c % 2 = (q + p) % 2 % 2
  obtain ⟨a, b, x, y, z⟩ := conv_sel (ofl h)
  --> a b : ℕ;  x : A a ≠ 0;  y : B b ≠ 0;  z : c ≤ a + b ∧ c % 2 = (a + b) % 2
  have := hA a x; have := hB b y; /-> this✝ : a % 2 = p % 2;  this : b < n' ∧ b % 2 = q % 2 -/ omega
theorem pm_comm (s a b M) : pm s a b M = pm s b a M := by rw [pm, pm, Nat.dist_comm, add_comm a]

variable {ι X : Type*} [MeasureSpace X] {e : ι → X → ℂ}
theorem RMat.swap [SigmaFinite (volume : Measure X)] {v m} (H : RMat (pe e e) v m) (h : ∀ x : X × X, v x.swap = v x) (I K : ι × ι) : m I.swap K.swap = m I K := by
  apply Complex.ofReal_injective; rw [← H.eq, ← H.eq]; refine (integral_prod_swap _).symm.trans ?_
  --> ⊢ ∫ (z : X × X), (starRingEnd ℂ) (pe e e I.swap z.swap) * (fun x => ↑(v x) * pe e e K.swap x) z.swap ∂volume.prod volume = ip (pe e e I) fun x => ↑(v x) * pe e e K x
  congr; ext x; simp only [pe, h, Prod.fst_swap, Prod.snd_swap, map_mul]; /-> x : X × X  ⊢ (starRingEnd ℂ) (e I.2 x.2) * (starRingEnd ℂ) (e I.1 x.1) * (↑(v x) * (e K.2 x.2 * e K.1 x.1)) = (starRingEnd ℂ) (e I.1 x.1) * (starRingEnd ℂ) (e I.2 x.2) * (↑(v x) * (e K.1 x.1 * e K.2 x.2)) -/ ring
theorem ON.multi [DecidableEq ι] (he : ON e) (A : Finset α) {g : α → X → ℝ} {m : α → ι → ι → ℝ} {m2 : α → α → ι → ι → ℝ} (H : ∀ a ∈ A, RMat e (g a) (m a))
    (H2 : ∀ a ∈ A, ∀ b ∈ A, RMat e (fun x => g a x * g b x) (m2 a b)) (j : α → ι) (c : α → ℝ) (t : Finset ι) :
    ∑ i ∈ t, (∑ a ∈ A, c a * m a i (j a)) ^ 2 ≤ bil A (fun a b => m2 a b (j a) (j b)) c c := by
  have l (a : A) := (H a a.2).bdd.l2 (he.l2 (j a))
  --> l : ∀ (a : ↥A), L2 fun x => ↑(g (↑a) x) * e (j ↑a) x
  have := he.bessel (l2_lin (s := univ) (c := fun a : A => c a) l) t
  --> this : ∑ i ∈ t, ‖ip (e i) (lin univ (fun a => ↑(c ↑a)) fun i x => ↑(g (↑i) x) * e (j ↑i) x)‖ ^ 2 ≤ nsq (lin univ (fun a => ↑(c ↑a)) fun i x => ↑(g (↑i) x) * e (j ↑i) x)
  rw [nsq_lin (m := fun a b : A => m2 a b (j a) (j b)) l fun a b => by rw [← (H2 a a.2 b b.2).eq, ip, ip]; congr; ext x; simp; ring] at this
  --> this : … ≤ bil univ (fun a b => m2 (↑a) (↑b) (j ↑a) (j ↑b)) (fun a => c ↑a) fun a => c ↑a
  simp only [ip_lin (he.l2 _) l, fun a : A => (H a a.2).eq, ← Complex.ofReal_mul, ← Complex.ofReal_sum, Complex.norm_real, Real.norm_eq_abs, sq_abs] at this
  --> this : ∑ x ∈ t, (∑ i, c ↑i * m (↑i) x (j ↑i)) ^ 2 ≤ …
  simpa only [bil, ← sum_coe_sort A] using this
end Be
end
end

-- Module Link
section
noncomputable section
namespace Be
open Finset ComplexConjugate Filter Topology CAR Function
variable {ι X Ω : Type} [MeasureSpace X] [SigmaFinite (volume : Measure X)] [DecidableEq ι] [Fintype Ω] {n : ℕ} {e : ι → X → ℂ}

def slot (m : ι → ι → ℝ) (i : Fin n) (p q : Fin n → ι) : ℝ := if q = update p i (q i) then m (p i) (q i) else 0
def tens1 (e u : ι → X → ℂ) (i : Fin n) (p : Fin n → ι) (x : Fin n → X) : ℂ := u (p i) (x i) * ∏ k ∈ univ.erase i, e (p k) (x k)
theorem tens1_self (i : Fin n) : tens1 e e i = tens e := by
  ext p x; /-> p : Fin n → ι;  x : Fin n → X  ⊢ tens1 e e i p x = tens e p x -/ exact mul_prod_erase univ (fun k => e (p k) (x k)) (mem_univ i)
theorem tens1_eq (u : ι → X → ℂ) (i : Fin n) (p) : tens1 e u i p = fun x => ∏ k, (if k = i then u else e) (p k) (x k) := by
  ext x; rw [← mul_prod_erase univ _ (mem_univ i), if_pos rfl, tens1]; congr 1
  --> x : Fin n → X
  --> ⊢ ∏ k ∈ univ.erase i, e (p k) (x k) = ∏ x_1 ∈ univ.erase i, (if x_1 = i then u else e) (p x_1) (x x_1)
  exact prod_congr rfl fun k hk => by rw [if_neg (ne_of_mem_erase hk)]
theorem l2_tens1 (he : ON e) {u : ι → X → ℂ} (hu : ∀ j, L2 (u j)) (i : Fin n) (p) : L2 (tens1 e u i p) := by
  rw [tens1_eq]; /-> ⊢ L2 fun x => ∏ k, (if k = i then u else e) (p k) (x k) -/ exact l2_pi fun k => by split_ifs; /-> k : Fin n;  h✝ : k = i  ⊢ L2 (u (p k)) -/ exacts [hu _, he.l2 _]
theorem ip_tens1 (he : ON e) {u w : ι → X → ℂ} {m : ι → ι → ℝ} (h : ∀ j k, ip (u j) (w k) = m j k) (i : Fin n) (p q) :
    ip (tens1 e u i p) (tens1 e w i q) = slot m i p q := by
  rw [tens1_eq, tens1_eq, ip_pi, ← mul_prod_erase univ _ (mem_univ i), if_pos rfl, if_pos rfl, h,
    prod_congr rfl fun k hk => by rw [if_neg (ne_of_mem_erase hk), if_neg (ne_of_mem_erase hk), he.on]]
  --> ⊢ (↑(m (p i) (q i)) * ∏ k ∈ univ.erase i, if p k = q k then 1 else 0) = ↑(slot m i p q)
  simp [prod_boole, slot, eq_update_iff, apply_ite Complex.ofReal, eq_comm (a := p _)]
theorem HasMat.at {g m} (H : HasMat e g m) (he : ON e) (i : Fin n) : HasMat (tens e) (fun x => g (x i)) (slot m i) :=
  ⟨he.pi.l2, H.bdd.comp (measurable_pi_apply i), fun p q => by
    --> ⊢ (ip (tens e p) fun x => g (x i) * tens e q x) = ↑(slot m i p q)
    rw [← ip_tens1 he H.eq, ← tens1_self i]; congr; ext x; /-> x : Fin n → X  ⊢ g (x i) * tens1 e e i q x = tens1 e (fun k x => g x * e k x) i q x -/ simp [tens1, mul_assoc]⟩
theorem int_swap {E : Type} [NormedAddCommGroup E] [NormedSpace ℝ E] (G : (Fin n → X) → E) (i j : Fin n) :
    ∫ x : Fin n → X, G (x ∘ Equiv.swap i j) = ∫ x, G x := by
  rw [← (volume_measurePreserving_piCongrLeft (fun _ : Fin n => X) (Equiv.swap i j)).symm.integral_comp' G]; /-> ⊢ … = ∫ (x : Fin n → X), G ((MeasurableEquiv.piCongrLeft (fun x => X) (Equiv.swap i j)).symm x) -/ rfl
theorem tens_swap (p : Fin n → ι) (x : Fin n → X) (i j) : tens e (p ∘ Equiv.swap i j) (x ∘ Equiv.swap i j) = tens e p x :=
  Equiv.prod_comp (Equiv.swap i j) fun k => e (p k) (x k)
theorem anti_coeff {ψ : (Fin n → X) → ℂ} (h : Anti ψ) : Anti fun p => ip (tens e p) ψ := fun i j ne p => by
  --> ⊢ (fun p => ip (tens e p) ψ) (p ∘ ⇑(Equiv.swap i j)) = -(fun p => ip (tens e p) ψ) p
  simp only [ip]; rw [← int_swap _ i j, ← integral_neg]; /-> ⊢ ∫ (x : Fin n → X), (starRingEnd ℂ) (tens e (p ∘ ⇑(Equiv.swap i j)) (x ∘ ⇑(Equiv.swap i j))) * ψ (x ∘ ⇑(Equiv.swap i j)) = ∫ (a : Fin n → X), -((starRingEnd ℂ) (tens e p a) * ψ a) -/ simp only [tens_swap, h i j ne, mul_neg]
theorem pair_slots {ψ : (Fin (n + 2) → X) → ℂ} (h : Anti ψ) (v : X × X → ℝ) {i j} (ne : i ≠ j) :
    ∫ x, v (x i, x j) * ‖ψ x‖ ^ 2 = ∫ x, v (x 0, x 1) * ‖ψ x‖ ^ 2 := by
  have s (i j x) : ‖ψ (x ∘ Equiv.swap i j)‖ = ‖ψ x‖ := by
    by_cases e : i = j
    --> e : i = j
    · simp [e]
    --> e : ¬i = j
    · rw [h i j e, norm_neg]
  rw [← int_swap _ i 0]; simp only [s]; rw [← int_swap _ (Equiv.swap i 0 j) 1]
  --> ⊢ ∫ (x : Fin (n + 2) → X), v (((x ∘ ⇑(Equiv.swap ((Equiv.swap i 0) j) 1)) ∘ ⇑(Equiv.swap i 0)) i, ((x ∘ ⇑(Equiv.swap ((Equiv.swap i 0) j) 1)) ∘ ⇑(Equiv.swap i 0)) j) * ‖ψ (x ∘ ⇑(Equiv.swap ((Equiv.swap i 0) j) 1))‖ ^ 2 = …
  have : Equiv.swap (Equiv.swap i 0 j) 1 (0 : Fin (n + 2)) = 0 :=
    Equiv.swap_apply_of_ne_of_ne (fun e => ne ((Equiv.swap i 0).injective (by rw [← e]; simp))) (by simp)
  simp only [s, comp_apply, Equiv.swap_apply_left, this]
theorem RMat.first {v m} (H : RMat (pe e e) v m) (he : ON e) : RMat (tens (n := n + 2) e) (fun x => v (x 0, x 1))
    fun p q => if Fin.tail (Fin.tail p) = Fin.tail (Fin.tail q) then m (p 0, p 1) (q 0, q 1) else 0 := by
  refine ⟨he.pi.l2, H.bdd.comp (by fun_prop), fun p q => ?_⟩
  --> p q : Fin (n + 2) → ι
  --> ⊢ (ip (tens e p) fun x => ↑((fun x => v (x 0, x 1)) x) * tens e q x) = ↑(if … then m (p 0, p 1) (q 0, q 1) else 0)
  have k (A : X × X → ℂ) (B : (Fin n → X) → ℂ) : ∫ x : Fin (n + 2) → X, A (x 0, x 1) * B (Fin.tail (Fin.tail x)) = (∫ x, A x) * ∫ x, B x := by
    have mp : MeasurePreserving ((MeasurableEquiv.refl X).prodCongr (MeasurableEquiv.piFinSuccAbove (fun _ : Fin (n + 1) => X) 0)) :=
      (MeasurePreserving.id volume).prod (volume_preserving_piFinSuccAbove (fun _ : Fin (n + 1) => X) 0)
    --> mp : MeasurePreserving (⇑((MeasurableEquiv.refl X).prodCongr (MeasurableEquiv.piFinSuccAbove (fun x => X) 0))) volume volume
    rw [← integral_prod_mul]
    --> ⊢ … = ∫ (z : (X × X) × (Fin n → X)), A z.1 * B z.2 ∂volume.prod volume
    exact (((volume_preserving_piFinSuccAbove (fun _ : Fin (n + 2) => X) 0).trans mp).trans volume_preserving_prodAssoc.symm).integral_comp' fun z => A z.1 * B z.2
  trans m (p 0, p 1) (q 0, q 1) * ip (tens e (Fin.tail (Fin.tail p))) (tens e (Fin.tail (Fin.tail q)))
  --> ⊢ … = ↑(m (p 0, p 1) (q 0, q 1)) * ip (tens e (Fin.tail (Fin.tail p))) (tens e (Fin.tail (Fin.tail q)))
  · rw [← H.eq]; unfold ip; rw [← k]; congr; ext x; simp [tens, pe, Fin.prod_univ_succ, Fin.tail]; /-> x : Fin (n + 2) → X  ⊢ (long) -/ ring
  --> ⊢ ↑(m (p 0, p 1) (q 0, q 1)) * ip (tens e (Fin.tail (Fin.tail p))) (tens e (Fin.tail (Fin.tail q))) = …
  · simp [he.pi.on, apply_ite Complex.ofReal]

section
variable [Fintype ι] {F : CAR ι Ω} {o : Ω} {u w : Ω → ℝ}
theorem slot_sum (m : ι → ι → ℝ) (i : Fin n) (p) (C : (Fin n → ι) → ℝ) : ∑ q, slot m i p q * C q = ∑ j, m (p i) j * C (update p i j) := by
  refine (Fintype.sum_of_injective (update p i) (update_injective p i) _ _ (fun q hq => ?_) fun j => by simp [slot]).symm
  --> q : Fin n → ι;  hq : q ∉ Set.range (update p i)  ⊢ slot m i p q * C q = 0
  rw [slot, if_neg fun h => hq ⟨_, h.symm⟩, zero_mul]
theorem slots_T (V : F.Vac o) (m : ι → ι → ℝ) (p : Fin n → ι) (u) : ∑ q, (∑ i, slot m i p q) * F.T o n q u = F.T o n p (F.dG m u) := by
  simp only [sum_mul]; rw [sum_comm, ← T_dG m V]; /-> ⊢ ∑ y, ∑ x, slot m y p x * (F.T o n x) u = ∑ i, ∑ j, m (p i) j * (F.T o n (update p i j)) u -/ simp only [slot_sum]
theorem bil_slots (V : F.Vac o) (h : F.Num n u) (m : ι → ι → ℝ) :
    bil univ (fun p q => ∑ i, slot m i p q) (F.T o n · u) (F.T o n · u) = n.factorial * F.G1 u m := by
  simp only [bil_eq, slots_T V, T_dot V h, dot_dG, G1]
def coef (F : CAR ι Ω) (o : Ω) (n : ℕ) (u w : Ω → ℝ) (p : Fin n → ι) : ℂ := ⟨F.T o n p u, F.T o n p w⟩
def wave (e : ι → X → ℂ) (F : CAR ι Ω) (o : Ω) (n : ℕ) (u w : Ω → ℝ) : (Fin n → X) → ℂ := lin univ (coef F o n u w) (tens e)
theorem anti_wave : Anti (wave e F o n u w) := fun i j ne x => by
  --> ⊢ wave e F o n u w (x ∘ ⇑(Equiv.swap i j)) = -wave e F o n u w x
  have inv : Involutive fun p : Fin n → ι => p ∘ Equiv.swap i j := fun p => by ext; /-> p : Fin n → ι  ⊢ (fun p => p ∘ ⇑(Equiv.swap i j)) ((fun p => p ∘ ⇑(Equiv.swap i j)) p) x✝ = p x✝ -/ simp
  simp only [wave, lin, ← sum_neg_distrib]
  --> ⊢ ∑ i_1, coef F o n u w i_1 * tens e i_1 (x ∘ ⇑(Equiv.swap i j)) = ∑ x_1, -(coef F o n u w x_1 * tens e x_1 x)
  refine (Fintype.sum_bijective _ inv.bijective _ _ fun p => ?_).symm
  --> p : Fin n → ι
  --> ⊢ -(coef F o n u w p * tens e p x) = coef F o n u w (p ∘ ⇑(Equiv.swap i j)) * tens e (p ∘ ⇑(Equiv.swap i j)) (x ∘ ⇑(Equiv.swap i j))
  rw [tens_swap, ← neg_mul]; congr 1
  --> ⊢ -coef F o n u w p = coef F o n u w (p ∘ ⇑(Equiv.swap i j))
  exact Complex.ext (T_anti u i j ne p).symm (T_anti w i j ne p).symm
theorem mean_const (he : ON e) (V : F.Vac o) (hu : F.Num n u) (hw : F.Num n w) (c : ℝ) :
    ∫ x, c * ‖wave e F o n u w x‖ ^ 2 = n.factorial * (c * (u ⬝ᵥ u + w ⬝ᵥ w)) := by
  rw [wave, (he.pi.const c).mean]; simp only [bil_diag, coef, ← mul_sum, T_dot V hu, T_dot V hw]; /-> ⊢ c * (↑n.factorial * u ⬝ᵥ u) + c * (↑n.factorial * w ⬝ᵥ w) = ↑n.factorial * (c * (u ⬝ᵥ u + w ⬝ᵥ w)) -/ ring
theorem mean_one (he : ON e) (V : F.Vac o) (hu : F.Num n u) (hw : F.Num n w) {U m} (H : RMat e U m) :
    ∫ x, (∑ i, U (x i)) * ‖wave e F o n u w x‖ ^ 2 = n.factorial * (F.G1 u m + F.G1 w m) := by
  rw [wave, (RMat.sum (g := fun i x => U (x i)) he.pi.l2 univ fun i _ => HasMat.at H he i).mean]; simp only [coef, bil_slots V hu, bil_slots V hw]; /-> ⊢ ↑n.factorial * F.G1 u m + ↑n.factorial * F.G1 w m = ↑n.factorial * (F.G1 u m + F.G1 w m) -/ ring
theorem mean_two (he : ON e) (V : F.Vac o) (hu : F.Num (n + 2 : ℕ) u) (hw : F.Num (n + 2 : ℕ) w) {v m} (H : RMat (pe e e) v m) :
    ∫ x, (∑ i, ∑ j ∈ Iio i, v (x i, x j)) * ‖wave e F o (n + 2) u w x‖ ^ 2 = (n + 2).factorial * (F.G2 u m / 2 + F.G2 w m / 2) := by
  have I (i j : Fin (n + 2)) : Integrable fun x => v (x i, x j) * ‖wave e F o (n + 2) u w x‖ ^ 2 :=
    (H.bdd.real.comp (by fun_prop)).int_sq (l2_lin he.pi.l2)
  have k (u) (hu : F.Num (n + 2 : ℕ) u) : bil univ (fun p q : Fin (n + 2) → ι => if Fin.tail (Fin.tail p) = Fin.tail (Fin.tail q) then m (p 0, p 1) (q 0, q 1) else 0)
      (F.T o _ · u) (F.T o _ · u) = n.factorial * F.G2 u m := by
    have h : F.Num (n + 1 + 1) u := by convert hu using 1; push_cast; /-> ⊢ ↑n + 1 + 1 = ↑n + 2 -/ ring
    simp only [G2, xx, mul_sum, mul_left_comm (n.factorial : ℝ), ← T_dot V ((h.a _).a _), Fintype.sum_prod_type, bil, sum_fcons, T_cons,
      Fin.tail_cons, Fin.cons_zero, Fin.cons_one, mul_ite, ite_mul, mul_zero, zero_mul, sum_ite_eq, mem_univ, if_true]
    --> ⊢ ∑ x, ∑ x_1, ∑ x_2, ∑ x_3, ∑ x_4, (F.T o n x_2) ((F.a x_1) ((F.a x) u)) * m (x, x_1) (x_3, x_4) * (F.T o n x_2) ((F.a x_4) ((F.a x_3) u)) = ∑ x, ∑ x_1, ∑ x_2, ∑ x_3, ∑ i, m (x, x_1) (x_2, x_3) * ((F.T o n i) ((F.a x_1) ((F.a x) u)) * (F.T o n i) ((F.a x_3) ((F.a x_2) u)))
    refine sum_congr rfl fun _ _ => sum_congr rfl fun _ _ => ?_
    --> x✝³ : ι;  x✝² : x✝³ ∈ univ;  x✝¹ : ι;  x✝ : x✝¹ ∈ univ
    --> ⊢ ∑ x, ∑ x_1, ∑ x_2, (F.T o n x) ((F.a x✝¹) ((F.a x✝³) u)) * m (x✝³, x✝¹) (x_1, x_2) * (F.T o n x) ((F.a x_2) ((F.a x_1) u)) = ∑ x, ∑ x_1, ∑ i, m (x✝³, x✝¹) (x, x_1) * ((F.T o n i) ((F.a x✝¹) ((F.a x✝³) u)) * (F.T o n i) ((F.a x_1) ((F.a x) u)))
    conv_rhs => rw [sum_comm3]
    --> ⊢ … = ∑ k, ∑ i, ∑ j, m (x✝³, x✝¹) (i, j) * ((F.T o n k) ((F.a x✝¹) ((F.a x✝³) u)) * (F.T o n k) ((F.a j) ((F.a i) u)))
    insum; /-> x✝⁸ : x✝⁹ ∈ univ;  x✝⁶ : x✝⁷ ∈ univ;  x✝⁵ : Fin n → ι;  x✝⁴ : x✝⁵ ∈ univ  ⊢ (F.T o n x✝⁵) ((F.a x✝⁷) ((F.a x✝⁹) u)) * m (x✝⁹, x✝⁷) (x✝³, x✝¹) * (F.T o n x✝⁵) ((F.a x✝¹) ((F.a x✝³) u)) = m (x✝⁹, x✝⁷) (x✝³, x✝¹) * ((F.T o n x✝⁵) ((F.a x✝⁷) ((F.a x✝⁹) u)) * (F.T o n x✝⁵) ((F.a x✝¹) ((F.a x✝³) u))) -/ ring
  --> k : ∀ (u : Ω → ℝ), F.Num (↑(n + 2)) u → (bil univ (fun p q => if Fin.tail (Fin.tail p) = Fin.tail (Fin.tail q) then m (p 0, p 1) (q 0, q 1) else 0) (fun x => (F.T o (n + 2) x) u) fun x => (F.T o (n + 2) x) u) = ↑n.factorial * F.G2 u m
  simp only [sum_mul]
  --> ⊢ ∫ (x : Fin (n + 2) → X), ∑ x_1, ∑ i < x_1, v (x x_1, x i) * ‖wave e F o (n + 2) u w x‖ ^ 2 = …
  rw [integral_finsetSum _ fun i _ => integrable_finsetSum _ fun j _ => I i j,
    sum_congr rfl fun i _ => (integral_finsetSum _ fun j _ => I i j).trans (sum_congr rfl fun j hj => pair_slots anti_wave v (mem_Iio.1 hj).ne')]
  --> ⊢ ∑ i, ∑ j < i, ∫ (x : Fin (n + 2) → X), v (x 0, x 1) * ‖wave e F o (n + 2) u w x‖ ^ 2 = …
  have c : ∑ i : Fin (n + 2), (i : ℝ) = (n + 2) * (n + 1) / 2 := by
    rw [← sum_range fun i => (i : ℝ), eq_div_iff two_ne_zero]; /-> ⊢ (∑ i ∈ range (n + 2), ↑i) * 2 = (↑n + 2) * (↑n + 1) -/ simpa using congrArg (Nat.cast (R := ℝ)) (sum_range_id_mul_two (n + 2))
  simp only [sum_const, Fin.card_Iio, nsmul_eq_mul, ← sum_mul, c]
  --> ⊢ (↑n + 2) * (↑n + 1) / 2 * … = …
  rw [wave, (H.first he).mean]; simp only [coef, k u hu, k w hw, Nat.factorial_succ]; push_cast; /-> ⊢ (↑n + 2) * (↑n + 1) / 2 * (↑n.factorial * F.G2 u m + ↑n.factorial * F.G2 w m) = (↑n + 1 + 1) * ((↑n + 1) * ↑n.factorial) * (F.G2 u m / 2 + F.G2 w m / 2) -/ ring
theorem mean_sq (he : ON e) (V : F.Vac o) (hu : F.Num n u) (hw : F.Num n w) {f m} (H : HasMat e f m) :
    n.factorial * (F.dG m u ⬝ᵥ F.dG m u + F.dG m w ⬝ᵥ F.dG m w) ≤ ∫ x, ‖∑ i, f (x i)‖ ^ 2 * ‖wave e F o n u w x‖ ^ 2 := by
  refine le_of_eq_of_le ?_ (he.pi.closure (HasMat.sum he.pi.l2 univ fun i _ => H.at he i) univ univ _)
  --> ⊢ … = ∑ i, ((∑ j, (∑ k, slot m k i j) * (coef F o n u w j).re) ^ 2 + (∑ j, (∑ k, slot m k i j) * (coef F o n u w j).im) ^ 2)
  simp only [coef, slots_T V, sq, sum_add_distrib, T_dot V (hu.dG m), T_dot V (hw.dG m), mul_add]
end

def pots {σ : Type} (c : ℝ) (U : X → ℝ) (v : X × X → ℝ) (A : Finset σ) (f : σ → X → ℂ) (x : Fin n → X) : ℝ :=
  c + ∑ i, U (x i) + ∑ i, ∑ j ∈ Iio i, v (x i, x j) + ∑ a ∈ A, 1 / 2 * ‖∑ i, f a (x i)‖ ^ 2
variable {σ : Type} {U : X → ℝ} {v : X × X → ℝ} {A : Finset σ} {f : σ → X → ℂ} {c : ℝ}
theorem bdd_pots (hU : Bdd U) (hv : Bdd v) (hf : ∀ a ∈ A, Bdd (f a)) : Bdd (pots (n := n) c U v A f) ∧ ∀ ψ : (Fin n → X) → ℂ, L2 ψ →
    ∫ x, pots c U v A f x * ‖ψ x‖ ^ 2 = (∫ x, c * ‖ψ x‖ ^ 2) + (∫ x, (∑ i, U (x i)) * ‖ψ x‖ ^ 2) + (∫ x, (∑ i, ∑ j ∈ Iio i, v (x i, x j)) * ‖ψ x‖ ^ 2) +
      ∑ a ∈ A, 1 / 2 * ∫ x, ‖∑ i, f a (x i)‖ ^ 2 * ‖ψ x‖ ^ 2 := by
  have b0 : Bdd fun x : Fin n → X => c := .const _
  have b1 : Bdd fun x : Fin n → X => ∑ i, U (x i) := .sum _ fun i _ => hU.comp (by fun_prop)
  have b2 : Bdd fun x : Fin n → X => ∑ i, ∑ j ∈ Iio i, v (x i, x j) := .sum _ fun i _ => .sum _ fun j _ => hv.comp (by fun_prop)
  have b3 (a) (ha : a ∈ A) : Bdd fun x : Fin n → X => 1 / 2 * ‖∑ i, f a (x i)‖ ^ 2 :=
    (Bdd.const _).mul (Bdd.sum _ fun i _ => (hf a ha).comp (measurable_pi_apply i)).norm.sq
  refine ⟨((b0.add b1).add b2).add (.sum _ b3), fun ψ l => ?_⟩
  --> ψ : (Fin n → X) → ℂ;  l : L2 ψ
  have ad {V W : (Fin n → X) → ℝ} (a : Bdd V) (b : Bdd W) : ∫ x, (V x + W x) * ‖ψ x‖ ^ 2 = (∫ x, V x * ‖ψ x‖ ^ 2) + ∫ x, W x * ‖ψ x‖ ^ 2 := by
    simp only [add_mul]; /-> ⊢ ∫ (x : Fin n → X), V x * ‖ψ x‖ ^ 2 + W x * ‖ψ x‖ ^ 2 = … -/ exact integral_add (a.int_sq l) (b.int_sq l)
  unfold pots; rw [ad ((b0.add b1).add b2) (.sum _ b3), ad (b0.add b1) b2, ad b0 b1]; congr 1
  --> ⊢ ∫ (x : Fin n → X), (∑ i ∈ A, 1 / 2 * ‖∑ i_1, f i (x i_1)‖ ^ 2) * ‖ψ x‖ ^ 2 = …
  simp only [sum_mul]; rw [integral_finsetSum _ fun a ha => (b3 a ha).int_sq l]; /-> ⊢ ∑ i ∈ A, ∫ (a : Fin n → X), 1 / 2 * ‖∑ i_1, f i (a i_1)‖ ^ 2 * ‖ψ a‖ ^ 2 = … -/ simp only [mul_assoc, integral_const_mul]

/-- A bound on every finite set of orbitals holds in the continuum. -/
theorem reduce [Countable ι] (he : ON e) (ce : Comp e) {mU mV} {mf : σ → ι → ι → ℝ} (HU : RMat e U mU) (HV : RMat (pe e e) v mV)
    (Hf : ∀ a ∈ A, HasMat e (f a) (mf a)) (l : ι → ℝ)
    (alg : ∀ s0 : Finset ι, ∃ s, s0 ⊆ s ∧ ∀ (F : CAR s (Finset s)) u, F.Num (n + 2 : ℕ) u →
      0 ≤ c * (u ⬝ᵥ u) + F.G1 u (fun i j => if i = j then l i else 0) + F.G1 u (fun i j => mU i j) + F.G2 u (fun P Q => mV (P.1, P.2) (Q.1, Q.2)) / 2 +
        ∑ a ∈ A, 1 / 2 * (F.dG (fun i j => mf a i j) u ⬝ᵥ F.dG (fun i j => mf a i j) u))
    {ψ : (Fin (n + 2) → X) → ℂ} (hψ : L2 ψ) (an : Anti ψ) {K : ℝ}
    (kin : ∀ S : Finset (Fin (n + 2) → ι), ∑ p ∈ S, (∑ i, l (p i)) * ‖ip (tens e p) ψ‖ ^ 2 ≤ K) :
    0 ≤ K + ∫ x, pots c U v A f x * ‖ψ x‖ ^ 2 := by
  obtain ⟨b, split⟩ := bdd_pots (n := n + 2) (c := c) HU.bdd.real HV.bdd.real fun a ha => (Hf a ha).bdd
  --> b : Bdd (pots c U v A f)
  --> split : ∀ (ψ : (Fin (n + 2) → X) → ℂ), L2 ψ → ∫ (x : Fin (n + 2) → X), pots c U v A f x * ‖ψ x‖ ^ 2 = (((∫ (x : Fin (n + 2) → X), c * ‖ψ x‖ ^ 2) + ∫ (x : Fin (n + 2) → X), (∑ i, U (x i)) * ‖ψ x‖ ^ 2) + ∫ (x : Fin (n + 2) → X), (∑ i, ∑ j < i, v (x i, x j)) * ‖ψ x‖ ^ 2) + ∑ a ∈ A, 1 / 2 * ∫ (x : Fin (n + 2) → X), ‖∑ i, f a (x i)‖ ^ 2 * ‖ψ x‖ ^ 2
  refine isClosed_Ici.mem_of_frequently_of_tendsto (frequently_atTop.2 fun S => ?_) ((he.pi.approx (ce.pi he) hψ b).const_add K)
  --> S : Finset (Fin (n + 2) → ι)
  --> ⊢ ∃ b, S ⊆ b ∧ K + ∫ (x : Fin (n + 2) → X), pots c U v A f x * ‖lin b (fun i => ip (tens e i) ψ) (tens e) x‖ ^ 2 ∈ Set.Ici 0
  obtain ⟨s, hs, alg⟩ := alg (S.biUnion fun p => univ.image p)
  --> s : Finset ι;  hs : (S.biUnion fun p => image p univ) ⊆ s
  --> alg : ∀ (F : CAR (↥s) (Finset ↥s)) (u : Finset ↥s → ℝ), F.Num (↑(n + 2)) u → 0 ≤ ((c * u ⬝ᵥ u + F.G1 u fun i j => if i = j then l ↑i else 0) + F.G1 u fun i j => mU ↑i ↑j) + (F.G2 u fun P Q => mV (↑P.1, ↑P.2) (↑Q.1, ↑Q.2)) / 2 + ∑ a ∈ A, 1 / 2 * F.dG (fun i j => mf a ↑i ↑j) u ⬝ᵥ F.dG (fun i j => mf a ↑i ↑j) u
  let emb : (Fin (n + 2) → s) ↪ (Fin (n + 2) → ι) := ⟨fun p i => p i, Subtype.val_injective.comp_left⟩
  refine ⟨univ.map emb, fun p hp => mem_map.2 ⟨fun i => ⟨p i, hs (mem_biUnion.2 ⟨p, hp, by simp⟩)⟩, mem_univ _, rfl⟩, ?_⟩
  --> ⊢ K + ∫ (x : Fin (n + 2) → X), pots c U v A f x * ‖lin (Finset.map emb univ) (fun i => ip (tens e i) ψ) (tens e) x‖ ^ 2 ∈ Set.Ici 0
  obtain ⟨F, V⟩ := model s
  --> F : CAR (↥s) (Finset ↥s);  V : F.Vac ∅
  have he' : ON fun j : s => e j := he.comp Subtype.val_injective
  have aC := anti_coeff (e := fun j : s => e j) an
  --> aC : Anti fun p => ip (tens (fun j => e ↑j) p) ψ
  obtain ⟨u, hu, Tu⟩ := T_surj V (fun p => (ip (tens (fun j : s => e j) p) ψ).re) fun i j ne p => congrArg Complex.re (aC i j ne p)
  --> u : Finset ↥s → ℝ;  hu : F.Num (↑(n + 2)) u
  --> Tu : ∀ (p : Fin (n + 2) → ↥s), (F.T ∅ (n + 2) p) u = (ip (tens (fun j => e ↑j) p) ψ).re
  obtain ⟨w, hw, Tw⟩ := T_surj V (fun p => (ip (tens (fun j : s => e j) p) ψ).im) fun i j ne p => congrArg Complex.im (aC i j ne p)
  --> w : Finset ↥s → ℝ;  hw : F.Num (↑(n + 2)) w
  --> Tw : ∀ (p : Fin (n + 2) → ↥s), (F.T ∅ (n + 2) p) w = (ip (tens (fun j => e ↑j) p) ψ).im
  have eC (p) : ip (tens e (emb p)) ψ = coef F ∅ _ u w p := Complex.ext (Tu p).symm (Tw p).symm
  --> eC : ∀ (p : Fin (n + 2) → ↥s), ip (tens e (emb p)) ψ = coef F ∅ (n + 2) u w p
  have : lin (univ.map emb) (fun p => ip (tens e p) ψ) (tens e) = wave (fun j : s => e j) F ∅ _ u w := by
    ext x; simp only [lin, sum_map, eC]; /-> x : Fin (n + 2) → X  ⊢ ∑ x_1, coef F ∅ (n + 2) u w x_1 * tens e (emb x_1) x = wave (fun j => e ↑j) F ∅ (n + 2) u w x -/ rfl
  --> this : lin (Finset.map emb univ) (fun p => ip (tens e p) ψ) (tens e) = wave (fun j => e ↑j) F ∅ (n + 2) u w
  have HV' : RMat (pe (fun j : s => e j) fun j : s => e j) v _ := HasMat.comp HV fun P : s × s => (P.1, P.2)
  --> HV' : RMat (pe (fun j => e ↑j) fun j => e ↑j) v fun k l => mV (↑k.1, ↑k.2) (↑l.1, ↑l.2)
  have HU' : RMat (fun j : s => e j) U _ := HasMat.comp HU Subtype.val
  --> HU' : RMat (fun j => e ↑j) U fun k l => mU ↑k ↑l
  rw [Set.mem_Ici, this, split (wave _ F ∅ _ u w) (l2_lin he'.pi.l2), mean_const he' V hu hw, mean_one he' V hu hw HU', mean_two he' V hu hw HV']
  --> ⊢ 0 ≤ K + (↑(n + 2).factorial * (c * (u ⬝ᵥ u + w ⬝ᵥ w)) + ↑(n + 2).factorial * ((F.G1 u fun k l => mU ↑k ↑l) + F.G1 w fun k l => mU ↑k ↑l) + ↑(n + 2).factorial * ((F.G2 u fun k l => mV (↑k.1, ↑k.2) (↑l.1, ↑l.2)) / 2 + (F.G2 w fun k l => mV (↑k.1, ↑k.2) (↑l.1, ↑l.2)) / 2) + ∑ a ∈ A, 1 / 2 * ∫ (x : Fin (n + 2) → X), ‖∑ i, f a (x i)‖ ^ 2 * ‖wave (fun j => e ↑j) F ∅ (n + 2) u w x‖ ^ 2)
  have k1 := sum_le_sum fun a ha => mean_sq he' V hu hw ((Hf a ha).comp Subtype.val)
  --> k1 : ∑ i ∈ A, ↑(n + 2).factorial * (F.dG (fun k l => mf i ↑k ↑l) u ⬝ᵥ F.dG (fun k l => mf i ↑k ↑l) u + F.dG (fun k l => mf i ↑k ↑l) w ⬝ᵥ F.dG (fun k l => mf i ↑k ↑l) w) ≤ ∑ i ∈ A, ∫ (x : Fin (n + 2) → X), ‖∑ i_1, f i (x i_1)‖ ^ 2 * ‖wave (fun j => e ↑j) F ∅ (n + 2) u w x‖ ^ 2
  have k2 := kin (univ.map emb)
  --> k2 : ∑ p ∈ Finset.map emb univ, (∑ i, l (p i)) * ‖ip (tens e p) ψ‖ ^ 2 ≤ K
  have k3 (u) (hu : F.Num (n + 2 : ℕ) u) : ∑ p : Fin (n + 2) → s, (∑ i, l (emb p i)) * (F.T ∅ _ p u * F.T ∅ _ p u) =
      (n + 2).factorial * F.G1 u fun i j => if i = j then l i else 0 := by
    rw [← bil_slots V hu, bil_eq]; refine sum_congr rfl fun p _ => ?_
    --> p : Fin (n + 2) → ↥s;  x✝ : p ∈ univ
    --> ⊢ … = (F.T ∅ (n + 2) p) u * ∑ j, (∑ i, slot (fun i j => if i = j then l ↑i else 0) i p j) * (F.T ∅ (n + 2) j) u
    simp only [sum_mul]; rw [sum_comm]; simp only [slot_sum, mul_sum, ite_mul, zero_mul, sum_ite_eq, mem_univ, if_true]
    --> ⊢ ∑ i, l (emb p i) * … = ∑ i, (F.T ∅ (n + 2) p) u * (l ↑(p i) * (F.T ∅ (n + 2) (update p i (p i))) u)
    simp only [update_eq_self]; /-> ⊢ … = ∑ x, (F.T ∅ (n + 2) p) u * (l ↑(p x) * (F.T ∅ (n + 2) p) u) -/ exact sum_congr rfl fun i _ => mul_left_comm (l (p i)) _ _
  --> k3 : ∀ (u : Finset ↥s → ℝ), F.Num (↑(n + 2)) u → ∑ p, (∑ i, l (emb p i)) * ((F.T ∅ (n + 2) p) u * (F.T ∅ (n + 2) p) u) = ↑(n + 2).factorial * F.G1 u fun i j => if i = j then l ↑i else 0
  simp only [sum_map, eC, Complex.sq_norm, coef, Complex.normSq_mk, mul_add, sum_add_distrib, k3 u hu, k3 w hw] at k2
  --> k2 : ((↑(n + 2).factorial * F.G1 u fun i j => if i = j then l ↑i else 0) + ↑(n + 2).factorial * F.G1 w fun i j => if i = j then l ↑i else 0) ≤ K
  have := mul_nonneg (Nat.cast_nonneg (α := ℝ) (n + 2).factorial) (add_nonneg (alg F u hu) (alg F w hw))
  simp only [← mul_sum, sum_add_distrib] at k1 this ⊢
  --> k1 : ↑(n + 2).factorial * (∑ x ∈ A, F.dG (fun k l => mf x ↑k ↑l) u ⬝ᵥ F.dG (fun k l => mf x ↑k ↑l) u + ∑ x ∈ A, F.dG (fun k l => mf x ↑k ↑l) w ⬝ᵥ F.dG (fun k l => mf x ↑k ↑l) w) ≤ …
  --> ⊢ 0 ≤ K + (… + 1 / 2 * ∑ i ∈ A, ∫ (x : Fin (n + 2) → X), ‖∑ i_1, f i (x i_1)‖ ^ 2 * …)
  linarith
end Be
end
end

-- Module Kin
section
set_option maxHeartbeats 200000
noncomputable section
namespace Be
open Finset Numerics QM Complex ComplexConjugate CAR Function
variable {κ : Type} [DecidableEq κ] {L : ℝ} {n : ℕ}

def lamD (k : κ → ℝ) (d : Fin 3) (j : (ℕ × ℕ) × κ) : ℝ := ![(j.1.1 : ℝ), j.1.1 + 1, k j.2] d
def famD (b b' : κ → ℝ → ℂ) (d : Fin 3) : (ℕ × ℕ) × κ → XX → ℂ := ![pe ea b, pe eb b, pe el b'] d
theorem lamD_sum (k : κ → ℝ) (j) : ∑ d, wd d * lamD k d j = 750 + (1500 * j.1.1 + k j.2 / 2) := by
  simp [Fin.sum_univ_three, wd, lamD]; /-> ⊢ 750 * ↑j.1.1 + 750 * (↑j.1.1 + 1) + 2⁻¹ * k j.2 = 750 + (1500 * ↑j.1.1 + k j.2 / 2) -/ ring
theorem famD_spec {b b' : κ → ℝ → ℂ} {k : κ → ℝ} (hb : ON b) (l : ∀ i, L2 (b' i)) (h : ∀ i j, ip (b' i) (b' j) = (if i = j then k i else 0 : ℝ)) (d : Fin 3) :
    (∀ j, L2 (famD b b' d j)) ∧ ∀ i j, ip (famD b b' d i) (famD b b' d j) = (if i = j then lamD k d i else 0 : ℝ) := by
  fin_cases d
  --> ⊢ (∀ (j : (ℕ × ℕ) × κ), L2 (famD b b' ((fun i => i) ⟨0, ⋯⟩) j)) ∧ ∀ (i j : (ℕ × ℕ) × κ), ip (famD b b' ((fun i => i) ⟨0, ⋯⟩) i) (famD b b' ((fun i => i) ⟨0, ⋯⟩) j) = ↑(if i = j then lamD k ((fun i => i) ⟨0, ⋯⟩) i else 0)
  · refine ⟨fun j => l2_tensor (lad_el _).a (hb.l2 _), fun ⟨f, a⟩ ⟨g, c⟩ => ip_tensor.trans ?_⟩
    --> x✝¹ x✝ : (ℕ × ℕ) × κ;  f : ℕ × ℕ;  a : κ;  g : ℕ × ℕ;  c : κ
    --> ⊢ ip (ea (f, a).1) (ea (g, c).1) * ip (b (f, a).2) (b (g, c).2) = ↑(if (f, a) = (g, c) then lamD k ((fun i => i) ⟨0, ⋯⟩) (f, a) else 0)
    rw [((lad_el _).weak _).1, on_el.on, hb.on]; /-> ⊢ ((↑(f, a).1.1 * if (f, a).1 = (g, c).1 then 1 else 0) * if (f, a).2 = (g, c).2 then 1 else 0) = … -/ by_cases x : f = g <;> by_cases y : a = c <;> simp [x, y, lamD]
  --> ⊢ (∀ (j : (ℕ × ℕ) × κ), L2 (famD b b' ((fun i => i) ⟨1, ⋯⟩) j)) ∧ ∀ (i j : (ℕ × ℕ) × κ), ip (famD b b' ((fun i => i) ⟨1, ⋯⟩) i) (famD b b' ((fun i => i) ⟨1, ⋯⟩) j) = ↑(if i = j then lamD k ((fun i => i) ⟨1, ⋯⟩) i else 0)
  · refine ⟨fun j => l2_tensor (lad_el _).b (hb.l2 _), fun ⟨f, a⟩ ⟨g, c⟩ => ip_tensor.trans ?_⟩
    --> x✝¹ x✝ : (ℕ × ℕ) × κ;  f : ℕ × ℕ;  a : κ;  g : ℕ × ℕ;  c : κ
    --> ⊢ ip (eb (f, a).1) (eb (g, c).1) * ip (b (f, a).2) (b (g, c).2) = ↑(if (f, a) = (g, c) then lamD k ((fun i => i) ⟨1, ⋯⟩) (f, a) else 0)
    rw [((lad_el _).weak _).2, on_el.on, hb.on]; /-> ⊢ (((↑(f, a).1.1 + 1) * if (f, a).1 = (g, c).1 then 1 else 0) * if (f, a).2 = (g, c).2 then 1 else 0) = … -/ by_cases x : f = g <;> by_cases y : a = c <;> simp [x, y, lamD]
  --> ⊢ (∀ (j : (ℕ × ℕ) × κ), L2 (famD b b' ((fun i => i) ⟨2, ⋯⟩) j)) ∧ ∀ (i j : (ℕ × ℕ) × κ), ip (famD b b' ((fun i => i) ⟨2, ⋯⟩) i) (famD b b' ((fun i => i) ⟨2, ⋯⟩) j) = ↑(if i = j then lamD k ((fun i => i) ⟨2, ⋯⟩) i else 0)
  · refine ⟨fun j => l2_tensor (l2_el _) (l _), fun ⟨f, a⟩ ⟨g, c⟩ => ip_tensor.trans ?_⟩
    --> x✝¹ x✝ : (ℕ × ℕ) × κ;  f : ℕ × ℕ;  a : κ;  g : ℕ × ℕ;  c : κ
    --> ⊢ ip (el (f, a).1) (el (g, c).1) * ip (b' (f, a).2) (b' (g, c).2) = ↑(if (f, a) = (g, c) then lamD k ((fun i => i) ⟨2, ⋯⟩) (f, a) else 0)
    rw [on_el.on, h]; /-> ⊢ (if (f, a).1 = (g, c).1 then 1 else 0) * ↑(if (f, a).2 = (g, c).2 then k (f, a).2 else 0) = … -/ by_cases x : f = g <;> by_cases y : a = c <;> simp [x, y, lamD]
theorem deriv_cb (L a z) : HasDerivAt (cb L a) (-kz L a * sb L a z) z :=
  (((hasDerivAt_id' z).add_const L).const_mul (kz L a)).cos.congr_deriv (by unfold sb; /-> ⊢ -Real.sin (kz L a * (z + L)) * (kz L a * 1) = -kz L a * Real.sin (kz L a * (z + L)) -/ ring)
theorem deriv_sb (L a z) : HasDerivAt (sb L a) (kz L a * cb L a z) z :=
  (((hasDerivAt_id' z).add_const L).const_mul (kz L a)).sin.congr_deriv (by unfold cb; /-> ⊢ Real.cos (kz L a * (z + L)) * (kz L a * 1) = kz L a * Real.cos (kz L a * (z + L)) -/ ring)
theorem sb_ends (hL : 0 < L) (a) : sb L a L = 0 ∧ sb L a (-L) = 0 := by
  rw [sb, show kz L a * (L + L) = a * Real.pi by unfold kz; field_simp; ring]; /-> ⊢ Real.sin (↑a * Real.pi) = 0 ∧ sb L a (-L) = 0 -/ simp [sb]

abbrev Idx := (ℕ × ℕ) × ℤ × ℕ
def kk (L : ℝ) (i : ℤ × ℕ) : ℝ := if i.1 = 0 then kz L i.2 else 0
def ez' (L : ℝ) (i : ℤ × ℕ) (z : ℝ) : ℂ := (-kk L i : ℝ) * rc (sz L) i.2 z
theorem ez'_spec (hL : 0 < L) (i j) : ip (ez' L i) (ez' L j) = (if i = j then kk L i ^ 2 else 0 : ℝ) := by
  unfold ez'; rw [ip_mul_left, ip_mul_right, ip_sz hL]; norm_cast
  --> ⊢ -kk L i * (-kk L j * ↑(if i.2 = j.2 ∧ ¬i.2 = 0 then 1 else 0)) = if i = j then kk L i ^ 2 else 0
  obtain ⟨b, a⟩ := i; obtain ⟨b', a'⟩ := j
  --> b : ℤ;  a : ℕ;  b' : ℤ;  a' : ℕ
  --> ⊢ -kk L (b, a) * (-kk L (b', a') * ↑(if (b, a).2 = (b', a').2 ∧ ¬(b, a).2 = 0 then 1 else 0)) = if (b, a) = (b', a') then kk L (b, a) ^ 2 else 0
  have : kz L 0 = 0 := by simp [kz]
  by_cases x : b = 0 <;> by_cases y : b' = 0 <;> by_cases z : a = a' <;> by_cases w : a' = 0 <;> simp [kk, x, y, z, w, this, eq_comm (a := (0 : ℤ))] <;> first | ring1 | (intro h; omega)
theorem weak_z (hL : 0 < L) (i) {u u' : ℝ → ℂ} (h : ∀ z, HasDerivAt u (u' z) z) (c : Continuous u') :
    ip (ez' L i) u' = (kk L i ^ 2 : ℝ) * ip (rc (ez L) i) u := by
  unfold ez'; rw [ip_mul_left]; unfold kk; split_ifs with b; swap; /-> b : ¬i.1 = 0  ⊢ ↑(-0) * ip (rc (sz L) i.2) u' = ↑(0 ^ 2) * ip (rc (ez L) i) u -/ simp
  --> b : i.1 = 0  ⊢ ↑(-kz L i.2) * ip (rc (sz L) i.2) u' = ↑(kz L i.2 ^ 2) * ip (rc (ez L) i) u
  have := intervalIntegral.integral_mul_deriv_eq_deriv_mul (a := -L) (b := L) (fun z _ => (deriv_sb L i.2 z).ofReal_comp) (fun z _ => h z)
    (Continuous.intervalIntegrable (by unfold cb; fun_prop) _ _) (c.intervalIntegrable _ _)
  --> this : ∫ (x : ℝ) in -L..L, ↑(sb L i.2 x) * u' x = ↑(sb L i.2 L) * u L - ↑(sb L i.2 (-L)) * u (-L) - ∫ (x : ℝ) in -L..L, ↑(kz L i.2 * cb L i.2 x) * u x
  simp only [sb_ends hL, ofReal_zero, zero_mul, sub_self, zero_sub, ofReal_mul, mul_assoc, intervalIntegral.integral_const_mul] at this
  --> this : ∫ (x : ℝ) in -L..L, ↑(sb L i.2 x) * u' x = -(↑(kz L i.2) * ∫ (x : ℝ) in -L..L, ↑(cb L i.2 x) * u x)
  simp only [← int_bx hL, real_smul] at this
  --> this : ∫ (z : ℝ), ↑(bx L z) * (↑(sb L i.2 z) * u' z) = -(↑(kz L i.2) * ∫ (z : ℝ), ↑(bx L z) * (↑(cb L i.2 z) * u z))
  simp only [ip, rc, conj_ofReal]
  --> ⊢ ↑(-kz L i.2) * ∫ (x : ℝ), ↑(sz L i.2 x) * u' x = ↑(kz L i.2 ^ 2) * ∫ (x : ℝ), ↑(ez L i x) * u x
  simp only [sz, ez, b, Int.cast_zero, mul_zero, sub_zero, mul_left_comm (bx _ _), ofReal_mul, mul_assoc, integral_const_mul, this]
  --> ⊢ ↑(-kz L i.2) * (↑(nr L 1) * -(↑(kz L i.2) * ∫ (z : ℝ), ↑(bx L z) * (↑(cb L i.2 z) * u z))) = ↑(kz L i.2 ^ 2) * (↑(nr L i.2) * ∫ (a : ℝ), ↑(bx L a) * (↑(cb L i.2 a) * u a))
  by_cases a : i.2 = 0
  --> a : i.2 = 0
  · simp [a, kz]
  --> a : ¬i.2 = 0
  · simp [nr, a]; /-> ⊢ ↑(kz L i.2) * ((↑√L)⁻¹ * …) = ↑(kz L i.2) ^ 2 * ((↑√L)⁻¹ * …) -/ ring
section
variable {E F : Type} [NormedAddCommGroup E] [NormedSpace ℝ E] [NormedAddCommGroup F] [NormedSpace ℝ F] [FiniteDimensional ℝ E] {ψ : F → ℂ}
theorem CTest.slice (h : CTest ψ) (s : Slice E F) (x : F) {p : E → F} (hp : ∀ y, s.put x y = p y) :
    CTest (fun y => ψ (p y)) ∧ ∀ y v, fderiv ℝ (fun y => ψ (p y)) y v = fderiv ℝ ψ (p y) (s.embed v) := by
  obtain rfl := funext hp
  --> hp : ∀ (y : E), s.put x y = s.put x y
  --> ⊢ (CTest fun y => ψ (s.put x y)) ∧ ∀ (y v : E), (fderiv ℝ (fun y => ψ (s.put x y)) y) v = (fderiv ℝ ψ (s.put x y)) (s.embed v)
  have d (y) : HasFDerivAt (s.put x) s.embed y := (s.embed.hasFDerivAt.comp y ((hasFDerivAt_id y).sub_const _)).const_add x
  have c : ContDiff ℝ (⊤ : ℕ∞) (s.put x) := by unfold Slice.put; fun_prop
  exact ⟨⟨h.1.comp c, h.2.comp_isClosedEmbedding (LeftInverse.isClosedEmbedding (s.get_put x) s.get.continuous c.continuous)⟩,
    fun y v => congr($(((h.diff _).hasFDerivAt.comp y (d y)).fderiv) v)⟩
theorem CTest.d (h : CTest ψ) (v : F) : CTest fun x => fderiv ℝ ψ x v :=
  ⟨(h.1.fderiv_right (m := (⊤ : ℕ∞)) (by simp)).clm_apply contDiff_const, h.2.fderiv_apply ℝ v⟩
variable [MeasureSpace F] [BorelSpace F] [IsFiniteMeasureOnCompacts (volume : Measure F)]
theorem CTest.l2 (h : CTest ψ) : L2 ψ := h.1.continuous.memLp_of_hasCompactSupport h.2
theorem CTest.l2_Dl (h : CTest ψ) (d) (w : XX → F) {p : F → XX} (hp : Continuous p) : L2 fun x => Dl d (fun v => fderiv ℝ ψ x (w v)) (p x) (ψ x) := by
  have m {g : F → ℂ} (c : Continuous g) : L2 fun x => g x * ψ x := (c.mul h.1.continuous).memLp_of_hasCompactSupport h.2.mul_left
  have a (v) := (h.d (w v)).l2
  --> a : ∀ (v : XX), L2 fun x => (fderiv ℝ ψ x) (w v)
  fin_cases d
  --> ⊢ L2 fun x => Dl ((fun i => i) ⟨0, ⋯⟩) (fun v => (fderiv ℝ ψ x) (w v)) (p x) (ψ x)
  · exact (((a _).add ((a _).const_mul I)).mul_const 2⁻¹).add (m (g := fun x => (p x).1 / 2) (by fun_prop))
  --> ⊢ L2 fun x => Dl ((fun i => i) ⟨1, ⋯⟩) (fun v => (fderiv ℝ ψ x) (w v)) (p x) (ψ x)
  · exact (m (g := fun x => conj (p x).1 / 2) (by fun_prop)).sub (((a _).sub ((a _).const_mul I)).mul_const 2⁻¹)
  --> ⊢ L2 fun x => Dl ((fun i => i) ⟨2, ⋯⟩) (fun v => (fderiv ℝ ψ x) (w v)) (p x) (ψ x)
  · exact a _
end
theorem ip_fub {X Y : Type} [MeasureSpace X] [MeasureSpace Y] [SigmaFinite (volume : Measure X)] [SigmaFinite (volume : Measure Y)]
    {f : X → ℂ} {g : Y → ℂ} {u : X × Y → ℂ} (hf : L2 f) (hg : L2 g) (hu : L2 u) :
    (ip (fun x => f x.1 * g x.2) u = ip f fun x => ip g fun y => u (x, y)) ∧ ip (fun x => f x.1 * g x.2) u = ip g fun y => ip f fun x => u (x, y) := by
  have i := l2_int (l2_tensor hf hg) hu
  --> i : Integrable (fun x => (starRingEnd ℂ) (f x.1 * g x.2) * u x) volume
  refine ⟨(integral_prod _ i).trans ?_, (integral_prod_symm _ i).trans ?_⟩ <;> simp only [ip, ← integral_const_mul, map_mul] <;> congr! 4 <;> ring
theorem weak_one (hL : 0 < L) {u : XX → ℂ} (h : CTest u) (d) (j : Idx) :
    ip (famD (rc (ez L)) (ez' L) d j) (fun x => Dl d (fderiv ℝ u x) x (u x)) = lamD (kk L · ^ 2) d j * ip (pe el (rc (ez L)) j) u := by
  have l (d) := h.l2_Dl d (fun v => v) continuous_id'
  --> l : ∀ (d : Fin 3), L2 fun x => Dl d (fun v => (fderiv ℝ u x) v) x (u x)
  have lad (z : ℝ) : Lad (fun y => u (y, z)) (fun y => Dl 0 (fderiv ℝ u (y, z)) (y, z) (u (y, z))) fun y => Dl 1 (fderiv ℝ u (y, z)) (y, z) (u (y, z)) := by
    obtain ⟨t, e⟩ := h.slice ⟨.inl ℝ ℂ ℝ, .fst ℝ ℂ ℝ, by simp⟩ (0, z) (p := fun y => (y, z)) (by simp [Slice.put])
    --> t : CTest fun y => u (y, z)
    --> e : ∀ (y v : ℂ), (fderiv ℝ (fun y => u (y, z)) y) v = (fderiv ℝ u (y, z)) ({ embed := ContinuousLinearMap.inl ℝ ℂ ℝ, get := ContinuousLinearMap.fst ℝ ℂ ℝ, get_embed := ⋯ }.embed v)
    have l (d) := t.l2_Dl d Prod.fst (p := fun y => (y, z)) (by fun_prop)
    --> l : ∀ (d : Fin 3), L2 fun x => Dl d (fun v => (fderiv ℝ (fun y => u (y, z)) x) v.1) (x, z) (u (x, z))
    simp only [e] at l
    --> l : ∀ (d : Fin 3), L2 fun x => Dl d (fun v => (fderiv ℝ u (x, z)) ((ContinuousLinearMap.inl ℝ ℂ ℝ) v.1)) (x, z) (u (x, z))
    refine ⟨(Wirt.of_diff t.diff).congr (fun _ => rfl) ?_ ?_, t.l2, l 0, l 1⟩ <;> simp [e, Dl]
  have U := ip_fub (l2_el j.1) (l2_ez L j.2) h.l2
  --> U : (ip (fun x => el j.1 x.1 * rc (ez L) j.2 x.2) u = ip (el j.1) fun x => ip (rc (ez L) j.2) fun y => u (x, y)) ∧ ip (fun x => el j.1 x.1 * rc (ez L) j.2 x.2) u = ip (rc (ez L) j.2) fun y => ip (el j.1) fun x => u (x, y)
  unfold pe
  --> ⊢ … = ↑(lamD (fun x => kk L x ^ 2) d j) * ip (fun x => el j.1 x.1 * rc (ez L) j.2 x.2) u
  fin_cases d
  --> ⊢ (ip (famD (rc (ez L)) (ez' L) ((fun i => i) ⟨0, ⋯⟩) j) fun x => Dl ((fun i => i) ⟨0, ⋯⟩) (⇑(fderiv ℝ u x)) x (u x)) = ↑(lamD (fun x => kk L x ^ 2) ((fun i => i) ⟨0, ⋯⟩) j) * …
  · refine (ip_fub (lad_el j.1).a (l2_ez L j.2) (l 0)).2.trans ?_
    --> ⊢ (ip (rc (ez L) j.2) fun y => ip (ea j.1) fun x => Dl 0 (fun v => (fderiv ℝ u (x, y)) v) (x, y) (u (x, y))) = …
    rw [U.2, ← ip_mul_right]; congr 1; ext z; /-> z : ℝ  ⊢ (ip (ea j.1) fun x => Dl 0 (fun v => (fderiv ℝ u (x, z)) v) (x, z) (u (x, z))) = … * ip (el j.1) fun x => u (x, z) -/ exact ((lad z).weak _).1.trans (by simp [lamD])
  --> ⊢ (ip (famD (rc (ez L)) (ez' L) ((fun i => i) ⟨1, ⋯⟩) j) fun x => Dl ((fun i => i) ⟨1, ⋯⟩) (⇑(fderiv ℝ u x)) x (u x)) = ↑(lamD (fun x => kk L x ^ 2) ((fun i => i) ⟨1, ⋯⟩) j) * …
  · refine (ip_fub (lad_el j.1).b (l2_ez L j.2) (l 1)).2.trans ?_
    --> ⊢ (ip (rc (ez L) j.2) fun y => ip (eb j.1) fun x => Dl 1 (fun v => (fderiv ℝ u (x, y)) v) (x, y) (u (x, y))) = …
    rw [U.2, ← ip_mul_right]; congr 1; ext z; /-> z : ℝ  ⊢ (ip (eb j.1) fun x => Dl 1 (fun v => (fderiv ℝ u (x, z)) v) (x, z) (u (x, z))) = … * ip (el j.1) fun x => u (x, z) -/ exact ((lad z).weak _).2.trans (by simp [lamD])
  --> ⊢ (ip (famD (rc (ez L)) (ez' L) ((fun i => i) ⟨2, ⋯⟩) j) fun x => Dl ((fun i => i) ⟨2, ⋯⟩) (⇑(fderiv ℝ u x)) x (u x)) = ↑(lamD (fun x => kk L x ^ 2) ((fun i => i) ⟨2, ⋯⟩) j) * …
  · refine (ip_fub (g := ez' L j.2) (l2_el j.1) ((l2_sz L _).const_mul _) (l 2)).1.trans ?_
    --> ⊢ (ip (el j.1) fun x => ip (ez' L j.2) fun y => Dl 2 (fun v => (fderiv ℝ u (x, y)) v) (x, y) (u (x, y))) = …
    rw [U.1, ← ip_mul_right]; congr 1; ext y
    --> y : ℂ
    --> ⊢ (ip (ez' L j.2) fun y_1 => Dl 2 (fun v => (fderiv ℝ u (y, y_1)) v) (y, y_1) (u (y, y_1))) = … * ip (rc (ez L) j.2) fun y_1 => u (y, y_1)
    exact weak_z hL _ (fun z => (h.diff _).hasFDerivAt.comp_hasDerivAt z ((hasDerivAt_const z y).prodMk (hasDerivAt_id z)))
      ((h.d (0, 1)).1.continuous.comp (Continuous.prodMk_right y))
def eJ (L : ℝ) : Idx → XX → ℂ := pe el (rc (ez L))
theorem on_eJ (hL : 0 < L) : ON (eJ L) := on_el.prod (on_ez hL)
theorem ip_slot {ι : Type} [DecidableEq ι] {e u : ι → XX → ℂ} (he : ON e) (hu : ∀ j, L2 (u j)) {G : (Fin (n + 1) → XX) → ℂ} (hG : L2 G) (i p) :
    ip (tens1 e u i p) G = ip (tens e fun k => p (i.succAbove k)) fun y => ip (u (p i)) fun x => G (i.insertNth x y) := by
  have mp := (volume_preserving_piFinSuccAbove (fun _ : Fin (n + 1) => XX) i).symm
  --> mp : MeasurePreserving (⇑(MeasurableEquiv.piFinSuccAbove (fun x => XX) i).symm) volume volume
  refine Eq.trans ?_ (ip_fub (hu (p i)) (he.pi.l2 fun k => p (i.succAbove k)) (hG.comp_measurePreserving mp)).2
  --> ⊢ ip (tens1 e u i p) G = ip (fun x => u (p i) x.1 * tens e (fun k => p (i.succAbove k)) x.2) (G ∘ ⇑(MeasurableEquiv.piFinSuccAbove (fun x => XX) i).symm)
  rw [ip, ← mp.integral_comp', tens1_eq, ip]; congr; ext x
  --> x : XX × (Fin n → XX)
  --> ⊢ (starRingEnd ℂ) ((fun x => ∏ k, (if k = i then u else e) (p k) (x k)) (… x)) * G ((MeasurableEquiv.piFinSuccAbove (fun x => XX) i).symm x) = (starRingEnd ℂ) (u (p i) x.1 * tens e (fun k => p (i.succAbove k)) x.2) * (G ∘ ⇑(MeasurableEquiv.piFinSuccAbove (fun x => XX) i).symm) x
  simp [Fin.prod_univ_succAbove _ i, tens, Fin.insertNthEquiv]
theorem kin_lower (hL : 0 < L) {ψ : (Fin (n + 1) → XX) → ℂ} (h : CTest ψ) (S : Finset (Fin (n + 1) → Idx)) :
    ∑ p ∈ S, (∑ i, (750 + (1500 * (p i).1.1 + kk L (p i).2 ^ 2 / 2))) * ‖ip (tens (eJ L) p) ψ‖ ^ 2 ≤ ∫ x, kinX ψ x := by
  have l (d i) : L2 (Dop d i ψ) := h.l2_Dl d (fun v => Pi.single i v) (continuous_apply i)
  rw [int_kinX l]; simp only [← lamD_sum (kk L · ^ 2), sum_mul]
  --> ⊢ ∑ x ∈ S, ∑ x_1, ∑ i, wd i * lamD (fun x => kk L x ^ 2) i (x x_1) * ‖ip (tens (eJ L) x) ψ‖ ^ 2 ≤ ∑ i, ∑ d, wd d * nsq (Dop d i ψ)
  rw [← sum_comm3]; refine sum_le_sum fun i _ => sum_le_sum fun d _ => ?_
  --> i : Fin (n + 1);  x✝¹ : i ∈ univ;  d : Fin 3;  x✝ : d ∈ univ
  --> ⊢ ∑ k ∈ S, wd d * lamD (fun x => kk L x ^ 2) d (k i) * ‖ip (tens (eJ L) k) ψ‖ ^ 2 ≤ wd d * nsq (Dop d i ψ)
  simp only [mul_assoc, ← mul_sum]; refine mul_le_mul_of_nonneg_left ?_ (by fin_cases d <;> simp [wd])
  --> ⊢ ∑ i_1 ∈ S, lamD (fun x => kk L x ^ 2) d (i_1 i) * ‖ip (tens (eJ L) i_1) ψ‖ ^ 2 ≤ nsq (Dop d i ψ)
  obtain ⟨f1, f2⟩ := famD_spec (b' := ez' L) (on_ez hL) (fun _ => (l2_sz L _).const_mul _) (ez'_spec hL) d
  --> f1 : ∀ (j : (ℕ × ℕ) × ℤ × ℕ), L2 (famD (rc (ez L)) (ez' L) d j)
  --> f2 : ∀ (i j : (ℕ × ℕ) × ℤ × ℕ), ip (famD (rc (ez L)) (ez' L) d i) (famD (rc (ez L)) (ez' L) d j) = ↑(if i = j then lamD (fun i => kk L i ^ 2) d i else 0)
  refine weak_bessel (l2_tens1 (on_eJ hL) f1 i) (l d i) (fun p q => ?_) (fun p => ?_) S
  --> p q : Fin (n + 1) → Idx
  --> ⊢ ip (tens1 (eJ L) (famD (rc (ez L)) (ez' L) d) i p) (tens1 (eJ L) (famD (rc (ez L)) (ez' L) d) i q) = ↑(if p = q then lamD (fun x => kk L x ^ 2) d (p i) else 0)
  · rw [ip_tens1 (on_eJ hL) f2, slot]; congr 1
    --> ⊢ (if q = update p i (q i) then if p i = q i then lamD (fun i => kk L i ^ 2) d (p i) else 0 else 0) = if p = q then lamD (fun x => kk L x ^ 2) d (p i) else 0
    by_cases e : p i = q i
    --> e : p i = q i
    · simp [← e, eq_comm]
    --> e : ¬p i = q i
    · simp [e, show p ≠ q from fun h => e (h ▸ rfl)]
  --> p : Fin (n + 1) → Idx
  --> ⊢ ip (tens1 (eJ L) (famD (rc (ez L)) (ez' L) d) i p) (Dop d i ψ) = ↑(lamD (fun x => kk L x ^ 2) d (p i)) * ip (tens (eJ L) p) ψ
  rw [← tens1_self i, ip_slot (on_eJ hL) f1 (l d i), ip_slot (on_eJ hL) (on_eJ hL).l2 h.l2, ← ip_mul_right]; congr 1; ext y
  --> y : Fin n → XX
  --> ⊢ (ip (famD (rc (ez L)) (ez' L) d (p i)) fun x => Dop d i ψ (i.insertNth x y)) = … * ip (eJ L (p i)) fun x => ψ (i.insertNth x y)
  obtain ⟨t, e⟩ := h.slice ⟨.single ℝ (fun _ => XX) i, .proj i, by simp⟩ (i.insertNth 0 y) (p := fun x => i.insertNth x y) fun x => by
    --> x : XX
    --> ⊢ { embed := ContinuousLinearMap.single ℝ (fun x => XX) i, get := ContinuousLinearMap.proj i, get_embed := ⋯ }.put (i.insertNth 0 y) x = i.insertNth x y
    funext k; /-> k : Fin (n + 1)  ⊢ … (i.insertNth 0 y) x k = i.insertNth x y k -/ refine Fin.succAboveCases i ?_ (fun k => ?_) k <;> simp [Slice.put]
  --> t : CTest fun y_1 => ψ (i.insertNth y_1 y)
  --> e : ∀ (y_1 v : XX), (fderiv ℝ (fun y_2 => ψ (i.insertNth y_2 y)) y_1) v = (fderiv ℝ ψ (i.insertNth y_1 y)) ({ embed := ContinuousLinearMap.single ℝ (fun x => XX) i, get := ContinuousLinearMap.proj i, get_embed := ⋯ }.embed v)
  refine Eq.trans ?_ (weak_one hL t d (p i)); congr 1; ext x; /-> x : XX  ⊢ Dop d i ψ (i.insertNth x y) = Dl d (⇑(fderiv ℝ (fun y_1 => ψ (i.insertNth y_1 y)) x)) x (ψ (i.insertNth x y)) -/ simp [Dop, Dl, e]

/-! The trial state. -/
structure Orb (L : ℝ) (u : XX → ℂ) (D : Fin 3 → XX → ℂ) : Prop where
  temp : ∃ t : XX → ℂ, Tempered t ∧ ∀ x, u x = t x * (ga (1 / 2) x.1 * Real.exp (-1 * ‖x.2‖ ^ 2) : ℝ)
  der : ∀ x : XX, |x.2| ≠ L → ∃ A : XX →L[ℝ] ℂ, HasFDerivAt u A x ∧ ∀ d, Dl d A x (u x) = D d x
theorem Dl_lin (d) (a b u w : ℂ) (A B : XX → ℂ) (x) : Dl d (fun v => a * A v + b * B v) x (a * u + b * w) = a * Dl d A x u + b * Dl d B x w := by
  fin_cases d <;> simp [Dl] <;> ring
theorem Dl_sum {ι : Type} (s : Finset ι) (d) (c u : ι → ℂ) (A : ι → XX → ℂ) (x) :
    Dl d (fun v => ∑ i ∈ s, c i * A i v) x (∑ i ∈ s, c i * u i) = ∑ i ∈ s, c i * Dl d (A i) x (u i) := by
  induction s using Finset.cons_induction with
  --> ⊢ Dl d (fun v => ∑ i ∈ ∅, c i * A i v) x (∑ i ∈ ∅, c i * u i) = ∑ i ∈ ∅, c i * Dl d (A i) x (u i)
  | empty => simpa using Dl_lin d 0 0 0 0 0 0 x
  --> i : ι;  h : i ∉ s
  --> ih : Dl d (fun v => ∑ i ∈ s, c i * A i v) x (∑ i ∈ s, c i * u i) = ∑ i ∈ s, c i * Dl d (A i) x (u i)
  --> ⊢ Dl d (fun v => ∑ i ∈ cons i s h, c i * A i v) x (∑ i ∈ cons i s h, c i * u i) = ∑ i ∈ cons i s h, c i * Dl d (A i) x (u i)
  | cons i s h ih => simpa only [sum_cons, one_mul, ih] using Dl_lin d (c i) 1 (u i) (∑ i ∈ s, c i * u i) (A i) (fun v => ∑ i ∈ s, c i * A i v) x
theorem Orb.lin {ι : Type} {u : ι → XX → ℂ} {D : Fin 3 → ι → XX → ℂ} (h : ∀ i, Orb L (u i) (D · i)) (s c) : Orb L (lin s c u) fun d => lin s c (D d) := by
  choose t t1 t2 using fun i => (h i).1
  --> t : ι → XX → ℂ;  t1 : ∀ (i : ι), Tempered (t i)
  --> t2 : ∀ (i : ι) (x : XX), u i x = t i x * ↑(ga (1 / 2) x.1 * Real.exp (-1 * ‖x.2‖ ^ 2))
  refine ⟨⟨Be.lin s c t, .sum _ fun i _ => tmul (.const _) (t1 i), fun x => by simp only [Be.lin, t2, sum_mul, mul_assoc]⟩, fun x hx => ?_⟩
  --> x : XX;  hx : |x.2| ≠ L
  --> ⊢ ∃ A, HasFDerivAt (Be.lin s c u) A x ∧ ∀ (d : Fin 3), Dl d (⇑A) x (Be.lin s c u x) = Be.lin s c (D d) x
  choose A a1 a2 using fun i => (h i).2 x hx
  --> A : ι → XX →L[ℝ] ℂ;  a1 : ∀ (i : ι), HasFDerivAt (u i) (A i) x
  --> a2 : ∀ (i : ι) (d : Fin 3), Dl d (⇑(A i)) x (u i x) = D d i x
  refine ⟨_, HasFDerivAt.fun_sum fun i _ => (a1 i).const_mul (c i), fun d => ?_⟩
  --> d : Fin 3  ⊢ Dl d (⇑(∑ i ∈ s, c i • A i)) x (Be.lin s c u x) = Be.lin s c (D d) x
  simp only [Be.lin, ← a2, ← Dl_sum]; congr 1; ext v; /-> v : XX  ⊢ (∑ i ∈ s, c i • A i) v = ∑ i ∈ s, c i * (A i) v -/ simp
def sU (L : ℝ) (a : ℕ) : ℝ → ℝ := sz L (a + 1)
def sU' (L : ℝ) (a : ℕ) (z : ℝ) : ℂ := kz L (a + 1) * rc (ez L) (0, a + 1) z
theorem on_sU (hL : 0 < L) : ON (rc (sU L)) := ⟨fun _ => l2_sz _ _, fun a b => (ip_sz hL _ _).trans (by simp [apply_ite ofReal])⟩
theorem sU'_spec (hL : 0 < L) (i j) : ip (sU' L i) (sU' L j) = (if i = j then kz L (i + 1) ^ 2 else 0 : ℝ) := by
  unfold sU'; rw [ip_mul_left, ip_mul_right, (on_ez hL).on]; /-> ⊢ ↑(kz L (i + 1)) * (↑(kz L (j + 1)) * if (0, i + 1) = (0, j + 1) then 1 else 0) = … -/ by_cases h : i = j <;> simp [h, sq]
theorem orb_basis (hL : 0 < L) (j) : Orb L (pe el (rc (sU L)) j) (famD (rc (sU L)) (sU' L) · j) := by
  obtain ⟨f, a⟩ := j
  --> f : ℕ × ℕ;  a : ℕ  ⊢ Orb L (pe el (rc (sU L)) (f, a)) fun x => famD (rc (sU L)) (sU' L) x (f, a)
  constructor
  --> ⊢ ∃ t, Tempered t ∧ ∀ (x : XX), pe el (rc (sU L)) (f, a) x = t x * ↑(ga (1 / 2) x.1 * Real.exp (-1 * ‖x.2‖ ^ 2))
  · let c (z : ℝ) := max (-L) (min L z)
    have tc : Tempered c := by fun_prop
    have : Tempered fun z => nr L 1 * sb L (a + 1) (c z) * Real.exp (c z ^ 2) :=
      ((Tempered.const _).mul ((Tempered.const _).mul (tc.add (.const _))).sin).mul ((tc.pow 2).exp (L ^ 2) fun z => sq_le_sq' (by simp [c]) (by simp [c, hL.le]))
    refine ⟨_, tmul (tmul (.const (nf f : ℂ)) ((temp_Hp f.1 f.2).comp Tempered.id.fst)) ((Tempered.clm ofRealCLM).comp (this.comp Tempered.id.snd)), fun x => ?_⟩
    --> x : XX
    --> ⊢ pe el (rc (sU L)) (f, a) x = ↑(nf f) * Hp f.1 f.2 x.1 * ofRealCLM (nr L 1 * sb L (a + 1) (c x.2) * Real.exp (c x.2 ^ 2)) * …
    have e (z) : sU L a z = nr L 1 * sb L (a + 1) (c z) * Real.exp (c z ^ 2) * Real.exp (-1 * ‖z‖ ^ 2) := by
      simp only [sU, sz, bx]; split_ifs with h
      --> h : -L ≤ z ∧ z < L
      --> ⊢ 1 * (nr L 1 * sb L (a + 1) z) = nr L 1 * sb L (a + 1) (c z) * Real.exp (c z ^ 2) * Real.exp (-1 * ‖z‖ ^ 2)
      · simp [show c z = z by simp only [c]; grind, mul_assoc, ← Real.exp_add]
      --> h : ¬(-L ≤ z ∧ z < L)
      --> ⊢ 0 * (nr L 1 * sb L (a + 1) z) = nr L 1 * sb L (a + 1) (c z) * Real.exp (c z ^ 2) * Real.exp (-1 * ‖z‖ ^ 2)
      · rcases (show c z = L ∨ c z = -L by simp only [c]; grind) with e | e <;> simp [e, sb_ends hL]
    simp only [pe, rc, e, el, hh, ofRealCLM_apply, ofReal_mul]; /-> ⊢ ↑(nf f) * (Hp f.1 f.2 x.1 * ↑(ga (1 / 2) x.1)) * (↑(nr L 1) * ↑(sb L (a + 1) (c x.2)) * ↑(Real.exp (c x.2 ^ 2)) * ↑(Real.exp (-1 * ‖x.2‖ ^ 2))) = ↑(nf f) * Hp f.1 f.2 x.1 * (↑(nr L 1) * ↑(sb L (a + 1) (c x.2)) * ↑(Real.exp (c x.2 ^ 2))) * (↑(ga (1 / 2) x.1) * ↑(Real.exp (-1 * ‖x.2‖ ^ 2))) -/ ring
  --> ⊢ ∀ (x : XX), |x.2| ≠ L → ∃ A, HasFDerivAt (pe el (rc (sU L)) (f, a)) A x ∧ ∀ (d : Fin 3), Dl d (⇑A) x (pe el (rc (sU L)) (f, a) x) = famD (rc (sU L)) (sU' L) d (f, a) x
  intro x hx
  --> x : XX;  hx : |x.2| ≠ L
  have dz : HasDerivAt (sU L a) (bx L x.2 * (nr L 1 * (kz L (a + 1) * cb L (a + 1) x.2))) x.2 := by
    refine (((deriv_sb L (a + 1) x.2).const_mul _).const_mul _).congr_of_eventuallyEq ?_
    --> ⊢ sU L a =ᶠ[nhds x.2] fun y => bx L x.2 * (nr L 1 * sb L (a + 1) y)
    rcases hx.lt_or_gt with h | h
    --> h : |x.2| < L
    · filter_upwards [(continuous_abs.tendsto _).eventually (gt_mem_nhds h)] with z hz
      --> z : ℝ;  hz : |z| < L  ⊢ sU L a z = bx L x.2 * (nr L 1 * sb L (a + 1) z)
      rw [sU, sz]; congr 1; have := bx_cases L z; have := bx_cases L x.2; /-> this✝ : bx L z = 1 ∧ |z| ≤ L ∨ bx L z = 0 ∧ L ≤ |z|;  this : bx L x.2 = 1 ∧ |x.2| ≤ L ∨ bx L x.2 = 0 ∧ L ≤ |x.2|  ⊢ bx L z = bx L x.2 -/ grind
    --> h : L < |x.2|
    · filter_upwards [(continuous_abs.tendsto _).eventually (lt_mem_nhds h)] with z hz
      --> z : ℝ;  hz : L < |z|  ⊢ sU L a z = bx L x.2 * (nr L 1 * sb L (a + 1) z)
      rw [sU, sz]; congr 1; have := bx_cases L z; have := bx_cases L x.2; grind
  obtain ⟨A, a1, a2⟩ := (lad_el f).w x.1
  --> A : ℂ →L[ℝ] ℂ;  a1 : HasFDerivAt (el f) A x.1
  --> a2 : ∀ (v : ℂ), A v = (fun z => (starRingEnd ℂ) z / 2 * el f z - eb f z) x.1 * v + (fun z => ea f z - z / 2 * el f z) x.1 * (starRingEnd ℂ) v
  refine ⟨_, (a1.comp x hasFDerivAt_fst).mul (dz.ofReal_comp.hasFDerivAt.comp x hasFDerivAt_snd), fun d => ?_⟩
  --> d : Fin 3
  --> ⊢ Dl d (⇑((el f ∘ Prod.fst) x • ContinuousLinearMap.toSpanSingleton ℝ ↑(bx L x.2 * (nr L 1 * (kz L (a + 1) * cb L (a + 1) x.2))) ∘SL ContinuousLinearMap.snd ℝ ℂ ℝ + rc (sU L) (f, a).2 x.2 • A ∘SL ContinuousLinearMap.fst ℝ ℂ ℝ)) x (pe el (rc (sU L)) (f, a) x) = famD (rc (sU L)) (sU' L) d (f, a) x
  have : nr L (a + 1) = nr L 1 := by simp [nr]
  fin_cases d <;> simp [Dl, famD, pe, a2, rc, sU', ez, this] <;> ring_nf <;> (try simp only [I_sq, true_or]) <;> try ring
theorem trial_wave {ι Ω : Type} [Fintype ι] [DecidableEq ι] [Fintype Ω] {e : ι → XX → ℂ} {D : Fin 3 → ι → XX → ℂ} (he : ON e) (h : ∀ p, Orb L (e p) (D · p))
    (l : ∀ d p, L2 (D d p)) {m : Fin 3 → ι → ι → ℝ} (hm : ∀ d p q, ip (D d p) (D d q) = m d p q) {F : CAR ι Ω} {o u} (V : F.Vac o) (hu : F.Num n u) :
    (Trial fun x => (wave e F o n u 0 x).re) ∧ (Trial fun x => (wave e F o n u 0 x).im) ∧
      ∫ x, kinX (wave e F o n u 0) x = n.factorial * ∑ d, wd d * F.G1 u (m d) := by
  have tr (R : ℂ →L[ℝ] ℝ) : Trial fun x => R (wave e F o n u 0 x) := by
    choose t t1 t2 using fun p => (h p).1
    --> t : ι → XX → ℂ;  t1 : ∀ (p : ι), Tempered (t p)
    --> t2 : ∀ (p : ι) (x : XX), e p x = t p x * ↑(ga (1 / 2) x.1 * Real.exp (-1 * ‖x.2‖ ^ 2))
    have tt (p : Fin n → ι) (s : Finset (Fin n)) : Tempered fun x : Fin n → XX => ∏ i ∈ s, t (p i) (x i) := by
      induction s using Finset.cons_induction with
      --> ⊢ Tempered fun x => ∏ i ∈ ∅, t (p i) (x i)
      | empty => simpa using Tempered.const (1 : ℂ)
      --> i : Fin n;  h : i ∉ s;  ih : Tempered fun x => ∏ i ∈ s, t (p i) (x i)
      --> ⊢ Tempered fun x => ∏ i ∈ cons i s h, t (p i) (x i)
      | cons i s h ih => simp only [prod_cons]; /-> ⊢ Tempered fun x => t (p i) (x i) * ∏ i ∈ s, t (p i) (x i) -/ exact tmul ((t1 _).comp (.apply i)) ih
    have := (Trial.prod (ι := Fin n) fun _ => (trial_ga one_half_pos).tensor (Trial.gaussian (Proper.id (E := ℝ)) one_pos)).mul_tempered
      ((Tempered.clm R).comp (Tempered.sum univ fun p _ => tmul (.const (coef F o n u 0 p)) (tt p univ)))
    --> this : Trial fun x => (∏ i, ga (1 / 2) (x i).1 * Real.exp (-1 * ‖(x i).2‖ ^ 2)) * R (∑ i, coef F o n u 0 i * ∏ i_1, t (i i_1) (x i_1))
    convert this using 2 with x
    --> x : Fin n → XX
    --> ⊢ R (wave e F o n u 0 x) = (∏ i, ga (1 / 2) (x i).1 * Real.exp (-1 * ‖(x i).2‖ ^ 2)) * R (∑ i, coef F o n u 0 i * ∏ i_1, t (i i_1) (x i_1))
    rw [← smul_eq_mul, ← map_smul, real_smul, ofReal_prod]; congr 1
    --> ⊢ wave e F o n u 0 x = (∏ i, ↑(ga (1 / 2) (x i).1 * Real.exp (-1 * ‖(x i).2‖ ^ 2))) * ∑ i, …
    simp only [wave, Be.lin, tens, t2]; rw [mul_sum]; insum; rw [prod_mul_distrib]; /-> x✝¹ : Fin n → ι;  x✝ : x✝¹ ∈ univ  ⊢ coef F o n u 0 x✝¹ * ((∏ x_1, t (x✝¹ x_1) (x x_1)) * ∏ x_1, ↑(ga (1 / 2) (x x_1).1 * Real.exp (-1 * ‖(x x_1).2‖ ^ 2))) = … * (coef F o n u 0 x✝¹ * ∏ i, t (x✝¹ i) (x i)) -/ ring
  refine ⟨tr reCLM, tr imCLM, ?_⟩
  --> ⊢ ∫ (x : Fin n → XX), kinX (wave e F o n u 0) x = ↑n.factorial * ∑ d, wd d * F.G1 u (m d)
  have good : ∀ᵐ x : Fin n → XX, ∀ i, |(x i).2| ≠ L := ae_all_iff.2 fun i =>
    (Measure.quasiMeasurePreserving_eval (fun _ => (volume : Measure XX)) i).ae (p := fun x => |x.2| ≠ L)
      (Measure.quasiMeasurePreserving_snd.ae (p := fun z : ℝ => |z| ≠ L) (by filter_upwards [volume.ae_ne L, volume.ae_ne (-L)] with z a b; /-> i : Fin n;  z : ℝ;  a : z ≠ L;  b : z ≠ -L  ⊢ |z| ≠ L -/ grind))
  have eq (d i) : Dop d i (wave e F o n u 0) =ᵐ[volume] lin univ (fun p => (F.T o n p u : ℝ)) (tens1 e (D d) i) := by
    filter_upwards [good] with x hx
    --> x : Fin n → XX;  hx : ∀ (i : Fin n), |(x i).2| ≠ L
    --> ⊢ Dop d i (wave e F o n u 0) x = lin univ (fun p => ↑((F.T o n p) u)) (tens1 e (D d) i) x
    choose A a1 a2 using fun p k => (h p).2 (x k) (hx k)
    --> A : ι → Fin n → XX →L[ℝ] ℂ;  a1 : ∀ (p : ι) (k : Fin n), HasFDerivAt (e p) (A p k) (x k)
    --> a2 : ∀ (p : ι) (k : Fin n) (d : Fin 3), Dl d (⇑(A p k)) (x k) (e p (x k)) = D d p (x k)
    have := HasFDerivAt.fun_sum (u := univ) fun p _ => (HasFDerivAt.finsetProd (u := univ) fun k _ =>
      (a1 (p k) k).comp x (hasFDerivAt_apply (𝕜 := ℝ) k x)).const_mul (coef F o n u 0 p)
    --> this : HasFDerivAt (fun y => ∑ i, coef F o n u 0 i * ∏ i_1, (e (i i_1) ∘ fun f => f i_1) y) (∑ i, coef F o n u 0 i • ∑ i_1, (∏ j ∈ univ.erase i_1, (e (i j) ∘ fun f => f j) x) • A (i i_1) i_1 ∘SL ContinuousLinearMap.proj i_1) x
    have c (p) : coef F o n u 0 p = (F.T o n p u : ℝ) := Complex.ext rfl (map_zero _)
    refine Eq.trans ?_ ((Dl_sum univ d (fun p => coef F o n u 0 p * ∏ k ∈ univ.erase i, e (p k) (x k)) (fun p => e (p i) (x i)) (fun p => A (p i) i) (x i)).trans ?_)
    --> ⊢ Dop d i (wave e F o n u 0) x = Dl d (fun v => ∑ i_1, (coef F o n u 0 i_1 * ∏ k ∈ univ.erase i, e (i_1 k) (x k)) * (A (i_1 i) i) v) (x i) (∑ i_1, (coef F o n u 0 i_1 * ∏ k ∈ univ.erase i, e (i_1 k) (x k)) * e (i_1 i) (x i))
    · rw [Dop, HasFDerivAt.fderiv (f := wave e F o n u 0) this]; congr 1
      --> ⊢ (fun v => (∑ i, coef F o n u 0 i • ∑ i_1, (∏ j ∈ univ.erase i_1, (e (i j) ∘ fun f => f j) x) • A (i i_1) i_1 ∘SL ContinuousLinearMap.proj i_1) (Pi.single i v)) = fun v => …
      · ext v; /-> v : XX  ⊢ (∑ i, coef F o n u 0 i • ∑ i_1, (∏ j ∈ univ.erase i_1, (e (i j) ∘ fun f => f j) x) • A (i i_1) i_1 ∘SL ContinuousLinearMap.proj i_1) (Pi.single i v) = ∑ i_1, (coef F o n u 0 i_1 * ∏ k ∈ univ.erase i, e (i_1 k) (x k)) * (A (i_1 i) i) v -/ simp [Pi.single_apply, apply_ite (A _ _), mul_assoc]
      --> ⊢ wave e F o n u 0 x = ∑ i_1, (coef F o n u 0 i_1 * ∏ k ∈ univ.erase i, e (i_1 k) (x k)) * e (i_1 i) (x i)
      · simp only [wave, ← tens1_self i, Be.lin, tens1]; insum; /-> x✝¹ : Fin n → ι;  x✝ : x✝¹ ∈ univ  ⊢ coef F o n u 0 x✝¹ * (e (x✝¹ i) (x i) * ∏ k ∈ univ.erase i, e (x✝¹ k) (x k)) = (coef F o n u 0 x✝¹ * ∏ k ∈ univ.erase i, e (x✝¹ k) (x k)) * e (x✝¹ i) (x i) -/ ring
    --> ⊢ ∑ i_1, (coef F o n u 0 i_1 * ∏ k ∈ univ.erase i, e (i_1 k) (x k)) * Dl d (⇑(A (i_1 i) i)) (x i) (e (i_1 i) (x i)) = …
    · simp only [a2, c, Be.lin, tens1]; insum; /-> x✝¹ : Fin n → ι;  x✝ : x✝¹ ∈ univ  ⊢ (↑((F.T o n x✝¹) u) * ∏ k ∈ univ.erase i, e (x✝¹ k) (x k)) * D d (x✝¹ i) (x i) = ↑((F.T o n x✝¹) u) * (D d (x✝¹ i) (x i) * ∏ k ∈ univ.erase i, e (x✝¹ k) (x k)) -/ ring
  rw [int_kinX fun d i => (l2_lin (l2_tens1 he (l d) i)).ae_eq (eq d i).symm, sum_comm, mul_sum]
  --> ⊢ ∑ y, ∑ x, wd y * nsq (Dop y x (wave e F o n u 0)) = ∑ i, ↑n.factorial * (wd i * F.G1 u (m i))
  refine sum_congr rfl fun d _ => ?_
  --> d : Fin 3;  x✝ : d ∈ univ
  --> ⊢ ∑ x, wd d * nsq (Dop d x (wave e F o n u 0)) = ↑n.factorial * (wd d * F.G1 u (m d))
  rw [mul_left_comm, ← bil_slots V hu, bil_sum, mul_sum]; refine sum_congr rfl fun i _ => ?_
  --> i : Fin n;  x✝ : i ∈ univ
  --> ⊢ wd d * nsq (Dop d i (wave e F o n u 0)) = wd d * bil univ (slot (m d) i) (fun x => (F.T o n x) u) fun x => (F.T o n x) u
  rw [← nsq_lin (l2_tens1 he (l d) i) (ip_tens1 he (hm d) i)]; congr 1
  --> ⊢ nsq (Dop d i (wave e F o n u 0)) = nsq (lin univ (fun i => ↑((F.T o n i) u)) (tens1 e (D d) i))
  exact integral_congr_ae ((eq d i).mono fun x hx => by simp only [hx])
end Be
end
end

-- Module Upi
def Upi.Facts : Prop :=
  (∀ «p» : ℕ, «p» < (222 : ℕ) → (((Numerics.«om» «p») < (13 : ℕ)) ∧ (((Numerics.«op» «p») < (2 : ℕ)) ∧ (((Numerics.«oc» «p») < (432 : ℕ)) ∧ (((Numerics.«onl» «p») ≤ (Numerics.«mnl» (Numerics.«om» «p»))) ∧ (((Numerics.«onh» «p») ≤ (Numerics.«mnh» (Numerics.«om» «p»))) ∧ … (the rest restates the numerics in Lean)
section
set_option maxHeartbeats 400000
noncomputable section
attribute [local irreducible] Finset.range
namespace Be
open Finset Numerics
theorem L22 : (0 : ℝ) < 2.2 := by norm_num
abbrev IdU := (ℕ × ℕ) × ℕ
def eU : IdU → XX → ℂ := pe el (rc (sU 2.2))
theorem on_eU : ON eU := on_el.prod (on_sU L22)
theorem zf_sU : ZF 2.2 (sU 2.2) (-1) (fun _ => nr 2.2 1) (· + 1) := ⟨L22, fun _ => l2_sz _ _, fun _ _ => (zf_sz L22).mul _ _⟩
def jU (p : ℕ) (x : ℕ × ℕ) : IdU := ((x.1, x.1 + om p), x.2)
def orb (e : IdU → XX → ℂ) (p : ℕ) : XX → ℂ := lin (range 6 ×ˢ range 144) (fun x => Cu p x.1 x.2) fun x => e (jU p x)
def tf (p q : ℕ) (m : IdU → IdU → ℝ) : ℝ := ∑ x ∈ range 6 ×ˢ range 144, ∑ y ∈ range 6 ×ˢ range 144, Cu p x.1 x.2 * Cu q y.1 y.2 * m (jU p x) (jU q y)
theorem ip_lin2 {X α : Type} [MeasureSpace X] (s : Finset α) (c d : α → ℝ) {e f : α → X → ℂ} {m : α → α → ℝ} (he : ∀ i, L2 (e i)) (hf : ∀ i, L2 (f i)) (h : ∀ i j, ip (e i) (f j) = m i j) :
    ip (lin s (c ·) e) (lin s (d ·) f) = (∑ i ∈ s, ∑ j ∈ s, c i * d j * m i j : ℝ) := by
  rw [lin_ip (l2_lin hf) he]; simp only [ip_lin (he _) hf, h, mul_sum, Complex.conj_ofReal]; push_cast; /-> ⊢ ∑ x ∈ s, ∑ i ∈ s, ↑(c x) * (↑(d i) * ↑(m x i)) = ∑ x ∈ s, ∑ x_1 ∈ s, ↑(c x) * ↑(d x_1) * ↑(m x x_1) -/ simp only [mul_assoc]
theorem RMat.orb {V m} (H : RMat eU V m) : RMat (orb eU) V fun p q => tf p q m :=
  ⟨fun _ => l2_lin fun _ => H.l2 _, H.bdd, fun p q => by unfold Be.orb; rw [mul_lin]; /-> ⊢ ip (lin (range 6 ×ˢ range 144) (fun x => ↑(Cu p x.1 x.2)) fun x => eU (jU p x)) (lin (range 6 ×ˢ range 144) (fun x => ↑(Cu q x.1 x.2)) fun i x => ↑(V x) * eU (jU q i) x) = ↑(tf p q m) -/ exact ip_lin2 _ _ _ (fun _ => H.l2 _) (fun _ => H.bdd.l2 (H.l2 _)) fun _ _ => H.eq _ _⟩
theorem RMat.orb2 {V m} (H : RMat (pe eU eU) V m) : RMat (pe (Be.orb eU) (Be.orb eU)) V fun P Q => tf P.1 Q.1 fun i j => tf P.2 Q.2 fun k l => m (i, k) (j, l) := by
  have e (P) : pe (Be.orb eU) (Be.orb eU) P = lin ((range 6 ×ˢ range 144) ×ˢ range 6 ×ˢ range 144) (fun x => (Cu P.1 x.1.1 x.1.2 * Cu P.2 x.2.1 x.2.2 : ℝ)) fun x => pe eU eU (jU P.1 x.1, jU P.2 x.2) := by
    ext z; simp only [pe, Be.orb, lin]; rw [sum_mul_sum, ← sum_product']; insum; push_cast; /-> z : XX × XX;  x✝¹ : (ℕ × ℕ) × ℕ × ℕ;  x✝ : x✝¹ ∈ (range 6 ×ˢ range 144) ×ˢ range 6 ×ˢ range 144  ⊢ ↑(Cu P.1 x✝¹.1.1 x✝¹.1.2) * eU (jU P.1 x✝¹.1) z.1 * (↑(Cu P.2 x✝¹.2.1 x✝¹.2.2) * eU (jU P.2 x✝¹.2) z.2) = ↑(Cu P.1 x✝¹.1.1 x✝¹.1.2) * ↑(Cu P.2 x✝¹.2.1 x✝¹.2.2) * (eU (jU P.1 x✝¹.1) z.1 * eU (jU P.2 x✝¹.2) z.2) -/ ring
  refine ⟨fun _ => e _ ▸ l2_lin fun _ => H.l2 _, H.bdd, fun P Q => ?_⟩
  --> P Q : ℕ × ℕ
  --> ⊢ (ip (pe (Be.orb eU) (Be.orb eU) P) fun x => ↑(V x) * pe (Be.orb eU) (Be.orb eU) Q x) = ↑(tf P.1 Q.1 …)
  rw [e, e, mul_lin, ip_lin2 _ _ _ (fun _ => H.l2 _) (fun _ => H.bdd.l2 (H.l2 _)) fun _ _ => H.eq _ _]; congr 1
  --> ⊢ ∑ i ∈ (range 6 ×ˢ range 144) ×ˢ range 6 ×ˢ range 144, ∑ j ∈ (range 6 ×ˢ range 144) ×ˢ range 6 ×ˢ range 144, Cu P.1 i.1.1 i.1.2 * Cu P.2 i.2.1 i.2.2 * (Cu Q.1 j.1.1 j.1.2 * Cu Q.2 j.2.1 j.2.2) * m (jU P.1 i.1, jU P.2 i.2) (jU Q.1 j.1, jU Q.2 j.2) = tf P.1 Q.1 …
  unfold tf; generalize range 6 ×ˢ range 144 = S; simp only [sum_product, mul_sum]; refine sum_congr rfl fun _ _ => ?_; rw [sum_comm]; insum; /-> S : Finset (ℕ × ℕ);  x✝⁶ : x✝⁷ ∈ S;  x✝⁴ : x✝⁵ ∈ S;  x✝² : x✝³ ∈ S;  x✝ : x✝¹ ∈ S  ⊢ Cu P.1 x✝⁷.1 x✝⁷.2 * Cu P.2 x✝³.1 x✝³.2 * (Cu Q.1 x✝⁵.1 x✝⁵.2 * Cu Q.2 x✝¹.1 x✝¹.2) * m (jU P.1 x✝⁷, jU P.2 x✝³) (jU Q.1 x✝⁵, jU Q.2 x✝¹) = Cu P.1 x✝⁷.1 x✝⁷.2 * Cu Q.1 x✝⁵.1 x✝⁵.2 * (Cu P.2 x✝³.1 x✝³.2 * Cu Q.2 x✝¹.1 x✝¹.2 * m (jU P.1 x✝⁷, jU P.2 x✝³) (jU Q.1 x✝⁵, jU Q.2 x✝¹)) -/ ring
def BF (M : ℕ → ℕ → ℕ → ℝ) (i j : IdU) : ℝ := dens i.1 j.1 fun a b => nr 2.2 1 * nr 2.2 1 * pm (-1) (i.2 + 1) (j.2 + 1) (M a b)
theorem BF_sum {σ : Type} (t : Finset σ) (u : σ → ℝ) (M : σ → ℕ → ℕ → ℕ → ℝ) (i j) : BF (fun a b c => ∑ k ∈ t, u k * M k a b c) i j = ∑ k ∈ t, u k * BF (M k) i j := by
  simp only [BF, dens, pm_sum, mul_sum]; rw [sum_comm3]; insum; ring
theorem BF_mul (A : ℕ → ℕ → ℝ) (M : ℕ → ℝ) (i j) : BF (fun a b c => A a b * M c) i j = dens i.1 j.1 A * Z1 (-1) (fun _ => nr 2.2 1) (· + 1) M i.2 j.2 := by
  simp only [BF, dens, sum_mul]; insum; simp only [Z1, pm]; /-> x✝³ : ℕ;  x✝² : x✝³ ∈ range (i.1.1 + 1);  x✝¹ : ℕ;  x✝ : x✝¹ ∈ range (j.1.1 + 1)  ⊢ (long) -/ ring
theorem Cs_sel {p e k} (h : Cs p e k ≠ 0) : e < onl p ∧ 0 < k ∧ k < 2 * onh p + 1 ∧ k % 2 = (op p + 1) % 2 := by
  obtain ⟨a, z⟩ := of_ite' h; obtain ⟨n, -, z⟩ := of_sum z; obtain ⟨b, y⟩ := of_ite' z; have := of_ite (ofr (ofl y)); /-> a : 0 < k;  z✝ : (∑ n ∈ range 6, if e ≤ n then lc n (n + om p) (n - e) * Cu p n (k - 1) * nr 2.2 1 else 0) ≠ 0;  n : ℕ;  z : (if e ≤ n then lc n (n + om p) (n - e) * Cu p n (k - 1) * nr 2.2 1 else 0) ≠ 0;  b : e ≤ n;  y : lc n (n + om p) (n - e) * Cu p n (k - 1) * nr 2.2 1 ≠ 0;  this : n < onl p ∧ k - 1 < 2 * onh p ∧ (k - 1) % 2 = op p -/ omega
theorem mono_sum (p) (F : ℕ → ℕ → ℕ → ℝ) : ∑ x ∈ range 6 ×ˢ range 144, ∑ r ∈ range (x.1 + 1), lc x.1 (x.1 + om p) r * Cu p x.1 x.2 * nr 2.2 1 * F (x.1 - r) (x.1 + om p - r) (x.2 + 1) =
    ∑ e ∈ range 6, ∑ k ∈ range (144 + 1), Cs p e k * F e (e + om p) k := by
  rw [sum_comm, sum_range_succ', sum_product_right]; simp only [Cs, lt_self_iff_false, if_false, zero_mul, sum_const_zero, add_zero, Nat.succ_pos, if_true, Nat.add_sub_cancel, sum_mul]
  --> ⊢ ∑ x ∈ range 144, ∑ x_1 ∈ range 6, ∑ x_2 ∈ range (x_1 + 1), lc x_1 (x_1 + om p) x_2 * Cu p x_1 x * nr 2.2 1 * F (x_1 - x_2) (x_1 + om p - x_2) (x + 1) = ∑ x ∈ range 144, ∑ x_1 ∈ range 6, ∑ i ∈ range 6, (if x_1 ≤ i then lc i (i + om p) (i - x_1) * Cu p i x * nr 2.2 1 else 0) * F x_1 (x_1 + om p) (x + 1)
  refine sum_congr rfl fun a _ => ?_; conv_rhs => rw [sum_comm]
  --> a : ℕ;  x✝ : a ∈ range 144
  --> ⊢ ∑ x ∈ range 6, ∑ x_1 ∈ range (x + 1), lc x (x + om p) x_1 * Cu p x a * nr 2.2 1 * F (x - x_1) (x + om p - x_1) (a + 1) = ∑ y ∈ range 6, ∑ x ∈ range 6, (if x ≤ y then lc y (y + om p) (y - x) * Cu p y a * nr 2.2 1 else 0) * F x (x + om p) (a + 1)
  refine sum_congr rfl fun n hn => ?_
  --> n : ℕ;  hn : n ∈ range 6
  --> ⊢ ∑ x ∈ range (n + 1), lc n (n + om p) x * Cu p n a * nr 2.2 1 * F (n - x) (n + om p - x) (a + 1) = ∑ x ∈ range 6, (if x ≤ n then lc n (n + om p) (n - x) * Cu p n a * nr 2.2 1 else 0) * F x (x + om p) (a + 1)
  rw [sum_le_range (n := 6) (n + 1) (mem_range.1 hn) fun e _ z => Nat.lt_succ_of_le (of_ite (ofl z)), ← sum_range_reflect]; refine sum_congr rfl fun e he => ?_; rw [mem_range] at he
  --> e : ℕ;  he : e < n + 1
  --> ⊢ lc n (n + om p) (n + 1 - 1 - e) * Cu p n a * nr 2.2 1 * F (n - (n + 1 - 1 - e)) (n + om p - (n + 1 - 1 - e)) (a + 1) = (if e ≤ n then lc n (n + om p) (n - e) * Cu p n a * nr 2.2 1 else 0) * F e (e + om p) (a + 1)
  rw [if_pos (by omega), Nat.add_sub_cancel]; /-> ⊢ … * F (n - (n - e)) (n + om p - (n - e)) (a + 1) = lc n (n + om p) (n - e) * Cu p n a * nr 2.2 1 * F e (e + om p) (a + 1) -/ congr 2 <;> omega
variable (U : Upi.Facts)
include U
theorem mono_sum' {p} (hp : p < 222) (F : ℕ → ℕ → ℕ → ℝ) : ∑ x ∈ range 6 ×ˢ range 144, ∑ r ∈ range (x.1 + 1), lc x.1 (x.1 + om p) r * Cu p x.1 x.2 * nr 2.2 1 * F (x.1 - r) (x.1 + om p - r) (x.2 + 1) =
    ∑ e ∈ range (onl p), ∑ k ∈ range (2 * onh p + 1), Cs p e k * F e (e + om p) k := by
  obtain ⟨-, -, -, -, -, a, b⟩ := U.1 p hp
  --> a : onl p ≤ 6;  b : onh p ≤ 72
  rw [mono_sum, sum_le_range _ a fun e _ z => by obtain ⟨k, -, z⟩ := of_sum z; /-> e : ℕ;  x✝ : e < 6;  z✝ : ∑ k ∈ range (144 + 1), Cs p e k * F e (e + om p) k ≠ 0;  k : ℕ;  z : Cs p e k * F e (e + om p) k ≠ 0  ⊢ e < onl p -/ exact (Cs_sel (ofl z)).1]
  --> ⊢ ∑ p_1 ∈ range (onl p), ∑ k ∈ range (144 + 1), Cs p p_1 k * F p_1 (p_1 + om p) k = …
  exact sum_congr rfl fun e _ => sum_le_range _ (by omega) fun k _ z => (Cs_sel (ofl z)).2.2.1
theorem tf_BF {p q} (hp : p < 222) (hq : q < 222) (M) :
    tf p q (BF M) = ∑ d ∈ range (ond p q), ∑ c ∈ range (onc p q), RU p q d c * M (om q + d) (om p + d) (2 * c + (op p + op q) % 2) := by
  have A := mono_sum' U hp fun e e' k => ∑ y ∈ range 6 ×ˢ range 144, ∑ s ∈ range (y.1 + 1), lc y.1 (y.1 + om q) s * Cu q y.1 y.2 * nr 2.2 1 * pm (-1) k (y.2 + 1) (M (e + (y.1 + om q - s)) (e' + (y.1 - s)))
  refine Eq.trans ?_ (A.trans ?_) <;> clear A
  --> ⊢ tf p q (BF M) = ∑ x ∈ range 6 ×ˢ range 144, ∑ r ∈ range (x.1 + 1), lc x.1 (x.1 + om p) r * Cu p x.1 x.2 * nr 2.2 1 * ∑ y ∈ range 6 ×ˢ range 144, ∑ s ∈ range (y.1 + 1), lc y.1 (y.1 + om q) s * Cu q y.1 y.2 * nr 2.2 1 * pm (-1) (x.2 + 1) (y.2 + 1) (M (x.1 - r + (y.1 + om q - s)) (x.1 + om p - r + (y.1 - s)))
  · simp only [tf, BF, dens, jU, mul_sum]; refine sum_congr rfl fun _ _ => ?_; rw [sum_comm]; insum; /-> x✝⁷ : ℕ × ℕ;  x✝⁶ : x✝⁷ ∈ range 6 ×ˢ range 144;  x✝⁴ : x✝⁵ ∈ range (x✝⁷.1 + 1);  x✝³ : ℕ × ℕ;  x✝² : x✝³ ∈ range 6 ×ˢ range 144;  x✝ : x✝¹ ∈ range (x✝³.1 + 1)  ⊢ (long) -/ ring
  --> ⊢ ∑ e ∈ range (onl p), ∑ k ∈ range (2 * onh p + 1), Cs p e k * ∑ y ∈ range 6 ×ˢ range 144, ∑ s ∈ range (y.1 + 1), lc y.1 (y.1 + om q) s * Cu q y.1 y.2 * nr 2.2 1 * pm (-1) k (y.2 + 1) (M (e + (y.1 + om q - s)) (e + om p + (y.1 - s))) = …
  simp only [fun e e' k => mono_sum' U hq fun f f' l => pm (-1) k l (M (e + f') (e' + f))]
  --> ⊢ ∑ x ∈ range (onl p), ∑ x_1 ∈ range (2 * onh p + 1), Cs p x x_1 * ∑ e ∈ range (onl q), ∑ k ∈ range (2 * onh q + 1), Cs q e k * pm (-1) x_1 k (M (x + (e + om q)) (x + om p + e)) = …
  rw [sum_congr (s₁ := range (ond p q)) rfl fun d _ => sum_congr rfl fun c hc => by rw [RU, if_pos (mem_range.1 hc)]]
  --> ⊢ … = ∑ d ∈ range (ond p q), ∑ c ∈ range (onc p q), (∑ e ∈ range (onl p), ∑ f ∈ range (onl q), if d = e + f then cvU p e q f (2 * c + (op p + op q) % 2) else 0) * …
  simp only [sum_mul, ite_mul, zero_mul]; conv_rhs => rw [sum_comm4]
  --> ⊢ … = ∑ k ∈ range (onl p), ∑ l ∈ range (onl q), ∑ i ∈ range (ond p q), ∑ j ∈ range (onc p q), if i = k + l then cvU p k q l (2 * j + (op p + op q) % 2) * M (om q + i) (om p + i) (2 * j + (op p + op q) % 2) else 0
  refine sum_congr rfl fun e he => ?_; simp only [mul_sum]; rw [sum_comm]; refine sum_congr rfl fun f hf => ?_; rw [mem_range] at he hf
  --> e : ℕ;  he : e < onl p;  f : ℕ;  hf : f < onl q
  --> ⊢ ∑ x ∈ range (2 * onh p + 1), ∑ i ∈ range (2 * onh q + 1), Cs p e x * (Cs q f i * pm (-1) x i (M (e + (f + om q)) (e + om p + f))) = ∑ i ∈ range (ond p q), ∑ j ∈ range (onc p q), if i = e + f then cvU p e q f (2 * j + (op p + op q) % 2) * … else 0
  simp only [sum_ite_irrel, sum_const_zero, sum_ite_eq']; rw [if_pos (mem_range.2 (by unfold ond; omega)), sum_comm]
  --> ⊢ ∑ y ∈ range (2 * onh q + 1), ∑ x ∈ range (2 * onh p + 1), Cs p e x * (Cs q f y * pm (-1) x y (M (e + (f + om q)) (e + om p + f))) = ∑ x ∈ range (onc p q), cvU p e q f (2 * x + (op p + op q) % 2) * M (om q + (e + f)) (om p + (e + f)) (2 * x + (op p + op q) % 2)
  have := conv_par (-1) (n := 2 * onh q + 1) (n' := 2 * onh p + 1) (p := op q + 1) (q := op p + 1) (onc p q) (Cs q f) (Cs p e) (M (om q + (e + f)) (om p + (e + f)))
    (fun _ z => (Cs_sel z).2.2.2) (fun _ z => (Cs_sel z).2.2) (by unfold onc; /-> ⊢ 2 * onh q + 1 + (2 * onh p + 1) ≤ 2 * (onh p + onh q + 1) -/ omega)
  --> this : ∑ a ∈ range (2 * onh q + 1), ∑ b ∈ range (2 * onh p + 1), Cs q f a * Cs p e b * pm (-1) a b (M (om q + (e + f)) (om p + (e + f))) = ∑ c ∈ range (onc p q), conv (-1) (2 * onh q + 1) (Cs q f) (Cs p e) (2 * c + (op p + 1 + (op q + 1)) % 2) * M (om q + (e + f)) (om p + (e + f)) (2 * c + (op p + 1 + (op q + 1)) % 2)
  rw [show (op p + 1 + (op q + 1)) % 2 = (op p + op q) % 2 by omega] at this
  --> this : … = ∑ c ∈ range (onc p q), conv (-1) (2 * onh q + 1) (Cs q f) (Cs p e) (2 * c + (op p + op q) % 2) * M (om q + (e + f)) (om p + (e + f)) (2 * c + (op p + op q) % 2)
  refine Eq.trans ?_ (this.trans (sum_congr rfl fun c _ => congrArg (· * _) ?_))
  --> ⊢ … = ∑ a ∈ range (2 * onh q + 1), ∑ b ∈ range (2 * onh p + 1), Cs q f a * Cs p e b * pm (-1) a b (M (om q + (e + f)) (om p + (e + f)))
  · insum; rw [pm_comm, show e + (f + om q) = om q + (e + f) by omega, show e + om p + f = om p + (e + f) by omega]; /-> x✝² : x✝³ ∈ range (2 * onh q + 1);  x✝ : x✝¹ ∈ range (2 * onh p + 1)  ⊢ Cs p e x✝¹ * (Cs q f x✝³ * pm (-1) x✝³ x✝¹ …) = Cs q f x✝³ * Cs p e x✝¹ * pm (-1) x✝³ x✝¹ (M (om q + (e + f)) (om p + (e + f))) -/ ring
  --> c : ℕ;  x✝ : c ∈ range (onc p q)
  --> ⊢ conv (-1) (2 * onh q + 1) (Cs q f) (Cs p e) (2 * c + (op p + op q) % 2) = cvU p e q f (2 * c + (op p + op q) % 2)
  have := (U.1 q hq).2.1
  --> this : op q < 2
  rw [conv, sum_step (op q + 1) (onh q) (by omega) fun a _ z => by have := Cs_sel (ofl z); omega]; simp only [cvU, sum_div]; insum; /-> x✝ : x✝¹ ∈ range (onh q)  ⊢ (long) -/ ring
theorem orb_on {p q} (hp : p < 222) (hq : q < 222) : (if om p = om q then ∑ n ∈ range 6, ∑ a ∈ range 144, Cu p n a * Cu q n a else 0) = if p = q then 1 else 0 := by
  obtain ⟨-, p2, pc, -⟩ := U.1 p hp; obtain ⟨-, q2, qc, -⟩ := U.1 q hq
  --> p2 : op p < 2;  pc : oc p < 432;  q2 : op q < 2;  qc : oc q < 432
  by_cases m : om p = om q; swap
  --> m : ¬om p = om q
  · rw [if_neg m, if_neg (by rintro rfl; /-> hq : p < 222;  q2 : op p < 2;  qc : oc p < 432;  m : ¬om p = om p  ⊢ False -/ exact m rfl)]
  --> m : om p = om q
  rw [if_pos m]; by_cases o : op p = op q; swap
  --> o : ¬op p = op q  ⊢ ∑ n ∈ range 6, ∑ a ∈ range 144, Cu p n a * Cu q n a = if p = q then 1 else 0
  · rw [if_neg (by rintro rfl; exact o rfl)]; /-> ⊢ ∑ n ∈ range 6, ∑ a ∈ range 144, Cu p n a * Cu q n a = 0 -/ exact sum_eq_zero fun n _ => sum_eq_zero fun a _ => by_contra fun z => o ((of_ite (ofl z)).2.2.symm.trans (of_ite (ofr z)).2.2)
  --> o : op p = op q  ⊢ ∑ n ∈ range 6, ∑ a ∈ range 144, Cu p n a * Cu q n a = if p = q then 1 else 0
  have H := house 432 12 (uw (2 * om q + op q)) (uy (2 * om q + op q)) (fun j s => by rw [uy]; rfl) pc qc
  --> H : ∑ a ∈ range 432, ((if oc p = a then 1 else 0) - ∑ s ∈ range 12, uy (2 * om q + op q) (oc p) s * uw (2 * om q + op q) s a) * ((if oc q = a then 1 else 0) - ∑ s ∈ range 12, uy (2 * om q + op q) (oc q) s * uw (2 * om q + op q) s a) = if oc p = oc q then 1 else 0
  refine Eq.trans ?_ (H.trans (if_congr ⟨fun e => by have := U.2.1 p hp q hq; omega, congrArg _⟩ rfl rfl))
  --> ⊢ … = ∑ a ∈ range 432, ((if oc p = a then 1 else 0) - ∑ s ∈ range 12, uy (2 * om q + op q) (oc p) s * uw (2 * om q + op q) s a) * ((if oc q = a then 1 else 0) - ∑ s ∈ range 12, uy (2 * om q + op q) (oc q) s * uw (2 * om q + op q) s a)
  rw [sum_inj (s := range 432) (range 6 ×ˢ range 72) (fun x => 72 * x.1 + x.2) (by simp only [mem_product, mem_range, Prod.ext_iff]; intros; /-> a✝³ : ℕ × ℕ;  a✝² : a✝³.1 < 6 ∧ a✝³.2 < 72;  b✝ : ℕ × ℕ;  a✝¹ : b✝.1 < 6 ∧ b✝.2 < 72;  a✝ : 72 * a✝³.1 + a✝³.2 = 72 * b✝.1 + b✝.2  ⊢ a✝³.1 = b✝.1 ∧ a✝³.2 = b✝.2 -/ omega)
    (by simp only [mem_product, mem_range]; intro _ _ _; omega) fun x h _ => ⟨(x / 72, x % 72), by simp only [mem_product, mem_range] at h ⊢; omega, Nat.div_add_mod _ _⟩, sum_product]
  --> ⊢ … = ∑ x ∈ range 6, ∑ y ∈ range 72, ((if oc p = 72 * (x, y).1 + (x, y).2 then 1 else 0) - ∑ s ∈ range 12, uy (2 * om q + op q) (oc p) s * uw (2 * om q + op q) s (72 * (x, y).1 + (x, y).2)) * ((if oc q = 72 * (x, y).1 + (x, y).2 then 1 else 0) - ∑ s ∈ range 12, uy (2 * om q + op q) (oc q) s * uw (2 * om q + op q) s (72 * (x, y).1 + (x, y).2))
  refine sum_congr rfl fun n hn => ?_; rw [sum_step (op p) 72 (by omega) fun a _ z => by have := (of_ite (ofl z)).2.2; omega]; refine sum_congr rfl fun h hh => ?_
  --> n : ℕ;  hn : n ∈ range 6;  h : ℕ;  hh : h ∈ range 72
  --> ⊢ Cu p n (2 * h + op p) * Cu q n (2 * h + op p) = ((if oc p = 72 * (n, h).1 + (n, h).2 then 1 else 0) - ∑ s ∈ range 12, uy (2 * om q + op q) (oc p) s * uw (2 * om q + op q) s (72 * (n, h).1 + (n, h).2)) * ((if oc q = 72 * (n, h).1 + (n, h).2 then 1 else 0) - ∑ s ∈ range 12, uy (2 * om q + op q) (oc q) s * uw (2 * om q + op q) s (72 * (n, h).1 + (n, h).2))
  have k {p} (hp : p < 222) : Cu p n (2 * h + op p) = uH p (72 * n + h) := by
    have := (U.1 p hp).2.1
    --> this : op p < 2
    rw [Cu, show (2 * h + op p) / 2 = h by omega]; /-> ⊢ (if n < onl p ∧ 2 * h + op p < 2 * onh p ∧ (2 * h + op p) % 2 = op p then uH p (72 * n + h) else 0) = uH p (72 * n + h) -/ exact ite_eq_left_iff.2 fun c => ((U.2.2.1 p hp n (mem_range.1 hn) h (mem_range.1 hh)).resolve_left (by omega)).symm
  rw [k hp, o, k hq, uH, uH, m, o]
omit U in
theorem tf_diag (p q) (l : IdU → ℝ) : tf p q (fun i j => if i = j then l i else 0) = if om p = om q then ∑ n ∈ range 6, ∑ a ∈ range 144, Cu p n a * Cu q n a * l (jU p (n, a)) else 0 := by
  have e (x y) : jU p x = jU q y ↔ om p = om q ∧ x = y := by simp only [jU, Prod.ext_iff]; /-> ⊢ (x.1 = y.1 ∧ x.1 + om p = y.1 + om q) ∧ x.2 = y.2 ↔ om p = om q ∧ x.1 = y.1 ∧ x.2 = y.2 -/ omega
  rw [← sum_product (f := fun x => Cu p x.1 x.2 * Cu q x.1 x.2 * l (jU p x))]
  --> ⊢ … = if om p = om q then ∑ x ∈ range 6 ×ˢ range 144, Cu p x.1 x.2 * Cu q x.1 x.2 * l (jU p x) else 0
  simp +contextual only [tf, e, ite_and, mul_ite, mul_zero, sum_ite_irrel, sum_const_zero, sum_ite_eq, if_true]
def Un (x : XX) : ℝ := bx 2.2 x.2 * ∑ a ∈ range 10, (wk cl x (Xn a) + sk 2.2 cl x (Xn a))
def Ve (x : XX × XX) : ℝ := bx 2.2 x.1.2 * bx 2.2 x.2.2 * (wk cu x.1 x.2 + sk 2.2 cu x.1 x.2)
theorem c_lt {p q c} (hp : p < 222) (hq : q < 222) (h : c ∈ range (onc p q)) (x t) : 2 * c + x % 2 < Js 2.2 t := by
  have := (U.1 p hp).2.2.2.2.2.2; have := (U.1 q hq).2.2.2.2.2.2; rw [mem_range, onc] at h; unfold Js; /-> h : c < onh p + onh q + 1;  this✝ : onh p ≤ 72;  this : onh q ≤ 72  ⊢ 2 * c + x % 2 < 1000 + ⌈2 * t * (t * 0.64) / (Real.pi / (2 * 2.2))⌉₊ -/ omega
theorem rmat_Un (K : Kern.Facts) : ∃ m, RMat (orb eU) Un m ∧ ∀ p < 222, ∀ q < 222, hU p q = hK p q + -4 * m p q := by
  let g (s : ℕ) : ℝ → ℝ := if s < 12 then tp bet (Jw s) (fun j => gh (tt s) bet j * ∑ a ∈ range 10, Real.cos (j * bet * zn a)) else fun z => ∑ a ∈ range 10, 1 * Ks 2.2 (tt s) z (zn a)
  have b (s) : Bdd (g s) := by simp only [g]; split_ifs; /-> h✝ : s < 12  ⊢ Bdd (tp bet (Jw s) fun j => gh (tt s) bet j * ∑ a ∈ range 10, Real.cos (↑j * bet * zn a)) -/ exacts [bdd_tp _ _ _, .sum _ fun _ _ => (Bdd.const _).mul (bdd_Ks _ _ _)]
  have n (s) : ¬12 + s < 12 := by omega
  have H : RMat eU Un (BF fun a b c => ∑ s ∈ range 59, cl s * (mom1 (tau s) a b * mo 2.2 (g s) c)) := by
    refine (RMat.sum on_eU.l2 (range 59) fun s h => ((rmat_ga (tau_pos K (mem_range.1 h))).prod (zf_sU.one (b s))).mul (cl s)).congr (fun x => ?_) fun i j => ?_
    --> x : XX  ⊢ Un x = ∑ k ∈ range 59, cl k * (ga (tau k) x.1 * (bx 2.2 x.2 * g k x.2))
    · simp only [Un, split59, sum_add_distrib, mul_add, wk, sk, Xn, sub_zero]; congr 1 <;> rw [sum_comm, mul_sum] <;> refine sum_congr rfl fun s h => ?_
      --> s : ℕ;  h : s ∈ range 12
      --> ⊢ bx 2.2 x.2 * ∑ x_1 ∈ range 10, cl s * (ga (tau s) x.1 * tw s (x.2 - zn x_1)) = cl s * (ga (tau s) x.1 * (bx 2.2 x.2 * g s x.2))
      · simp only [← mul_sum, g, mem_range.1 h, if_true, tw_nuclei]; /-> ⊢ bx 2.2 x.2 * (cl s * (ga (tau s) x.1 * tp bet (Jw s) (fun j => gh (tt s) bet j * ∑ a ∈ range 10, Real.cos (↑j * bet * zn a)) x.2)) = cl s * (ga (tau s) x.1 * (bx 2.2 x.2 * tp bet (Jw s) (fun j => gh (tt s) bet j * ∑ a ∈ range 10, Real.cos (↑j * bet * zn a)) x.2)) -/ ring
      --> s : ℕ;  h : s ∈ range 47
      --> ⊢ bx 2.2 x.2 * ∑ x_1 ∈ range 10, cl (12 + s) * (ga (tau (12 + s)) x.1 * Ks 2.2 (tt (12 + s)) x.2 (zn x_1)) = cl (12 + s) * (ga (tau (12 + s)) x.1 * (bx 2.2 x.2 * g (12 + s) x.2))
      · simp only [← mul_sum, g, n, if_false]; /-> ⊢ bx 2.2 x.2 * (cl (12 + s) * (ga (tau (12 + s)) x.1 * ∑ i ∈ range 10, Ks 2.2 (tt (12 + s)) x.2 (zn i))) = cl (12 + s) * (ga (tau (12 + s)) x.1 * (bx 2.2 x.2 * (1 * ∑ i ∈ range 10, Ks 2.2 (tt (12 + s)) x.2 (zn i)))) -/ ring
    --> i j : IdU
    --> ⊢ BF (fun a b c => …) i j = ∑ k ∈ range 59, cl k * (T1 (tau k) 0 0 i.1 j.1 * Z1 (-1) (fun x => nr 2.2 1) (fun x => x + 1) (mo 2.2 (g k)) i.2 j.2)
    · simp only [BF_sum, BF_mul, T1_eq, add_zero]
  refine ⟨_, H.orb, fun p hp q hq => congrArg (hK p q + -4 * ·) ?_⟩
  --> p : ℕ;  hp : p < 222;  q : ℕ;  hq : q < 222
  --> ⊢ (if om p = om q then ∑ d ∈ range (ond p q), ∑ c ∈ range (onc p q), RU p q d c * NU (om q + d) (om p + d) (2 * c + (op p + op q) % 2) else 0) = tf p q (BF fun a b c => ∑ s ∈ range 59, cl s * (mom1 (tau s) a b * mo 2.2 (g s) c))
  beta_reduce; rw [tf_BF U hp hq]; split_ifs with h
  --> h : om p = om q
  --> ⊢ … = ∑ d ∈ range (ond p q), ∑ c ∈ range (onc p q), RU p q d c * ∑ s ∈ range 59, cl s * (mom1 (tau s) (om q + d) (om p + d) * mo 2.2 (g s) (2 * c + (op p + op q) % 2))
  · refine sum_congr rfl fun d _ => sum_congr rfl fun c hc => congrArg _ ?_
    --> d : ℕ;  x✝ : d ∈ range (ond p q);  c : ℕ;  hc : c ∈ range (onc p q)
    --> ⊢ NU (om q + d) (om p + d) (2 * c + (op p + op q) % 2) = ∑ s ∈ range 59, cl s * (mom1 (tau s) (om q + d) (om p + d) * mo 2.2 (g s) (2 * c + (op p + op q) % 2))
    rw [split59, NU]; congr 1 <;> refine sum_congr rfl fun s h => ?_
    --> s : ℕ;  h : s ∈ range 12
    --> ⊢ cl s * mom1 (tau s) (om q + d) (om p + d) * NU1 s (2 * c + (op p + op q) % 2) = …
    · simp only [g, mem_range.1 h, if_true, mo_tp L22, NU1, ghw, CWU, mul_assoc]
    --> s : ℕ;  h : s ∈ range 47
    --> ⊢ cl (12 + s) * mom1 (tau (12 + s)) (om q + d) (om p + d) * NU2 s (2 * c + (op p + op q) % 2) = cl (12 + s) * (mom1 (tau (12 + s)) (om q + d) (om p + d) * mo 2.2 (g (12 + s)) (2 * c + (op p + op q) % 2))
    · simp only [g, n, if_false]; rw [mo_sum _ _ fun _ => bdd_Ks _ _ _]; /-> ⊢ … = cl (12 + s) * (… * ∑ k ∈ range 10, 1 * mo 2.2 (fun z => Ks 2.2 (tt (12 + s)) z (zn k)) (2 * c + (op p + op q) % 2)) -/ simp only [mo_Ks L22, c_lt U hp hq hc, if_true, one_mul, NU2, cb, mul_assoc]
  --> h : ¬om p = om q
  --> ⊢ 0 = ∑ d ∈ range (ond p q), ∑ c ∈ range (onc p q), RU p q d c * ∑ s ∈ range 59, cl s * (mom1 (tau s) (om q + d) (om p + d) * mo 2.2 (g s) (2 * c + (op p + op q) % 2))
  · simp [mom1, Ne.symm h]
theorem rmat_Ve (K : Kern.Facts) : ∃ m, RMat (pe (orb eU) (orb eU)) Ve m ∧ ∀ p < 222, ∀ q < 222, ∀ r < 222, ∀ s < 222, m (p, q) (r, s) = VU p q r s := by
  let I (s : ℕ) : ℕ → ℕ → ℝ := if s < 12 then IU s else KsI 2.2 (tt s)
  have b (s) : RMat (pe (rc (sU 2.2)) (rc (sU 2.2))) (fun z => bx 2.2 z.1 * bx 2.2 z.2 * if s < 12 then tw s (z.1 - z.2) else Ks 2.2 (tt s) z.1 z.2) (Z2 (-1) (fun _ => nr 2.2 1) (· + 1) (I s)) := by
    simp only [I]; split_ifs; /-> h✝ : s < 12  ⊢ RMat (pe (rc (sU 2.2)) (rc (sU 2.2))) (fun z => bx 2.2 z.1 * bx 2.2 z.2 * tw s (z.1 - z.2)) (Z2 (-1) (fun x => nr 2.2 1) (fun x => x + 1) (IU s)) -/ exacts [zf_sU.tp _ _ _, zf_sU.Ks _]
  --> b : ∀ (s : ℕ), RMat (pe (rc (sU 2.2)) (rc (sU 2.2))) (fun z => bx 2.2 z.1 * bx 2.2 z.2 * if s < 12 then tw s (z.1 - z.2) else Ks 2.2 (tt s) z.1 z.2) (Z2 (-1) (fun x => nr 2.2 1) (fun x => x + 1) (I s))
  have n (s) : ¬12 + s < 12 := by omega
  have H : RMat (pe eU eU) Ve fun P Q => BF (fun a b c => BF (fun a' b' c' => ∑ s ∈ range 59, cu s * (mom2 (tau s) a b a' b' * I s c c')) P.2 Q.2) P.1 Q.1 := by
    refine (RMat.sum (on_eU.prod on_eU).l2 (range 59) fun s h => ((rmat_T2 (tau_pos K (mem_range.1 h))).prod2 on_el (on_sU L22) (b s)).mul (cu s)).congr (fun x => ?_) fun i j => ?_
    --> x : XX × XX
    --> ⊢ Ve x = ∑ k ∈ range 59, cu k * (ga (tau k) ((x.1.1, x.2.1).1 - (x.1.1, x.2.1).2) * (bx 2.2 (x.1.2, x.2.2).1 * bx 2.2 (x.1.2, x.2.2).2 * if k < 12 then tw k ((x.1.2, x.2.2).1 - (x.1.2, x.2.2).2) else Ks 2.2 (tt k) (x.1.2, x.2.2).1 (x.1.2, x.2.2).2))
    · simp only [Ve, split59, mul_add, wk, sk, mul_sum]; congr 1 <;> refine sum_congr rfl fun s h => ?_
      --> s : ℕ;  h : s ∈ range 12
      --> ⊢ bx 2.2 x.1.2 * bx 2.2 x.2.2 * (cu s * (ga (tau s) (x.1.1 - x.2.1) * tw s (x.1.2 - x.2.2))) = cu s * (ga (tau s) (x.1.1 - x.2.1) * (bx 2.2 x.1.2 * bx 2.2 x.2.2 * if s < 12 then tw s (x.1.2 - x.2.2) else Ks 2.2 (tt s) x.1.2 x.2.2))
      · rw [if_pos (mem_range.1 h)]; /-> ⊢ … = cu s * (ga (tau s) (x.1.1 - x.2.1) * (bx 2.2 x.1.2 * bx 2.2 x.2.2 * tw s (x.1.2 - x.2.2))) -/ ring
      --> s : ℕ;  h : s ∈ range 47
      --> ⊢ bx 2.2 x.1.2 * bx 2.2 x.2.2 * (cu (12 + s) * (ga (tau (12 + s)) (x.1.1 - x.2.1) * Ks 2.2 (tt (12 + s)) x.1.2 x.2.2)) = cu (12 + s) * (ga (tau (12 + s)) (x.1.1 - x.2.1) * (bx 2.2 x.1.2 * bx 2.2 x.2.2 * if 12 + s < 12 then tw (12 + s) (x.1.2 - x.2.2) else Ks 2.2 (tt (12 + s)) x.1.2 x.2.2))
      · rw [if_neg (n s)]; /-> ⊢ … = cu (12 + s) * (ga (tau (12 + s)) (x.1.1 - x.2.1) * (bx 2.2 x.1.2 * bx 2.2 x.2.2 * Ks 2.2 (tt (12 + s)) x.1.2 x.2.2)) -/ ring
    --> i j : IdU × IdU
    --> ⊢ BF (fun a b c => BF … i.2 j.2) i.1 j.1 = ∑ k ∈ range 59, cu k * (T2 (tau k) (i.1.1, i.2.1) (j.1.1, j.2.1) * Z2 (-1) (fun x => nr 2.2 1) (fun x => x + 1) (I k) (i.1.2, i.2.2) (j.1.2, j.2.2))
    · simp only [BF_sum, BF_mul, T2, Z2]
  refine ⟨_, H.orb2, fun p hp q hq r hr s hs => ?_⟩
  --> p : ℕ;  hp : p < 222;  q : ℕ;  hq : q < 222;  r : ℕ;  hr : r < 222;  s : ℕ;  hs : s < 222
  --> ⊢ (tf (p, q).1 (r, s).1 fun i j => tf (p, q).2 (r, s).2 fun k l => BF (fun a b c => BF (fun a' b' c' => ∑ s ∈ range 59, cu s * (mom2 (tau s) a b a' b' * I s c c')) (i, k).2 (j, l).2) (i, k).1 (j, l).1) = VU p q r s
  have sw (M : ℕ → ℕ → ℕ → IdU → IdU → ℝ) (i j) : tf q s (fun k l => BF (fun a b c => M a b c k l) i j) = BF (fun a b c => tf q s (M a b c)) i j := by
    unfold tf; generalize range 6 ×ˢ range 144 = S; /-> S : Finset (ℕ × ℕ)  ⊢ ∑ x ∈ S, ∑ y ∈ S, Cu q x.1 x.2 * Cu s y.1 y.2 * (fun k l => BF (fun a b c => M a b c k l) i j) (jU q x) (jU s y) = BF (fun a b c => ∑ x ∈ S, ∑ y ∈ S, Cu q x.1 x.2 * Cu s y.1 y.2 * M a b c (jU q x) (jU s y)) i j -/ simp only [← sum_product', BF_sum]
  simp only [sw]; rw [tf_BF U hp hr]; simp only [tf_BF U hq hs]
  --> ⊢ ∑ x ∈ range (ond p r), ∑ x_1 ∈ range (onc p r), RU p r x x_1 * ∑ d ∈ range (ond q s), ∑ c ∈ range (onc q s), RU q s d c * ∑ s_1 ∈ range 59, cu s_1 * (mom2 (tau s_1) (om r + x) (om p + x) (om s + d) (om q + d) * I s_1 (2 * x_1 + (op p + op r) % 2) (2 * c + (op q + op s) % 2)) = VU p q r s
  have m2 {x a b c d} (h : mom2 x a b c d ≠ 0) : a + c = b + d := by
    obtain ⟨j, hj, h⟩ := of_sum h; have := mom1_sel (ofr h); rw [mem_range] at hj
    --> j : ℕ;  hj : j < c + 1
    --> h : ↑(c.choose j) * ↑(d.choose j) * ↑j.factorial / (1 + x) ^ (j + 1) * (x / (1 + x)) ^ (c - j + (d - j)) * mom1 (x / (1 + x)) (a + (c - j)) (b + (d - j)) ≠ 0
    --> this : a + (c - j) = b + (d - j)
    have : j ≤ d := by contrapose! h; simp [Nat.choose_eq_zero_of_lt h]
    omega
  by_cases h : okey p q = okey r s; swap
  --> h : ¬okey p q = okey r s
  · simp only [VU, h, if_false]; refine sum_eq_zero fun d _ => sum_eq_zero fun c _ => by_contra fun z => h ?_
    --> d : ℕ;  x✝¹ : d ∈ range (ond p r);  c : ℕ;  x✝ : c ∈ range (onc p r)
    --> z : ¬RU p r d c * ∑ d_1 ∈ range (ond q s), ∑ c_1 ∈ range (onc q s), RU q s d_1 c_1 * ∑ s_1 ∈ range 59, cu s_1 * (mom2 (tau s_1) (om r + d) (om p + d) (om s + d_1) (om q + d_1) * I s_1 (2 * c + (op p + op r) % 2) (2 * c_1 + (op q + op s) % 2)) = 0
    --> ⊢ okey p q = okey r s
    unfold okey
    --> ⊢ 2 * (om p + om q) + (op p + op q) % 2 = 2 * (om r + om s) + (op r + op s) % 2
    obtain ⟨e, -, z⟩ := of_sum (ofr z); obtain ⟨c', -, z⟩ := of_sum z; obtain ⟨t, -, z⟩ := of_sum (ofr z); have := m2 (ofl (ofr z)); have y := ofr (ofr z); simp only [I] at y
    --> e : ℕ
    --> z✝¹ : ∑ c_1 ∈ range (onc q s), RU q s e c_1 * ∑ s_1 ∈ range 59, cu s_1 * (mom2 (tau s_1) (om r + d) (om p + d) (om s + e) (om q + e) * I s_1 (2 * c + (op p + op r) % 2) (2 * c_1 + (op q + op s) % 2)) ≠ 0
    --> c' : ℕ
    --> z✝ : RU q s e c' * ∑ s_1 ∈ range 59, cu s_1 * (mom2 (tau s_1) (om r + d) (om p + d) (om s + e) (om q + e) * I s_1 (2 * c + (op p + op r) % 2) (2 * c' + (op q + op s) % 2)) ≠ 0
    --> t : ℕ
    --> z : cu t * (mom2 (tau t) (om r + d) (om p + d) (om s + e) (om q + e) * I t (2 * c + (op p + op r) % 2) (2 * c' + (op q + op s) % 2)) ≠ 0
    --> this : om r + d + (om s + e) = om p + d + (om q + e)
    --> y : (if t < 12 then IU t else KsI 2.2 (tt t)) (2 * c + (op p + op r) % 2) (2 * c' + (op q + op s) % 2) ≠ 0
    split_ifs at y <;> have := of_ite y <;> omega
  --> h : okey p q = okey r s
  simp only [VU, h, if_true]; unfold okey at h
  --> h : 2 * (om p + om q) + (op p + op q) % 2 = 2 * (om r + om s) + (op r + op s) % 2
  --> ⊢ … = ∑ e ∈ range (ond q s), ∑ c ∈ range (onc q s), RU q s e c * WU p r (om q) e c
  have hm : om p + om q = om r + om s := by omega
  rw [show (op q + op s) % 2 = (op p + op r) % 2 by omega]; clear h
  --> ⊢ ∑ x ∈ range (ond p r), ∑ x_1 ∈ range (onc p r), RU p r x x_1 * ∑ d ∈ range (ond q s), ∑ c ∈ range (onc q s), RU q s d c * ∑ s_1 ∈ range 59, cu s_1 * (… * I s_1 (2 * x_1 + (op p + op r) % 2) (2 * c + (op p + op r) % 2)) = …
  simp only [mul_sum (range (ond q s)), mul_sum (range (onc q s))]; rw [sum_comm4]; refine sum_congr rfl fun e he => sum_congr rfl fun c hc => ?_
  --> e : ℕ;  he : e ∈ range (ond q s);  c : ℕ;  hc : c ∈ range (onc q s)
  --> ⊢ ∑ i ∈ range (ond p r), ∑ j ∈ range (onc p r), RU p r i j * (RU q s e c * ∑ s_1 ∈ range 59, cu s_1 * (mom2 (tau s_1) (om r + i) (om p + i) (om s + e) (om q + e) * I s_1 (2 * j + (op p + op r) % 2) (2 * c + (op p + op r) % 2))) = RU q s e c * WU p r (om q) e c
  obtain ⟨-, -, -, q1, q2, -⟩ := U.1 q hq; obtain ⟨s0, -, -, s1, s2, -⟩ := U.1 s hs
  --> q1 : onl q ≤ mnl (om q);  q2 : onh q ≤ mnh (om q);  s0 : om s < 13;  s1 : onl s ≤ mnl (om s)
  --> s2 : onh s ≤ mnh (om s)
  have J := c_lt U hq hs hc (op p + op r); rw [mem_range] at he hc; unfold ond at he; unfold onc at hc
  --> he : e < onl q + onl s - 1;  hc : c < onh q + onh s + 1
  --> J : ∀ (t : ℝ), 2 * c + (op p + op r) % 2 < Js 2.2 t
  simp only [WU, show om p + om q - om r = om s by omega]; rw [if_pos (by omega), mul_sum]; refine sum_congr rfl fun d hd => ?_
  --> d : ℕ;  hd : d ∈ range (ond p r)
  --> ⊢ ∑ j ∈ range (onc p r), RU p r d j * (RU q s e c * ∑ s_1 ∈ range 59, cu s_1 * (mom2 (tau s_1) (om r + d) (om p + d) (om s + e) (om q + e) * …)) = RU q s e c * (∑ s ∈ range 12, MU (om r + d) (om p + d) (om q + e) s * PU p r d c s + KU (om r + d) (om p + d) (om q + e) (2 * c + (op p + op r) % 2) * RU p r d c)
  simp only [mul_left_comm (RU p r d _), ← mul_sum]; congr 1
  --> ⊢ ∑ i ∈ range (onc p r), RU p r d i * ∑ s_1 ∈ range 59, cu s_1 * (… * I s_1 (2 * i + (op p + op r) % 2) (2 * c + (op p + op r) % 2)) = … + …
  simp only [PU, KU, MU, mem_range.1 hd, if_true, show om p + d + (om q + e) - (om r + d) = om s + e by omega, mul_sum]; rw [sum_comm, split59, sum_mul]
  congr 1 <;> refine sum_congr rfl fun t ht => ?_
  --> t : ℕ;  ht : t ∈ range 12
  --> ⊢ ∑ x ∈ range (onc p r), RU p r d x * (cu t * (mom2 (tau t) (om r + d) (om p + d) (om s + e) (om q + e) * I t (2 * x + (op p + op r) % 2) (2 * c + (op p + op r) % 2))) = ∑ i ∈ range (onc p r), cu t * mom2 (tau t) (om r + d) (om p + d) (om s + e) (om q + e) * (RU p r d i * IU t (2 * i + (op p + op r) % 2) (2 * c + (op p + op r) % 2))
  · simp only [I, mem_range.1 ht, if_true]; insum; /-> x✝ : x✝¹ ∈ range (onc p r)  ⊢ RU p r d x✝¹ * (cu t * (… * IU t (2 * x✝¹ + (op p + op r) % 2) (2 * c + (op p + op r) % 2))) = … * (RU p r d x✝¹ * IU t (2 * x✝¹ + (op p + op r) % 2) (2 * c + (op p + op r) % 2)) -/ ring
  --> t : ℕ;  ht : t ∈ range 47
  --> ⊢ ∑ x ∈ range (onc p r), RU p r d x * (cu (12 + t) * (mom2 (tau (12 + t)) (om r + d) (om p + d) (om s + e) (om q + e) * I (12 + t) (2 * x + (op p + op r) % 2) (2 * c + (op p + op r) % 2))) = cu (12 + t) * mom2 (tau (12 + t)) (om r + d) (om p + d) (om s + e) (om q + e) * SU t (2 * c + (op p + op r) % 2) * RU p r d c
  simp only [I, n, if_false]
  --> ⊢ ∑ x ∈ range (onc p r), RU p r d x * (cu (12 + t) * (… * KsI 2.2 (tt (12 + t)) (2 * x + (op p + op r) % 2) (2 * c + (op p + op r) % 2))) = …
  rw [sum_eq_single c (fun c' _ ne => by rw [KsI, if_neg (by omega)]; simp) fun z => by rw [RU, if_neg (mt mem_range.2 z), zero_mul], KsI, if_pos ⟨rfl, J _⟩, SU]; /-> ⊢ RU p r d c * (cu (12 + t) * (… * (sharp 2.2 (tt (12 + t)) (2 * c + (op p + op r) % 2) * if 2 * c + (op p + op r) % 2 = 0 then 2 * 2.2 else 2.2))) = … * (sharp 2.2 (tt (12 + t)) (2 * c + (op p + op r) % 2) * if 2 * c + (op p + op r) % 2 = 0 then 2 * 2.2 else 2.2) * RU p r d c -/ ring
end Be
end
end

-- Module Sos
section
set_option maxHeartbeats 400000
noncomputable section
namespace Be
open Finset
variable {ι Ω : Type} [Fintype ι] [DecidableEq ι] [Fintype Ω]
namespace CAR
variable (F : CAR ι Ω) (v : Ω → ℝ)

theorem dot_sq (x y : Ω → ℝ) (r : ℝ) : 0 ≤ r ^ 2 * (x ⬝ᵥ x) + 2 * r * (x ⬝ᵥ y) + y ⬝ᵥ y := by
  have := dot_nonneg (r • x + y)
  --> this : 0 ≤ (r • x + y) ⬝ᵥ (r • x + y)
  simp only [add_dotProduct, dotProduct_add, smul_dotProduct, dotProduct_smul, smul_eq_mul, dotProduct_comm y x] at this; /-> this : 0 ≤ r * (r * x ⬝ᵥ x + x ⬝ᵥ y) + (r * x ⬝ᵥ y + y ⬝ᵥ y) -/ linarith
theorem dot_sums {κ : Type} [Fintype κ] (x y : κ → Ω → ℝ) : (∑ i, x i) ⬝ᵥ (∑ i, y i) = ∑ i, ∑ j, x i ⬝ᵥ y j := by
  rw [sum_dotProduct]; /-> ⊢ ∑ i, x i ⬝ᵥ ∑ i, y i = ∑ i, ∑ j, x i ⬝ᵥ y j -/ simp only [dotProduct_sum]
/-- The norm of a sum of created particles. -/
theorem create_norm (x y : ι → Ω → ℝ) : (∑ l, F.c l (x l)) ⬝ᵥ (∑ l, F.c l (y l)) = ∑ l, x l ⬝ᵥ y l - ∑ l, ∑ m, F.a m (x l) ⬝ᵥ F.a l (y m) := by
  simp [dot_sums, dot_cc]
theorem create_le (x : ι → Ω → ℝ) (h : ∀ l, ∑ m, F.a m (x l) ⬝ᵥ F.a m (x l) ≤ 39 * (x l ⬝ᵥ x l)) :
    (∑ l, F.c l (x l)) ⬝ᵥ (∑ l, F.c l (x l)) ≤ 40 * ∑ l, x l ⬝ᵥ x l := by
  have a := sum_le_sum fun l (_ : l ∈ univ) => h l
  --> a : ∑ i, ∑ m, (F.a m) (x i) ⬝ᵥ (F.a m) (x i) ≤ ∑ i, 39 * x i ⬝ᵥ x i
  have b := sum_nonneg fun l (_ : l ∈ univ) => sum_nonneg fun m (_ : m ∈ univ) => dot_sq (F.a m (x l)) (F.a l (x m)) 1
  --> b : 0 ≤ ∑ i, ∑ i_1, (1 ^ 2 * (F.a i_1) (x i) ⬝ᵥ (F.a i_1) (x i) + 2 * 1 * (F.a i_1) (x i) ⬝ᵥ (F.a i) (x i_1) + (F.a i) (x i_1) ⬝ᵥ (F.a i) (x i_1))
  simp only [sum_add_distrib, ← mul_sum] at a b
  --> a : ∑ i, ∑ m, (F.a m) (x i) ⬝ᵥ (F.a m) (x i) ≤ 39 * ∑ i, x i ⬝ᵥ x i
  --> b : 0 ≤ 1 ^ 2 * ∑ i, ∑ i_1, (F.a i_1) (x i) ⬝ᵥ (F.a i_1) (x i) + 2 * 1 * ∑ i, ∑ i_1, (F.a i_1) (x i) ⬝ᵥ (F.a i) (x i_1) + ∑ x_1, ∑ x_2, (F.a x_1) (x x_2) ⬝ᵥ (F.a x_1) (x x_2)
  rw [sum_comm (f := fun l m => F.a l (x m) ⬝ᵥ F.a l (x m))] at b
  --> b : 0 ≤ … + ∑ y, ∑ x_1, (F.a x_1) (x y) ⬝ᵥ (F.a x_1) (x y)
  rw [create_norm]; /-> ⊢ ∑ l, x l ⬝ᵥ x l - ∑ l, ∑ m, (F.a m) (x l) ⬝ᵥ (F.a l) (x m) ≤ 40 * ∑ l, x l ⬝ᵥ x l -/ linarith
/-- The T2 condition. -/
theorem T2c (t : ι → ι → ι → ℝ) (ht : ∀ l i j, t l j i = -t l i j) (B : ι → Ω → ℝ) (d : ι → ι → Ω → ℝ)
    (hB : ∀ l, B l = ∑ i, ∑ j, (t l i j / 2) • F.a j (F.a i v)) (hd : ∀ i j, d i j = ∑ l, t l i j • F.a l v) (φ : ι → ℝ) (k : ι) (s : ℝ) :
    0 ≤ s ^ 2 * (F.a k v ⬝ᵥ F.a k v) + 2 * s * (∑ l, F.a l (F.a k v) ⬝ᵥ B l - ∑ i, φ i * (F.a k v ⬝ᵥ F.a i v)) + ∑ l, B l ⬝ᵥ B l
      + ∑ i, (∑ j, F.c j (d i j)) ⬝ᵥ (∑ j, F.c j (d i j)) - 2 * ∑ i, φ i * ∑ j, F.a j v ⬝ᵥ d i j + (∑ i, φ i ^ 2) * (v ⬝ᵥ v) - (∑ i, ∑ j, d i j ⬝ᵥ d i j) / 2 := by
  have da (i j) : d j i = -d i j := by simp [hd, ht _ i j]
  set Z := fun i => ∑ j, F.c j (d i j) with hZ
  set X := ∑ i, ∑ j, ∑ p, ∑ q, F.a q (F.a p (d i j)) ⬝ᵥ F.a j (F.a i (d p q)) with hX
  set Y := ∑ i, ∑ j, ∑ m, F.a m (d i j) ⬝ᵥ F.a j (d i m) with hY
  set D := ∑ i, ∑ j, d i j ⬝ᵥ d i j with hD
  --> ⊢ 0 ≤ … - D / 2
  set W := ∑ m, φ m * ∑ i, ∑ j, F.a m (d i j) ⬝ᵥ F.a j (F.a i v) with hW
  have a3 (p q l u) : F.a q (F.a p (F.a l u)) = F.a l (F.a q (F.a p u)) := by rw [F.aa p l, map_neg, F.aa q l, neg_neg]
  have tr (y : ι → ι → ι → Ω → ℝ) (A : Module.End ℝ (Ω → ℝ)) (i j) : A (d i j) = ∑ l, t l i j • A (F.a l v) := by simp [hd]
  have e1 : ∑ l, ∑ m, F.a m (B l) ⬝ᵥ F.a l (B m) = X / 4 := by
    simp only [hX, hB, hd, map_sum, map_smul, sum_dotProduct]; simp only [dotProduct_sum, smul_dotProduct, dotProduct_smul, sum_div]
    --> ⊢ ∑ x, ∑ x_1, ∑ x_2, ∑ x_3, ∑ x_4, ∑ x_5, (t x_1 x_4 x_5 / 2) • (t x x_2 x_3 / 2) • ((F.a x_1) ((F.a x_3) ((F.a x_2) v)) ⬝ᵥ (F.a x) ((F.a x_5) ((F.a x_4) v))) = ∑ x, ∑ x_1, ∑ x_2, ∑ x_3, ∑ x_4, ∑ i, t i x_2 x_3 • t x_4 x x_1 • ((F.a x_3) ((F.a x_2) ((F.a x_4) v)) ⬝ᵥ (F.a x_1) ((F.a x) ((F.a i) v))) / 4
    rw [sum_comm4]; refine sum_congr rfl fun i _ => sum_congr rfl fun j _ => ?_
    --> i : ι;  x✝¹ : i ∈ univ;  j : ι;  x✝ : j ∈ univ
    --> ⊢ ∑ i_1, ∑ j_1, ∑ x, ∑ x_1, (t j_1 x x_1 / 2) • (t i_1 i j / 2) • ((F.a j_1) ((F.a j) ((F.a i) v)) ⬝ᵥ (F.a i_1) ((F.a x_1) ((F.a x) v))) = ∑ x, ∑ x_1, ∑ x_2, ∑ i_1, t i_1 x x_1 • t x_2 i j • ((F.a x_1) ((F.a x) ((F.a x_2) v)) ⬝ᵥ (F.a j) ((F.a i) ((F.a i_1) v))) / 4
    rw [sum_comm4]; refine sum_congr rfl fun p _ => sum_congr rfl fun q _ => sum_congr rfl fun l _ => sum_congr rfl fun m _ => ?_
    --> p : ι;  x✝³ : p ∈ univ;  q : ι;  x✝² : q ∈ univ;  l : ι;  x✝¹ : l ∈ univ;  m : ι;  x✝ : m ∈ univ
    --> ⊢ (t m p q / 2) • (t l i j / 2) • ((F.a m) ((F.a j) ((F.a i) v)) ⬝ᵥ (F.a l) ((F.a q) ((F.a p) v))) = t m p q • t l i j • ((F.a q) ((F.a p) ((F.a l) v)) ⬝ᵥ (F.a j) ((F.a i) ((F.a m) v))) / 4
    rw [a3 p q l, a3 i j m, dotProduct_comm]; simp only [smul_eq_mul]; /-> ⊢ t m p q / 2 * (t l i j / 2 * (F.a l) ((F.a q) ((F.a p) v)) ⬝ᵥ (F.a m) ((F.a j) ((F.a i) v))) = t m p q * (t l i j * (F.a l) ((F.a q) ((F.a p) v)) ⬝ᵥ (F.a m) ((F.a j) ((F.a i) v))) / 4 -/ ring
  have e2 : ∑ i, Z i ⬝ᵥ Z i = D - Y := by simp only [hZ, create_norm, sum_sub_distrib, hD, hY]
  have aZ (p i) : F.a p (Z i) = d i p - ∑ j, F.c j (F.a p (d i j)) := by simp [hZ, F.ac]
  have y1 : ∑ i, ∑ p, ∑ j, F.a j (d i p) ⬝ᵥ F.a i (d p j) = -Y := by
    rw [sum_comm]; simp only [hY, ← sum_neg_distrib]; insum; /-> x✝⁴ : x✝⁵ ∈ univ;  x✝² : x✝³ ∈ univ;  x✝ : x✝¹ ∈ univ  ⊢ (F.a x✝¹) (d x✝³ x✝⁵) ⬝ᵥ (F.a x✝³) (d x✝⁵ x✝¹) = -((F.a x✝¹) (d x✝⁵ x✝³) ⬝ᵥ (F.a x✝³) (d x✝⁵ x✝¹)) -/ rw [da, map_neg, neg_dotProduct]
  have y2 : ∑ i, ∑ p, ∑ j, F.a p (d i j) ⬝ᵥ F.a j (d p i) = -Y := by
    simp only [hY, ← sum_neg_distrib]; insum; /-> x✝⁴ : x✝⁵ ∈ univ;  x✝² : x✝³ ∈ univ;  x✝ : x✝¹ ∈ univ  ⊢ (F.a x✝³) (d x✝⁵ x✝¹) ⬝ᵥ (F.a x✝¹) (d x✝³ x✝⁵) = -((F.a x✝¹) (d x✝⁵ x✝³) ⬝ᵥ (F.a x✝³) (d x✝⁵ x✝¹)) -/ rw [dotProduct_comm, da, map_neg, neg_dotProduct]
  have y3 : ∑ i, ∑ p, ∑ j, F.a p (d i j) ⬝ᵥ F.a i (d p j) = Y := by
    rw [sum_comm3, hY]; refine sum_congr rfl fun j _ => ?_; insum; rw [da j, da j (_ : ι)]; /-> j : ι;  x✝⁴ : j ∈ univ;  x✝² : x✝³ ∈ univ;  x✝ : x✝¹ ∈ univ  ⊢ (F.a x✝¹) (-d j x✝³) ⬝ᵥ (F.a x✝³) (-d j x✝¹) = (F.a x✝¹) (d j x✝³) ⬝ᵥ (F.a x✝³) (d j x✝¹) -/ simp only [map_neg, neg_dotProduct, dotProduct_neg, neg_neg]
  have y4 : ∑ i, ∑ p, d i p ⬝ᵥ d p i = -D := by
    simp only [hD, ← sum_neg_distrib]; refine sum_congr rfl fun i _ => sum_congr rfl fun p _ => ?_; /-> i : ι;  x✝¹ : i ∈ univ;  p : ι;  x✝ : p ∈ univ  ⊢ d i p ⬝ᵥ d p i = -(d i p ⬝ᵥ d i p) -/ rw [da i p, dotProduct_neg]
  have y5 : ∑ i, ∑ p, ∑ j, ∑ q, F.a q (F.a p (d i j)) ⬝ᵥ F.a j (F.a i (d p q)) = X := sum_congr rfl fun i _ => sum_comm
  have e3 : ∑ i, ∑ p, F.a p (Z i) ⬝ᵥ F.a i (Z p) = -D + 3 * Y - X := by
    simp only [aZ, sub_dotProduct, dotProduct_sub, create_norm]
    --> ⊢ ∑ x, ∑ x_1, (d x x_1 ⬝ᵥ d x_1 x - (∑ j, (F.c j) ((F.a x_1) (d x j))) ⬝ᵥ d x_1 x - (d x x_1 ⬝ᵥ ∑ j, (F.c j) ((F.a x) (d x_1 j)) - (∑ l, (F.a x_1) (d x l) ⬝ᵥ (F.a x) (d x_1 l) - ∑ l, ∑ m, (F.a m) ((F.a x_1) (d x l)) ⬝ᵥ (F.a l) ((F.a x) (d x_1 m))))) = -D + 3 * Y - X
    simp only [sum_dotProduct, dotProduct_sum, F.adj, F.adj', sum_sub_distrib, y1, y2, y3, y4, y5]; /-> ⊢ -D - -Y - (-Y - (Y - X)) = -D + 3 * Y - X -/ ring
  have e4 : (∑ i, φ i • F.a i v) ⬝ᵥ ∑ l, F.c l (B l) = -W / 2 := by
    rw [dot_sums, hW, ← sum_neg_distrib, sum_div]; refine sum_congr rfl fun m _ => ?_
    --> m : ι;  x✝ : m ∈ univ
    --> ⊢ ∑ j, φ m • (F.a m) v ⬝ᵥ (F.c j) (B j) = -(φ m * ∑ i, ∑ j, (F.a m) (d i j) ⬝ᵥ (F.a j) ((F.a i) v)) / 2
    simp only [smul_dotProduct, F.adj']; simp only [hB, hd, map_sum, map_smul, sum_dotProduct, dotProduct_sum, smul_dotProduct, dotProduct_smul, smul_eq_mul, mul_sum, ← sum_neg_distrib, sum_div]
    --> ⊢ ∑ x, ∑ x_1, ∑ x_2, t x x_1 x_2 / 2 * (φ m * (F.a x) ((F.a m) v) ⬝ᵥ (F.a x_2) ((F.a x_1) v)) = ∑ x, ∑ x_1, ∑ i, -(φ m * (t i x x_1 * (F.a m) ((F.a i) v) ⬝ᵥ (F.a x_1) ((F.a x) v))) / 2
    conv_rhs => rw [sum_comm3]
    --> ⊢ … = ∑ k, ∑ i, ∑ j, -(φ m * (t k i j * (F.a m) ((F.a k) v) ⬝ᵥ (F.a j) ((F.a i) v))) / 2
    insum; rw [F.aa _ m, neg_dotProduct]; /-> x✝⁴ : x✝⁵ ∈ univ;  x✝² : x✝³ ∈ univ;  x✝ : x✝¹ ∈ univ  ⊢ t x✝⁵ x✝³ x✝¹ / 2 * (φ m * -((F.a m) ((F.a x✝⁵) v) ⬝ᵥ (F.a x✝¹) ((F.a x✝³) v))) = -(φ m * (t x✝⁵ x✝³ x✝¹ * (F.a m) ((F.a x✝⁵) v) ⬝ᵥ (F.a x✝¹) ((F.a x✝³) v))) / 2 -/ ring
  have e5 : (∑ i, F.c i (φ i • v)) ⬝ᵥ ∑ i, F.c i (Z i) = 2 * ∑ i, φ i * ∑ j, F.a j v ⬝ᵥ d i j + W := by
    rw [create_norm]; simp only [aZ]
    --> ⊢ ∑ l, φ l • v ⬝ᵥ Z l - ∑ x, ∑ x_1, (F.a x_1) (φ x • v) ⬝ᵥ (d x_1 x - ∑ j, (F.c j) ((F.a x) (d x_1 j))) = …
    simp only [hZ, hW, map_smul, smul_dotProduct, smul_eq_mul, ← mul_sum]; rw [mul_sum, ← sum_sub_distrib, ← sum_add_distrib]; refine sum_congr rfl fun m _ => ?_
    --> m : ι;  x✝ : m ∈ univ
    --> ⊢ φ m * v ⬝ᵥ ∑ j, (F.c j) (d m j) - φ m * ∑ i, (F.a i) v ⬝ᵥ (d i m - ∑ j, (F.c j) ((F.a m) (d i j))) = 2 * (φ m * ∑ j, (F.a j) v ⬝ᵥ d m j) + φ m * ∑ i, ∑ j, (F.a m) (d i j) ⬝ᵥ (F.a j) ((F.a i) v)
    have : ∑ i, F.a i v ⬝ᵥ d i m = -∑ j, F.a j v ⬝ᵥ d m j := by rw [← sum_neg_distrib]; insum; /-> x✝ : x✝¹ ∈ univ  ⊢ (F.a x✝¹) v ⬝ᵥ d x✝¹ m = -((F.a x✝¹) v ⬝ᵥ d m x✝¹) -/ rw [da m, dotProduct_neg]
    simp only [dotProduct_sub, dotProduct_sum, F.adj', sum_sub_distrib, this, dotProduct_comm (F.a m (d _ _))]; /-> ⊢ φ m * ∑ x, (F.a x) v ⬝ᵥ d m x - φ m * (-∑ x, (F.a x) v ⬝ᵥ d m x - ∑ x, ∑ x_1, (F.a x_1) ((F.a x) v) ⬝ᵥ (F.a m) (d x x_1)) = 2 * (φ m * ∑ x, (F.a x) v ⬝ᵥ d m x) + φ m * ∑ x, ∑ x_1, (F.a x_1) ((F.a x) v) ⬝ᵥ (F.a m) (d x x_1) -/ ring
  have e6 : (∑ i, F.c i (φ i • v)) ⬝ᵥ (∑ i, F.c i (φ i • v)) = (∑ i, φ i ^ 2) * (v ⬝ᵥ v) - (∑ i, φ i • F.a i v) ⬝ᵥ ∑ i, φ i • F.a i v := by
    rw [create_norm, dot_sums, sum_mul]; congr 1
    --> ⊢ ∑ l, φ l • v ⬝ᵥ φ l • v = ∑ i, φ i ^ 2 * v ⬝ᵥ v
    · insum; simp; /-> x✝ : x✝¹ ∈ univ  ⊢ φ x✝¹ * (φ x✝¹ * v ⬝ᵥ v) = φ x✝¹ ^ 2 * v ⬝ᵥ v -/ ring
    --> ⊢ ∑ l, ∑ m, (F.a m) (φ l • v) ⬝ᵥ (F.a l) (φ m • v) = ∑ i, ∑ j, φ i • (F.a i) v ⬝ᵥ φ j • (F.a j) v
    · rw [sum_comm]; insum; simp; /-> x✝² : x✝³ ∈ univ;  x✝ : x✝¹ ∈ univ  ⊢ φ x✝³ * (φ x✝¹ * (F.a x✝³) v ⬝ᵥ (F.a x✝¹) v) = φ x✝¹ * (φ x✝³ * (F.a x✝³) v ⬝ᵥ (F.a x✝¹) v) -/ ring
  have p1 := dot_sq (F.a k v) (∑ l, F.c l (B l) - ∑ i, φ i • F.a i v) s
  --> p1 : 0 ≤ s ^ 2 * (F.a k) v ⬝ᵥ (F.a k) v + 2 * s * (F.a k) v ⬝ᵥ (∑ l, (F.c l) (B l) - ∑ i, φ i • (F.a i) v) + (∑ l, (F.c l) (B l) - ∑ i, φ i • (F.a i) v) ⬝ᵥ (∑ l, (F.c l) (B l) - ∑ i, φ i • (F.a i) v)
  have p2 := dot_sq (∑ i, F.c i (φ i • v)) (∑ i, F.c i (Z i)) (-2)
  --> p2 : 0 ≤ (-2) ^ 2 * (∑ i, (F.c i) (φ i • v)) ⬝ᵥ ∑ i, (F.c i) (φ i • v) + 2 * -2 * (∑ i, (F.c i) (φ i • v)) ⬝ᵥ ∑ i, (F.c i) (Z i) + (∑ i, (F.c i) (Z i)) ⬝ᵥ ∑ i, (F.c i) (Z i)
  rw [e5, e6, create_norm, e2, e3] at p2
  --> p2 : 0 ≤ (-2) ^ 2 * ((∑ i, φ i ^ 2) * v ⬝ᵥ v - (∑ i, φ i • (F.a i) v) ⬝ᵥ ∑ i, φ i • (F.a i) v) + 2 * -2 * (2 * ∑ i, φ i * ∑ j, (F.a j) v ⬝ᵥ d i j + W) + (D - Y - (-D + 3 * Y - X))
  simp only [sub_dotProduct, dotProduct_sub] at p1
  --> p1 : 0 ≤ s ^ 2 * (F.a k) v ⬝ᵥ (F.a k) v + 2 * s * ((F.a k) v ⬝ᵥ ∑ l, (F.c l) (B l) - (F.a k) v ⬝ᵥ ∑ i, φ i • (F.a i) v) + ((∑ l, (F.c l) (B l)) ⬝ᵥ ∑ l, (F.c l) (B l) - (∑ i, φ i • (F.a i) v) ⬝ᵥ ∑ l, (F.c l) (B l) - ((∑ l, (F.c l) (B l)) ⬝ᵥ ∑ i, φ i • (F.a i) v - (∑ i, φ i • (F.a i) v) ⬝ᵥ ∑ i, φ i • (F.a i) v))
  rw [create_norm, e1, dotProduct_comm (∑ l, F.c l (B l)), e4, dotProduct_sum, dotProduct_sum] at p1
  --> p1 : 0 ≤ s ^ 2 * (F.a k) v ⬝ᵥ (F.a k) v + 2 * s * (∑ i, (F.a k) v ⬝ᵥ (F.c i) (B i) - ∑ i, (F.a k) v ⬝ᵥ φ i • (F.a i) v) + (∑ l, B l ⬝ᵥ B l - X / 4 - -W / 2 - (-W / 2 - …))
  simp only [F.adj', dotProduct_smul, smul_eq_mul] at p1
  --> p1 : 0 ≤ s ^ 2 * (F.a k) v ⬝ᵥ (F.a k) v + 2 * s * (∑ x, (F.a x) ((F.a k) v) ⬝ᵥ B x - ∑ x, φ x * (F.a k) v ⬝ᵥ (F.a x) v) + …
  change 0 ≤ _ + ∑ i, Z i ⬝ᵥ Z i - _ + _ - _
  --> ⊢ 0 ≤ … + ∑ i, Z i ⬝ᵥ Z i - … + (∑ i, φ i ^ 2) * v ⬝ᵥ v - D / 2
  rw [e2]; /-> ⊢ 0 ≤ … + (D - Y) - … + (∑ i, φ i ^ 2) * v ⬝ᵥ v - D / 2 -/ linarith

theorem dG_dot (f g : ι → ι → ℝ) : F.dG f v ⬝ᵥ F.dG g v - F.dG (fun i j => f j i) v ⬝ᵥ F.dG (fun i j => g j i) v =
    ∑ q, (∑ j, f q j • F.a j v) ⬝ᵥ (∑ j, g q j • F.a j v) - ∑ q, (∑ j, f j q • F.a j v) ⬝ᵥ ∑ j, g j q • F.a j v := by
  have e (f : ι → ι → ℝ) : F.dG f v = ∑ q, F.c q (∑ j, f q j • F.a j v) := by simp [dG]
  simp only [e, create_norm]; rw [sub_sub_sub_comm, sub_eq_self, sub_eq_zero]
  --> ⊢ ∑ l, ∑ m, (F.a m) (∑ j, f l j • (F.a j) v) ⬝ᵥ (F.a l) (∑ j, g m j • (F.a j) v) = ∑ l, ∑ m, (F.a m) (∑ j, f j l • (F.a j) v) ⬝ᵥ (F.a l) (∑ j, g j m • (F.a j) v)
  simp only [map_sum, map_smul, dot_sums]; rw [sum_comm4]
  --> ⊢ ∑ k, ∑ l, ∑ i, ∑ j, f i k • (F.a j) ((F.a k) v) ⬝ᵥ g j l • (F.a i) ((F.a l) v) = ∑ x, ∑ x_1, ∑ i, ∑ j, f i x • (F.a x_1) ((F.a i) v) ⬝ᵥ g j x_1 • (F.a x) ((F.a j) v)
  refine sum_congr rfl fun i _ => sum_congr rfl fun j _ => sum_congr rfl fun l _ => sum_congr rfl fun m _ => ?_
  --> i : ι;  x✝³ : i ∈ univ;  j : ι;  x✝² : j ∈ univ;  l : ι;  x✝¹ : l ∈ univ;  m : ι;  x✝ : m ∈ univ
  --> ⊢ f l i • (F.a m) ((F.a i) v) ⬝ᵥ g m j • (F.a l) ((F.a j) v) = f l i • (F.a j) ((F.a l) v) ⬝ᵥ g m j • (F.a i) ((F.a m) v)
  rw [F.aa j l, F.aa i m]; /-> ⊢ … = f l i • -(F.a l) ((F.a j) v) ⬝ᵥ g m j • -(F.a m) ((F.a i) v) -/ simp [dotProduct_comm]
theorem comm_sq (f g : ι → ι → ℝ) (c : ℝ) :
    2 * c * (F.G1 v f + F.G1 v fun i j => f j i) - 2 * c ^ 2 * (v ⬝ᵥ v) - F.dG g v ⬝ᵥ F.dG g v - F.dG (fun i j => -g j i) v ⬝ᵥ F.dG (fun i j => -g j i) v
      - 2 * ∑ q, (∑ j, f q j • F.a j v) ⬝ᵥ (∑ j, g q j • F.a j v) - 2 * ∑ q, (∑ j, f j q • F.a j v) ⬝ᵥ (∑ j, -g j q • F.a j v)
      ≤ F.dG f v ⬝ᵥ F.dG f v + F.dG (fun i j => f j i) v ⬝ᵥ F.dG (fun i j => f j i) v := by
  have p1 := dot_sq (F.dG f v - c • v) (F.dG g v) 1
  --> p1 : 0 ≤ 1 ^ 2 * (F.dG f v - c • v) ⬝ᵥ (F.dG f v - c • v) + 2 * 1 * (F.dG f v - c • v) ⬝ᵥ F.dG g v + F.dG g v ⬝ᵥ F.dG g v
  have p2 := dot_sq (F.dG (fun i j => f j i) v - c • v) (F.dG (fun i j => g j i) v) (-1)
  --> p2 : 0 ≤ (-1) ^ 2 * (F.dG (fun i j => f j i) v - c • v) ⬝ᵥ (F.dG (fun i j => f j i) v - c • v) + 2 * -1 * (F.dG (fun i j => f j i) v - c • v) ⬝ᵥ F.dG (fun i j => g j i) v + F.dG (fun i j => g j i) v ⬝ᵥ F.dG (fun i j => g j i) v
  have e : v ⬝ᵥ F.dG (fun i j => g j i) v = v ⬝ᵥ F.dG g v := by rw [dot_dG, dot_dG, sum_comm]; insum; /-> x✝³ : ι;  x✝² : x✝³ ∈ univ;  x✝¹ : ι;  x✝ : x✝¹ ∈ univ  ⊢ g x✝³ x✝¹ * (F.a x✝¹) v ⬝ᵥ (F.a x✝³) v = g x✝³ x✝¹ * (F.a x✝³) v ⬝ᵥ (F.a x✝¹) v -/ rw [dotProduct_comm]
  have n : F.dG (fun i j => -g j i) v = -F.dG (fun i j => g j i) v := by simp [dG]
  have := F.dG_dot v f g
  --> this : F.dG f v ⬝ᵥ F.dG g v - F.dG (fun i j => f j i) v ⬝ᵥ F.dG (fun i j => g j i) v = ∑ q, (∑ j, f q j • (F.a j) v) ⬝ᵥ ∑ j, g q j • (F.a j) v - ∑ q, (∑ j, f j q • (F.a j) v) ⬝ᵥ ∑ j, g j q • (F.a j) v
  simp only [sub_dotProduct, dotProduct_sub, smul_dotProduct, dotProduct_smul, smul_eq_mul, dotProduct_comm (F.dG _ v) v, e] at p1 p2
  --> p1 : 0 ≤ 1 ^ 2 * (F.dG f v ⬝ᵥ F.dG f v - c * v ⬝ᵥ F.dG f v - c * (v ⬝ᵥ F.dG f v - c * v ⬝ᵥ v)) + 2 * 1 * (F.dG f v ⬝ᵥ F.dG g v - c * v ⬝ᵥ F.dG g v) + F.dG g v ⬝ᵥ F.dG g v
  --> p2 : 0 ≤ (-1) ^ 2 * (F.dG (fun i j => f j i) v ⬝ᵥ F.dG (fun i j => f j i) v - c * v ⬝ᵥ F.dG (fun i j => f j i) v - c * (v ⬝ᵥ F.dG (fun i j => f j i) v - c * v ⬝ᵥ v)) + 2 * -1 * (F.dG (fun i j => f j i) v ⬝ᵥ F.dG (fun i j => g j i) v - c * v ⬝ᵥ F.dG g v) + …
  simp only [G1, ← dot_dG, n, neg_smul, sum_neg_distrib, dotProduct_neg, neg_dotProduct]; /-> ⊢ 2 * c * (v ⬝ᵥ F.dG f v + v ⬝ᵥ F.dG (fun i j => f j i) v) - 2 * c ^ 2 * v ⬝ᵥ v - F.dG g v ⬝ᵥ F.dG g v - - -(F.dG (fun i j => g j i) v ⬝ᵥ F.dG (fun i j => g j i) v) - … - 2 * -∑ x, (∑ j, f j x • (F.a j) v) ⬝ᵥ ∑ x_1, g x_1 x • (F.a x_1) v ≤ … -/ linarith
theorem Qc (p q r s : ι) : F.c p (F.c q v) ⬝ᵥ F.c r (F.c s v) = F.a q (F.a p v) ⬝ᵥ F.a s (F.a r v)
    + (if p = r then (if q = s then v ⬝ᵥ v / 2 else 0) - F.a q v ⬝ᵥ F.a s v else 0) - (if q = r then (if p = s then v ⬝ᵥ v / 2 else 0) - F.a p v ⬝ᵥ F.a s v else 0)
    - (if p = s then (if q = r then v ⬝ᵥ v / 2 else 0) - F.a q v ⬝ᵥ F.a r v else 0) + (if q = s then (if p = r then v ⬝ᵥ v / 2 else 0) - F.a p v ⬝ᵥ F.a r v else 0) := by
  have i1 (P : Prop) [Decidable P] (x y : Ω → ℝ) : (if P then x else 0) ⬝ᵥ y = if P then x ⬝ᵥ y else 0 := by split_ifs <;> simp
  have i2 (P : Prop) [Decidable P] (x y : Ω → ℝ) : y ⬝ᵥ (if P then x else 0) = if P then y ⬝ᵥ x else 0 := by split_ifs <;> simp
  simp only [dot_cc, F.ac, sub_dotProduct, dotProduct_sub]; simp only [i1, i2, F.adj, F.adj', eq_comm (a := r) (b := q)]
  --> ⊢ (if p = r then (if q = s then v ⬝ᵥ v else 0) - (F.a s) v ⬝ᵥ (F.a q) v else 0) - (((if q = r then if p = s then v ⬝ᵥ v else 0 else 0) - if p = s then (F.a r) v ⬝ᵥ (F.a q) v else 0) - ((if q = r then (F.a s) v ⬝ᵥ (F.a p) v else 0) - ((if q = s then (F.a r) v ⬝ᵥ (F.a p) v else 0) - (F.a s) ((F.a r) v) ⬝ᵥ (F.a q) ((F.a p) v)))) = …
  simp only [dotProduct_comm (F.a s _), dotProduct_comm (F.a r v)]
  --> ⊢ (if p = r then (if q = s then v ⬝ᵥ v else 0) - (F.a q) v ⬝ᵥ (F.a s) v else 0) - ((… - if p = s then (F.a q) v ⬝ᵥ (F.a r) v else 0) - ((if q = r then (F.a p) v ⬝ᵥ (F.a s) v else 0) - ((if q = s then (F.a p) v ⬝ᵥ (F.a r) v else 0) - …))) = ((((F.a q) ((F.a p) v) ⬝ᵥ (F.a s) ((F.a r) v) + …) - …) - …) + …
  split_ifs <;> ring
end CAR
end Be
end
end

-- Module Cid
section
set_option maxHeartbeats 400000
noncomputable section
namespace Be
open Finset CAR Sum
variable {ι O V Ω : Type} [Fintype ι] [DecidableEq ι] [Fintype O] [DecidableEq O] [Fintype V] [DecidableEq V] [Fintype Ω]
theorem CAR.Num.orth {F : CAR ι Ω} {n m v w} (a : F.Num n v) (b : F.Num m w) (h : n ≠ m) : v ⬝ᵥ w = 0 := by
  have := b.dot v; simp only [dotProduct_comm (F.a _ w), a.dot, dotProduct_comm w] at this
  --> this : n * v ⬝ᵥ w = m * v ⬝ᵥ w
  exact (mul_eq_mul_right_iff.1 this).resolve_left h
theorem CAR.step (F : CAR ι Ω) {n : ℝ} (hn : 0 ≤ n) : ∃ U : (ι → Ω → ℝ) → Ω → ℝ, (∀ v w, (∀ q, v q = -w q) → U v = -U w) ∧
    ∀ v, (∀ q, F.Num n (v q)) → (∀ r q, F.a r (v q) = -F.a q (v r)) → F.Num (n + 1) (U v) ∧ ∀ q, F.a q (U v) = v q := by
  refine ⟨fun v => (n + 1)⁻¹ • ∑ q, F.c q (v q), fun v w h => by simp [h], fun v hv key => ⟨(Num.sum fun q => (hv q).c q).smul _, fun r => ?_⟩⟩
  --> v : ι → Ω → ℝ;  hv : ∀ (q : ι), F.Num n (v q);  key : ∀ (r q : ι), (F.a r) (v q) = -(F.a q) (v r)
  --> r : ι  ⊢ (F.a r) ((fun v => (n + 1)⁻¹ • ∑ q, (F.c q) (v q)) v) = v r
  have := hv r; unfold CAR.Num at this
  --> this : ∑ j, (F.c j) ((F.a j) (v r)) = n • v r
  simp only [map_smul, map_sum, F.ac, key r, map_neg, sub_neg_eq_add, sum_add_distrib, this, sum_ite_eq, mem_univ, if_true]
  --> ⊢ (n + 1)⁻¹ • (v r + n • v r) = v r
  match_scalars; field_simp; /-> ⊢ 1 + n = n + 1 -/ ring
theorem CAR.four (F : CAR ι Ω) {v} (h : ∀ p, F.a p v = 0) (t : ι → ι → ι → ι → ℝ) (t1 : ∀ p q r s, t p q r s = -t q p r s) (t2 : ∀ p q r s, t p q r s = -t p r q s)
    (t3 : ∀ p q r s, t p q r s = -t p q s r) : ∃ w, F.Num (0 + 1 + 1 + 1 + 1) w ∧ ∀ p q r s, F.a s (F.a r (F.a q (F.a p w))) = t p q r s • v := by
  obtain ⟨A, a, a'⟩ := F.step le_rfl; obtain ⟨B, b, b'⟩ := F.step (n := 0 + 1) (by norm_num)
  --> A : (ι → Ω → ℝ) → Ω → ℝ;  a : ∀ (v w : ι → Ω → ℝ), (∀ (q : ι), v q = -w q) → A v = -A w
  --> a' : ∀ (v : ι → Ω → ℝ), (∀ (q : ι), F.Num 0 (v q)) → (∀ (r q : ι), (F.a r) (v q) = -(F.a q) (v r)) → F.Num (0 + 1) (A v) ∧ ∀ (q : ι), (F.a q) (A v) = v q
  --> B : (ι → Ω → ℝ) → Ω → ℝ;  b : ∀ (v w : ι → Ω → ℝ), (∀ (q : ι), v q = -w q) → B v = -B w
  --> b' : ∀ (v : ι → Ω → ℝ), (∀ (q : ι), F.Num (0 + 1) (v q)) → (∀ (r q : ι), (F.a r) (v q) = -(F.a q) (v r)) → F.Num (0 + 1 + 1) (B v) ∧ ∀ (q : ι), (F.a q) (B v) = v q
  obtain ⟨C, c, c'⟩ := F.step (n := 0 + 1 + 1) (by norm_num); obtain ⟨D, -, d'⟩ := F.step (n := 0 + 1 + 1 + 1) (by norm_num)
  --> C : (ι → Ω → ℝ) → Ω → ℝ;  c : ∀ (v w : ι → Ω → ℝ), (∀ (q : ι), v q = -w q) → C v = -C w
  --> c' : ∀ (v : ι → Ω → ℝ), (∀ (q : ι), F.Num (0 + 1 + 1) (v q)) → (∀ (r q : ι), (F.a r) (v q) = -(F.a q) (v r)) → F.Num (0 + 1 + 1 + 1) (C v) ∧ ∀ (q : ι), (F.a q) (C v) = v q
  --> D : (ι → Ω → ℝ) → Ω → ℝ
  --> d' : ∀ (v : ι → Ω → ℝ), (∀ (q : ι), F.Num (0 + 1 + 1 + 1) (v q)) → (∀ (r q : ι), (F.a r) (v q) = -(F.a q) (v r)) → F.Num (0 + 1 + 1 + 1 + 1) (D v) ∧ ∀ (q : ι), (F.a q) (D v) = v q
  have h1 (p q r) := a' (fun s => t p q r s • v) (by simp [CAR.Num, h]) (by simp [h])
  --> h1 : ∀ (p q r : ι), F.Num (0 + 1) (A fun s => t p q r s • v) ∧ ∀ (q_1 : ι), (F.a q_1) (A fun s => t p q r s • v) = t p q r q_1 • v
  have h2 (p q) := b' _ (fun r => (h1 p q r).1) fun r s => by rw [(h1 _ _ _).2, (h1 _ _ _).2, t3, neg_smul]
  --> h2 : ∀ (p q : ι), F.Num (0 + 1 + 1) (B fun r => A fun s => t p q r s • v) ∧ ∀ (q_1 : ι), (F.a q_1) (B fun r => A fun s => t p q r s • v) = A fun s => t p q q_1 s • v
  have h3 (p) := c' _ (fun q => (h2 p q).1) fun r s => by rw [(h2 _ _).2, (h2 _ _).2]; /-> p r s : ι  ⊢ (A fun s_1 => t p s r s_1 • v) = -A fun s_1 => t p r s s_1 • v -/ exact a _ _ fun _ => by rw [t2, neg_smul]
  --> h3 : ∀ (p : ι), F.Num (0 + 1 + 1 + 1) (C fun q => B fun r => A fun s => t p q r s • v) ∧ ∀ (q : ι), (F.a q) (C fun q => B fun r => A fun s => t p q r s • v) = B fun r => A fun s => t p q r s • v
  have h4 := d' _ (fun p => (h3 p).1) fun r s => by rw [(h3 _).2, (h3 _).2]; /-> r s : ι  ⊢ (B fun r_1 => A fun s_1 => t s r r_1 s_1 • v) = -B fun r_1 => A fun s_1 => t r s r_1 s_1 • v -/ exact b _ _ fun _ => a _ _ fun _ => by rw [t1, neg_smul]
  --> h4 : F.Num (0 + 1 + 1 + 1 + 1) (D fun p => C fun q => B fun r => A fun s => t p q r s • v) ∧ ∀ (q : ι), (F.a q) (D fun p => C fun q => B fun r => A fun s => t p q r s • v) = C fun q_1 => B fun r => A fun s => t q q_1 r s • v
  exact ⟨_, h4.1, fun p q r s => by rw [h4.2, (h3 _).2, (h2 _ _).2, (h1 _ _ _).2]⟩
def CAR.flip (F : CAR (O ⊕ V) Ω) : CAR (O ⊕ V) Ω where
  a := Sum.elim (fun i => F.c (inl i)) fun a => F.a (inr a)
  c := Sum.elim (fun i => F.a (inl i)) fun a => F.c (inr a)
  adj := by rintro (i | a) u w; /-> i : O;  u w : Ω → ℝ  ⊢ (Sum.elim (fun i => F.a (inl i)) (fun a => F.c (inr a)) (inl i)) u ⬝ᵥ w = u ⬝ᵥ (Sum.elim (fun i => F.c (inl i)) (fun a => F.a (inr a)) (inl i)) w -/ exacts [(F.adj' _ _ _).symm, F.adj _ _ _]
  aa := by rintro (i | a) (j | b) u; /-> i j : O;  u : Ω → ℝ  ⊢ (Sum.elim (fun i => F.c (inl i)) (fun a => F.a (inr a)) (inl i)) ((Sum.elim (fun i => F.c (inl i)) (fun a => F.a (inr a)) (inl j)) u) = -(Sum.elim (fun i => F.c (inl i)) (fun a => F.a (inr a)) (inl j)) ((Sum.elim (fun i => F.c (inl i)) (fun a => F.a (inr a)) (inl i)) u) -/ exacts [F.cc _ _ _, by simp [F.ac], by simp [F.ac], F.aa _ _ _]
  ac := by rintro (i | a) (j | b) u; /-> i j : O;  u : Ω → ℝ  ⊢ (Sum.elim (fun i => F.c (inl i)) (fun a => F.a (inr a)) (inl i)) ((Sum.elim (fun i => F.a (inl i)) (fun a => F.c (inr a)) (inl j)) u) = (if inl i = inl j then u else 0) - (Sum.elim (fun i => F.a (inl i)) (fun a => F.c (inr a)) (inl j)) ((Sum.elim (fun i => F.c (inl i)) (fun a => F.a (inr a)) (inl i)) u) -/ exacts [by simp [F.ac, eq_comm], by simpa using F.cc _ _ _, by simpa using F.aa _ _ _, F.ac _ _ _]
theorem CAR.sea (F : CAR (O ⊕ V) Ω) {o} (W : F.Vac o) : ∃ v, v ⬝ᵥ v = 1 ∧ ∀ p, F.flip.a p v = 0 := by
  have k (S : Finset (O ⊕ V)) : ∃ v, v ⬝ᵥ v = 1 ∧ (∀ p ∈ S, F.c p v = 0) ∧ ∀ p ∉ S, F.a p v = 0 := by
    induction S using Finset.cons_induction with
    | empty =>
      --> ⊢ ∃ v, v ⬝ᵥ v = 1 ∧ (∀ p ∈ ∅, (F.c p) v = 0) ∧ ∀ p ∉ ∅, (F.a p) v = 0
      obtain ⟨v, a, b⟩ := W.ex
      --> v : Ω → ℝ;  a : ∀ (j : O ⊕ V), (F.a j) v = 0;  b : v o = 1
      exact ⟨v, by rw [dotProduct, sum_eq_single o (fun s _ h => by simp [W.only v a s h]) (by simp), b, mul_one], by simp, fun p _ => a p⟩
    | cons i S h ih =>
      --> i : O ⊕ V;  h : i ∉ S;  ih : ∃ v, v ⬝ᵥ v = 1 ∧ (∀ p ∈ S, (F.c p) v = 0) ∧ ∀ p ∉ S, (F.a p) v = 0
      --> ⊢ ∃ v, v ⬝ᵥ v = 1 ∧ (∀ p ∈ cons i S h, (F.c p) v = 0) ∧ ∀ p ∉ cons i S h, (F.a p) v = 0
      obtain ⟨v, n, a, b⟩ := ih
      --> v : Ω → ℝ;  n : v ⬝ᵥ v = 1;  a : ∀ p ∈ S, (F.c p) v = 0;  b : ∀ p ∉ S, (F.a p) v = 0
      refine ⟨F.c i v, by simp [F.dot_cc, n, b i h], fun p hp => ?_, fun p hp => ?_⟩ <;> rw [mem_cons] at hp
      --> p : O ⊕ V;  hp : p = i ∨ p ∈ S  ⊢ (F.c p) ((F.c i) v) = 0
      · rcases hp with rfl | hp
        --> h : p ∉ S  ⊢ (F.c p) ((F.c p) v) = 0
        · linear_combination (norm := module) (1 / 2 : ℝ) • F.cc p p v
        --> hp : p ∈ S
        · rw [F.cc, a p hp]; /-> ⊢ -(F.c i) 0 = 0 -/ simp
      --> p : O ⊕ V;  hp : ¬(p = i ∨ p ∈ S)  ⊢ (F.a p) ((F.c i) v) = 0
      · rw [not_or] at hp; /-> hp : ¬p = i ∧ p ∉ S -/ simp [F.ac, hp.1, b p hp.2]
  obtain ⟨v, n, a, b⟩ := k (univ.image inl)
  --> v : Ω → ℝ;  n : v ⬝ᵥ v = 1;  a : ∀ p ∈ image inl univ, (F.c p) v = 0
  --> b : ∀ p ∉ image inl univ, (F.a p) v = 0
  exact ⟨v, n, by rintro (i | i); /-> i : O  ⊢ (F.flip.a (inl i)) v = 0 -/ exacts [a _ (by simp), b _ (by simp)]⟩
def ext4 (t : V → V → O → O → ℝ) : O ⊕ V → O ⊕ V → O ⊕ V → O ⊕ V → ℝ
  | inr a, inr b, inl i, inl j => t a b i j
  | _, _, _, _ => 0
/-- A determinant with its double excitations. -/
theorem cid (F : CAR (O ⊕ V) Ω) {o} (W : F.Vac o) (t : V → V → O → O → ℝ) (t1 : ∀ a b i j, t a b i j = -t b a i j) (t2 : ∀ a b i j, t a b i j = -t a b j i)
    (Gv : V → V → V → V → ℝ) (Go : O → O → O → O → ℝ) (Gm : V → O → V → O → ℝ) (gv : V → V → ℝ) (go : O → O → ℝ) (n : ℝ)
    (hGv : ∀ a b c d, Gv a b c d = (∑ i, ∑ j, t a b i j * t c d i j) / 2) (hGo : ∀ i j k l, Go i j k l = (∑ a, ∑ b, t a b i j * t a b k l) / 2)
    (hGm : ∀ a i b j, Gm a i b j = ∑ k, ∑ c, t a c i k * t b c j k) (hgv : ∀ a b, gv a b = (∑ k, Gm a k b k + ∑ c, Gv a c b c) / 3)
    (hgo : ∀ i j, go i j = (∑ k, Go i k j k + ∑ c, Gm c i c j) / 3) (hn : n = 1 + (∑ i, go i i + ∑ a, gv a a) / 4) :
    ∃ u, F.Num (Fintype.card O) u ∧ u ⬝ᵥ u = n ∧ 0 < n ∧ ∀ (h : O ⊕ V → O ⊕ V → ℝ) (w : O ⊕ V → O ⊕ V → O ⊕ V → O ⊕ V → ℝ),
      (∀ p q r s, w p q r s = w q p s r) → (∀ p q r s, w p q r s = w r s p q) → F.G1 u h + F.G2 u (fun P Q => w P.1 P.2 Q.1 Q.2) / 2 =
      (∑ i, h (inl i) (inl i) + (∑ k, ∑ i, (w (inl k) (inl i) (inl k) (inl i) - w (inl k) (inl i) (inl i) (inl k))) / 2) * n
      + ∑ a, ∑ b, (h (inr a) (inr b) + ∑ k, (w (inl k) (inr a) (inl k) (inr b) - w (inl k) (inr a) (inr b) (inl k))) * gv a b
      - ∑ i, ∑ j, (h (inl i) (inl j) + ∑ k, (w (inl k) (inl i) (inl k) (inl j) - w (inl k) (inl i) (inl j) (inl k))) * go i j
      + (∑ a, ∑ b, ∑ c, ∑ d, w (inr a) (inr b) (inr c) (inr d) * Gv a b c d) / 2 + (∑ i, ∑ j, ∑ k, ∑ l, w (inl i) (inl j) (inl k) (inl l) * Go i j k l) / 2
      - ∑ i, ∑ j, ∑ a, ∑ b, w (inl i) (inl j) (inr a) (inr b) * t a b i j
      - ∑ i, ∑ a, ∑ j, ∑ b, (w (inl i) (inr a) (inl j) (inr b) - w (inl i) (inr a) (inr b) (inl j)) * Gm a j b i := by
  obtain ⟨v, vv, v0⟩ := F.sea W
  --> v : Ω → ℝ;  vv : v ⬝ᵥ v = 1;  v0 : ∀ (p : O ⊕ V), (F.flip.a p) v = 0
  have al (i) : F.a (inl i) = F.flip.c (inl i) := rfl
  have ar (i) : F.a (inr i) = F.flip.a (inr i) := rfl
  have cl (i) : F.c (inl i) = F.flip.a (inl i) := rfl
  have cr (i) : F.c (inr i) = F.flip.c (inr i) := rfl
  generalize F.flip = B at *
  --> B : CAR (O ⊕ V) Ω;  v0 : ∀ (p : O ⊕ V), (B.a p) v = 0;  al : ∀ (i : O), F.a (inl i) = B.c (inl i)
  --> ar : ∀ (i : V), F.a (inr i) = B.a (inr i);  cl : ∀ (i : O), F.c (inl i) = B.a (inl i)
  --> cr : ∀ (i : V), F.c (inr i) = B.c (inr i)
  have e1 (p q r s) : ext4 t p q r s = -ext4 t q p r s := by cases p <;> cases q <;> cases r <;> cases s <;> first | exact t1 _ _ _ _ | exact neg_zero.symm
  have e2 (p q r s) : ext4 t p q r s = -ext4 t p q s r := by cases p <;> cases q <;> cases r <;> cases s <;> first | exact t2 _ _ _ _ | exact neg_zero.symm
  obtain ⟨x, N4, X⟩ := B.four v0 (fun p q r s => ext4 t p q r s - ext4 t p r q s + ext4 t p s q r + ext4 t q r p s - ext4 t q s p r + ext4 t r s p q)
    (fun p q r s => by linear_combination e1 p q r s + e2 r s p q) (fun p q r s => by linear_combination e1 q r p s + e2 p s q r) fun p q r s => by linear_combination e1 r s p q + e2 p q r s
  --> x : Ω → ℝ;  N4 : B.Num (0 + 1 + 1 + 1 + 1) x
  --> X : ∀ (p q r s : O ⊕ V), (B.a s) ((B.a r) ((B.a q) ((B.a p) x))) = (ext4 t p q r s - ext4 t p r q s + ext4 t p s q r + ext4 t q r p s - ext4 t q s p r + ext4 t r s p q) • v
  have N0 : B.Num 0 v := by simp [CAR.Num, v0]
  have G (p q r s) : B.a q (B.a p x) ⬝ᵥ B.a s (B.a r x) = (∑ k, ∑ l, B.a l (B.a k (B.a q (B.a p x))) ⬝ᵥ B.a l (B.a k (B.a s (B.a r x)))) / 2 := by
    simp only [(((N4.a _).a _).a _).dot, ← mul_sum, ((N4.a _).a _).dot]; /-> ⊢ … = (0 + 1) * ((0 + 1 + 1) * (B.a q) ((B.a p) x) ⬝ᵥ (B.a s) ((B.a r) x)) / 2 -/ ring
  simp only [X, smul_dotProduct, dotProduct_smul, vv, smul_eq_mul, mul_one, Fintype.sum_sum_type] at G
  have G1' (a b c d) : B.a (inr b) (B.a (inr a) x) ⬝ᵥ B.a (inr d) (B.a (inr c) x) = Gv a b c d := by rw [G, hGv]; simp [ext4, mul_comm]
  have G2' (a b c d) : B.a (inl b) (B.a (inl a) x) ⬝ᵥ B.a (inl d) (B.a (inl c) x) = Go a b c d := by rw [G, hGo]; simp [ext4, mul_comm]
  have G3 (a i b j) : B.a (inl i) (B.a (inr a) x) ⬝ᵥ B.a (inl j) (B.a (inr b) x) = Gm a i b j := by
    rw [G, hGm]; simp [ext4, mul_comm (t b _ j _), sum_comm (s := (univ : Finset V)) (t := (univ : Finset O))]
  have X1 (a b i j) : B.a (inl i) (B.a (inl j) (B.a (inr b) (B.a (inr a) x))) = -t a b i j • v := by rw [X, t2]; /-> ⊢ (ext4 t (inr a) (inr b) (inl j) (inl i) - ext4 t (inr a) (inl j) (inr b) (inl i) + ext4 t (inr a) (inl i) (inr b) (inl j) + ext4 t (inr b) (inl j) (inr a) (inl i) - ext4 t (inr b) (inl i) (inr a) (inl j) + ext4 t (inl j) (inl i) (inr a) (inr b)) • v = - -t a b j i • v -/ simp [ext4]
  have bal : B.dG (fun p q => if p = q then Sum.elim (fun _ => -1) (fun _ => 1) p else 0) x = 0 := by
    have z {m : ℝ} {y} (h : B.Num (m + 1) y) (p : 0 ≤ m) (e : ∀ p, B.a p y = 0) : y = 0 := by
      have := h.symm; simp only [e, map_zero, sum_const_zero, smul_eq_zero] at this; /-> this : m + 1 = 0 ∨ y = 0 -/ exact this.resolve_left (by positivity)
    have N := N4.dG fun p q => if p = q then Sum.elim (fun _ => -1) (fun _ => 1) p else 0
    --> N : B.Num (0 + 1 + 1 + 1 + 1) (B.dG (fun p q => if p = q then Sum.elim (fun x => -1) (fun x => 1) p else 0) x)
    refine z N (by norm_num) fun p => z (N.a _) (by norm_num) fun q => z ((N.a _).a _) (by norm_num) fun r => z (((N.a _).a _).a _) le_rfl fun s => ?_
    --> p q r s : O ⊕ V  ⊢ (B.a s) ((B.a r) ((B.a q) ((B.a p) (B.dG … x)))) = 0
    simp only [a_dG, ite_smul, zero_smul, sum_ite_eq, mem_univ, if_true, map_add, map_smul, X]
    cases p <;> cases q <;> cases r <;> cases s <;> simp [ext4, dG, v0]
  --> bal : B.dG (fun p q => if p = q then Sum.elim (fun x => -1) (fun x => 1) p else 0) x = 0
  clear G X
  have g (p q) : B.a p x ⬝ᵥ B.a q x = (∑ k, B.a k (B.a p x) ⬝ᵥ B.a k (B.a q x)) / 3 := by rw [(N4.a _).dot]; /-> ⊢ (B.a p) x ⬝ᵥ (B.a q) x = (0 + 1 + 1 + 1) * (B.a p) x ⬝ᵥ (B.a q) x / 3 -/ ring
  have g1 (a b) : B.a (inr a) x ⬝ᵥ B.a (inr b) x = gv a b := by rw [g, hgv]; /-> ⊢ (∑ k, (B.a k) ((B.a (inr a)) x) ⬝ᵥ (B.a k) ((B.a (inr b)) x)) / 3 = (∑ k, Gm a k b k + ∑ c, Gv a c b c) / 3 -/ simp only [Fintype.sum_sum_type, G1', G3]
  have g2 (a b) : B.a (inl a) x ⬝ᵥ B.a (inl b) x = go a b := by rw [g, hgo]; /-> ⊢ (∑ k, (B.a k) ((B.a (inl a)) x) ⬝ᵥ (B.a k) ((B.a (inl b)) x)) / 3 = (∑ k, Go a k b k + ∑ c, Gm c a c b) / 3 -/ simp only [Fintype.sum_sum_type, G2', B.aa (inr _) (inl _), neg_dotProduct_neg, G3]
  have xx : x ⬝ᵥ x = n - 1 := by have := N4.dot x; simp only [Fintype.sum_sum_type, g1, g2] at this; /-> this : ∑ x, go x x + ∑ x, gv x x = (0 + 1 + 1 + 1 + 1) * x ⬝ᵥ x -/ linarith
  obtain ⟨u, hu⟩ : ∃ u, u = v + x := ⟨_, rfl⟩
  have au (p) : B.a p u = B.a p x := by simp [hu, v0]
  have uu : u ⬝ᵥ u = n := by simp [hu, vv, xx, N0.orth N4 (by norm_num), N4.orth N0 (by norm_num)]
  have z2 (p q) : B.a q (B.a p x) ⬝ᵥ u = 0 := by simp [hu, ((N4.a _).a _).orth N0 (by norm_num), ((N4.a _).a _).orth N4 (by norm_num)]
  have z3 (p q r s) : B.a r (B.a q (B.a p x)) ⬝ᵥ B.a s x = 0 := (((N4.a _).a _).a _).orth (N4.a _) (by norm_num)
  have vu : v ⬝ᵥ u = 1 := by simp [hu, vv, N0.orth N4 (by norm_num)]
  refine ⟨u, ?_, uu, by linarith [dot_nonneg x], fun h w w1 w2 => ?_⟩
  --> ⊢ F.Num (↑(Fintype.card O)) u
  · simp only [dG, ite_smul, zero_smul, sum_ite_eq, mem_univ, if_true] at bal
    --> bal : ∑ x_1, Sum.elim (fun x => -1) (fun x => 1) x_1 • (B.c x_1) ((B.a x_1) x) = 0
    simp only [Fintype.sum_sum_type, elim_inl, elim_inr, ← smul_sum] at bal
    --> bal : -1 • ∑ x_1, (B.c (inl x_1)) ((B.a (inl x_1)) x) + 1 • ∑ x_1, (B.c (inr x_1)) ((B.a (inr x_1)) x) = 0
    simp only [CAR.Num, Fintype.sum_sum_type, al, ar, cl, cr, B.ac, if_true, au, sum_sub_distrib, sum_const, card_univ]; /-> ⊢ Fintype.card O • u - ∑ x_1, (B.c (inl x_1)) ((B.a (inl x_1)) x) + ∑ x_1, (B.c (inr x_1)) ((B.a (inr x_1)) x) = ↑(Fintype.card O) • u -/ linear_combination (norm := module) bal
  --> h : O ⊕ V → O ⊕ V → ℝ;  w : O ⊕ V → O ⊕ V → O ⊕ V → O ⊕ V → ℝ
  --> w1 : ∀ (p q r s : O ⊕ V), w p q r s = w q p s r;  w2 : ∀ (p q r s : O ⊕ V), w p q r s = w r s p q
  have a1 (a b) : F.a (inr a) u ⬝ᵥ F.a (inr b) u = gv a b := by simp only [ar, au, g1]
  have a2 (i j) : F.a (inl i) u ⬝ᵥ F.a (inl j) u = (if i = j then n else 0) - go i j := by rw [al, al, B.dot_cc, dotProduct_comm (B.a _ u), au, au, g2, uu]; /-> ⊢ (if inl i = inl j then n else 0) - go i j = (if i = j then n else 0) - go i j -/ simp
  have a3 (a i) : F.a (inr a) u ⬝ᵥ F.a (inl i) u = 0 := by rw [ar, al, B.adj', au, z2]
  have a4 (a i) : F.a (inl i) u ⬝ᵥ F.a (inr a) u = 0 := by rw [dotProduct_comm, a3]
  obtain ⟨D, hD⟩ : ∃ D : O ⊕ V → O ⊕ V → O ⊕ V → O ⊕ V → ℝ, ∀ p q r s, F.a q (F.a p u) ⬝ᵥ F.a s (F.a r u) = D p q r s := ⟨_, fun _ _ _ _ => rfl⟩
  have s0 (p q r s) : D p q r s = D r s p q := by rw [← hD, ← hD, dotProduct_comm]
  have s1 (a i r s) : D (inr a) (inl i) r s = -D (inl i) (inr a) r s := by rw [← hD, ← hD, F.aa, neg_dotProduct]
  have s2 (a i r s) : D r s (inr a) (inl i) = -D r s (inl i) (inr a) := by rw [s0, s1, s0]
  have d1 (a b c d) : D (inr a) (inr b) (inr c) (inr d) = Gv a b c d := by simp only [← hD, ar, au, G1']
  have d2 (a b i j) : D (inr a) (inr b) (inl i) (inl j) = -t a b i j := by simp only [← hD, ar, al, au, B.adj', X1, smul_dotProduct, vu, smul_eq_mul, mul_one]
  have e (i a) : F.a (inr a) (F.a (inl i) u) = -B.c (inl i) (B.a (inr a) x) := by rw [F.aa, al, ar, au]
  have d3 (a b i c) : D (inr a) (inr b) (inl i) (inr c) = 0 := by rw [← hD, e]; /-> ⊢ (F.a (inr b)) ((F.a (inr a)) u) ⬝ᵥ -(B.c (inl i)) ((B.a (inr c)) x) = 0 -/ simp only [ar, au, dotProduct_neg, B.adj', z3, neg_zero]
  have d4 (i a j k) : D (inl i) (inr a) (inl j) (inl k) = 0 := by
    rw [← hD, e, al, al, hu, map_add, map_add, neg_dotProduct, dotProduct_add, ((N4.a _).c _).orth ((N0.c _).c _) (by norm_num), ((N4.a _).c _).orth ((N4.c _).c _) (by norm_num)]; /-> ⊢ -(0 + 0) = 0 -/ simp
  have d5 (i a j b) : D (inl i) (inr a) (inl j) (inr b) = (if i = j then gv a b else 0) - Gm a j b i := by rw [← hD, e, e, neg_dotProduct_neg, B.dot_cc, g1, G3]; /-> ⊢ (if inl i = inl j then gv a b else 0) - Gm a j b i = (if i = j then gv a b else 0) - Gm a j b i -/ simp
  have d6 (i j k l) : D (inl i) (inl j) (inl k) (inl l) = Go i j k l + (if j = l then (if i = k then n / 2 else 0) - go i k else 0) - (if i = l then (if j = k then n / 2 else 0) - go j k else 0)
      - (if j = k then (if i = l then n / 2 else 0) - go i l else 0) + if i = k then (if j = l then n / 2 else 0) - go j l else 0 := by
    simp only [← hD, al, B.Qc, au, uu, g2, inl.injEq]; /-> ⊢ (((((B.a (inl i)) ((B.a (inl j)) x) ⬝ᵥ (B.a (inl k)) ((B.a (inl l)) x) + …) - …) - …) + …) = (((Go i j k l + if j = l then (if i = k then n / 2 else 0) - go i k else 0) - if i = l then (if j = k then n / 2 else 0) - go j k else 0) - if j = k then (if i = l then n / 2 else 0) - go i l else 0) + if i = k then (if j = l then n / 2 else 0) - go j l else 0 -/ rw [B.aa, B.aa (inl k), neg_dotProduct_neg, G2']
  have k1 : ∑ i, ∑ j, ∑ k, w (inl i) (inl j) (inl k) (inl j) * go i k = ∑ i, ∑ j, ∑ k, w (inl i) (inl j) (inl i) (inl k) * go j k := by rw [sum_comm]; insum; /-> x✝⁵ : O;  x✝⁴ : x✝⁵ ∈ univ;  x✝³ : O;  x✝² : x✝³ ∈ univ;  x✝¹ : O;  x✝ : x✝¹ ∈ univ  ⊢ w (inl x✝³) (inl x✝⁵) (inl x✝¹) (inl x✝⁵) * go x✝³ x✝¹ = w (inl x✝⁵) (inl x✝³) (inl x✝⁵) (inl x✝¹) * go x✝³ x✝¹ -/ rw [w1]
  have k2 : ∑ i, ∑ j, ∑ k, w (inl i) (inl j) (inl j) (inl k) * go i k = ∑ i, ∑ j, ∑ k, w (inl i) (inl j) (inl k) (inl i) * go j k := by rw [sum_comm]; insum; /-> x✝⁵ : O;  x✝⁴ : x✝⁵ ∈ univ;  x✝³ : O;  x✝² : x✝³ ∈ univ;  x✝¹ : O;  x✝ : x✝¹ ∈ univ  ⊢ w (inl x✝³) (inl x✝⁵) (inl x✝⁵) (inl x✝¹) * go x✝³ x✝¹ = w (inl x✝⁵) (inl x✝³) (inl x✝¹) (inl x✝⁵) * go x✝³ x✝¹ -/ rw [w1]
  have k3 (f : O → O → O → ℝ) : ∑ i, ∑ j, (∑ k, f k i j) * go i j = ∑ k, ∑ i, ∑ j, f k i j * go i j := by simp only [sum_mul]; /-> ⊢ ∑ x, ∑ x_1, ∑ i, f i x x_1 * go x x_1 = ∑ k, ∑ i, ∑ j, f k i j * go i j -/ exact sum_comm3 _
  simp only [G1, G2, CAR.xx, hD, Fintype.sum_prod_type, Fintype.sum_sum_type, a1, a2, a3, a4, s1, s2, d1, d2, d3, d4, d5, d6, s0 (inl _) _ (inr _) (inr _), s0 (inl _) (inl _) (inl _) (inr _),
    w1 (inr _) (inl _), w2 (inr _) (inr _) (inl _) (inl _), neg_neg, neg_zero, mul_zero, sum_const_zero, add_zero, zero_add]
  simp only [mul_add, add_mul, mul_sub, mul_neg, mul_ite, mul_zero, sum_add_distrib, sum_sub_distrib, sum_neg_distrib, sum_ite_irrel, sum_const_zero, sum_ite_eq, mem_univ, if_true, k1, k2, k3, sub_mul]
  simp only [← sum_mul _ _ (n / 2), ← sum_mul _ _ n, sum_mul _ _ (gv _ _), sum_comm (s := (univ : Finset V)) (t := (univ : Finset O))]; ring
end Be
end
end

-- Module Upper
section
set_option maxHeartbeats 400000
noncomputable section
attribute [local irreducible] Finset.range
namespace Be
open Finset Numerics QM
theorem sum_vm (k m p : ℕ) (f : ℕ → ℝ) (h : ∀ b < 182, f b ≠ 0 → 2 * (m + b / 14) + (p + b) % 2 = k) : ∑ b ∈ range 182, f b = ∑ u ∈ range 7, f (vm k m p u) :=
  sum_step _ _ (by omega) fun b hb z => by have := h b hb z; /-> this : 2 * (m + b / 14) + (p + b) % 2 = k  ⊢ 14 * min 12 (k / 2 - m) + (k + p) % 2 ≤ b ∧ b < 14 * min 12 (k / 2 - m) + (k + p) % 2 + 2 * 7 ∧ b % 2 = (14 * min 12 (k / 2 - m) + (k + p) % 2) % 2 -/ omega
theorem VU_sel {p q r s} (h : VU p q r s ≠ 0) : okey p q = okey r s := of_ite h
variable (U : Upi.Facts)
include U
theorem okey_v {b} (h : b < 182) (p) : okey p (40 + b) = 2 * (om p + b / 14) + (op p + b) % 2 := by
  rw [okey, (U.2.2.2.1 b h).1, (U.2.2.2.1 b h).2]; /-> ⊢ 2 * (om p + b / 14) + (op p + b % 2) % 2 = 2 * (om p + b / 14) + (op p + b) % 2 -/ omega
theorem Gv_eq {a b} (ha : a < 182) (hb : b < 182) (c d) : Gv a b c d = (∑ i ∈ range 40, ∑ j ∈ range 40, ta a b i j * ta c d i j) / 2 := by
  simp only [Gv]; symm; split_ifs with h; swap
  --> h : ¬vkey c d = vkey a b  ⊢ (∑ i ∈ range 40, ∑ j ∈ range 40, ta a b i j * ta c d i j) / 2 = 0
  · rw [sum_eq_zero fun i _ => sum_eq_zero fun j _ => by_contra fun z => h ((of_ite (ofr z)).trans (of_ite (ofl z)).symm), zero_div]
  --> h : vkey c d = vkey a b
  --> ⊢ … = (∑ x ∈ range (osz (vkey a b)), tT a (b % 14 / 2) (oi (vkey a b) x) (oj (vkey a b) x) * tT c (d % 14 / 2) (oi (vkey a b) x) (oj (vkey a b) x)) / 2
  have L {r} (hr : r ∈ range (osz (vkey a b))) := U.2.2.2.2.1 (vkey a b) (by unfold vkey; omega) r (mem_range.1 hr)
  --> L : ∀ {r : ℕ}, r ∈ range (osz (vkey a b)) → oi (vkey a b) r < 40 ∧ oj (vkey a b) r < 40 ∧ okey (oi (vkey a b) r) (oj (vkey a b) r) = vkey a b ∧ opos (oi (vkey a b) r) (oj (vkey a b) r) = r
  rw [← sum_product', sum_inj (range (osz (vkey a b))) fun r => (oi (vkey a b) r, oj (vkey a b) r)]
  --> ⊢ (∑ r ∈ range (osz (vkey a b)), ta a b (oi (vkey a b) r, oj (vkey a b) r).1 (oi (vkey a b) r, oj (vkey a b) r).2 * ta c d (oi (vkey a b) r, oj (vkey a b) r).1 (oi (vkey a b) r, oj (vkey a b) r).2) / 2 = …
  · congr 1; /-> ⊢ ∑ r ∈ range (osz (vkey a b)), … = ∑ x ∈ range (osz (vkey a b)), … -/ exact sum_congr rfl fun r hr => by simp only [ta, h, (L hr).2.2.1, if_true]
  --> ⊢ ∀ a_1 ∈ range (osz (vkey a b)), ∀ b_1 ∈ range (osz (vkey a b)), (oi (vkey a b) a_1, oj (vkey a b) a_1) = (oi (vkey a b) b_1, oj (vkey a b) b_1) → a_1 = b_1
  · intro r hr t ht e; /-> r : ℕ;  hr : r ∈ range (osz (vkey a b));  t : ℕ;  ht : t ∈ range (osz (vkey a b));  e : (oi (vkey a b) r, oj (vkey a b) r) = (oi (vkey a b) t, oj (vkey a b) t)  ⊢ r = t -/ rw [← (L hr).2.2.2, (Prod.mk.inj e).1, (Prod.mk.inj e).2, (L ht).2.2.2]
  --> ⊢ ∀ r ∈ range (osz (vkey a b)), ta a b (oi (vkey a b) r, oj (vkey a b) r).1 (oi (vkey a b) r, oj (vkey a b) r).2 * ta c d (oi (vkey a b) r, oj (vkey a b) r).1 (oi (vkey a b) r, oj (vkey a b) r).2 ≠ 0 → (oi (vkey a b) r, oj (vkey a b) r) ∈ range 40 ×ˢ range 40
  · intro r hr _; simp only [mem_product, mem_range]; /-> r : ℕ;  hr : r ∈ range (osz (vkey a b));  a✝ : ta a b (oi (vkey a b) r, oj (vkey a b) r).1 (oi (vkey a b) r, oj (vkey a b) r).2 * ta c d (oi (vkey a b) r, oj (vkey a b) r).1 (oi (vkey a b) r, oj (vkey a b) r).2 ≠ 0  ⊢ oi (vkey a b) r < 40 ∧ oj (vkey a b) r < 40 -/ exact ⟨(L hr).1, (L hr).2.1⟩
  --> ⊢ ∀ x ∈ range 40 ×ˢ range 40, ta a b x.1 x.2 * ta c d x.1 x.2 ≠ 0 → ∃ r ∈ range (osz (vkey a b)), (oi (vkey a b) r, oj (vkey a b) r) = x
  · intro x hx z; simp only [mem_product, mem_range] at hx; obtain ⟨p, q, r⟩ := U.2.2.2.2.2.1 _ hx.1 _ hx.2
    --> x : ℕ × ℕ;  z : ta a b x.1 x.2 * ta c d x.1 x.2 ≠ 0;  hx : x.1 < 40 ∧ x.2 < 40
    --> p : opos x.1 x.2 < osz (okey x.1 x.2);  q : oi (okey x.1 x.2) (opos x.1 x.2) = x.1
    --> r : oj (okey x.1 x.2) (opos x.1 x.2) = x.2
    rw [of_ite (ofl z)]; /-> ⊢ ∃ r ∈ range (osz (okey x.1 x.2)), (oi (okey x.1 x.2) r, oj (okey x.1 x.2) r) = x -/ exact ⟨_, mem_range.2 p, Prod.ext q r⟩
theorem Gx_eq {a b} (ha : a < 182) (hb : b < 182) (i j) : Gx a i b j = ∑ k ∈ range 40, ∑ c ∈ range 182, ta a c i k * ta b c j k := by
  have K {x y p q : ℕ} : 2 * x + p % 2 = 2 * y + q % 2 ↔ x = y ∧ p % 2 = q % 2 := by omega
  rw [Gx, okey_v U ha, okey_v U hb]; clear ha hb; simp only [K]; symm; split_ifs with h; swap
  --> h : ¬(om j + a / 14 = om i + b / 14 ∧ (op j + a) % 2 = (op i + b) % 2)
  --> ⊢ ∑ k ∈ range 40, ∑ c ∈ range 182, ta a c i k * ta b c j k = 0
  · refine sum_eq_zero fun k _ => sum_eq_zero fun c _ => by_contra fun z => h ?_
    --> k : ℕ;  x✝¹ : k ∈ range 40;  c : ℕ;  x✝ : c ∈ range 182;  z : ¬ta a c i k * ta b c j k = 0
    --> ⊢ om j + a / 14 = om i + b / 14 ∧ (op j + a) % 2 = (op i + b) % 2
    obtain ⟨x, x'⟩ := K.1 (of_ite (ofl z)); obtain ⟨y, y'⟩ := K.1 (of_ite (ofr z)); /-> x : a / 14 + c / 14 = om i + om k;  x' : (a + c) % 2 = (op i + op k) % 2;  y : b / 14 + c / 14 = om j + om k;  y' : (b + c) % 2 = (op j + op k) % 2 -/ exact ⟨by linarith only [x, y], by clear * - x' y'; /-> ⊢ (op j + a) % 2 = (op i + b) % 2 -/ omega⟩
  --> h : om j + a / 14 = om i + b / 14 ∧ (op j + a) % 2 = (op i + b) % 2
  --> ⊢ … = ∑ k ∈ range 40, if a / 14 ≤ om i + om k ∧ om i + om k ≤ a / 14 + 12 then ∑ u ∈ range 7, tT a u i k * tT b u j k else 0
  refine sum_congr rfl fun k _ => ?_; split_ifs with g; swap
  --> k : ℕ;  x✝ : k ∈ range 40;  g : ¬(a / 14 ≤ om i + om k ∧ om i + om k ≤ a / 14 + 12)
  --> ⊢ ∑ c ∈ range 182, ta a c i k * ta b c j k = 0
  · exact sum_eq_zero fun c hc => by_contra fun z => g (by have x := (K.1 (of_ite (ofl z))).1; rw [mem_range] at hc; clear * - x hc; /-> c : ℕ;  hc : c < 182;  x : a / 14 + c / 14 = om i + om k  ⊢ a / 14 ≤ om i + om k ∧ om i + om k ≤ a / 14 + 12 -/ omega)
  --> k : ℕ;  x✝ : k ∈ range 40;  g : a / 14 ≤ om i + om k ∧ om i + om k ≤ a / 14 + 12
  --> ⊢ ∑ c ∈ range 182, ta a c i k * ta b c j k = ∑ u ∈ range 7, tT a u i k * tT b u j k
  obtain ⟨m, m1, m2⟩ : ∃ m ≤ 12, a / 14 + m = om i + om k := ⟨om i + om k - a / 14, by omega⟩
  rw [sum_step (14 * m + (op i + op k + a) % 2) 7 (by clear * - m1; omega) fun c _ z => by have x := K.1 (of_ite (ofl z)); clear * - x m2; /-> c : ℕ;  x : a / 14 + c / 14 = om i + om k ∧ (a + c) % 2 = (op i + op k) % 2  ⊢ 14 * m + (op i + op k + a) % 2 ≤ c ∧ c < 14 * m + (op i + op k + a) % 2 + 2 * 7 ∧ c % 2 = (14 * m + (op i + op k + a) % 2) % 2 -/ omega]
  --> ⊢ ∑ c ∈ range 7, ta a (2 * c + (14 * m + (op i + op k + a) % 2)) i k * ta b (2 * c + (14 * m + (op i + op k + a) % 2)) j k = …
  refine sum_congr rfl fun u hu => ?_; rw [mem_range] at hu
  --> u : ℕ;  hu : u < 7
  --> ⊢ ta a (2 * u + (14 * m + (op i + op k + a) % 2)) i k * ta b (2 * u + (14 * m + (op i + op k + a) % 2)) j k = tT a u i k * tT b u j k
  generalize e : 2 * u + (14 * m + (op i + op k + a) % 2) = c
  --> c : ℕ;  e : 2 * u + (14 * m + (op i + op k + a) % 2) = c
  --> ⊢ ta a c i k * ta b c j k = tT a u i k * tT b u j k
  obtain ⟨c1, c2, c3⟩ : c / 14 = m ∧ c % 2 = (op i + op k + a) % 2 ∧ c % 14 / 2 = u := by clear * - e hu; omega
  obtain ⟨h1, h2⟩ := h
  --> h1 : om j + a / 14 = om i + b / 14;  h2 : (op j + a) % 2 = (op i + b) % 2
  rw [ta, ta, if_pos (c := vkey a c = okey i k) (K.2 ⟨c1 ▸ m2, by clear * - c2; omega⟩), if_pos (c := vkey b c = okey j k) (K.2 ⟨by linarith only [c1, m2, h1], by clear * - c2 h2; omega⟩), c3]
def ixU : Fin 40 ⊕ Fin 182 → ℕ := Sum.elim (·) (40 + ·)
theorem ci_state {Ω : Type} [Fintype Ω] (F : CAR (Fin 40 ⊕ Fin 182) Ω) {o} (W : F.Vac o)
    (w1 : ∀ p < 222, ∀ q < 222, ∀ r < 222, ∀ s < 222, VU p q r s = VU q p s r ∧ VU p q r s = VU r s p q) (lt : ∀ p, ixU p < 222) :
    ∃ u, F.Num (40 : ℕ) u ∧ u ⬝ᵥ u = nCI ∧ 0 < nCI ∧ F.G1 u (fun p q => hU (ixU p) (ixU q)) + F.G2 u (fun P Q => VU (ixU P.1) (ixU P.2) (ixU Q.1) (ixU Q.2)) / 2 = ECI := by
  have A := U.2.2.2.2.2.2.1
  --> A : ∀ a < 182, ∀ b < 182, ∀ i < 40, ∀ j < 40, ta a b i j = -ta b a i j ∧ ta a b i j = -ta a b j i
  obtain ⟨u, N, n, p, E⟩ := cid F W (fun a b i j => ta a b i j) (fun a b i j => (A a a.2 b b.2 i i.2 j j.2).1) (fun a b i j => (A a a.2 b b.2 i i.2 j j.2).2)
    (fun a b c d => Gv a b c d) (fun i j k l => Go i j k l) (fun a i b j => Gx a i b j) (fun a b => gvv a b) (fun i j => goo i j) nCI
    (fun a b c d => by simp only [Gv_eq U a.2 b.2, sum_range])
    (fun i j k l => by
      --> i j k l : Fin 40  ⊢ Go ↑i ↑j ↑k ↑l = (∑ a, ∑ b, ta ↑a ↑b ↑i ↑j * ta ↑a ↑b ↑k ↑l) / 2
      have : Go i j k l = (∑ a ∈ range 182, ∑ b ∈ range 182, ta a b i j * ta a b k l) / 2 :=
        congrArg (· / 2) (sum_congr rfl fun a _ => (sum_vm _ _ _ (fun b => ta a b i j * ta a b k l) fun _ _ z => of_ite (ofl z)).symm)
      simp only [this, sum_range])
    (fun a i b j => by simp only [Gx_eq U a.2 b.2, sum_range]) (fun _ _ => by simp only [gvv, sum_range]) (fun _ _ => by simp only [goo, sum_range]) (by simp only [nCI, sum_range])
  --> u : Ω → ℝ;  N : F.Num (↑(Fintype.card (Fin 40))) u;  n : u ⬝ᵥ u = nCI;  p : 0 < nCI
  refine ⟨u, by simpa using N, n, p, (E _ (fun p q r s => VU (ixU p) (ixU q) (ixU r) (ixU s)) (fun p q r s => (w1 _ (lt p) _ (lt q) _ (lt r) _ (lt s)).1)
    fun p q r s => (w1 _ (lt p) _ (lt q) _ (lt r) _ (lt s)).2).trans ?_⟩
  have e : ECI = (∑ i ∈ range 40, hU i i + (∑ k ∈ range 40, ∑ i ∈ range 40, (VU k i k i - VU k i i k)) / 2) * nCI
      + ∑ a ∈ range 182, ∑ b ∈ range 182, (hU (40 + a) (40 + b) + ∑ k ∈ range 40, (VU k (40 + a) k (40 + b) - VU k (40 + a) (40 + b) k)) * gvv a b
      - ∑ i ∈ range 40, ∑ j ∈ range 40, (hU i j + ∑ k ∈ range 40, (VU k i k j - VU k i j k)) * goo i j
      + (∑ a ∈ range 182, ∑ b ∈ range 182, ∑ c ∈ range (a + 1), ∑ u ∈ range 7, (if a = c then 1 else 2) *
        (VU (40 + a) (40 + b) (40 + c) (40 + vm (vkey a b) (c / 14) c u) * Gv a b c (vm (vkey a b) (c / 14) c u))) / 2
      + (∑ i ∈ range 40, ∑ j ∈ range 40, ∑ k ∈ range 40, ∑ l ∈ range 40, if okey i j = okey k l then VU i j k l * Go i j k l else 0) / 2
      - ∑ i ∈ range 40, ∑ j ∈ range 40, ∑ a ∈ range 182, ∑ u ∈ range 7, VU i j (40 + a) (40 + vm (okey i j) (a / 14) a u) * ta a (vm (okey i j) (a / 14) a u) i j
      - ∑ i ∈ range 40, ∑ a ∈ range 182, ∑ j ∈ range 40, ∑ u ∈ range 7, (VU i (40 + a) j (40 + vm (okey i (40 + a)) (om j) (op j) u) -
        VU i (40 + a) (40 + vm (okey i (40 + a)) (om j) (op j) u) j) * Gx a j (vm (okey i (40 + a)) (om j) (op j) u) i := rfl
  trans (∑ i ∈ range 40, hU i i + (∑ k ∈ range 40, ∑ i ∈ range 40, (VU k i k i - VU k i i k)) / 2) * nCI
      + ∑ a ∈ range 182, ∑ b ∈ range 182, (hU (40 + a) (40 + b) + ∑ k ∈ range 40, (VU k (40 + a) k (40 + b) - VU k (40 + a) (40 + b) k)) * gvv a b
      - ∑ i ∈ range 40, ∑ j ∈ range 40, (hU i j + ∑ k ∈ range 40, (VU k i k j - VU k i j k)) * goo i j
      + (∑ a ∈ range 182, ∑ b ∈ range 182, ∑ c ∈ range 182, ∑ d ∈ range 182, VU (40 + a) (40 + b) (40 + c) (40 + d) * Gv a b c d) / 2
      + (∑ i ∈ range 40, ∑ j ∈ range 40, ∑ k ∈ range 40, ∑ l ∈ range 40, VU i j k l * Go i j k l) / 2
      - ∑ i ∈ range 40, ∑ j ∈ range 40, ∑ a ∈ range 182, ∑ b ∈ range 182, VU i j (40 + a) (40 + b) * ta a b i j
      - ∑ i ∈ range 40, ∑ a ∈ range 182, ∑ j ∈ range 40, ∑ b ∈ range 182, (VU i (40 + a) j (40 + b) - VU i (40 + a) (40 + b) j) * Gx a j b i
  · simp only [ixU, Sum.elim_inl, Sum.elim_inr, sum_range]
  rw [e]; clear e E A
  refine congrArg₂ (· - ·) (congrArg₂ (· - ·) (congrArg₂ (· + ·) (congrArg₂ (· + ·) rfl (congrArg (· / (2 : ℝ)) ?_)) (congrArg (· / (2 : ℝ)) ?_)) ?_) ?_
  --> ⊢ ∑ a ∈ range 182, ∑ b ∈ range 182, ∑ c ∈ range 182, ∑ d ∈ range 182, VU (40 + a) (40 + b) (40 + c) (40 + d) * Gv a b c d = ∑ a ∈ range 182, ∑ b ∈ range 182, ∑ c ∈ range (a + 1), ∑ u ∈ range 7, (if a = c then 1 else 2) * (VU (40 + a) (40 + b) (40 + c) (40 + vm (vkey a b) (c / 14) c u) * Gv a b c (vm (vkey a b) (c / 14) c u))
  · have := bil_half (s := range 182) (x := fun _ => 1) (m := fun a c => if a < 182 ∧ c < 182 then ∑ b ∈ range 182, ∑ d ∈ range 182, VU (40 + a) (40 + b) (40 + c) (40 + d) * Gv a b c d else 0)
      (fun a c => if_ctx_congr and_comm (fun h => by
        --> a c : ℕ;  h : c < 182 ∧ a < 182
        --> ⊢ ∑ b ∈ range 182, … = ∑ b ∈ range 182, ∑ d ∈ range 182, VU (40 + c) (40 + b) (40 + a) (40 + d) * Gv c b a d
        rw [sum_comm]; refine sum_congr rfl fun d hd => sum_congr rfl fun b hb => ?_; rw [mem_range] at hb hd
        --> d : ℕ;  hd : d < 182;  b : ℕ;  hb : b < 182
        --> ⊢ VU (40 + a) (40 + b) (40 + c) (40 + d) * Gv a b c d = VU (40 + c) (40 + d) (40 + a) (40 + b) * Gv c d a b
        rw [(w1 _ (by omega) _ (by omega) _ (by omega) _ (by omega)).2, Gv_eq U h.2 hb, Gv_eq U h.1 hd]; simp only [mul_comm (ta a b _ _)]) fun _ => rfl) fun a => a
    simp only [bil, one_mul, mul_one] at this
    refine Eq.trans (sum_congr rfl fun a ha => ?_) (this.symm.trans (sum_congr rfl fun a ha => ?_)) <;> rw [mem_range] at ha
    --> a : ℕ;  ha : a < 182
    --> ⊢ … = ∑ x ∈ range 182, if a < 182 ∧ x < 182 then ∑ b ∈ range 182, ∑ d ∈ range 182, VU (40 + a) (40 + b) (40 + x) (40 + d) * Gv a b x d else 0
    · rw [sum_comm]; /-> ⊢ ∑ y ∈ range 182, ∑ x ∈ range 182, ∑ d ∈ range 182, VU (40 + a) (40 + x) (40 + y) (40 + d) * Gv a x y d = … -/ exact sum_congr rfl fun c hc => (if_pos ⟨ha, mem_range.1 hc⟩).symm
    --> a : ℕ;  ha : a < 182
    --> ⊢ (∑ x ∈ range 182, if a < x then 0 else if a = x then if a < 182 ∧ x < 182 then ∑ b ∈ range 182, ∑ d ∈ range 182, VU (40 + a) (40 + b) (40 + x) (40 + d) * Gv a b x d else 0 else 2 * if a < 182 ∧ x < 182 then ∑ b ∈ range 182, ∑ d ∈ range 182, VU (40 + a) (40 + b) (40 + x) (40 + d) * Gv a b x d else 0) = …
    rw [sum_comm, sum_le_range (a + 1) ha fun c _ z => by_contra fun n => z (if_pos (by omega))]; refine sum_congr rfl fun c hc => ?_; rw [mem_range] at hc
    --> c : ℕ;  hc : c < a + 1  ⊢ (long)
    rw [if_neg (by omega), if_pos (show a < 182 ∧ c < 182 by omega), sum_congr rfl fun b _ => sum_vm (vkey a b) (c / 14) c (fun d => VU (40 + a) (40 + b) (40 + c) (40 + d) * Gv a b c d) fun _ _ z => of_ite (ofr z)]
    --> ⊢ (if a = c then ∑ b ∈ range 182, ∑ u ∈ range 7, … * … else 2 * ∑ b ∈ range 182, ∑ u ∈ range 7, VU (40 + a) (40 + b) (40 + c) (40 + vm (vkey a b) (c / 14) c u) * Gv a b c (vm (vkey a b) (c / 14) c u)) = ∑ x ∈ range 182, ∑ u ∈ range 7, (if a = c then 1 else 2) * (VU (40 + a) (40 + x) (40 + c) (40 + vm (vkey a x) (c / 14) c u) * Gv a x c (vm (vkey a x) (c / 14) c u))
    simp only [← mul_sum]; /-> ⊢ … = (if a = c then 1 else 2) * ∑ i ∈ range 182, ∑ i_1 ∈ range 7, VU (40 + a) (40 + i) (40 + c) (40 + vm (vkey a i) (c / 14) c i_1) * Gv a i c (vm (vkey a i) (c / 14) c i_1) -/ split_ifs <;> ring
  --> ⊢ ∑ i ∈ range 40, ∑ j ∈ range 40, ∑ k ∈ range 40, ∑ l ∈ range 40, VU i j k l * Go i j k l = ∑ i ∈ range 40, ∑ j ∈ range 40, ∑ k ∈ range 40, ∑ l ∈ range 40, if okey i j = okey k l then VU i j k l * Go i j k l else 0
  · insum; /-> x✝⁷ : ℕ;  x✝⁶ : x✝⁷ ∈ range 40;  x✝⁵ : ℕ;  x✝⁴ : x✝⁵ ∈ range 40;  x✝³ : ℕ;  x✝² : x✝³ ∈ range 40;  x✝¹ : ℕ;  x✝ : x✝¹ ∈ range 40  ⊢ VU x✝⁷ x✝⁵ x✝³ x✝¹ * Go x✝⁷ x✝⁵ x✝³ x✝¹ = if okey x✝⁷ x✝⁵ = okey x✝³ x✝¹ then VU x✝⁷ x✝⁵ x✝³ x✝¹ * Go x✝⁷ x✝⁵ x✝³ x✝¹ else 0 -/ exact (ite_eq_left_iff.2 fun n => by rw [not_not.1 (mt VU_sel n), zero_mul]).symm
  --> ⊢ ∑ i ∈ range 40, ∑ j ∈ range 40, ∑ a ∈ range 182, ∑ b ∈ range 182, VU i j (40 + a) (40 + b) * ta a b i j = ∑ i ∈ range 40, ∑ j ∈ range 40, ∑ a ∈ range 182, ∑ u ∈ range 7, VU i j (40 + a) (40 + vm (okey i j) (a / 14) a u) * ta a (vm (okey i j) (a / 14) a u) i j
  · exact sum_congr rfl fun i _ => sum_congr rfl fun j _ => sum_congr rfl fun a _ => sum_vm _ _ _ _ fun _ _ z => of_ite (ofr z)
  --> ⊢ ∑ i ∈ range 40, ∑ a ∈ range 182, ∑ j ∈ range 40, ∑ b ∈ range 182, (VU i (40 + a) j (40 + b) - VU i (40 + a) (40 + b) j) * Gx a j b i = ∑ i ∈ range 40, ∑ a ∈ range 182, ∑ j ∈ range 40, ∑ u ∈ range 7, (VU i (40 + a) j (40 + vm (okey i (40 + a)) (om j) (op j) u) - VU i (40 + a) (40 + vm (okey i (40 + a)) (om j) (op j) u) j) * Gx a j (vm (okey i (40 + a)) (om j) (op j) u) i
  · exact sum_congr rfl fun i _ => sum_congr rfl fun a _ => sum_congr rfl fun j _ => sum_vm _ _ _ _ fun b hb z => (okey_v U hb j).symm.trans (of_ite (ofr z)).symm
theorem upper (K : Kern.Facts) : ∃ e ∈ Eset, e < UBval + 30000 := by
  have lt (p) : ixU p < 222 := by rcases p with p | p <;> simp only [ixU, Sum.elim_inl, Sum.elim_inr] <;> omega
  have inj : ixU.Injective := by rintro (p | p) (q | q) h <;> simp only [ixU, Sum.elim_inl, Sum.elim_inr] at h <;> first | omega | (congr 1; omega)
  have on : ON fun p => orb eU (ixU p) := ⟨fun _ => (on_eU.const 1).orb.l2 _, fun p q => by
    --> p q : Fin 40 ⊕ Fin 182  ⊢ ip (orb eU (ixU p)) (orb eU (ixU q)) = if p = q then 1 else 0
    have := (on_eU.const 1).orb.eq (ixU p) (ixU q)
    --> this : (ip (orb eU (ixU p)) fun x => ↑((fun x => 1) x) * orb eU (ixU q) x) = ↑(tf (ixU p) (ixU q) fun i j => if i = j then 1 else 0)
    simp only [tf_diag, mul_one, orb_on U (lt p) (lt q), inj.eq_iff] at this; /-> this : (ip (orb eU (ixU p)) fun x => ↑1 * orb eU (ixU q) x) = ↑(if p = q then 1 else 0) -/ simpa [apply_ite Complex.ofReal] using this⟩
  obtain ⟨m1, H1, e1⟩ := rmat_Un U K; obtain ⟨m2, H2, e2⟩ := rmat_Ve U K
  --> m1 : ℕ → ℕ → ℝ;  H1 : RMat (orb eU) Un m1;  e1 : ∀ p < 222, ∀ q < 222, hU p q = hK p q + -4 * m1 p q
  --> m2 : ℕ × ℕ → ℕ × ℕ → ℝ;  H2 : RMat (pe (orb eU) (orb eU)) Ve m2
  --> e2 : ∀ p < 222, ∀ q < 222, ∀ r < 222, ∀ s < 222, m2 (p, q) (r, s) = VU p q r s
  obtain ⟨F, W⟩ := CAR.model (Fin 40 ⊕ Fin 182)
  --> F : CAR (Fin 40 ⊕ Fin 182) (Finset (Fin 40 ⊕ Fin 182));  W : F.Vac ∅
  obtain ⟨u, N, n, pos, E⟩ := ci_state U F W (fun p a q b r c s d => by
    --> p : ℕ;  a : p < 222;  q : ℕ;  b : q < 222;  r : ℕ;  c : r < 222;  s : ℕ;  d : s < 222
    --> ⊢ VU p q r s = VU q p s r ∧ VU p q r s = VU r s p q
    rw [← e2 p a q b r c s d, ← e2 q b p a s d r c, ← e2 r c s d p a q b]; refine ⟨H2.swap (fun x => ?_) (q, p) (s, r), H2.symm _ _⟩
    --> x : XX × XX  ⊢ Ve x.swap = Ve x
    simp only [Ve, wk, sk, Ks, ga, tw, tp, Prod.fst_swap, Prod.snd_swap, norm_sub_rev x.2.1, mul_comm (bx 2.2 x.2.2), mul_comm (cb _ _ x.2.2), ← neg_sub x.1.2, mul_neg, Real.cos_neg]) lt
  --> u : Finset (Fin 40 ⊕ Fin 182) → ℝ;  N : F.Num (↑40) u;  n : u ⬝ᵥ u = nCI;  pos : 0 < nCI
  --> E : (F.G1 u fun p q => hU (ixU p) (ixU q)) + (F.G2 u fun P Q => VU (ixU P.1) (ixU P.2) (ixU Q.1) (ixU Q.2)) / 2 = ECI
  let out (x : XX × XX) : ℝ := (∑ s ∈ range 59, |cu s|) * (1 - bx 2.2 x.1.2 * bx 2.2 x.2.2)
  have H3 : RMat (pe (orb eU) (orb eU)) out fun _ _ => 0 := by
    refine ⟨H2.l2, ((Bdd.const _).mul ((Bdd.const _).sub (((bdd_bx _).comp (by fun_prop)).mul ((bdd_bx _).comp (by fun_prop))))).ofReal, fun P Q => integral_eq_zero_of_ae (ae_of_all _ fun x => ?_)⟩
    --> P Q : ℕ × ℕ;  x : XX × XX
    --> ⊢ (fun x => (starRingEnd ℂ) (pe (orb eU) (orb eU) P x) * (fun x => ↑(out x) * pe (orb eU) (orb eU) Q x) x) x = 0 x
    have z (p) {y : XX} (h : bx 2.2 y.2 = 0) : orb eU p y = 0 := sum_eq_zero fun _ _ => by simp [eU, pe, rc, sU, sz, h]
    rcases bx_cases 2.2 x.1.2 with a | a; swap; /-> a : bx 2.2 x.1.2 = 0 ∧ 2.2 ≤ |x.1.2| -/ simp [pe, z _ a.1]
    --> a : bx 2.2 x.1.2 = 1 ∧ |x.1.2| ≤ 2.2
    rcases bx_cases 2.2 x.2.2 with b | b; simp [out, a.1, b.1]; /-> b : bx 2.2 x.2.2 = 0 ∧ 2.2 ≤ |x.2.2| -/ simp [pe, z _ b.1]
  --> H3 : RMat (pe (orb eU) (orb eU)) out fun x x_1 => 0
  have HU : RMat (fun p => orb eU (ixU p)) (fun x => -4 * Un x) _ := HasMat.comp (H1.mul (-4)) ixU
  --> HU : RMat (fun p => orb eU (ixU p)) (fun x => -4 * Un x) fun k l => -4 * m1 (ixU k) (ixU l)
  have HV : RMat (pe (fun p => orb eU (ixU p)) fun p => orb eU (ixU p)) (fun x => Ve x + out x) fun P Q => VU (ixU P.1) (ixU P.2) (ixU Q.1) (ixU Q.2) :=
    (HasMat.comp (H2.add H3) (Prod.map ixU ixU)).congr (fun _ => rfl) fun P Q => ((add_zero _).trans (e2 _ (lt _) _ (lt _) _ (lt _) _ (lt _))).symm
  have sp := famD_spec (b' := sU' 2.2) (on_sU L22) (fun _ => (l2_ez _ _).const_mul _) (sU'_spec L22)
  --> sp : ∀ (d : Fin 3), (∀ (j : (ℕ × ℕ) × ℕ), L2 (famD (rc (sU 2.2)) (sU' 2.2) d j)) ∧ ∀ (i j : (ℕ × ℕ) × ℕ), ip (famD (rc (sU 2.2)) (sU' 2.2) d i) (famD (rc (sU 2.2)) (sU' 2.2) d j) = ↑(if i = j then lamD (fun i => kz 2.2 (i + 1) ^ 2) d i else 0)
  obtain ⟨t1, t2, kin⟩ := trial_wave (n := 40) (D := fun d p => orb (famD (rc (sU 2.2)) (sU' 2.2) d) (ixU p)) on (fun p => Orb.lin (fun _ => orb_basis L22 _) _ _)
    (fun d p => l2_lin fun _ => (sp d).1 _) (m := fun d p q => tf (ixU p) (ixU q) fun i j => if i = j then lamD (fun a => kz 2.2 (a + 1) ^ 2) d i else 0)
    (fun d p q => ip_lin2 _ _ _ (fun _ => (sp d).1 _) (fun _ => (sp d).1 _) fun _ _ => (sp d).2 _ _) W N
  --> t1 : Trial fun x => (wave (fun p => orb eU (ixU p)) F ∅ 40 u 0 x).re
  --> t2 : Trial fun x => (wave (fun p => orb eU (ixU p)) F ∅ 40 u 0 x).im
  --> kin : ∫ (x : Fin 40 → XX), kinX (wave (fun p => orb eU (ixU p)) F ∅ 40 u 0) x = ↑(Nat.factorial 40) * ∑ d, wd d * F.G1 u fun p q => tf (ixU p) (ixU q) fun i j => if i = j then lamD (fun a => kz 2.2 (a + 1) ^ 2) d i else 0
  obtain ⟨bd, split⟩ := bdd_pots (n := 40) (c := -(ECI / nCI) - 0.0001) (A := (∅ : Finset ℕ)) (f := fun _ _ => 0) HU.bdd.real HV.bdd.real (by simp)
  --> bd : Bdd (pots (-(ECI / nCI) - 1e-4) (fun x => -4 * Un x) (fun x => Ve x + out x) ∅ fun x x_1 => 0)
  refine upper_of bd (fun x h => ?_) t1 t2 anti_wave ?_
  --> x : Config 40;  h : Good x
  --> ⊢ 0.9999996 * (pot x - (UBval + 30000)) ≤ pots (-(ECI / nCI) - 1e-4) (fun x => -4 * Un x) (fun x => Ve x + out x) ∅ (fun x x_1 => 0) ((toXs 40) x) + 125e-11 * ∑ i, ∑ j < i, 1 / ‖x i - x j‖ ^ 2
  · rw [pot_eq, pots, UBval]; simp only [toXs_apply, sum_empty]
    --> ⊢ 0.9999996 * (Enn + ∑ i, ∑ j < i, 1 / ‖x i - x j‖ - 4 * ∑ i, ∑ a ∈ range 10, 1 / ‖x i - Rn a‖ - (Enn - 30000 + (ECI / nCI + 780 * cu0 + 1e-3) / 0.9999996 + 30000)) ≤ -(ECI / nCI) - 1e-4 + ∑ i, -4 * Un (toX (x i)) + ∑ i, ∑ j < i, (Ve (toX (x i), toX (x j)) + out (toX (x i), toX (x j))) + 0 + …
    have a : ∑ i, Un (toX (x i)) ≤ ∑ i, ∑ a ∈ range 10, (0.9999996 * (1 / ‖x i - Rn a‖) + 0.0000002) := sum_le_sum fun i _ => by
      --> i : Fin 40;  x✝ : i ∈ univ
      --> ⊢ Un (toX (x i)) ≤ ∑ a ∈ range 10, (0.9999996 * (1 / ‖x i - Rn a‖) + 2e-7)
      rw [Un, mul_sum]; refine sum_le_sum fun a ha => ?_
      --> a : ℕ;  ha : a ∈ range 10
      --> ⊢ bx 2.2 (toX (x i)).2 * (wk cl (toX (x i)) (Xn a) + sk 2.2 cl (toX (x i)) (Xn a)) ≤ 0.9999996 * (1 / ‖x i - Rn a‖) + 2e-7
      rcases bx_cases 2.2 (toX (x i)).2 with b | b <;> rw [b.1]; swap; rw [zero_mul]; /-> b : bx 2.2 (toX (x i)).2 = 0 ∧ 2.2 ≤ |(toX (x i)).2|  ⊢ 0 ≤ 0.9999996 * (1 / ‖x i - Rn a‖) + 2e-7 -/ positivity
      --> b : bx 2.2 (toX (x i)).2 = 1 ∧ |(toX (x i)).2| ≤ 2.2
      --> ⊢ 1 * (wk cl (toX (x i)) (Xn a) + sk 2.2 cl (toX (x i)) (Xn a)) ≤ 0.9999996 * (1 / ‖x i - Rn a‖) + 2e-7
      have c := coul_low K (h.2 i a); rw [split59, toX_Rn] at c
      --> c : ∑ s ∈ range 12, cl s * gs (tt s) (toX (x i)) (Xn a) + ∑ s ∈ range 47, cl (12 + s) * gs (tt (12 + s)) (toX (x i)) (Xn a) ≤ 0.9999996 * (1 / ‖x i - Rn a‖) + 1e-9
      linarith [(abs_le.1 (wk_near K (cl_abs K) (x := toX (x i)) (y := Xn a) ((abs_sub _ (zn a)).trans (by linarith [zn_le ha, b.2])))).2,
        (abs_le.1 (sk_near K (L := 2.2) (by norm_num) U.2.2.2.2.2.2.2.1 b.2 ha)).2]
    have b : ∑ i, ∑ j ∈ Iio i, 0.9999996 * (1 / ‖x i - x j‖) ≤ ∑ i, ∑ j ∈ Iio i,
        ((Ve (toX (x i), toX (x j)) + out (toX (x i), toX (x j))) + 0.00000000125 * (1 / ‖x i - x j‖ ^ 2) + (cu0 + 0.0000002)) := sum_le_sum fun i _ => sum_le_sum fun j hj => by
      --> i : Fin 40;  x✝ : i ∈ univ;  j : Fin 40;  hj : j ∈ Iio i
      --> ⊢ 0.9999996 * (1 / ‖x i - x j‖) ≤ Ve (toX (x i), toX (x j)) + out (toX (x i), toX (x j)) + 125e-11 * (1 / ‖x i - x j‖ ^ 2) + (cu0 + 2e-7)
      have c := coul_up K (h.1 i j (mem_Iio.1 hj).ne'); have p : 0 ≤ 1 / ‖x i - x j‖ := by positivity
      --> c : 1.0000004 * (1 / ‖x i - x j‖) ≤ cu0 + ∑ s ∈ range 59, cu s * gs (tt s) (toX (x i)) (toX (x j)) + 125e-11 * (1 / ‖x i - x j‖ ^ 2)
      generalize toX (x i) = y at c ⊢; generalize toX (x j) = z at c ⊢
      --> y z : XX
      --> c : 1.0000004 * (1 / ‖x i - x j‖) ≤ cu0 + ∑ s ∈ range 59, cu s * gs (tt s) y z + 125e-11 * (1 / ‖x i - x j‖ ^ 2)
      --> ⊢ 0.9999996 * (1 / ‖x i - x j‖) ≤ Ve (y, z) + out (y, z) + 125e-11 * (1 / ‖x i - x j‖ ^ 2) + (cu0 + 2e-7)
      have d := sum_le_sum (s := range 59) fun s _ => (mul_le_mul (le_abs_self (cu s)) (gs_le (t := tt s) (x := y) (y := z) (sq_nonneg _)) (gs_pos _ _ _).le (abs_nonneg _))
      --> d : ∑ i ∈ range 59, cu i * gs (tt i) y z ≤ ∑ i ∈ range 59, |cu i| * Real.exp (-tt i ^ 2 * 0)
      simp only [mul_zero, Real.exp_zero, mul_one] at d
      --> d : ∑ i ∈ range 59, cu i * gs (tt i) y z ≤ ∑ x ∈ range 59, |cu x|
      rcases bx_cases 2.2 y.2 with e | e <;> rcases bx_cases 2.2 z.2 with f | f <;> simp only [Ve, out, e.1, f.1]
      --> e : bx 2.2 y.2 = 1 ∧ |y.2| ≤ 2.2;  f : bx 2.2 z.2 = 1 ∧ |z.2| ≤ 2.2
      --> ⊢ 0.9999996 * (1 / ‖x i - x j‖) ≤ 1 * 1 * (wk cu y z + sk 2.2 cu y z) + (∑ s ∈ range 59, |cu s|) * (1 - 1 * 1) + 125e-11 * (1 / ‖x i - x j‖ ^ 2) + (cu0 + 2e-7)
      · have g : ∑ s ∈ range 47, cu (12 + s) * gs (tt (12 + s)) y z ≤ sk 2.2 cu y z + ∑ s ∈ range 47, cu (12 + s) * serr (tt (12 + s)) := by
          rw [sk, ← sum_add_distrib]; refine sum_le_sum fun s hs => ?_; rw [mem_range] at hs; obtain ⟨t, q, -⟩ := K.2.1 s hs
          --> s : ℕ;  hs : s < 47;  t : 2 ≤ tt (12 + s);  q : 0 < cu (12 + s)
          --> ⊢ cu (12 + s) * gs (tt (12 + s)) y z ≤ cu (12 + s) * (ga (tau (12 + s)) (y.1 - z.1) * Ks 2.2 (tt (12 + s)) y.2 z.2) + cu (12 + s) * serr (tt (12 + s))
          rw [← mul_add]; refine mul_le_mul_of_nonneg_left ?_ q.le; change ga (tau _) _ * _ ≤ _; rw [serr]
          --> ⊢ ga (tau (12 + s)) (y.1 - z.1) * Real.exp (-tt (12 + s) ^ 2 * (y.2 - z.2) ^ 2) ≤ ga (tau (12 + s)) (y.1 - z.1) * Ks 2.2 (tt (12 + s)) y.2 z.2 + 17 * Real.exp (-(tt (12 + s) * 0.64) ^ 2)
          linear_combination mul_le_mul_of_nonneg_left (Ks_bounds (L := 2.2) (by norm_num) t e.2 f.2).1 (ga_pos (tau (12 + s)) (y.1 - z.1)).le +
            17 * mul_le_mul_of_nonneg_right (ga_le (tau_pos K (s := 12 + s) (by omega)).le (y.1 - z.1)) (Real.exp_pos (-(tt (12 + s) * 0.64) ^ 2)).le
        rw [split59] at c
        --> c : 1.0000004 * (1 / ‖x i - x j‖) ≤ cu0 + (∑ s ∈ range 12, cu s * gs (tt s) y z + ∑ s ∈ range 47, cu (12 + s) * gs (tt (12 + s)) y z) + 125e-11 * (1 / ‖x i - x j‖ ^ 2)
        linarith only [c, p, g, K.2.2.2.2.2.2.2.2.1, (abs_le.1 (wk_near K (cu_abs K) (x := y) (y := z) ((abs_sub _ _).trans (by linarith [e.2, f.2])))).1]
      --> e : bx 2.2 y.2 = 1 ∧ |y.2| ≤ 2.2;  f : bx 2.2 z.2 = 0 ∧ 2.2 ≤ |z.2|
      --> ⊢ 0.9999996 * (1 / ‖x i - x j‖) ≤ 1 * 0 * (wk cu y z + sk 2.2 cu y z) + (∑ s ∈ range 59, |cu s|) * (1 - 1 * 0) + 125e-11 * (1 / ‖x i - x j‖ ^ 2) + (cu0 + 2e-7)
      all_goals linarith only [c, d, p]
    simp only [sum_add_distrib, card_pairs] at b ⊢; simp only [sum_add_distrib, ← mul_sum] at a b ⊢
    --> a : ∑ i, Un (toX (x i)) ≤ 0.9999996 * ∑ i, ∑ i_1 ∈ range 10, 1 / ‖x i - Rn i_1‖ + ∑ x, ∑ x ∈ range 10, 2e-7
    --> b : 0.9999996 * ∑ i, ∑ i_1 < i, 1 / ‖x i - x i_1‖ ≤ ∑ x_1, ∑ x_2 < x_1, Ve (toX (x x_1), toX (x x_2)) + ∑ x_1, ∑ x_2 < x_1, out (toX (x x_1), toX (x x_2)) + 125e-11 * ∑ i, ∑ i_1 < i, 1 / ‖x i - x i_1‖ ^ 2 + (780 * cu0 + 780 * 2e-7)
    --> ⊢ … ≤ -(ECI / nCI) - 1e-4 + -4 * ∑ i, Un (toX (x i)) + (∑ x_1, ∑ x_2 < x_1, Ve (toX (x x_1), toX (x x_2)) + ∑ x_1, ∑ x_2 < x_1, out (toX (x x_1), toX (x x_2))) + 0 + …
    simp only [sum_const, card_univ, Fintype.card_fin, card_range, nsmul_eq_mul, Nat.cast_ofNat] at a; linear_combination (norm := skip) 4 * a + b; ring_nf; /-> a : ∑ i, Un (toX (x i)) ≤ 0.9999996 * ∑ i, ∑ i_1 ∈ range 10, 1 / ‖x i - Rn i_1‖ + 40 * (10 * 2e-7)  ⊢ -53 / 125000 ≤ 0 -/ norm_num
  --> ⊢ (∫ (x : Fin 40 → XX), kinX (wave (fun p => orb eU (ixU p)) F ∅ 40 u 0) x) + ∫ (x : Fin 40 → XX), pots (-(ECI / nCI) - 1e-4) (fun x => -4 * Un x) (fun x => Ve x + out x) ∅ (fun x x_1 => 0) x * ‖wave (fun p => orb eU (ixU p)) F ∅ 40 u 0 x‖ ^ 2 < 0
  have N0 : F.Num (40 : ℕ) 0 := by simp [CAR.Num]
  rw [split (wave _ F ∅ _ u 0) (l2_lin on.pi.l2), kin, mean_const on W N N0, mean_one on W N N0 HU, mean_two (n := 38) on W N N0 HV, sum_empty, add_zero, ← mul_add, ← mul_add, ← mul_add]
  refine mul_neg_of_pos_of_neg (by positivity) ?_
  --> ⊢ (∑ d, wd d * F.G1 u fun p q => tf (ixU p) (ixU q) fun i j => if i = j then lamD (fun a => kz 2.2 (a + 1) ^ 2) d i else 0) + ((-(ECI / nCI) - 1e-4) * (u ⬝ᵥ u + 0 ⬝ᵥ 0) + ((F.G1 u fun k l => -4 * m1 (ixU k) (ixU l)) + F.G1 0 fun k l => -4 * m1 (ixU k) (ixU l)) + ((F.G2 u fun P Q => VU (ixU P.1) (ixU P.2) (ixU Q.1) (ixU Q.2)) / 2 + (F.G2 0 fun P Q => VU (ixU P.1) (ixU P.2) (ixU Q.1) (ixU Q.2)) / 2)) < 0
  have k : F.G1 u (fun p q => hU (ixU p) (ixU q)) = ∑ d, wd d * F.G1 u (fun p q => tf (ixU p) (ixU q) fun i j => if i = j then lamD (fun a => kz 2.2 (a + 1) ^ 2) d i else 0) +
      F.G1 u fun p q => -4 * m1 (ixU p) (ixU q) := by
    simp only [CAR.G1, e1 _ (lt _) _ (lt _), add_mul, sum_add_distrib, mul_sum, ← mul_assoc]; congr 1; conv_rhs => rw [← sum_comm3]
    --> ⊢ ∑ x, ∑ x_1, hK (ixU x) (ixU x_1) * (F.a x) u ⬝ᵥ (F.a x_1) u = ∑ i, ∑ j, ∑ k, (wd k * tf (ixU i) (ixU j) fun i j => if i = j then lamD (fun a => kz 2.2 (a + 1) ^ 2) k i else 0) * (F.a i) u ⬝ᵥ (F.a j) u
    refine sum_congr rfl fun p _ => sum_congr rfl fun q _ => ?_; rw [← sum_mul]; congr 1; simp only [tf_diag, hK]; split_ifs; swap; /-> p : Fin 40 ⊕ Fin 182;  x✝¹ : p ∈ univ;  q : Fin 40 ⊕ Fin 182;  x✝ : q ∈ univ;  h✝ : ¬om (ixU p) = om (ixU q)  ⊢ 0 = ∑ x, wd x * 0 -/ simp
    --> p : Fin 40 ⊕ Fin 182;  x✝¹ : p ∈ univ;  q : Fin 40 ⊕ Fin 182;  x✝ : q ∈ univ
    --> h✝ : om (ixU p) = om (ixU q)
    --> ⊢ ∑ n ∈ range 6, ∑ a ∈ range 144, Cu (ixU p) n a * Cu (ixU q) n a * (750 + (1500 * ↑n + kz 2.2 (a + 1) ^ 2 / 2)) = ∑ x, wd x * ∑ n ∈ range 6, ∑ a ∈ range 144, Cu (ixU p) n a * Cu (ixU q) n a * lamD (fun a => kz 2.2 (a + 1) ^ 2) x (jU (ixU p) (n, a))
    simp only [mul_sum, mul_left_comm (wd _)]; conv_rhs => rw [← sum_comm3]
    --> ⊢ … = ∑ i ∈ range 6, ∑ j ∈ range 144, ∑ k, Cu (ixU p) i j * Cu (ixU q) i j * (wd k * lamD (fun a => kz 2.2 (a + 1) ^ 2) k (jU (ixU p) (i, j)))
    simp only [← mul_sum, lamD_sum, jU]
  have z1 (m) : F.G1 0 m = 0 := by simp only [CAR.G1, map_zero, zero_dotProduct, mul_zero, sum_const_zero]
  have z2 (m) : F.G2 0 m = 0 := by simp only [CAR.G2, CAR.xx, map_zero, zero_dotProduct, mul_zero, sum_const_zero]
  rw [z1, z2, n, zero_dotProduct]; /-> ⊢ … + ((-(ECI / nCI) - 1e-4) * (nCI + 0) + (… + 0) + (… + 0 / 2)) < 0 -/ linarith only [k, E, pos, div_mul_cancel₀ ECI pos.ne']
end Be
end
end

-- Module Orbs
def Orbs.Facts : Prop :=
  ((0 : ℝ) < (Numerics.«eta»)) ∧
  (Numerics.psd (184 : ℕ) fun «p» «q» : ℕ => ((if («p» = «q») then ((22 : ℝ) * (Numerics.«eta»)) else (0 : ℝ)) - (Numerics.«DD» «p» «q»))) ∧
  True
section
set_option maxHeartbeats 300000
noncomputable section
attribute [local irreducible] Finset.range
namespace Be
open Finset Numerics
variable {s : Finset Idx}
def Big (s : Finset Idx) : Prop := ∀ n < 30, ∀ k < 200, ∀ a < 400, (((n, k), (0, a)) : Idx) ∈ s
def pv (f : ℕ × ℕ) (A : ℕ → ℝ) (j : Idx) : ℝ := if j.1 = f ∧ j.2.1 = 0 then A j.2.2 else 0
def Fits (s : Finset Idx) (f : ℕ × ℕ) (A : ℕ → ℝ) (n : ℕ) : Prop := ∀ g : Idx → ℝ, ∑ j ∈ s, pv f A j * g j = ∑ a ∈ range n, A a * g (f, (0, a))
theorem Big.fits (B : Big s) {f : ℕ × ℕ} {A : ℕ → ℝ} {n} (h : ∀ a, A a ≠ 0 → a < n ∧ a < 400 ∧ f.1 < 30 ∧ f.2 < 200) : Fits s f A n := fun g => by
  --> ⊢ ∑ j ∈ s, pv f A j * g j = ∑ a ∈ range n, A a * g (f, 0, a)
  refine (sum_inj (range n) (fun a => (f, (0, a))) (by simp) (fun a _ z => ?_) ?_).trans (by simp [pv])
  --> a : ℕ;  x✝ : a ∈ range n;  z : pv f A (f, 0, a) * g (f, 0, a) ≠ 0  ⊢ (f, 0, a) ∈ s
  · obtain ⟨-, x, y, z⟩ := h a (of_ite' (ofl z)).2; /-> x : a < 400;  y : f.1 < 30;  z : f.2 < 200 -/ exact B _ y _ z _ x
  --> ⊢ ∀ x ∈ s, pv f A x * g x ≠ 0 → ∃ r ∈ range n, (f, 0, r) = x
  · rintro ⟨f', b, a⟩ - z
    --> f' : ℕ × ℕ;  b : ℤ;  a : ℕ;  z : pv f A (f', b, a) * g (f', b, a) ≠ 0
    --> ⊢ ∃ r ∈ range n, (f, 0, r) = (f', b, a)
    obtain ⟨⟨rfl, rfl⟩, y⟩ := of_ite' (ofl z); /-> y : A (f', 0, a).2.2 ≠ 0;  h : ∀ (a_1 : ℕ), A a_1 ≠ 0 → a_1 < n ∧ a_1 < 400 ∧ (f', 0, a).1.1 < 30 ∧ (f', 0, a).1.2 < 200;  z : pv (f', 0, a).1 A (f', 0, a) * g (f', 0, a) ≠ 0  ⊢ ∃ r ∈ range n, ((f', 0, a).1, 0, r) = (f', 0, a) -/ exact ⟨a, mem_range.2 (h a y).1, rfl⟩
def uE (p : ℕ) : Idx → ℝ := pv (0, p / 46) (Cf p)
def uD (p : ℕ) (j : Idx) : ℝ := ∑ n ∈ range 6, pv (n, n + p / 46) (Df p n) j
abbrev inE (j : Idx) : Prop := j.1.1 = 0 ∧ j.1.2 < 44 ∧ j.2.1 = 0 ∧ j.2.2 < 46
theorem Cf_sel {p a} (h : Cf p a ≠ 0) : a < 46 ∧ a % 2 = p % 2 := of_ite h
theorem Df_sel {p n a} (h : Df p n a ≠ 0) : p / 46 < 4 ∧ p % 46 < 10 ∧ n < 6 ∧ a < 160 ∧ a % 2 = p % 2 ∧ (0 < n ∨ 46 ≤ a) := of_ite h
theorem uE_sel {p j} (h : uE p j ≠ 0) : j.1.1 = 0 ∧ j.1.2 = p / 46 ∧ j.2.1 = 0 ∧ j.2.2 < 46 ∧ j.2.2 % 2 = p % 2 := by
  obtain ⟨⟨a, b⟩, c⟩ := of_ite' h; /-> c : Cf p j.2.2 ≠ 0;  a : j.1 = (0, p / 46);  b : j.2.1 = 0 -/ exact ⟨by rw [a], by rw [a], b, Cf_sel c⟩
theorem uD_eq (p j) : uD p j = if j.1.2 = j.1.1 + p / 46 ∧ j.2.1 = 0 then Df p j.1.1 j.2.2 else 0 := by
  rw [uD, sum_eq_single (f := fun n => pv (n, n + p / 46) (Df p n) j) j.1.1 (fun n _ h => if_neg fun c => h (by rw [c.1])) fun h => by_contra fun c => h (mem_range.2 (Df_sel (of_ite' c).2).2.2.1)]
  --> ⊢ pv (j.1.1, j.1.1 + p / 46) (Df p j.1.1) j = if j.1.2 = j.1.1 + p / 46 ∧ j.2.1 = 0 then Df p j.1.1 j.2.2 else 0
  simp [pv, Prod.ext_iff]
theorem uD_sel {p j} (h : uD p j ≠ 0) : (j.1.2 = j.1.1 + p / 46 ∧ j.2.1 = 0) ∧ p / 46 < 4 ∧ p % 46 < 10 ∧ j.1.1 < 6 ∧ j.2.2 < 160 ∧ j.2.2 % 2 = p % 2 ∧ (0 < j.1.1 ∨ 46 ≤ j.2.2) := by
  rw [uD_eq] at h; /-> h : (if j.1.2 = j.1.1 + p / 46 ∧ j.2.1 = 0 then Df p j.1.1 j.2.2 else 0) ≠ 0 -/ exact ⟨of_ite h, Df_sel (of_ite' h).2⟩
theorem Big.fitsE (B : Big s) {p} (h : p < 2024) : Fits s (0, p / 46) (Cf p) 46 := B.fits fun a z => by have := Cf_sel z; simp only; /-> this : a < 46 ∧ a % 2 = p % 2  ⊢ a < 46 ∧ a < 400 ∧ 0 < 30 ∧ p / 46 < 200 -/ omega
theorem Big.fitsD (B : Big s) (p n) : Fits s (n, n + p / 46) (Df p n) 160 := B.fits fun a z => by have := Df_sel z; simp only; /-> this : p / 46 < 4 ∧ p % 46 < 10 ∧ n < 6 ∧ a < 160 ∧ a % 2 = p % 2 ∧ (0 < n ∨ 46 ≤ a)  ⊢ a < 160 ∧ a < 400 ∧ n < 30 ∧ n + p / 46 < 200 -/ omega
theorem hH_on (g) : ∀ i < 23, ∀ j < 23, ∑ a ∈ range 23, hH g i a * hH g j a = if i = j then 1 else 0 :=
  fun i hi j hj => house 23 23 (hw g) (hy g) (fun j s => by rw [hy]; rfl) hi hj
theorem uE_on (B : Big s) {p q} (hp : p < 2024) : ∑ j ∈ s, uE p j * uE q j = if p = q then 1 else 0 := by
  by_cases h : sec q = sec p; swap
  --> h : ¬sec q = sec p
  · rw [if_neg (by rintro rfl; /-> h : ¬sec p = sec p  ⊢ False -/ exact h rfl)]
    --> ⊢ ∑ j ∈ s, uE p j * uE q j = 0
    exact sum_eq_zero fun j _ => by_contra fun z => by have := uE_sel (ofl z); have := uE_sel (ofr z); unfold sec at h; /-> h : ¬2 * (q / 46) + q % 2 = 2 * (p / 46) + p % 2;  j : Idx;  x✝ : j ∈ s;  z : ¬uE p j * uE q j = 0;  this✝ : j.1.1 = 0 ∧ j.1.2 = p / 46 ∧ j.2.1 = 0 ∧ j.2.2 < 46 ∧ j.2.2 % 2 = p % 2;  this : j.1.1 = 0 ∧ j.1.2 = q / 46 ∧ j.2.1 = 0 ∧ j.2.2 < 46 ∧ j.2.2 % 2 = q % 2  ⊢ False -/ omega
  --> h : sec q = sec p
  have h' := h; unfold sec at h'
  --> h' : 2 * (q / 46) + q % 2 = 2 * (p / 46) + p % 2
  rw [uE, B.fitsE hp, sum_step (p % 2) 23 (by omega) fun a _ z => by have := Cf_sel (ofl z); /-> a : ℕ;  x✝ : a < 46;  z : Cf p a * uE q ((0, p / 46), 0, a) ≠ 0;  this : a < 46 ∧ a % 2 = p % 2  ⊢ p % 2 ≤ a ∧ a < p % 2 + 2 * 23 ∧ a % 2 = p % 2 % 2 -/ omega]
  --> ⊢ ∑ c ∈ range 23, Cf p (2 * c + p % 2) * uE q ((0, p / 46), 0, 2 * c + p % 2) = if p = q then 1 else 0
  refine Eq.trans (sum_congr rfl fun a ha => ?_) ((hH_on (sec p) (p % 46 / 2) (by omega) (q % 46 / 2) (by omega)).trans (if_congr (by omega) rfl rfl))
  --> a : ℕ;  ha : a ∈ range 23
  --> ⊢ Cf p (2 * a + p % 2) * uE q ((0, p / 46), 0, 2 * a + p % 2) = hH (sec p) (p % 46 / 2) a * hH (sec p) (q % 46 / 2) a
  rw [mem_range] at ha
  --> ha : a < 23
  rw [uE, pv, if_pos (by simp; omega), Cf, Cf, if_pos (by omega), if_pos (by simp only; omega), h, show (2 * a + p % 2) / 2 = a by omega]
theorem uE_comp (i j) : ∑ p ∈ range 2024, uE p i * uE p j = if i = j ∧ inE i then 1 else 0 := by
  obtain ⟨⟨n, k⟩, b, a⟩ := i; obtain ⟨⟨n', k'⟩, b', a'⟩ := j
  --> n k : ℕ;  b : ℤ;  a n' k' : ℕ;  b' : ℤ;  a' : ℕ
  --> ⊢ ∑ p ∈ range 2024, uE p ((n, k), b, a) * uE p ((n', k'), b', a') = if ((n, k), b, a) = ((n', k'), b', a') ∧ inE ((n, k), b, a) then 1 else 0
  by_cases h : n = 0 ∧ n' = 0 ∧ k' = k ∧ b = 0 ∧ b' = 0 ∧ k < 44 ∧ a < 46 ∧ a' < 46 ∧ a % 2 = a' % 2; swap
  --> h : ¬(n = 0 ∧ n' = 0 ∧ k' = k ∧ b = 0 ∧ b' = 0 ∧ k < 44 ∧ a < 46 ∧ a' < 46 ∧ a % 2 = a' % 2)
  · rw [if_neg (by simp only [inE, Prod.mk.injEq]; /-> ⊢ ¬(((n = n' ∧ k = k') ∧ b = b' ∧ a = a') ∧ n = 0 ∧ k < 44 ∧ b = 0 ∧ a < 46) -/ omega)]
    --> ⊢ ∑ p ∈ range 2024, uE p ((n, k), b, a) * uE p ((n', k'), b', a') = 0
    exact sum_eq_zero fun p hp => by_contra fun z => by have x := uE_sel (ofl z); have y := uE_sel (ofr z); simp only [mem_range] at x y hp; /-> p : ℕ;  z : ¬uE p ((n, k), b, a) * uE p ((n', k'), b', a') = 0;  x : n = 0 ∧ k = p / 46 ∧ b = 0 ∧ a < 46 ∧ a % 2 = p % 2;  y : n' = 0 ∧ k' = p / 46 ∧ b' = 0 ∧ a' < 46 ∧ a' % 2 = p % 2;  hp : p < 2024  ⊢ False -/ omega
  --> h : n = 0 ∧ n' = 0 ∧ k' = k ∧ b = 0 ∧ b' = 0 ∧ k < 44 ∧ a < 46 ∧ a' < 46 ∧ a % 2 = a' % 2
  obtain ⟨rfl, rfl, rfl, rfl, rfl, h⟩ := h
  --> h : k' < 44 ∧ a < 46 ∧ a' < 46 ∧ a % 2 = a' % 2
  --> ⊢ ∑ p ∈ range 2024, uE p ((0, k'), 0, a) * uE p ((0, k'), 0, a') = if ((0, k'), 0, a) = ((0, k'), 0, a') ∧ inE ((0, k'), 0, a) then 1 else 0
  rw [sum_step (46 * k' + a % 2) 23 (by omega) fun p _ z => by have x := uE_sel (ofl z); simp only at x; /-> p : ℕ;  x✝ : p < 2024;  z : uE p ((0, k'), 0, a) * uE p ((0, k'), 0, a') ≠ 0;  x : True ∧ k' = p / 46 ∧ True ∧ a < 46 ∧ a % 2 = p % 2  ⊢ 46 * k' + a % 2 ≤ p ∧ p < 46 * k' + a % 2 + 2 * 23 ∧ p % 2 = (46 * k' + a % 2) % 2 -/ omega]
  --> ⊢ ∑ c ∈ range 23, uE (2 * c + (46 * k' + a % 2)) ((0, k'), 0, a) * uE (2 * c + (46 * k' + a % 2)) ((0, k'), 0, a') = …
  refine Eq.trans (sum_congr rfl fun u hu => ?_) ((ortho_cols 23 _ (hH_on (2 * k' + a % 2)) (a := a / 2) (b := a' / 2) (by omega) (by omega)).trans
    (if_congr (by simp only [inE, Prod.mk.injEq, true_and]; omega) rfl rfl))
  --> u : ℕ;  hu : u ∈ range 23
  --> ⊢ uE (2 * u + (46 * k' + a % 2)) ((0, k'), 0, a) * uE (2 * u + (46 * k' + a % 2)) ((0, k'), 0, a') = hH (2 * k' + a % 2) u (a / 2) * hH (2 * k' + a % 2) u (a' / 2)
  rw [mem_range] at hu
  --> hu : u < 23
  generalize e : 2 * u + (46 * k' + a % 2) = p
  --> p : ℕ;  e : 2 * u + (46 * k' + a % 2) = p
  --> ⊢ uE p ((0, k'), 0, a) * uE p ((0, k'), 0, a') = hH (2 * k' + a % 2) u (a / 2) * hH (2 * k' + a % 2) u (a' / 2)
  simp only [uE, pv, Cf, sec, show p / 46 = k' by omega, show p % 2 = a % 2 by omega, show p % 46 / 2 = u by omega, h, and_self, if_true]
def ue (s : Finset Idx) (u : Idx → ℝ) (p : ℕ) : ℝ := ∑ j ∈ s, uE p j * u j
theorem ue_back (u : Idx → ℝ) {i} (h : i ∈ s) : ∑ p ∈ range 2024, uE p i * ue s u p = if inE i then u i else 0 := by
  simp only [ue, mul_sum, ← mul_assoc]; rw [sum_comm]; /-> ⊢ ∑ y ∈ s, ∑ x ∈ range 2024, uE x i * uE x y * u y = if inE i then u i else 0 -/ simp only [← sum_mul, uE_comp, ite_and (i = _), ite_mul, zero_mul, one_mul, sum_ite_eq, h, if_true]
theorem ue_dot (u v : Idx → ℝ) : ∑ p ∈ range 2024, ue s u p * ue s v p = ∑ j ∈ s, if inE j then u j * v j else 0 := by
  trans ∑ j ∈ s, u j * ∑ p ∈ range 2024, uE p j * ue s v p
  --> ⊢ ∑ p ∈ range 2024, ue s u p * ue s v p = ∑ j ∈ s, u j * ∑ p ∈ range 2024, uE p j * ue s v p
  · simp only [mul_sum]; rw [sum_comm]; refine sum_congr rfl fun p _ => ?_; rw [ue, sum_mul]; insum; /-> p : ℕ;  x✝² : p ∈ range 2024;  x✝¹ : Idx;  x✝ : x✝¹ ∈ s  ⊢ uE p x✝¹ * u x✝¹ * ue s v p = u x✝¹ * (uE p x✝¹ * ue s v p) -/ ring
  --> ⊢ ∑ j ∈ s, u j * ∑ p ∈ range 2024, uE p j * ue s v p = ∑ j ∈ s, if inE j then u j * v j else 0
  · exact sum_congr rfl fun j h => by rw [ue_back v h, mul_ite, mul_zero]
def bJ (j : Idx) : ℝ := if j.2.1 = 0 then budJ j.1.1 j.1.2 j.2.2 else 0
theorem bud_cases (n k) : (n = 0 ∧ 44 ≤ k ∧ bud n k = 0) ∨ (¬(n = 0 ∧ 44 ≤ k) ∧ 1 ≤ bud n k) := by
  unfold bud; split_ifs with a b
  --> a : 3 ≤ n  ⊢ n = 0 ∧ 44 ≤ k ∧ 3000 = 0 ∨ ¬(n = 0 ∧ 44 ≤ k) ∧ 1 ≤ 3000
  exacts [.inr ⟨by omega, by norm_num⟩, .inl ⟨b.1, b.2, rfl⟩, .inr ⟨b, le_max_left _ _⟩]
theorem bud_nonneg (n k) : 0 ≤ bud n k := by rcases bud_cases n k with h | h; /-> h : n = 0 ∧ 44 ≤ k ∧ bud n k = 0 -/ exacts [h.2.2.ge, zero_le_one.trans h.2]
theorem bJ_nonneg (j) : 0 ≤ bJ j := by unfold bJ budJ; /-> ⊢ 0 ≤ if j.2.1 = 0 then if j.1.1 = 0 ∧ j.2.2 < 46 then 0 else bud j.1.1 j.1.2 else 0 -/ split_ifs <;> simp [bud_nonneg]
theorem bJ_eq {j : Idx} (h0 : j.2.1 = 0) (h : j.1.1 = 0 → j.1.2 < 44 ∧ 46 ≤ j.2.2) : bJ j = bud j.1.1 j.1.2 ∧ 1 ≤ bud j.1.1 j.1.2 :=
  ⟨by rw [bJ, if_pos h0, budJ, if_neg (by omega)], ((bud_cases _ _).resolve_left (by omega)).2⟩
theorem bJ_E {j} (h : inE j) : bJ j = 0 := by simp [bJ, budJ, h.1, h.2.2]
def Du (s : Finset Idx) (u : Idx → ℝ) (j : Idx) : ℝ := ∑ p ∈ range 2024, ue s u p * uD p j
def chg (j : Idx) : ℝ := if bJ j = 0 then 0 else 22
def Bud (s : Finset Idx) (u : Idx → ℝ) : ℝ := ∑ j ∈ s, (bJ j * (u j - Du s u j) ^ 2 + chg j * u j ^ 2)
def DDx (p q : ℕ) : ℝ := if p < 184 ∧ q < 184 then DD p q else 0
theorem DDx_eq (B : Big s) (p q) : ∑ j ∈ s, bJ j * (uD p j * uD q j) = DDx p q := by
  unfold DDx DD; rw [← ite_and]; split_ifs with h
  --> h : (p < 184 ∧ q < 184) ∧ p / 46 = q / 46
  --> ⊢ ∑ j ∈ s, bJ j * (uD p j * uD q j) = ∑ n ∈ range 6, ∑ a ∈ range 160, Df p n a * (budJ n (n + p / 46) a * Df q n a)
  · simp only [mul_left_comm (bJ _)]; conv_lhs => enter [2, j]; rw [uD, sum_mul]
    --> ⊢ ∑ j ∈ s, ∑ i ∈ range 6, pv (i, i + p / 46) (Df p i) j * (bJ j * uD q j) = …
    rw [sum_comm]; refine sum_congr rfl fun n _ => ?_
    --> n : ℕ;  x✝ : n ∈ range 6  ⊢ ∑ x ∈ s, pv (n, n + p / 46) (Df p n) x * (bJ x * uD q x) = …
    rw [B.fitsD]; insum; /-> x✝ : x✝¹ ∈ range 160  ⊢ Df p n x✝¹ * (bJ ((n, n + p / 46), 0, x✝¹) * uD q ((n, n + p / 46), 0, x✝¹)) = Df p n x✝¹ * (budJ n (n + p / 46) x✝¹ * Df q n x✝¹) -/ simp [uD_eq, bJ, h.2]
  --> h : ¬((p < 184 ∧ q < 184) ∧ p / 46 = q / 46)  ⊢ ∑ j ∈ s, bJ j * (uD p j * uD q j) = 0
  · exact sum_eq_zero fun j _ => by_contra fun z => by have := uD_sel (ofl (ofr z)); have := uD_sel (ofr (ofr z)); /-> j : Idx;  x✝ : j ∈ s;  z : ¬bJ j * (uD p j * uD q j) = 0;  this✝ : (j.1.2 = j.1.1 + p / 46 ∧ j.2.1 = 0) ∧ p / 46 < 4 ∧ p % 46 < 10 ∧ j.1.1 < 6 ∧ j.2.2 < 160 ∧ j.2.2 % 2 = p % 2 ∧ (0 < j.1.1 ∨ 46 ≤ j.2.2);  this : (j.1.2 = j.1.1 + q / 46 ∧ j.2.1 = 0) ∧ q / 46 < 4 ∧ q % 46 < 10 ∧ j.1.1 < 6 ∧ j.2.2 < 160 ∧ j.2.2 % 2 = q % 2 ∧ (0 < j.1.1 ∨ 46 ≤ j.2.2)  ⊢ False -/ omega
theorem Du_sq (B : Big s) (u) : ∑ j ∈ s, bJ j * Du s u j ^ 2 = bil (range 2024) DDx (ue s u) (ue s u) := by
  simp only [sq]; rw [← bil_diag]; unfold Du; rw [bil_conj]; /-> ⊢ bil (range 2024) (fun k l => bil s (fun i j => if i = j then bJ i else 0) (uD k) (uD l)) (ue s u) (ue s u) = … -/ simp only [bil_diag, DDx_eq B]
theorem Du_le (O : Orbs.Facts) (B : Big s) (u) : ∑ j ∈ s, bJ j * Du s u j ^ 2 ≤ 22 * eta * ∑ j ∈ s, u j ^ 2 := by
  have a : 0 ≤ bil (range 184) _ _ _ := O.2.1 (ue s u)
  --> a : 0 ≤ bil (range 184) (fun p q => (if p = q then 22 * eta else 0) - DD p q) (ue s u) (ue s u)
  rw [bil_sub, bil_diag, ← mul_sum, sub_nonneg] at a
  --> a : bil (range 184) DD (ue s u) (ue s u) ≤ 22 * eta * ∑ i ∈ range 184, ue s u i * ue s u i
  have e : bil (range 2024) DDx (ue s u) (ue s u) = bil (range 184) DD (ue s u) (ue s u) := by
    rw [bil, sum_le_range 184 (by norm_num) fun p _ z => by obtain ⟨q, -, z⟩ := of_sum z; /-> p : ℕ;  x✝ : p < 2024;  z✝ : ∑ j ∈ range 2024, ue s u p * DDx p j * ue s u j ≠ 0;  q : ℕ;  z : ue s u p * DDx p q * ue s u q ≠ 0  ⊢ p < 184 -/ exact (of_ite (ofr (ofl z))).1]
    --> ⊢ ∑ p ∈ range 184, ∑ j ∈ range 2024, ue s u p * DDx p j * ue s u j = bil (range 184) DD (ue s u) (ue s u)
    refine sum_congr rfl fun p hp => ?_
    --> p : ℕ;  hp : p ∈ range 184
    --> ⊢ ∑ j ∈ range 2024, ue s u p * DDx p j * ue s u j = ∑ j ∈ range 184, ue s u p * DD p j * ue s u j
    rw [sum_le_range 184 (by norm_num) fun p _ z => (of_ite (ofr (ofl z))).2]
    --> ⊢ ∑ p_1 ∈ range 184, ue s u p * DDx p p_1 * ue s u p_1 = ∑ j ∈ range 184, ue s u p * DD p j * ue s u j
    exact sum_congr rfl fun q hq => by rw [DDx, if_pos ⟨mem_range.1 hp, mem_range.1 hq⟩]
  rw [Du_sq B, e]; refine a.trans (mul_le_mul_of_nonneg_left ?_ (by linarith [O.1]))
  --> ⊢ ∑ i ∈ range 184, ue s u i * ue s u i ≤ ∑ j ∈ s, u j ^ 2
  refine (sum_le_sum_of_subset_of_nonneg (range_mono (by norm_num : 184 ≤ 2024)) fun _ _ _ => mul_self_nonneg _).trans ?_
  --> ⊢ ∑ i ∈ range 2024, ue s u i * ue s u i ≤ ∑ j ∈ s, u j ^ 2
  rw [ue_dot]; /-> ⊢ (∑ j ∈ s, if inE j then u j * u j else 0) ≤ ∑ j ∈ s, u j ^ 2 -/ exact sum_le_sum fun j _ => by split_ifs <;> nlinarith [sq_nonneg (u j)]

def prj (s : Finset Idx) (A : ℕ → Idx → ℝ) (x : Idx → Idx → ℝ) (k l : ℕ) : ℝ := ue s (fun j => ∑ i ∈ s, A k i * x i j) l
theorem prj_dot (A : ℕ → Idx → ℝ) (x y : Idx → Idx → ℝ) : ∑ k ∈ range 2024, ∑ l ∈ range 2024, prj s uE x k l * prj s A y k l =
    ∑ j ∈ s, ∑ i ∈ s, if inE j then (∑ p ∈ range 2024, ue s (x · j) p * A p i) * y i j else 0 := by
  simp only [prj, ue_dot]; rw [sum_comm]; refine sum_congr rfl fun j _ => ?_
  --> j : Idx;  x✝ : j ∈ s
  --> ⊢ (∑ x_1 ∈ range 2024, if inE j then (∑ i ∈ s, uE x_1 i * x i j) * ∑ i ∈ s, A x_1 i * y i j else 0) = …
  split_ifs; swap; /-> h✝ : ¬inE j  ⊢ ∑ x ∈ range 2024, 0 = ∑ x ∈ s, 0 -/ simp only [sum_const_zero]
  --> h✝ : inE j
  --> ⊢ ∑ x_1 ∈ range 2024, … = ∑ x_1 ∈ s, (∑ p ∈ range 2024, ue s (fun x_2 => x x_2 j) p * A p x_1) * y x_1 j
  change ∑ p ∈ range 2024, ue s (x · j) p * _ = _
  --> ⊢ ∑ p ∈ range 2024, ue s (fun x_1 => x x_1 j) p * ∑ i ∈ s, A p i * y i j = …
  simp only [mul_sum, sum_mul, mul_assoc]; /-> ⊢ ∑ x_1 ∈ range 2024, ∑ i ∈ s, ue s (fun x_2 => x x_2 j) x_1 * (A x_1 i * y i j) = ∑ x_1 ∈ s, ∑ x_2 ∈ range 2024, ue s (fun x_3 => x x_3 j) x_2 * (A x_2 x_1 * y x_1 j) -/ exact sum_comm
theorem prj_dotE (x y : Idx → Idx → ℝ) : ∑ k ∈ range 2024, ∑ l ∈ range 2024, prj s uE x k l * prj s uE y k l =
    ∑ j ∈ s, ∑ i ∈ s, if inE i ∧ inE j then x i j * y i j else 0 := by
  rw [prj_dot]; refine sum_congr rfl fun j _ => sum_congr rfl fun i hi => ?_
  --> j : Idx;  x✝ : j ∈ s;  i : Idx;  hi : i ∈ s
  --> ⊢ (if inE j then (∑ p ∈ range 2024, ue s (fun x_1 => x x_1 j) p * uE p i) * y i j else 0) = …
  simp only [mul_comm (ue _ _ _), ue_back _ hi]; rw [ite_and (inE i) (inE j)]; /-> ⊢ (if inE j then (if inE i then x i j else 0) * y i j else 0) = if inE i then if inE j then x i j * y i j else 0 else 0 -/ split_ifs <;> simp only [zero_mul]
/-- The pairs outside the explicit orbitals. -/
theorem pair_ineq (O : Orbs.Facts) (B : Big s) (x y w : Idx → Idx → ℝ) (hx : ∀ i j, x j i = -x i j) (hy : ∀ i j, y j i = -y i j)
    (supp : ∀ i j, y i j ≠ 0 → j.2.1 = 0 ∧ i.1.2 + j.1.2 ≤ i.1.1 + j.1.1 + 32)
    (hw : ∀ i j, y i j ≠ 0 → ¬(inE i ∧ inE j) → 39 * (1 + eta) ≤ w i j * (bJ i + bJ j)) :
    2 * ∑ k ∈ range 2024, ∑ l ∈ range 2024, prj s uE x k l * prj s uE y k l + 4 * ∑ k ∈ range 2024, ∑ l ∈ range 2024, prj s uE x k l * prj s uD y k l
      + ∑ k ∈ range 2024, ∑ l ∈ range 2024, prj s uE (fun i j => w i j * y i j) k l * prj s uE y k l
      ≤ 2 * ∑ j ∈ s, ∑ i ∈ s, x i j * y i j + ∑ j ∈ s, ∑ i ∈ s, w i j * y i j ^ 2 + 2 / 39 * ∑ j ∈ s, Bud s (x · j) := by
  have η := O.1
  --> η : 0 < eta
  rw [prj_dotE, prj_dotE, prj_dot]
  --> ⊢ (((2 * ∑ j ∈ s, ∑ i ∈ s, if inE i ∧ inE j then x i j * y i j else 0) + 4 * ∑ j ∈ s, ∑ i ∈ s, if inE j then (∑ p ∈ range 2024, ue s (fun x_1 => x x_1 j) p * uD p i) * y i j else 0) + ∑ j ∈ s, ∑ i ∈ s, if inE i ∧ inE j then w i j * y i j * y i j else 0) ≤ …
  let H (i j : Idx) := bJ i * (x i j - Du s (x · j) i) ^ 2 / 39 + chg j * (bJ i * Du s (x · j) i ^ 2) / (22 * eta) / 39 - 2 * if inE j then Du s (x · j) i * y i j else 0
  have dsel {i j} (h : Du s (x · j) i ≠ 0) : i.1.1 ≤ i.1.2 ∧ ¬inE i := by
    obtain ⟨p, -, z⟩ := of_sum h; have := uD_sel (ofr z); unfold inE; /-> p : ℕ;  z : ue s (fun x_1 => x x_1 j) p * uD p i ≠ 0;  this : (i.1.2 = i.1.1 + p / 46 ∧ i.2.1 = 0) ∧ p / 46 < 4 ∧ p % 46 < 10 ∧ i.1.1 < 6 ∧ i.2.2 < 160 ∧ i.2.2 % 2 = p % 2 ∧ (0 < i.1.1 ∨ 46 ≤ i.2.2)  ⊢ i.1.1 ≤ i.1.2 ∧ ¬(i.1.1 = 0 ∧ i.1.2 < 44 ∧ i.2.1 = 0 ∧ i.2.2 < 46) -/ omega
  have side (i j) (z : ℝ) (h : y i j = z * (bJ i + bJ j)) (h0 : y i j = 0 → z = 0) : 0 ≤ 2 * bJ i * z * x i j + 39 * (1 + eta) * bJ i * z ^ 2 + H i j := by
    have b0 := bJ_nonneg i
    --> b0 : 0 ≤ bJ i
    have a := mul_nonneg b0 (sq_nonneg (x i j - Du s (x · j) i + 39 * z))
    --> a : 0 ≤ bJ i * (x i j - Du s (fun x_1 => x x_1 j) i + 39 * z) ^ 2
    have c : 0 ≤ eta * bJ i * z ^ 2 := by positivity
    simp only [H, chg]
    --> ⊢ 0 ≤ … + (bJ i * (x i j - Du s (fun x_1 => x x_1 j) i) ^ 2 / 39 + (if bJ j = 0 then 0 else 22) * (bJ i * Du s (fun x_1 => x x_1 j) i ^ 2) / (22 * eta) / 39 - 2 * if inE j then Du s (fun x_1 => x x_1 j) i * y i j else 0)
    by_cases e : inE j
    --> e : inE j
    · rw [if_pos e, h, bJ_E e, if_pos rfl]; /-> ⊢ 0 ≤ … + (… + 0 * … / (22 * eta) / 39 - 2 * (Du s (fun x_1 => x x_1 j) i * (z * (bJ i + 0)))) -/ linear_combination a / 39 + 39 * c
    --> e : ¬inE j
    rw [if_neg e]; split_ifs with f
    --> f : bJ j = 0  ⊢ 0 ≤ … + (… + 0 * … / (22 * eta) / 39 - 2 * 0)
    · have : z * Du s (x · j) i = 0 := by_contra fun n => by
        --> n : ¬z * Du s (fun x_1 => x x_1 j) i = 0  ⊢ False
        have s1 := supp i j fun c => ofl n (h0 c); have s2 := (dsel (ofr n)).1
        --> s1 : j.2.1 = 0 ∧ i.1.2 + j.1.2 ≤ i.1.1 + j.1.1 + 32;  s2 : i.1.1 ≤ i.1.2
        have := bJ_eq s1.1 (by unfold inE at e; omega); /-> this : bJ j = bud j.1.1 j.1.2 ∧ 1 ≤ bud j.1.1 j.1.2 -/ linarith [this.1, this.2]
      linear_combination a / 39 + 39 * c - 2 * bJ i * this
    --> f : ¬bJ j = 0  ⊢ 0 ≤ … + (… + 22 * … / (22 * eta) / 39 - 2 * 0)
    · have := mul_le_mul_of_nonneg_left (amgm (d := 39 * eta) (by positivity) z (Du s (x · j) i)) b0
      --> this : bJ i * (-(39 * eta * z ^ 2) - Du s (fun x_1 => x x_1 j) i ^ 2 / (39 * eta)) ≤ bJ i * (2 * (z * Du s (fun x_1 => x x_1 j) i))
      linear_combination a / 39 + this
  have pt (j i) : 2 * (if inE i ∧ inE j then x i j * y i j else 0) + (if inE i ∧ inE j then w i j * y i j * y i j else 0) ≤
      2 * (x i j * y i j) + w i j * y i j ^ 2 + (H i j + H j i) := by
    by_cases z : y i j = 0
    --> z : y i j = 0
    · have := side i j 0 (by simp [z]) (by simp); have := side j i 0 (by simp [hy i j, z]) (by simp)
      --> this✝ : 0 ≤ 2 * bJ i * 0 * x i j + 39 * (1 + eta) * bJ i * 0 ^ 2 + H i j
      --> this : 0 ≤ 2 * bJ j * 0 * x j i + 39 * (1 + eta) * bJ j * 0 ^ 2 + H j i
      simp only [z, mul_zero, ite_self]; /-> ⊢ 0 + 0 ≤ 0 + w i j * 0 ^ 2 + (H i j + H j i) -/ linarith
    --> z : ¬y i j = 0
    split_ifs with e
    --> e : inE i ∧ inE j
    --> ⊢ 2 * (x i j * y i j) + w i j * y i j * y i j ≤ 2 * (x i j * y i j) + w i j * y i j ^ 2 + (H i j + H j i)
    · have k {i j} (a : inE i) : H i j = 0 := by simp [H, bJ_E a, show Du s (x · j) i = 0 from by_contra fun c => (dsel c).2 a]
      rw [k e.1, k e.2]; /-> ⊢ 2 * (x i j * y i j) + w i j * y i j * y i j ≤ 2 * (x i j * y i j) + w i j * y i j ^ 2 + (0 + 0) -/ linarith
    --> e : ¬(inE i ∧ inE j)  ⊢ 2 * 0 + 0 ≤ 2 * (x i j * y i j) + w i j * y i j ^ 2 + (H i j + H j i)
    have W := hw i j z e
    --> W : 39 * (1 + eta) ≤ w i j * (bJ i + bJ j)
    have p : 0 < bJ i + bJ j := lt_of_le_of_ne (add_nonneg (bJ_nonneg _) (bJ_nonneg _)) fun c => by rw [← c] at W; /-> W : 39 * (1 + eta) ≤ w i j * 0;  c : 0 = bJ i + bJ j  ⊢ False -/ linarith
    obtain ⟨t, ht⟩ : ∃ t, y i j = t * (bJ i + bJ j) := ⟨_, (div_mul_cancel₀ _ p.ne').symm⟩
    have s1 := side i j t ht (by simp [z]); have s2 := side j i (-t) (by rw [hy, ht]; ring) (by simp [hy i j, z])
    --> s1 : 0 ≤ 2 * bJ i * t * x i j + 39 * (1 + eta) * bJ i * t ^ 2 + H i j
    --> s2 : 0 ≤ 2 * bJ j * -t * x j i + 39 * (1 + eta) * bJ j * (-t) ^ 2 + H j i
    rw [hx i j] at s2; rw [ht]
    --> s2 : 0 ≤ 2 * bJ j * -t * -x i j + 39 * (1 + eta) * bJ j * (-t) ^ 2 + H j i
    --> ⊢ 2 * 0 + 0 ≤ 2 * (x i j * (t * (bJ i + bJ j))) + w i j * (t * (bJ i + bJ j)) ^ 2 + (H i j + H j i)
    linear_combination s1 + s2 + mul_le_mul_of_nonneg_right W (mul_nonneg p.le (sq_nonneg t))
  have tot := sum_le_sum fun j (_ : j ∈ s) => sum_le_sum fun i (_ : i ∈ s) => pt j i
  --> tot : ∑ i ∈ s, ∑ i_1 ∈ s, ((2 * if inE i_1 ∧ inE i then x i_1 i * y i_1 i else 0) + if inE i_1 ∧ inE i then w i_1 i * y i_1 i * y i_1 i else 0) ≤ ∑ i ∈ s, ∑ i_1 ∈ s, (2 * (x i_1 i * y i_1 i) + w i_1 i * y i_1 i ^ 2 + (H i_1 i + H i i_1))
  have d : ∑ j ∈ s, ∑ i ∈ s, chg j * (bJ i * Du s (x · j) i ^ 2) / (22 * eta) ≤ ∑ j ∈ s, ∑ i ∈ s, chg i * x i j ^ 2 := by
    conv_rhs => rw [sum_comm]
    --> ⊢ … ≤ ∑ y ∈ s, ∑ x_1 ∈ s, chg y * x y x_1 ^ 2
    refine sum_le_sum fun j _ => ?_
    --> j : Idx;  x✝ : j ∈ s
    --> ⊢ ∑ i ∈ s, chg j * (bJ i * Du s (fun x_1 => x x_1 j) i ^ 2) / (22 * eta) ≤ ∑ x_1 ∈ s, chg j * x j x_1 ^ 2
    simp only [← sum_div, ← mul_sum, hx _ j, neg_sq]; rw [mul_div_assoc]
    --> ⊢ chg j * ((∑ i ∈ s, bJ i * Du s (fun x_1 => x x_1 j) i ^ 2) / (22 * eta)) ≤ chg j * ∑ i ∈ s, x i j ^ 2
    exact mul_le_mul_of_nonneg_left ((div_le_iff₀' (by positivity)).2 (Du_le O B _)) (by unfold chg; /-> ⊢ 0 ≤ if bJ j = 0 then 0 else 22 -/ split_ifs <;> norm_num)
  simp only [sum_add_distrib] at tot; rw [sum_comm (f := fun j i => H j i)] at tot
  --> tot : ((∑ x_1 ∈ s, ∑ x_2 ∈ s, 2 * if inE x_2 ∧ inE x_1 then x x_2 x_1 * y x_2 x_1 else 0) + ∑ x ∈ s, ∑ x_1 ∈ s, if inE x_1 ∧ inE x then w x_1 x * y x_1 x * y x_1 x else 0) ≤ ∑ x_1 ∈ s, ∑ x_2 ∈ s, 2 * (x x_2 x_1 * y x_2 x_1) + ∑ x ∈ s, ∑ x_1 ∈ s, w x_1 x * y x_1 x ^ 2 + (∑ x ∈ s, ∑ x_1 ∈ s, H x_1 x + ∑ y ∈ s, ∑ x ∈ s, H x y)
  simp only [H, Bud, sum_add_distrib, sum_sub_distrib, ← mul_sum _ _ (2 : ℝ), ← sum_div _ _ (39 : ℝ)] at tot ⊢
  --> ⊢ … ≤ … + 2 / 39 * (∑ x_1 ∈ s, ∑ x_2 ∈ s, bJ x_2 * (x x_2 x_1 - Du s (fun x_3 => x x_3 x_1) x_2) ^ 2 + ∑ x_1 ∈ s, ∑ x_2 ∈ s, chg x_2 * x x_2 x_1 ^ 2)
  unfold Du at tot d ⊢; /-> d : ∑ j ∈ s, ∑ i ∈ s, chg j * (bJ i * (∑ p ∈ range 2024, ue s (fun x_1 => x x_1 j) p * uD p i) ^ 2) / (22 * eta) ≤ ∑ j ∈ s, ∑ i ∈ s, chg i * x i j ^ 2  ⊢ … ≤ … + 2 / 39 * (∑ x_1 ∈ s, ∑ x_2 ∈ s, bJ x_2 * (x x_2 x_1 - ∑ p ∈ range 2024, ue s (fun x_3 => x x_3 x_1) p * uD p x_2) ^ 2 + …) -/ linarith
end Be
end
end

-- Module Eng
def Eng.Facts : Prop :=
  ((0 : ℝ) < (Numerics.«bet2»)) ∧
  (∀ «t» : ℕ, «t» < (7 : ℕ) → (((0 : ℕ) < (Numerics.«Jv» «t»)) ∧ (((Numerics.«bet2») ≤ ((2 : ℝ) * (Numerics.«tt» ((12 : ℕ) + «t»)))) ∧ (((((2 : ℝ) * (Numerics.«tt» ((12 : ℕ) + «t»))) * (5.5 : ℝ)) ≤ ((Nat.cast (Numerics.«Jv» «t») : ℝ) * (Numerics.«bet2»))) ∧ ((((Numerics.«tt» ((12 : ℕ) + «t»)) * (3.8 : ℝ)) + (5.5 : ℝ)) ≤ ((Numerics.«tt» ((12 : ℕ) + «t»)) * (((2 : ℝ) * Real.pi) / (Numerics.«bet2»)))))))) ∧
  True
section
set_option maxHeartbeats 300000
noncomputable section
attribute [local irreducible] Finset.range
namespace Be
open Finset Numerics
variable {s : Finset Idx}
abbrev FF := (ℕ × ℕ) × ℕ × ℕ
abbrev fl (I : Idx × Idx) : FF := (I.1.1, I.2.1)
abbrev zl (I : Idx × Idx) : (ℤ × ℕ) × ℤ × ℕ := (I.1.2, I.2.2)
def ZZ := Z2 1 (wz 1.9) (Prod.snd : ℤ × ℕ → ℕ)
theorem L19 : (0 : ℝ) < 1.9 := by norm_num
def KM (Kf : FF → FF → ℕ → ℕ → ℝ) (I K : Idx × Idx) : ℝ := ZZ (Kf (fl I) (fl K)) (zl I) (zl K)
theorem ZZ_sum {σ : Type} (t : Finset σ) (u : σ → ℝ) (I : σ → ℕ → ℕ → ℝ) (i j) : ZZ (fun c d => ∑ k ∈ t, u k * I k c d) i j = ∑ k ∈ t, u k * ZZ (I k) i j := by
  simp only [ZZ, Z2, Z1_sum]
theorem KM_swap {Kf : FF → FF → ℕ → ℕ → ℝ} (h : ∀ F G c d, Kf F.swap G.swap d c = Kf F G c d) (I K) : KM Kf I.swap K.swap = KM Kf I K := by
  have : Kf (fl I.swap) (fl K.swap) = fun d c => Kf (fl I) (fl K) c d := funext₂ fun _ _ => h (fl I) (fl K) _ _
  rw [KM, KM, this]; simp only [ZZ, Z2, Z1, pm, Prod.fst_swap, Prod.snd_swap]; ring
def gz (t : ℕ) (z : ℝ × ℝ) : ℝ := bx 1.9 z.1 * bx 1.9 z.2 * tp bet2 (Jv t) (gv t) (z.1 - z.2)
def vv (x : XX × XX) : ℝ := ∑ t ∈ range 7, cl (12 + t) * (ga (tau (12 + t)) (x.1.1 - x.2.1) * gz t (x.1.2, x.2.2))
def Kv (F G : FF) (c d : ℕ) : ℝ := ∑ t ∈ range 7, cl (12 + t) * T2 (tau (12 + t)) F G * Iv t c d
theorem tau7 (K : Kern.Facts) {t} (h : t ∈ range 7) : 0 < tau (12 + t) := tau_pos K (by simp at h; /-> h : t < 7  ⊢ 12 + t < 59 -/ omega)
theorem rmat_gz (t) : RMat (pe (rc (ez 1.9)) (rc (ez 1.9))) (gz t) (ZZ (Iv t)) := (zf_ez L19).tp _ _ _
theorem rmat_gz2 (t u) : RMat (pe (rc (ez 1.9)) (rc (ez 1.9))) (fun z => gz t z * gz u z) (ZZ (Iv2 · · t u)) := by
  refine ((zf_ez L19).tp bet2 (Jv t + Jv u) (gv2 t u)).congr (fun z => ?_) fun _ _ => rfl
  --> z : ℝ × ℝ  ⊢ gz t z * gz u z = bx 1.9 z.1 * bx 1.9 z.2 * tp bet2 (Jv t + Jv u) (gv2 t u) (z.1 - z.2)
  rw [gz, gz, mul_mul_mul_comm, mul_mul_mul_comm (bx _ _), bx_sq, bx_sq]; congr 1
  --> ⊢ tp bet2 (Jv t) (gv t) (z.1 - z.2) * tp bet2 (Jv u) (gv u) (z.1 - z.2) = …
  have := conv_pm 1 (n := Jv t) (gv t) (gv u) (fun c => Real.cos (c * bet2 * (z.1 - z.2))) (fun b h => if_neg (not_lt.2 h)) le_rfl
  --> this : (∑ a ∈ range (Jv t), ∑ b ∈ range (Jv u), gv t a * gv u b * pm 1 a b fun c => Real.cos (↑c * bet2 * (z.1 - z.2))) = ∑ c ∈ range (Jv t + Jv u), conv 1 (Jv t) (gv t) (gv u) c * Real.cos (↑c * bet2 * (z.1 - z.2))
  simp only [conv, one_mul] at this; refine Eq.trans ?_ this
  --> this : … = ∑ x ∈ range (Jv t + Jv u), (∑ x_1 ∈ range (Jv t), gv t x_1 * (((gv u (x_1 + x) + if 0 < x ∧ x ≤ x_1 then gv u (x_1 - x) else 0) + if x_1 ≤ x then gv u (x - x_1) else 0) / 2)) * Real.cos (↑x * bet2 * (z.1 - z.2))
  --> ⊢ … = ∑ a ∈ range (Jv t), ∑ b ∈ range (Jv u), gv t a * gv u b * pm 1 a b fun c => Real.cos (↑c * bet2 * (z.1 - z.2))
  rw [tp, tp, sum_mul_sum]; insum; rw [mul_mul_mul_comm]; /-> x✝² : x✝³ ∈ range (Jv t);  x✝ : x✝¹ ∈ range (Jv u)  ⊢ gv t x✝³ * gv u x✝¹ * (Real.cos (↑x✝³ * bet2 * (z.1 - z.2)) * Real.cos (↑x✝¹ * bet2 * (z.1 - z.2))) = gv t x✝³ * gv u x✝¹ * pm 1 x✝³ x✝¹ … -/ simp only [pm, mul_assoc _ bet2, (cos_cos _ _ _).1, one_mul]
theorem rmat_vv (K : Kern.Facts) : RMat (pe (eJ 1.9) (eJ 1.9)) vv (KM Kv) :=
  (RMat.sum ((on_eJ L19).prod (on_eJ L19)).l2 (range 7) fun t h => ((rmat_T2 (tau7 K h)).prod2 on_el (on_ez L19) (rmat_gz t)).mul (cl (12 + t))).congr
    (fun _ => rfl) fun I J => by unfold KM Kv; rw [ZZ_sum]; /-> ⊢ ∑ k ∈ range 7, cl (12 + k) * T2 (tau (12 + k)) (fl I) (fl J) * ZZ (Iv k) (zl I) (zl J) = ∑ k ∈ range 7, cl (12 + k) * (T2 (tau (12 + k)) (I.1.1, I.2.1) (J.1.1, J.2.1) * ZZ (Iv k) (I.1.2, I.2.2) (J.1.2, J.2.2)) -/ simp only [mul_assoc]
theorem vv_bounds (K : Kern.Facts) (E : Eng.Facts) (x y : XX) : 0 ≤ vv (x, y) ∧ vv (x, y) ≤ ∑ t ∈ range 7, cl (12 + t) * gs (tt (12 + t)) x y + 0.000000001 := by
  have k {t} (h : t ∈ range 7) : 0 ≤ cl (12 + t) * (ga (tau (12 + t)) (x.1 - y.1) * gz t (x.2, y.2)) ∧
      cl (12 + t) * (ga (tau (12 + t)) (x.1 - y.1) * gz t (x.2, y.2)) ≤ cl (12 + t) * gs (tt (12 + t)) x y + 0.0000000001 := by
    have g1 := ga_le (tau7 K h).le (x.1 - y.1); have g0 := ga_pos (tau (12 + t)) (x.1 - y.1)
    --> g1 : ga (tau (12 + t)) (x.1 - y.1) ≤ 1;  g0 : 0 < ga (tau (12 + t)) (x.1 - y.1)
    rw [mem_range] at h
    --> h : t < 7
    obtain ⟨a, b, c, d⟩ := E.2.1 t h; obtain ⟨t0, c0⟩ := K.1 (12 + t) (by omega)
    --> a : 0 < Jv t;  b : bet2 ≤ 2 * tt (12 + t);  c : 2 * tt (12 + t) * 5.5 ≤ ↑(Jv t) * bet2
    --> d : tt (12 + t) * 3.8 + 5.5 ≤ tt (12 + t) * (2 * Real.pi / bet2);  t0 : 0 < tt (12 + t)
    --> c0 : 0 < cl (12 + t)
    have c1 := K.2.2.2.2.2.2.1 (12 + t) (by omega)
    --> c1 : cl (12 + t) ≤ 50
    have ep := Real.exp_pos (-tt (12 + t) ^ 2 * (x.2 - y.2) ^ 2)
    --> ep : 0 < Real.exp (-tt (12 + t) ^ 2 * (x.2 - y.2) ^ 2)
    have z : 0 ≤ gz t (x.2, y.2) ∧ gz t (x.2, y.2) ≤ Real.exp (-tt (12 + t) ^ 2 * (x.2 - y.2) ^ 2) + 0.000000000002 := by
      rcases bx_cases 1.9 x.2 with p | p <;> rcases bx_cases 1.9 y.2 with q | q <;> simp only [gz, p.1, q.1]
      --> p : bx 1.9 x.2 = 1 ∧ |x.2| ≤ 1.9;  q : bx 1.9 y.2 = 1 ∧ |y.2| ≤ 1.9
      --> ⊢ 0 ≤ 1 * 1 * tp bet2 (Jv t) (gv t) (x.2 - y.2) ∧ 1 * 1 * tp bet2 (Jv t) (gv t) (x.2 - y.2) ≤ …
      · have e : tp bet2 (Jv t) (gv t) (x.2 - y.2) = tp bet2 (Jv t) (gh (tt (12 + t)) bet2) (x.2 - y.2) + 0.000000000001 := by
          rw [tp, sum_congr rfl fun j hj => by rw [gv, if_pos (mem_range.1 hj), add_mul], sum_add_distrib]; congr 1; /-> ⊢ ∑ x_1 ∈ range (Jv t), (if x_1 = 0 then 1e-12 else 0) * Real.cos (↑x_1 * bet2 * (x.2 - y.2)) = 1e-12 -/ simp [a]
        have := abs_le.1 ((tp_gauss (u := x.2 - y.2) E.1 b (by norm_num) c (by nlinarith [abs_sub x.2 y.2, p.2, q.2])).trans K.2.2.2.2.2.2.2.1)
        --> this : -1e-12 ≤ tp bet2 (Jv t) (gh (tt (12 + t)) bet2) (x.2 - y.2) - Real.exp (-tt (12 + t) ^ 2 * (x.2 - y.2) ^ 2) ∧ tp bet2 (Jv t) (gh (tt (12 + t)) bet2) (x.2 - y.2) - Real.exp (-tt (12 + t) ^ 2 * (x.2 - y.2) ^ 2) ≤ 1e-12
        constructor <;> linarith [this.1, this.2]
      --> p : bx 1.9 x.2 = 1 ∧ |x.2| ≤ 1.9;  q : bx 1.9 y.2 = 0 ∧ 1.9 ≤ |y.2|
      --> ⊢ 0 ≤ 1 * 0 * tp bet2 (Jv t) (gv t) (x.2 - y.2) ∧ 1 * 0 * tp bet2 (Jv t) (gv t) (x.2 - y.2) ≤ …
      all_goals constructor <;> linarith
    refine ⟨by have := z.1; positivity, ?_⟩
    --> ⊢ cl (12 + t) * (ga (tau (12 + t)) (x.1 - y.1) * gz t (x.2, y.2)) ≤ cl (12 + t) * gs (tt (12 + t)) x y + 1e-10
    change _ ≤ _ * (ga (tau _) _ * _) + _
    --> ⊢ … ≤ cl (12 + t) * (ga (tau (12 + t)) (x.1 - y.1) * Real.exp (-tt (12 + t) ^ 2 * (x.2 - y.2) ^ 2)) + 1e-10
    linear_combination mul_le_mul_of_nonneg_left z.2 (mul_pos c0 g0).le + 0.000000000002 * mul_le_mul c1 g1 g0.le (by norm_num)
  exact ⟨sum_nonneg fun t h => (k h).1, (sum_le_sum fun t h => (k h).2).trans (by rw [sum_add_distrib]; /-> ⊢ ∑ x_1 ∈ range 7, cl (12 + x_1) * gs (tt (12 + x_1)) x y + ∑ x ∈ range 7, 1e-10 ≤ … -/ norm_num)⟩

def FE : Finset FF := (range 3 ×ˢ range 37) ×ˢ range 3 ×ˢ range 37
def wF (F : FF) : ℝ := wtf F.1.1 F.1.2 F.2.1 F.2.2
def wI (F : FF) : ℝ := winf + if F ∈ FE then wF F - winf else 0
def Ct (F G : FF) (t u : ℕ) : ℝ := cl (12 + t) * cl (12 + u) * (winf * T2 (tau (12 + t) + tau (12 + u)) F G +
  ∑ H ∈ FE, (wF H - winf) * (T2 (tau (12 + t)) H F * T2 (tau (12 + u)) H G))
def Kc (F G : FF) (c d : ℕ) : ℝ := ∑ t ∈ range 7 ×ˢ range 7, Ct F G t.1 t.2 * Iv2 c d t.1 t.2
theorem mem_FE {F : FF} : F ∈ FE ↔ (F.1.1 < 3 ∧ F.1.2 < 37) ∧ F.2.1 < 3 ∧ F.2.2 < 37 := by simp only [FE, mem_product, mem_range]
theorem sum_FE (f : FF → ℝ) : ∑ F ∈ FE, f F = ∑ n ∈ range 3, ∑ k ∈ range 37, ∑ n' ∈ range 3, ∑ k' ∈ range 37, f ((n, k), n', k') := by simp only [FE, sum_product]
attribute [irreducible] FE
theorem closure (K : Kern.Facts) (O : Orbs.Facts) (S : Finset (Idx × Idx)) (X : Idx × Idx → ℝ) :
    ∑ I ∈ S, wI (fl I) * (∑ J ∈ S, KM Kv I J * X J) ^ 2 ≤ bil S (KM Kc) X X := by
  have η := O.1
  --> η : 0 < eta
  have on := (on_eJ L19).prod (on_eJ L19)
  --> on : ON (pe (eJ 1.9) (eJ 1.9))
  have a := on.closure_one (rmat_vv K) (RMat.sum on.l2 (range 7) fun t ht => RMat.sum on.l2 (range 7) fun u hu =>
    ((rmat_T2 (add_pos (tau7 K ht) (tau7 K hu))).prod2 on_el (on_ez L19) (rmat_gz2 t u)).mul (cl (12 + t) * cl (12 + u))) S S X
    fun x _ _ _ => le_of_eq (by rw [vv, sq, sum_mul_sum]; insum; simp only [ga_add]; ring)
  --> a : ∑ i ∈ S, (∑ j ∈ S, KM Kv i j * X j) ^ 2 ≤ bil S (fun i j => ∑ k ∈ range 7, ∑ k_1 ∈ range 7, cl (12 + k) * cl (12 + k_1) * (T2 (tau (12 + k) + tau (12 + k_1)) (i.1.1, i.2.1) (j.1.1, j.2.1) * ZZ (fun x1 x2 => Iv2 x1 x2 k k_1) (i.1.2, i.2.2) (j.1.2, j.2.2))) X X
  have b (F : FF) : ∑ I ∈ S with fl I = F, (∑ J ∈ S, KM Kv I J * X J) ^ 2 ≤ bil S (fun I J => ∑ t ∈ range 7, ∑ u ∈ range 7,
      cl (12 + t) * cl (12 + u) * (T2 (tau (12 + t)) F (fl I) * T2 (tau (12 + u)) F (fl J)) * ZZ (Iv2 · · t u) (zl I) (zl J)) X X := by
    have := ((on_ez L19).prod (on_ez L19)).multi (S ×ˢ range 7) (fun a _ => rmat_gz a.2) (fun a _ b _ => rmat_gz2 a.2 b.2) (fun a => zl a.1)
      (fun a => cl (12 + a.2) * T2 (tau (12 + a.2)) F (fl a.1) * X a.1) ((S.filter (fl · = F)).image zl)
    --> this : ∑ i ∈ image zl ({x ∈ S | fl x = F}), (∑ a ∈ S ×ˢ range 7, cl (12 + a.2) * T2 (tau (12 + a.2)) F (fl a.1) * X a.1 * ZZ (Iv a.2) i (zl a.1)) ^ 2 ≤ bil (S ×ˢ range 7) (fun a b => ZZ (fun x1 x2 => Iv2 x1 x2 a.2 b.2) (zl a.1) (zl b.1)) (fun a => cl (12 + a.2) * T2 (tau (12 + a.2)) F (fl a.1) * X a.1) fun a => cl (12 + a.2) * T2 (tau (12 + a.2)) F (fl a.1) * X a.1
    rw [sum_image fun I hI J hJ h => by
      --> I : Idx × Idx;  hI : I ∈ ↑({x ∈ S | fl x = F});  J : Idx × Idx;  hJ : J ∈ ↑({x ∈ S | fl x = F})
      --> h : zl I = zl J  ⊢ I = J
      have e := (mem_filter.1 hI).2.trans (mem_filter.1 hJ).2.symm
      --> e : fl I = fl J
      exact Prod.ext (Prod.ext (Prod.mk.inj e).1 (Prod.mk.inj h).1) (Prod.ext (Prod.mk.inj e).2 (Prod.mk.inj h).2)] at this
    --> this : ∑ x ∈ S with fl x = F, (∑ a ∈ S ×ˢ range 7, … * ZZ (Iv a.2) (zl x) (zl a.1)) ^ 2 ≤ …
    refine le_trans (le_of_eq (sum_congr rfl fun I hI => ?_)) (this.trans_eq ?_)
    --> I : Idx × Idx;  hI : I ∈ {I ∈ S | fl I = F}
    --> ⊢ (∑ J ∈ S, KM Kv I J * X J) ^ 2 = (∑ a ∈ S ×ˢ range 7, cl (12 + a.2) * T2 (tau (12 + a.2)) F (fl a.1) * X a.1 * ZZ (Iv a.2) (zl I) (zl a.1)) ^ 2
    · unfold KM Kv; simp only [ZZ_sum, sum_product, sum_mul, (mem_filter.1 hI).2]; congr 1; insum; /-> x✝² : x✝³ ∈ S;  x✝¹ : ℕ;  x✝ : x✝¹ ∈ range 7  ⊢ cl (12 + x✝¹) * T2 (tau (12 + x✝¹)) F (fl x✝³) * ZZ (Iv x✝¹) (zl I) (zl x✝³) * X x✝³ = cl (12 + x✝¹) * T2 (tau (12 + x✝¹)) F (fl x✝³) * X x✝³ * ZZ (Iv x✝¹) (zl I) (zl x✝³) -/ ring
    --> ⊢ (bil (S ×ˢ range 7) (fun a b => ZZ (fun x1 x2 => Iv2 x1 x2 a.2 b.2) (zl a.1) (zl b.1)) (fun a => cl (12 + a.2) * T2 (tau (12 + a.2)) F (fl a.1) * X a.1) fun a => cl (12 + a.2) * T2 (tau (12 + a.2)) F (fl a.1) * X a.1) = …
    · simp only [bil, sum_product, mul_sum, sum_mul]; refine sum_congr rfl fun _ _ => ?_; rw [sum_comm]; insum; ring
  have w0 (F) : 0 ≤ wF F - winf := sub_nonneg.2 (div_le_div_of_nonneg_left (by positivity) (by positivity) (min_le_left _ _))
  have := add_le_add (mul_le_mul_of_nonneg_left a (show 0 ≤ winf by unfold winf; positivity)) (sum_le_sum (s := FE) fun F _ => mul_le_mul_of_nonneg_left (b F) (w0 F))
  refine le_trans (le_of_eq ?_) (this.trans_eq ?_)
  --> ⊢ … = winf * ∑ i ∈ S, (∑ j ∈ S, KM Kv i j * X j) ^ 2 + ∑ i ∈ FE, (wF i - winf) * ∑ I ∈ S with fl I = i, (∑ J ∈ S, KM Kv I J * X J) ^ 2
  · simp only [wI, add_mul, sum_add_distrib, mul_sum, sum_filter]; congr 1; rw [sum_comm]; /-> ⊢ ∑ x ∈ S, (if fl x ∈ FE then wF (fl x) - winf else 0) * (∑ J ∈ S, KM Kv x J * X J) ^ 2 = ∑ y ∈ S, ∑ x ∈ FE, (wF x - winf) * if fl y = x then (∑ j ∈ S, KM Kv y j * X j) ^ 2 else 0 -/ simp only [mul_ite, ite_mul, mul_zero, zero_mul, sum_ite_eq]
  · simp only [← bil_mul, ← bil_sum, ← bil_add]; refine bil_congr fun I _ J _ => ?_
    --> I : Idx × Idx;  x✝¹ : I ∈ S;  J : Idx × Idx;  x✝ : J ∈ S
    --> ⊢ winf * ∑ k ∈ range 7, ∑ k_1 ∈ range 7, cl (12 + k) * cl (12 + k_1) * (T2 (tau (12 + k) + tau (12 + k_1)) (I.1.1, I.2.1) (J.1.1, J.2.1) * ZZ (fun x1 x2 => Iv2 x1 x2 k k_1) (I.1.2, I.2.2) (J.1.2, J.2.2)) + ∑ k ∈ FE, (wF k - winf) * ∑ t ∈ range 7, ∑ u ∈ range 7, cl (12 + t) * cl (12 + u) * (T2 (tau (12 + t)) k (fl I) * T2 (tau (12 + u)) k (fl J)) * ZZ (fun x1 x2 => Iv2 x1 x2 t u) (zl I) (zl J) = KM Kc I J
    unfold KM Kc; rw [ZZ_sum, sum_product]; simp only [Ct, mul_add, add_mul, sum_add_distrib, mul_sum, sum_mul]; congr 1
    --> ⊢ ∑ x ∈ range 7, ∑ i ∈ range 7, winf * (cl (12 + x) * cl (12 + i) * (T2 (tau (12 + x) + tau (12 + i)) (I.1.1, I.2.1) (J.1.1, J.2.1) * ZZ (fun x1 x2 => Iv2 x1 x2 x i) (I.1.2, I.2.2) (J.1.2, J.2.2))) = ∑ x ∈ range 7, ∑ x_1 ∈ range 7, cl (12 + x) * cl (12 + x_1) * (winf * T2 (tau (12 + x) + tau (12 + x_1)) (fl I) (fl J)) * ZZ (fun c d => Iv2 c d x x_1) (zl I) (zl J)
    · insum; /-> x✝³ : ℕ;  x✝² : x✝³ ∈ range 7;  x✝¹ : ℕ;  x✝ : x✝¹ ∈ range 7  ⊢ winf * (cl (12 + x✝³) * cl (12 + x✝¹) * (T2 (tau (12 + x✝³) + tau (12 + x✝¹)) (I.1.1, I.2.1) (J.1.1, J.2.1) * ZZ (fun x1 x2 => Iv2 x1 x2 x✝³ x✝¹) (I.1.2, I.2.2) (J.1.2, J.2.2))) = cl (12 + x✝³) * cl (12 + x✝¹) * (winf * T2 (tau (12 + x✝³) + tau (12 + x✝¹)) (fl I) (fl J)) * ZZ (fun c d => Iv2 c d x✝³ x✝¹) (zl I) (zl J) -/ ring
    --> ⊢ ∑ x ∈ FE, ∑ x_1 ∈ range 7, ∑ i ∈ range 7, (wF x - winf) * (cl (12 + x_1) * cl (12 + i) * (T2 (tau (12 + x_1)) x (fl I) * T2 (tau (12 + i)) x (fl J)) * ZZ (fun x1 x2 => Iv2 x1 x2 x_1 i) (zl I) (zl J)) = ∑ x ∈ range 7, ∑ x_1 ∈ range 7, ∑ i ∈ FE, cl (12 + x) * cl (12 + x_1) * ((wF i - winf) * (T2 (tau (12 + x)) i (fl I) * T2 (tau (12 + x_1)) i (fl J))) * ZZ (fun c d => Iv2 c d x x_1) (zl I) (zl J)
    · conv_rhs => rw [sum_comm3]
      --> ⊢ … = ∑ k ∈ FE, ∑ i ∈ range 7, ∑ j ∈ range 7, cl (12 + i) * cl (12 + j) * ((wF k - winf) * (T2 (tau (12 + i)) k (fl I) * T2 (tau (12 + j)) k (fl J))) * ZZ (fun c d => Iv2 c d i j) (zl I) (zl J)
      insum; ring
theorem T2_swap {x : ℝ} (h : 0 < x) (F G : FF) : T2 x F.swap G.swap = T2 x F G := (rmat_T2 h).swap (fun z => by simp [ga, norm_sub_rev]) F G
theorem kerI_comm (L b J g c d) : kerI L b J g c d = kerI L b J g d c := by simp only [kerI, eq_comm, mul_right_comm]
theorem wtf_comm (n k n' k') : wtf n k n' k' = wtf n' k' n k := by simp only [wtf, and_comm, min_comm, add_comm]
theorem Kv_swap (K : Kern.Facts) (I J) : KM Kv I.swap J.swap = KM Kv I J :=
  KM_swap (fun F G c d => sum_congr rfl fun t h => by rw [T2_swap (tau7 K h)]; congr 1; exact kerI_comm ..) I J
theorem Kc_swap (K : Kern.Facts) (I J) : KM Kc I.swap J.swap = KM Kc I J := by
  refine KM_swap (fun F G c d => sum_congr rfl fun t h => ?_) I J
  --> F G : FF;  c d : ℕ;  t : ℕ × ℕ;  h : t ∈ range 7 ×ˢ range 7
  --> ⊢ Ct (Prod.swap F) (Prod.swap G) t.1 t.2 * Iv2 d c t.1 t.2 = Ct F G t.1 t.2 * Iv2 c d t.1 t.2
  have a := tau7 K (mem_product.1 h).1; have b := tau7 K (mem_product.1 h).2
  --> a : 0 < tau (12 + t.1);  b : 0 < tau (12 + t.2)
  refine congrArg₂ _ ?_ (kerI_comm ..)
  --> ⊢ Ct (Prod.swap F) (Prod.swap G) t.1 t.2 = Ct F G t.1 t.2
  rw [Ct, Ct, T2_swap (add_pos a b)]; congr 2; symm
  --> ⊢ ∑ H ∈ FE, (wF H - winf) * (T2 (tau (12 + t.1)) H F * T2 (tau (12 + t.2)) H G) = ∑ H ∈ FE, (wF H - winf) * (T2 (tau (12 + t.1)) H (Prod.swap F) * T2 (tau (12 + t.2)) H (Prod.swap G))
  refine sum_equiv (Equiv.prodComm _ _) (fun H => by simp only [mem_FE]; exact and_comm) fun H _ => ?_
  --> H : FF;  x✝ : H ∈ FE
  --> ⊢ … = (wF ((Equiv.prodComm (ℕ × ℕ) (ℕ × ℕ)) H) - winf) * (T2 (tau (12 + t.1)) ((Equiv.prodComm (ℕ × ℕ) (ℕ × ℕ)) H) (Prod.swap F) * T2 (tau (12 + t.2)) ((Equiv.prodComm (ℕ × ℕ) (ℕ × ℕ)) H) (Prod.swap G))
  rw [Equiv.prodComm_apply, T2_swap a, T2_swap b, wF, wtf_comm]; /-> ⊢ (wtf H.2.1 H.2.2 H.1.1 H.1.2 - winf) * … = (wF (Prod.swap H) - winf) * (T2 (tau (12 + t.1)) H F * T2 (tau (12 + t.2)) H G) -/ rfl
theorem Kv_sel {F G c d} (h : Kv F G c d ≠ 0) : am F.1 + am F.2 = am G.1 + am G.2 ∧ c % 2 = d % 2 := by
  obtain ⟨t, -, h⟩ := of_sum h; /-> t : ℕ;  h : cl (12 + t) * T2 (tau (12 + t)) F G * Iv t c d ≠ 0 -/ exact ⟨T2_sel (ofr (ofl h)), of_ite (ofr h)⟩
theorem Kc_sel {F G c d} (h : Kc F G c d ≠ 0) : am F.1 + am F.2 = am G.1 + am G.2 ∧ c % 2 = d % 2 := by
  obtain ⟨t, -, h⟩ := of_sum h; refine ⟨by_contra fun n => ofr (ofl h) ?_, of_ite (ofr h)⟩
  --> t : ℕ × ℕ;  h : Ct F G t.1 t.2 * Iv2 c d t.1 t.2 ≠ 0;  n : ¬am F.1 + am F.2 = am G.1 + am G.2
  --> ⊢ winf * T2 (tau (12 + t.1) + tau (12 + t.2)) F G + ∑ H ∈ FE, (wF H - winf) * (T2 (tau (12 + t.1)) H F * T2 (tau (12 + t.2)) H G) = 0
  rw [not_not.1 (mt T2_sel n), sum_eq_zero fun H _ => by_contra fun z => n ((T2_sel (ofl (ofr z))).symm.trans (T2_sel (ofr (ofr z))))]; /-> ⊢ winf * 0 + 0 = 0 -/ simp

def pp (u v : Idx → ℝ) (I : Idx × Idx) : ℝ := u I.1 * v I.2
theorem sum_pp {f g A B n m} (h : Fits s f A n) (k : Fits s g B m) (F : Idx × Idx → ℝ) :
    ∑ I ∈ s ×ˢ s, pp (pv f A) (pv g B) I * F I = ∑ a ∈ range n, A a * ∑ b ∈ range m, B b * F ((f, 0, a), g, 0, b) := by
  simp only [sum_product, pp, mul_assoc, ← mul_sum]; rw [h]; /-> ⊢ ∑ a ∈ range n, A a * ∑ i ∈ s, pv g B i * F ((f, 0, a), i) = … -/ simp only [k _]
def Lam (n : ℕ) (A B M : ℕ → ℝ) : ℝ := ∑ x ∈ range 46 ×ˢ range n, B x.1 * nrm x.1 * (A x.2 * nrm x.2) * pm 1 x.1 x.2 M
theorem bil_pure (B : Big s) (Kf) {f A n l i j} (h : Fits s f A n) (hl : l < 2024) (hi : i < 2024) (hj : j < 2024) :
    bil (s ×ˢ s) (KM Kf) (pp (pv f A) (uE l)) (pp (uE i) (uE j)) = Lam n A (Cf i) fun c => Lam 46 (Cf l) (Cf j) (Kf (f, 0, l / 46) ((0, i / 46), 0, j / 46) c) := by
  simp only [bil_eq, mul_comm (KM _ _ _), uE, sum_pp h (B.fitsE hl), sum_pp (B.fitsE hi) (B.fitsE hj), Lam, pm_sum]
  --> ⊢ ∑ a ∈ range n, A a * ∑ b ∈ range 46, Cf l b * ∑ a_1 ∈ range 46, Cf i a_1 * ∑ b_1 ∈ range 46, Cf j b_1 * KM Kf ((f, 0, a), (0, l / 46), 0, b) (((0, i / 46), 0, a_1), (0, j / 46), 0, b_1) = ∑ x ∈ range 46 ×ˢ range n, Cf i x.1 * nrm x.1 * (A x.2 * nrm x.2) * ∑ k ∈ range 46 ×ˢ range 46, Cf j k.1 * nrm k.1 * (Cf l k.2 * nrm k.2) * pm 1 x.1 x.2 fun c => pm 1 k.1 k.2 …
  simp only [sum_product, mul_sum]; conv_lhs => rw [sum_comm3]
  --> ⊢ ∑ k ∈ range 46, ∑ i_1 ∈ range n, ∑ j_1 ∈ range 46, ∑ i_2 ∈ range 46, A i_1 * (Cf l j_1 * (Cf i k * (Cf j i_2 * KM Kf ((f, 0, i_1), (0, l / 46), 0, j_1) (((0, i / 46), 0, k), (0, j / 46), 0, i_2)))) = ∑ x ∈ range 46, ∑ x_1 ∈ range n, ∑ x_2 ∈ range 46, ∑ x_3 ∈ range 46, Cf i x * nrm x * (A x_1 * nrm x_1) * (Cf j x_2 * nrm x_2 * (Cf l x_3 * nrm x_3) * pm 1 x x_1 fun c => pm 1 x_2 x_3 …)
  refine sum_congr rfl fun _ _ => sum_congr rfl fun _ _ => ?_; rw [sum_comm]; insum
  --> x✝⁶ : x✝⁷ ∈ range 46;  x✝⁴ : x✝⁵ ∈ range n;  x✝² : x✝³ ∈ range 46;  x✝ : x✝¹ ∈ range 46
  --> ⊢ A x✝⁵ * (Cf l x✝¹ * (Cf i x✝⁷ * (Cf j x✝³ * KM Kf ((f, 0, x✝⁵), (0, l / 46), 0, x✝¹) (((0, i / 46), 0, x✝⁷), (0, j / 46), 0, x✝³)))) = Cf i x✝⁷ * nrm x✝⁷ * (A x✝⁵ * nrm x✝⁵) * (Cf j x✝³ * nrm x✝³ * (Cf l x✝¹ * nrm x✝¹) * pm 1 x✝⁷ x✝⁵ fun c => pm 1 x✝³ x✝¹ …)
  rename_i b _ a _ b' _ a' _
  --> b : ℕ;  x✝³ : b ∈ range 46;  a : ℕ;  x✝² : a ∈ range n;  b' : ℕ;  x✝¹ : b' ∈ range 46;  a' : ℕ
  --> x✝ : a' ∈ range 46
  --> ⊢ A a * (Cf l a' * (Cf i b * (Cf j b' * KM Kf ((f, 0, a), (0, l / 46), 0, a') (((0, i / 46), 0, b), (0, j / 46), 0, b')))) = Cf i b * nrm b * (A a * nrm a) * (Cf j b' * nrm b' * (Cf l a' * nrm a') * pm 1 b a fun c => pm 1 b' a' …)
  simp only [KM, ZZ, Z2, Z1, pm, wz, nrm, if_true, Nat.dist_comm b a, Nat.dist_comm b' a', add_comm b a, add_comm b' a']; ring
theorem conv_half (i c : ℕ) (B : ℕ → ℝ) : conv 1 46 (Cn i) B c =
    (∑ a ∈ range 23, (fun a => Cn i a * (B (a + c) + (if 0 < c ∧ c ≤ a then B (a - c) else 0) + if a ≤ c then B (c - a) else 0)) (2 * a + i % 2)) / 2 := by
  rw [conv, sum_step (i % 2) 23 (by omega) fun a _ z => by have := Cf_sel (ofl (ofl z)); omega, sum_div]; /-> ⊢ ∑ c_1 ∈ range 23, Cn i (2 * c_1 + i % 2) * (((B (2 * c_1 + i % 2 + c) + if 0 < c ∧ c ≤ 2 * c_1 + i % 2 then B (2 * c_1 + i % 2 - c) else 0) + 1 * if 2 * c_1 + i % 2 ≤ c then B (c - (2 * c_1 + i % 2)) else 0) / 2) = ∑ i_1 ∈ range 23, … (2 * i_1 + i % 2) / 2 -/ simp only [one_mul, mul_div_assoc]
theorem LamE {i} (hi : so (sx i) = i) (k M) : Lam 46 (Cf k) (Cf i) M = ∑ c ∈ range 46, rho k (sx i) c * M (2 * c + (k + i) % 2) := by
  rw [Lam, sum_product]; refine (conv_par 1 (p := i) (q := k) 46 (Cn i) (Cn k) M (fun a z => (Cf_sel (ofl z)).2) (fun a z => Cf_sel (ofl z)) le_rfl).trans ?_
  --> ⊢ ∑ c ∈ range 46, conv 1 46 (Cn i) (Cn k) (2 * c + (k + i) % 2) * M (2 * c + (k + i) % 2) = …
  simp only [conv_half, rho, hi]
theorem LamD {i} (hi : so (sx i) = i) (k n M) : Lam 160 (Df k n) (Cf i) M = ∑ c ∈ range 103, rhD (k / 46) (k % 46) n (sx i) c * M (2 * c + (k + i) % 2) := by
  rw [Lam, sum_product]; refine (conv_par 1 (p := i) (q := k) 103 (Cn i) (Dn k n) M (fun a z => (Cf_sel (ofl z)).2) (n' := 160) (fun a z => by have := Df_sel (ofl z); omega) le_rfl).trans ?_
  --> ⊢ ∑ c ∈ range 103, conv 1 46 (Cn i) (Dn k n) (2 * c + (k + i) % 2) * M (2 * c + (k + i) % 2) = …
  simp only [conv_half, rhD, hi, Nat.div_add_mod]
def Src (w : ℕ) : Prop := so (sx (ri w)) = ri w ∧ so (sx (rj w)) = rj w ∧ uj (ur w) = sx (rj w) ∧ um (ur w) = ri w / 46 ∧
  ri w / 46 ≤ rj w / 46 ∧ rj w < 1334 ∧ rb w < 66 ∧ sx (ri w) < nS ∧ sx (rj w) < nS
theorem rb_eq (w) : rb w = 2 * (ri w / 46 + rj w / 46) + (ri w + rj w) % 2 := rfl
theorem blk_comm (k l) : blk k l = blk l k := by unfold blk; /-> ⊢ 2 * (k / 46 + l / 46) + (k + l) % 2 = 2 * (l / 46 + k / 46) + (l + k) % 2 -/ omega
theorem tqf_eq (t n k mi n' k' mj) : tqf t n k mi n' k' mj = tq (tau (12 + t)) n k mi n' k' mj := by unfold tqf tq m2f mom2 m2A m2B; rfl
theorem tq_eq (x n k mi n' k' mj) : tq x n k mi n' k' mj = T2 x ((n, k), n', k') ((0, mi), 0, mj) := by
  simp only [T2, dens, tq, zero_add, sum_range_one, Nat.sub_zero, add_zero]
theorem bil_EE (B : Big s) {Kf} (sel : ∀ {F G c d}, Kf F G c d ≠ 0 → am F.1 + am F.2 = am G.1 + am G.2 ∧ c % 2 = d % 2) {k l i j}
    (hk : k < 2024) (hl : l < 2024) (hi : i < 2024) (hj : j < 2024) (si : so (sx i) = i) (sj : so (sx j) = j) :
    bil (s ×ˢ s) (KM Kf) (pp (uE k) (uE l)) (pp (uE i) (uE j)) = if blk k l = blk i j then ∑ c ∈ range 46, rho k (sx i) c * ∑ d ∈ range 46, rho l (sx j) d *
      Kf ((0, k / 46), 0, l / 46) ((0, i / 46), 0, j / 46) (2 * c + (l + j) % 2) (2 * d + (l + j) % 2) else 0 := by
  rw [uE, bil_pure B Kf (B.fitsE hk) hl hi hj]; simp only [LamE si, LamE sj]; unfold blk; split_ifs with h
  --> h : 2 * (k / 46 + l / 46) + (k + l) % 2 = 2 * (i / 46 + j / 46) + (i + j) % 2
  --> ⊢ ∑ c ∈ range 46, rho k (sx i) c * ∑ c_1 ∈ range 46, rho l (sx j) c_1 * Kf ((0, k / 46), 0, l / 46) ((0, i / 46), 0, j / 46) (2 * c + (k + i) % 2) (2 * c_1 + (l + j) % 2) = …
  · rw [show (k + i) % 2 = (l + j) % 2 by omega]
  --> h : ¬2 * (k / 46 + l / 46) + (k + l) % 2 = 2 * (i / 46 + j / 46) + (i + j) % 2
  --> ⊢ ∑ c ∈ range 46, rho k (sx i) c * ∑ c_1 ∈ range 46, rho l (sx j) c_1 * Kf ((0, k / 46), 0, l / 46) ((0, i / 46), 0, j / 46) (2 * c + (k + i) % 2) (2 * c_1 + (l + j) % 2) = 0
  · refine sum_eq_zero fun c _ => by_contra fun z => ?_
    --> c : ℕ;  x✝ : c ∈ range 46
    --> z : ¬rho k (sx i) c * ∑ c_1 ∈ range 46, rho l (sx j) c_1 * Kf ((0, k / 46), 0, l / 46) ((0, i / 46), 0, j / 46) (2 * c + (k + i) % 2) (2 * c_1 + (l + j) % 2) = 0
    --> ⊢ False
    obtain ⟨d, -, z⟩ := of_sum (ofr z); have := sel (ofr z); simp only [am] at this; /-> d : ℕ;  z : rho l (sx j) d * Kf ((0, k / 46), 0, l / 46) ((0, i / 46), 0, j / 46) (2 * c + (k + i) % 2) (2 * d + (l + j) % 2) ≠ 0;  this : ↑(k / 46) - ↑0 + (↑(l / 46) - ↑0) = ↑(i / 46) - ↑0 + (↑(j / 46) - ↑0) ∧ (2 * c + (k + i) % 2) % 2 = (2 * d + (l + j) % 2) % 2 -/ omega
def sv (w : ℕ) (I : Idx × Idx) : ℝ := yr w * (pp (uE (ri w)) (uE (rj w)) I + -1 * pp (uE (rj w)) (uE (ri w)) I)
theorem bil_swap {m : Idx × Idx → Idx × Idx → ℝ} (h : ∀ I J, m I.swap J.swap = m I J) (a b c d) : bil (s ×ˢ s) m (pp a b) (pp c d) = bil (s ×ˢ s) m (pp b a) (pp d c) := by
  refine sum_equiv (Equiv.prodComm _ _) (by simp [and_comm]) fun I _ => sum_equiv (Equiv.prodComm _ _) (by simp [and_comm]) fun J _ => ?_
  --> I : Idx × Idx;  x✝¹ : I ∈ s ×ˢ s;  J : Idx × Idx;  x✝ : J ∈ s ×ˢ s
  --> ⊢ pp a b I * m I J * pp c d J = pp b a ((Equiv.prodComm Idx Idx) I) * m ((Equiv.prodComm Idx Idx) I) ((Equiv.prodComm Idx Idx) J) * pp d c ((Equiv.prodComm Idx Idx) J)
  simp only [Equiv.prodComm_apply, h, pp, Prod.fst_swap, Prod.snd_swap]; /-> ⊢ a I.1 * b I.2 * m I J * (c J.1 * d J.2) = b I.2 * a I.1 * m I J * (d J.2 * c J.1) -/ ring
theorem bil_sv {S} (m x w) : bil S m x (sv w) = yr w * (bil S m x (pp (uE (ri w)) (uE (rj w))) - bil S m x (pp (uE (rj w)) (uE (ri w)))) := by
  unfold sv; rw [bil_mul_right, bil_add_right, bil_mul_right]; /-> ⊢ yr w * (… + -1 * …) = yr w * (bil S m x (pp (uE (ri w)) (uE (rj w))) - bil S m x (pp (uE (rj w)) (uE (ri w)))) -/ ring
theorem sv_sv {m : Idx × Idx → Idx × Idx → ℝ} (h : ∀ I J, m I.swap J.swap = m I J) (w v) :
    bil (s ×ˢ s) m (sv w) (sv v) = 2 * (yr w * bil (s ×ˢ s) m (pp (uE (ri w)) (uE (rj w))) (sv v)) := by
  conv_lhs => enter [3]; unfold sv
  --> ⊢ bil (s ×ˢ s) m (fun I => yr w * (pp (uE (ri w)) (uE (rj w)) I + -1 * pp (uE (rj w)) (uE (ri w)) I)) (sv v) = …
  rw [bil_mul_left, bil_add_left, bil_mul_left, bil_sv, bil_sv, bil_swap h (uE (rj w)), bil_swap h (uE (rj w))]; ring
theorem Au_eq (K : Kern.Facts) (B : Big s) {w k l} (S : Src w) (hk : k < 2024) (hl : l < 2024) : bil (s ×ˢ s) (KM Kv) (pp (uE k) (uE l)) (sv w) = Au w k l := by
  obtain ⟨si, sj, u1, u2, le, lt, r, -⟩ := S
  --> si : so (sx (ri w)) = ri w;  sj : so (sx (rj w)) = rj w;  u1 : uj (ur w) = sx (rj w)
  --> u2 : um (ur w) = ri w / 46;  le : ri w / 46 ≤ rj w / 46;  lt : rj w < 1334;  r : rb w < 66
  have e := rb_eq w
  --> e : rb w = 2 * (ri w / 46 + rj w / 46) + (ri w + rj w) % 2
  have key {k l} (hk : k < 2024) (hl : l < 2024) : bil (s ×ˢ s) (KM Kv) (pp (uE k) (uE l)) (pp (uE (ri w)) (uE (rj w))) = if blk k l = rb w then Vd w k l else 0 := by
    rw [bil_EE B Kv_sel hk hl (by omega) (by omega) si sj]; refine ite_congr rfl (fun h => ?_) fun _ => rfl
    --> h : blk k l = rb w
    --> ⊢ ∑ c ∈ range 46, rho k (sx (ri w)) c * ∑ d ∈ range 46, rho l (sx (rj w)) d * Kv ((0, k / 46), 0, l / 46) ((0, ri w / 46), 0, rj w / 46) (2 * c + (l + rj w) % 2) (2 * d + (l + rj w) % 2) = Vd w k l
    unfold blk at h
    --> h : 2 * (k / 46 + l / 46) + (k + l) % 2 = rb w
    simp only [Vd, UU, u1, u2, sj, KK, TT, tqf_eq, Kv, tq_eq, add_zero, le, show ri w / 46 + rj w / 46 - l / 46 = k / 46 by omega, show ri w / 46 + rj w / 46 - k / 46 = l / 46 by omega,
      show l / 46 ≤ ri w / 46 + rj w / 46 by omega, show k / 46 ≤ ri w / 46 + rj w / 46 by omega, show ri w / 46 + rj w / 46 ≤ 32 by omega, and_self, if_true]
  rw [bil_sv, key hk hl, bil_swap (Kv_swap K), key hl hk, blk_comm l, Au]; /-> ⊢ yr w * ((if blk k l = rb w then Vd w k l else 0) - if blk k l = rb w then Vd w l k else 0) = if blk k l = rb w then yr w * (Vd w k l - Vd w l k) else 0 -/ split_ifs <;> ring
theorem mate_eq {b k l} (h : blk k l = b) : mate b k (l % 46 / 2) = l := by unfold blk at h; unfold mate; /-> h : 2 * (k / 46 + l / 46) + (k + l) % 2 = b  ⊢ 2 * (l % 46 / 2) + (46 * (b / 2 - k / 46) + (b + k) % 2) = l -/ omega
theorem AD_eq (B : Big s) {w k l} (S : Src w) (hl : l < 2024) : bil (s ×ˢ s) (KM Kv) (pp (uD k) (uE l)) (sv w) = AD w k l := by
  obtain ⟨si, sj, -, -, le, lt, -⟩ := S
  --> si : so (sx (ri w)) = ri w;  sj : so (sx (rj w)) = rj w;  le : ri w / 46 ≤ rj w / 46
  --> lt : rj w < 1334
  have key {i j} (hi : i < 2024) (hj : j < 2024) (si : so (sx i) = i) (sj : so (sx j) = j) : bil (s ×ˢ s) (KM Kv) (pp (uD k) (uE l)) (pp (uE i) (uE j)) =
      if k / 46 < 4 ∧ k % 46 < 10 ∧ blk k l = blk i j then VDd k l i j else 0 := by
    by_cases d : k / 46 < 4 ∧ k % 46 < 10; swap
    --> d : ¬(k / 46 < 4 ∧ k % 46 < 10)
    · rw [if_neg (by tauto)]; /-> ⊢ bil (s ×ˢ s) (KM Kv) (pp (uD k) (uE l)) (pp (uE i) (uE j)) = 0 -/ exact sum_eq_zero fun I _ => sum_eq_zero fun J _ => by_contra fun z => by have := uD_sel (ofl (ofl (ofl z))); /-> I : Idx × Idx;  x✝¹ : I ∈ s ×ˢ s;  J : Idx × Idx;  x✝ : J ∈ s ×ˢ s;  z : ¬pp (uD k) (uE l) I * KM Kv I J * pp (uE i) (uE j) J = 0;  this : (I.1.1.2 = I.1.1.1 + k / 46 ∧ I.1.2.1 = 0) ∧ k / 46 < 4 ∧ k % 46 < 10 ∧ I.1.1.1 < 6 ∧ I.1.2.2 < 160 ∧ I.1.2.2 % 2 = k % 2 ∧ (0 < I.1.1.1 ∨ 46 ≤ I.1.2.2)  ⊢ False -/ omega
    --> d : k / 46 < 4 ∧ k % 46 < 10
    rw [show pp (uD k) (uE l) = fun I => ∑ n ∈ range 6, 1 * pp (pv (n, n + k / 46) (Df k n)) (uE l) I by ext; simp only [pp, uD, sum_mul, one_mul], bil_sum_left]
    --> ⊢ ∑ k_1 ∈ range 6, 1 * bil (s ×ˢ s) (KM Kv) (pp (pv (k_1, k_1 + k / 46) (Df k k_1)) (uE l)) (pp (uE i) (uE j)) = …
    simp only [bil_pure B Kv (B.fitsD k _) hl hi hj, LamD si, LamE sj, one_mul, d, true_and]; unfold blk; split_ifs with h
    --> h : 2 * (k / 46 + l / 46) + (k + l) % 2 = 2 * (i / 46 + j / 46) + (i + j) % 2
    --> ⊢ ∑ x ∈ range 6, ∑ c ∈ range 103, rhD (k / 46) (k % 46) x (sx i) c * ∑ c_1 ∈ range 46, rho l (sx j) c_1 * Kv ((x, x + k / 46), 0, l / 46) ((0, i / 46), 0, j / 46) (2 * c + (k + i) % 2) (2 * c_1 + (l + j) % 2) = VDd k l i j
    · simp only [VDd, UD, PD, TD, Kv, tq_eq, si, Nat.div_add_mod, show (l + j) % 2 = (k + i) % 2 by omega, show i / 46 + j / 46 - k / 46 = l / 46 by omega, mul_sum]
      rw [sum_comm3]; refine sum_congr rfl fun _ _ => sum_congr rfl fun _ _ => ?_; rw [sum_comm]; insum; /-> x✝⁶ : x✝⁷ ∈ range 46;  x✝⁴ : x✝⁵ ∈ range 6;  x✝² : x✝³ ∈ range 7;  x✝ : x✝¹ ∈ range 103  ⊢ (long) -/ ring
    --> h : ¬2 * (k / 46 + l / 46) + (k + l) % 2 = 2 * (i / 46 + j / 46) + (i + j) % 2
    --> ⊢ ∑ x ∈ range 6, ∑ c ∈ range 103, rhD (k / 46) (k % 46) x (sx i) c * ∑ c_1 ∈ range 46, rho l (sx j) c_1 * Kv ((x, x + k / 46), 0, l / 46) ((0, i / 46), 0, j / 46) (2 * c + (k + i) % 2) (2 * c_1 + (l + j) % 2) = 0
    · refine sum_eq_zero fun n _ => sum_eq_zero fun c _ => by_contra fun z => ?_
      --> n : ℕ;  x✝¹ : n ∈ range 6;  c : ℕ;  x✝ : c ∈ range 103
      --> z : ¬rhD (k / 46) (k % 46) n (sx i) c * ∑ c_1 ∈ range 46, rho l (sx j) c_1 * Kv ((n, n + k / 46), 0, l / 46) ((0, i / 46), 0, j / 46) (2 * c + (k + i) % 2) (2 * c_1 + (l + j) % 2) = 0
      --> ⊢ False
      obtain ⟨d, -, z⟩ := of_sum (ofr z); have := Kv_sel (ofr z); simp only [am] at this; /-> d : ℕ;  z : rho l (sx j) d * Kv ((n, n + k / 46), 0, l / 46) ((0, i / 46), 0, j / 46) (2 * c + (k + i) % 2) (2 * d + (l + j) % 2) ≠ 0;  this : ↑(n + k / 46) - ↑n + (↑(l / 46) - ↑0) = ↑(i / 46) - ↑0 + (↑(j / 46) - ↑0) ∧ (2 * c + (k + i) % 2) % 2 = (2 * d + (l + j) % 2) % 2 -/ omega
  rw [bil_sv, key (by omega) (by omega) si sj, key (by omega) (by omega) sj si, blk_comm (rj w), ← rb, AD]; split_ifs with h
  --> h : k / 46 < 4 ∧ k % 46 < 10 ∧ blk k l = rb w
  --> ⊢ yr w * (VDd k l (ri w) (rj w) - VDd k l (rj w) (ri w)) = ADt w (k / 46) (k % 46) (l % 46 / 2)
  · simp only [ADt, Nat.div_add_mod, mate_eq h.2.2]
  --> h : ¬(k / 46 < 4 ∧ k % 46 < 10 ∧ blk k l = rb w)  ⊢ yr w * (0 - 0) = 0
  · ring
theorem CL_eq (B : Big s) {w v} (S : Src w) (S' : Src v) :
    yr w * bil (s ×ˢ s) (KM Kc) (pp (uE (ri w)) (uE (rj w))) (sv v) = if rb w = rb v then CL w v else 0 := by
  obtain ⟨-, sj, u1, u2, le, lt, r, -⟩ := S
  --> sj : so (sx (rj w)) = rj w;  u1 : uj (ur w) = sx (rj w);  u2 : um (ur w) = ri w / 46
  --> le : ri w / 46 ≤ rj w / 46;  lt : rj w < 1334;  r : rb w < 66
  have e := rb_eq w
  --> e : rb w = 2 * (ri w / 46 + rj w / 46) + (ri w + rj w) % 2
  have ct {mi mj m2 m3} (h : m2 + m3 = mi + mj) (a : m3 < 29) (b : mi ≤ mj) (c : mi + mj ≤ 32) (p x y) :
      KC mi mj m2 p x y = Kc ((0, mi), 0, mj) ((0, m2), 0, m3) (2 * x + p) (2 * y + p) := by
    simp only [KC, Kc, sum_product, CT, Ct, tq_eq, sum_FE, show mi + mj - m2 = m3 by omega, show m2 ≤ mi + mj by omega, a, b, and_self, if_true]
    insum; congr 3; refine sum_congr rfl fun n hn => sum_congr rfl fun k _ => sum_congr rfl fun n' hn' => ?_
    --> x✝³ : x✝⁴ ∈ range 7;  x✝¹ : x✝² ∈ range 7;  n : ℕ;  hn : n ∈ range 3;  k : ℕ;  x✝ : k ∈ range 37
    --> n' : ℕ;  hn' : n' ∈ range 3
    --> ⊢ (wtf n k n' (mi + mj + n + n' - k) - winf) * (TT x✝⁴ mi mj n n' k * TT x✝² m2 m3 n n' k) = ∑ x ∈ range 37, (wF ((n, k), n', x) - winf) * (T2 (tau (12 + x✝⁴)) ((n, k), n', x) ((0, mi), 0, mj) * T2 (tau (12 + x✝²)) ((n, k), n', x) ((0, m2), 0, m3))
    rw [mem_range] at hn hn'
    --> hn : n < 3;  hn' : n' < 3
    simp only [TT, tqf_eq, tq_eq, h, c, and_true, wF]; symm; split_ifs with g
    --> g : k ≤ mi + mj + n + n'
    --> ⊢ ∑ x ∈ range 37, (wtf n k n' x - winf) * … = (wtf n k n' (mi + mj + n + n' - k) - winf) * (T2 (tau (12 + x✝⁴)) ((n, k), n', mi + mj + n + n' - k) ((0, mi), 0, mj) * T2 (tau (12 + x✝²)) ((n, k), n', mi + mj + n + n' - k) ((0, m2), 0, m3))
    · exact sum_eq_single_of_mem _ (mem_range.2 (by omega)) fun k' _ ne => by_contra fun z => by have := T2_sel (ofl (ofr z)); simp only [am] at this; /-> x✝⁴ : x✝⁵ ∈ range 7;  x✝² : x✝³ ∈ range 7;  k' : ℕ;  x✝ : k' ∈ range 37;  ne : k' ≠ mi + mj + n + n' - k;  z : ¬(wtf n k n' k' - winf) * (T2 (tau (12 + x✝⁵)) ((n, k), n', k') ((0, mi), 0, mj) * T2 (tau (12 + x✝³)) ((n, k), n', k') ((0, m2), 0, m3)) = 0;  this : ↑k - ↑n + (↑k' - ↑n') = ↑mi - ↑0 + (↑mj - ↑0)  ⊢ False -/ omega
    --> g : ¬k ≤ mi + mj + n + n'
    --> ⊢ ∑ x ∈ range 37, (wtf n k n' x - winf) * … = (wtf n k n' (mi + mj + n + n' - k) - winf) * (0 * 0)
    · rw [mul_zero, mul_zero]; /-> ⊢ ∑ x ∈ range 37, (wtf n k n' x - winf) * (T2 (tau (12 + x✝⁴)) ((n, k), n', x) ((0, mi), 0, mj) * T2 (tau (12 + x✝²)) ((n, k), n', x) ((0, m2), 0, m3)) = 0 -/ exact sum_eq_zero fun k' _ => by_contra fun z => by have := T2_sel (ofl (ofr z)); simp only [am] at this; /-> x✝⁴ : x✝⁵ ∈ range 7;  x✝² : x✝³ ∈ range 7;  k' : ℕ;  x✝ : k' ∈ range 37;  z : ¬(wtf n k n' k' - winf) * (T2 (tau (12 + x✝⁵)) ((n, k), n', k') ((0, mi), 0, mj) * T2 (tau (12 + x✝³)) ((n, k), n', k') ((0, m2), 0, m3)) = 0;  this : ↑k - ↑n + (↑k' - ↑n') = ↑mi - ↑0 + (↑mj - ↑0)  ⊢ False -/ omega
  have key {i j} (hi : i < 1334) (hj : j < 1334) (si : so (sx i) = i) (sj' : so (sx j) = j) :
      bil (s ×ˢ s) (KM Kc) (pp (uE (ri w)) (uE (rj w))) (pp (uE i) (uE j)) = if rb w = blk i j then Cd w i j else 0 := by
    rw [bil_EE B Kc_sel (by omega) (by omega) (by omega) (by omega) si sj']; refine ite_congr rfl (fun h => ?_) fun _ => rfl
    --> h : rb w = blk i j
    --> ⊢ ∑ c ∈ range 46, rho (ri w) (sx i) c * ∑ d ∈ range 46, rho (rj w) (sx j) d * Kc ((0, ri w / 46), 0, rj w / 46) ((0, i / 46), 0, j / 46) (2 * c + (rj w + j) % 2) (2 * d + (rj w + j) % 2) = Cd w i j
    unfold blk at h
    --> h : rb w = 2 * (i / 46 + j / 46) + (i + j) % 2
    simp only [Cd, UC, u1, u2, sj, sj', show ri w / 46 + rj w / 46 - j / 46 = i / 46 by omega, show i / 46 < 29 by omega, show j / 46 ≤ ri w / 46 + rj w / 46 by omega, and_self, if_true,
      ct (m2 := i / 46) (m3 := j / 46) (by omega) (by omega) le (by omega)]
  obtain ⟨si, sj', -, -, le', lt', -⟩ := S'
  --> si : so (sx (ri v)) = ri v;  sj' : so (sx (rj v)) = rj v;  le' : ri v / 46 ≤ rj v / 46
  --> lt' : rj v < 1334
  rw [bil_sv, key (by omega) lt' si sj', key lt' (by omega) sj' si, blk_comm (rj v), ← rb, CL]; /-> ⊢ yr w * (yr v * ((if rb w = rb v then Cd w (ri v) (rj v) else 0) - if rb w = rb v then Cd w (rj v) (ri v) else 0)) = if rb w = rb v then yr w * yr v * (Cd w (ri v) (rj v) - Cd w (rj v) (ri v)) else 0 -/ split_ifs <;> ring
theorem wI_spec (O : Orbs.Facts) {i j : Idx} (hi : i.2.1 = 0) (hj : j.2.1 = 0) (h : i.1.2 + j.1.2 ≤ i.1.1 + j.1.1 + 32) (n : ¬(inE i ∧ inE j)) :
    39 * (1 + eta) ≤ wI (i.1, j.1) * (bJ i + bJ j) := by
  have η := O.1
  --> η : 0 < eta
  have k {d : ℝ} (a : 0 < d) (b : d ≤ bJ i + bJ j) : 39 * (1 + eta) ≤ 39 * (1 + eta) / d * (bJ i + bJ j) := by
    rw [div_mul_eq_mul_div, le_div_iff₀ a]; /-> ⊢ 39 * (1 + eta) * d ≤ 39 * (1 + eta) * (bJ i + bJ j) -/ gcongr
  have i0 := bJ_nonneg i; have j0 := bJ_nonneg j
  --> i0 : 0 ≤ bJ i;  j0 : 0 ≤ bJ j
  unfold inE at n; unfold wI; split_ifs with f
  --> n : ¬((i.1.1 = 0 ∧ i.1.2 < 44 ∧ i.2.1 = 0 ∧ i.2.2 < 46) ∧ j.1.1 = 0 ∧ j.1.2 < 44 ∧ j.2.1 = 0 ∧ j.2.2 < 46)
  --> f : (i.1, j.1) ∈ FE  ⊢ 39 * (1 + eta) ≤ (winf + (wF (i.1, j.1) - winf)) * (bJ i + bJ j)
  · rw [add_sub_cancel]; refine k (by positivity) ((min_le_right _ _).trans ?_); simp only
    --> ⊢ max 1 (if i.1.1 = 0 ∧ j.1.1 = 0 then min (bud i.1.1 i.1.2) (bud j.1.1 j.1.2) else (if i.1.1 = 0 then 0 else bud i.1.1 i.1.2) + if j.1.1 = 0 then 0 else bud j.1.1 j.1.2) ≤ bJ i + bJ j
    by_cases a : i.1.1 = 0 <;> by_cases b : j.1.1 = 0
    --> a : i.1.1 = 0;  b : j.1.1 = 0
    · rw [if_pos ⟨a, b⟩]; by_cases c : 46 ≤ i.2.2
      --> c : 46 ≤ i.2.2  ⊢ max 1 (min (bud i.1.1 i.1.2) (bud j.1.1 j.1.2)) ≤ bJ i + bJ j
      · obtain ⟨x, y⟩ := bJ_eq hi (by omega); /-> x : bJ i = bud i.1.1 i.1.2;  y : 1 ≤ bud i.1.1 i.1.2 -/ exact max_le (by linarith) ((min_le_left _ _).trans (by linarith))
      --> c : ¬46 ≤ i.2.2  ⊢ max 1 (min (bud i.1.1 i.1.2) (bud j.1.1 j.1.2)) ≤ bJ i + bJ j
      · obtain ⟨x, y⟩ := bJ_eq hj (by omega); /-> x : bJ j = bud j.1.1 j.1.2;  y : 1 ≤ bud j.1.1 j.1.2 -/ exact max_le (by linarith) ((min_le_right _ _).trans (by linarith))
    --> a : i.1.1 = 0;  b : ¬j.1.1 = 0
    · obtain ⟨x, y⟩ := bJ_eq hj (by omega); rw [if_neg (by omega), if_pos a, if_neg b]; /-> x : bJ j = bud j.1.1 j.1.2;  y : 1 ≤ bud j.1.1 j.1.2  ⊢ max 1 (0 + bud j.1.1 j.1.2) ≤ bJ i + bJ j -/ exact max_le (by linarith) (by linarith)
    --> a : ¬i.1.1 = 0;  b : j.1.1 = 0
    · obtain ⟨x, y⟩ := bJ_eq hi (by omega); rw [if_neg (by omega), if_neg a, if_pos b]; /-> x : bJ i = bud i.1.1 i.1.2;  y : 1 ≤ bud i.1.1 i.1.2  ⊢ max 1 (bud i.1.1 i.1.2 + 0) ≤ bJ i + bJ j -/ exact max_le (by linarith) (by linarith)
    --> a : ¬i.1.1 = 0;  b : ¬j.1.1 = 0
    · obtain ⟨x, y⟩ := bJ_eq hi (by omega); obtain ⟨x', y'⟩ := bJ_eq hj (by omega); rw [if_neg (by omega), if_neg a, if_neg b]; /-> x : bJ i = bud i.1.1 i.1.2;  y : 1 ≤ bud i.1.1 i.1.2;  x' : bJ j = bud j.1.1 j.1.2;  y' : 1 ≤ bud j.1.1 j.1.2  ⊢ max 1 (bud i.1.1 i.1.2 + bud j.1.1 j.1.2) ≤ bJ i + bJ j -/ exact max_le (by linarith) (by linarith)
  --> n : ¬((i.1.1 = 0 ∧ i.1.2 < 44 ∧ i.2.1 = 0 ∧ i.2.2 < 46) ∧ j.1.1 = 0 ∧ j.1.2 < 44 ∧ j.2.1 = 0 ∧ j.2.2 < 46)
  --> f : (i.1, j.1) ∉ FE  ⊢ 39 * (1 + eta) ≤ (winf + 0) * (bJ i + bJ j)
  · rw [add_zero]; refine k (by positivity) ?_; simp only [mem_FE] at f
    --> f : ¬((i.1.1 < 3 ∧ i.1.2 < 37) ∧ j.1.1 < 3 ∧ j.1.2 < 37)  ⊢ 3000 ≤ bJ i + bJ j
    by_cases a : 3 ≤ i.1.1
    --> a : 3 ≤ i.1.1
    · rw [(bJ_eq hi (by omega)).1, bud, if_pos a]; /-> ⊢ 3000 ≤ 3000 + bJ j -/ linarith
    --> a : ¬3 ≤ i.1.1
    · rw [(bJ_eq hj (by omega)).1, bud, if_pos (by omega)]; /-> ⊢ 3000 ≤ bJ i + 3000 -/ linarith
/-- The repulsion of a pair, in terms of the explicit orbitals. -/
theorem pair_bound (K : Kern.Facts) (O : Orbs.Facts) (E : Eng.Facts) (B : Big s) {σ : Type} (R : Finset σ) (w : σ → ℕ) (S : ∀ r ∈ R, Src (w r)) (c : σ → ℝ)
    (x : Idx → Idx → ℝ) (hx : ∀ i j, x j i = -x i j) :
    ∑ k ∈ range 2024, ∑ l ∈ range 2024, (prj s uE x k l * (∑ r ∈ R, c r * Au (w r) k l) + 2 * (prj s uE x k l * ∑ r ∈ R, c r * AD (w r) k l)
      + wtf 0 (k / 46) 0 (l / 46) * (∑ r ∈ R, c r * Au (w r) k l) ^ 2 / 2)
    - bil R (fun r t => yr (w r) * Au (w t) (ri (w r)) (rj (w r)) + if rb (w r) = rb (w t) then CL (w r) (w t) else 0) c c
    ≤ bil (s ×ˢ s) (KM Kv) (fun I => x I.1 I.2) (fun I => x I.1 I.2) / 2 + (∑ j ∈ s, Bud s (x · j)) / 39 := by
  obtain ⟨X, hX⟩ : ∃ X, X = fun I => ∑ r ∈ R, c r * sv (w r) I := ⟨_, rfl⟩
  obtain ⟨y, hy⟩ : ∃ y : Idx → Idx → ℝ, ∀ i j, ∑ J ∈ s ×ˢ s, KM Kv (i, j) J * X J = y i j := ⟨_, fun _ _ => rfl⟩
  have ya (i j) : y j i = -y i j := by
    rw [← hy, ← hy, ← sum_neg_distrib]; refine sum_equiv (Equiv.prodComm _ _) (by simp [and_comm]) fun J _ => ?_
    --> J : Idx × Idx;  x✝ : J ∈ s ×ˢ s
    --> ⊢ KM Kv (j, i) J * X J = -(KM Kv (i, j) ((Equiv.prodComm Idx Idx) J) * X ((Equiv.prodComm Idx Idx) J))
    rw [← Kv_swap K, ← mul_neg]; congr 1; simp only [hX, ← sum_neg_distrib]; insum; simp only [sv, pp, Equiv.prodComm_apply, Prod.fst_swap, Prod.snd_swap]; /-> x✝¹ : σ;  x✝ : x✝¹ ∈ R  ⊢ c x✝¹ * (yr (w x✝¹) * (uE (ri (w x✝¹)) J.1 * uE (rj (w x✝¹)) J.2 + -1 * (uE (rj (w x✝¹)) J.1 * uE (ri (w x✝¹)) J.2))) = -(c x✝¹ * (yr (w x✝¹) * (uE (ri (w x✝¹)) J.2 * uE (rj (w x✝¹)) J.1 + -1 * (uE (rj (w x✝¹)) J.2 * uE (ri (w x✝¹)) J.1)))) -/ ring
  have supp (i j) (h : y i j ≠ 0) : j.2.1 = 0 ∧ i.1.2 + j.1.2 ≤ i.1.1 + j.1.1 + 32 := by
    rw [← hy, hX] at h; obtain ⟨J, -, h⟩ := of_sum h; obtain ⟨r, hr, z⟩ := of_sum (ofr h)
    --> h✝ : ∑ J ∈ s ×ˢ s, KM Kv (i, j) J * (fun I => ∑ r ∈ R, c r * sv (w r) I) J ≠ 0;  J : Idx × Idx
    --> h : KM Kv (i, j) J * (fun I => ∑ r ∈ R, c r * sv (w r) I) J ≠ 0;  r : σ;  hr : r ∈ R
    --> z : c r * sv (w r) J ≠ 0
    refine ⟨by_contra fun n => ofl h (by simp [KM, ZZ, Z2, Z1, wz, n, pm]), ?_⟩
    --> ⊢ i.1.2 + j.1.2 ≤ i.1.1 + j.1.1 + 32
    have a : am i.1 + am j.1 = am J.1.1 + am J.2.1 := by_contra fun n => ofl h (by
      --> n : ¬am i.1 + am j.1 = am J.1.1 + am J.2.1  ⊢ KM Kv (i, j) J = 0
      simp [KM, ZZ, Z2, Z1, pm, show ∀ c d, Kv (fl (i, j)) (fl J) c d = 0 from fun c d => by_contra fun z => n (Kv_sel z).1])
    have := (S r hr).2.2.2.2.2.2.1; have := rb_eq (w r); unfold am at a
    --> a : ↑i.1.2 - ↑i.1.1 + (↑j.1.2 - ↑j.1.1) = ↑J.1.1.2 - ↑J.1.1.1 + (↑J.2.1.2 - ↑J.2.1.1)
    --> this✝ : rb (w r) < 66
    --> this : rb (w r) = 2 * (ri (w r) / 46 + rj (w r) / 46) + (ri (w r) + rj (w r)) % 2
    by_cases p : pp (uE (ri (w r))) (uE (rj (w r))) J = 0
    --> p : pp (uE (ri (w r))) (uE (rj (w r))) J = 0
    · have z := ofr (ofr z); rw [p, zero_add] at z; have := uE_sel (ofl (ofr z)); have := uE_sel (ofr (ofr z)); /-> z : -1 * pp (uE (rj (w r))) (uE (ri (w r))) J ≠ 0;  this✝ : J.1.1.1 = 0 ∧ J.1.1.2 = rj (w r) / 46 ∧ J.1.2.1 = 0 ∧ J.1.2.2 < 46 ∧ J.1.2.2 % 2 = rj (w r) % 2;  this : J.2.1.1 = 0 ∧ J.2.1.2 = ri (w r) / 46 ∧ J.2.2.1 = 0 ∧ J.2.2.2 < 46 ∧ J.2.2.2 % 2 = ri (w r) % 2 -/ omega
    --> p : ¬pp (uE (ri (w r))) (uE (rj (w r))) J = 0
    · have := uE_sel (ofl p); have := uE_sel (ofr p); /-> this✝ : J.1.1.1 = 0 ∧ J.1.1.2 = ri (w r) / 46 ∧ J.1.2.1 = 0 ∧ J.1.2.2 < 46 ∧ J.1.2.2 % 2 = ri (w r) % 2;  this : J.2.1.1 = 0 ∧ J.2.1.2 = rj (w r) / 46 ∧ J.2.2.1 = 0 ∧ J.2.2.2 < 46 ∧ J.2.2.2 % 2 = rj (w r) % 2 -/ omega
  have P := pair_ineq O B x y (fun i j => wI (i.1, j.1)) hx ya supp fun i j h => wI_spec O (supp j i (by rwa [ya, neg_ne_zero])).1 (supp i j h).1 (supp i j h).2
  --> P : 2 * ∑ k ∈ range 2024, ∑ l ∈ range 2024, prj s uE x k l * prj s uE y k l + 4 * ∑ k ∈ range 2024, ∑ l ∈ range 2024, prj s uE x k l * prj s uD y k l + ∑ k ∈ range 2024, ∑ l ∈ range 2024, prj s uE (fun i j => wI (i.1, j.1) * y i j) k l * prj s uE y k l ≤ 2 * ∑ j ∈ s, ∑ i ∈ s, x i j * y i j + ∑ j ∈ s, ∑ i ∈ s, wI (i.1, j.1) * y i j ^ 2 + 2 / 39 * ∑ j ∈ s, Bud s fun x_1 => x x_1 j
  have pr (A : ℕ → Idx → ℝ) (k l) : prj s A y k l = ∑ r ∈ R, c r * bil (s ×ˢ s) (KM Kv) (pp (A k) (uE l)) (sv (w r)) := by
    rw [← bil_sum_right, ← hX, bil_eq, sum_product_right]; simp only [hy, prj, ue, mul_sum, pp]; insum; /-> x✝³ : Idx;  x✝² : x✝³ ∈ s;  x✝¹ : Idx;  x✝ : x✝¹ ∈ s  ⊢ uE l x✝³ * (A k x✝¹ * y x✝¹ x✝³) = A k x✝¹ * uE l x✝³ * y x✝¹ x✝³ -/ ring
  have pw (k l) : prj s uE (fun i j => wI (i.1, j.1) * y i j) k l = wtf 0 (k / 46) 0 (l / 46) * prj s uE y k l := by
    simp only [prj, ue, mul_sum]; refine sum_congr rfl fun j _ => sum_congr rfl fun i _ => ?_
    --> j : Idx;  x✝¹ : j ∈ s;  i : Idx;  x✝ : i ∈ s
    --> ⊢ uE l j * (uE k i * (wI (i.1, j.1) * y i j)) = wtf 0 (k / 46) 0 (l / 46) * (uE l j * (uE k i * y i j))
    by_cases z : uE l j * (uE k i * y i j) = 0
    --> z : uE l j * (uE k i * y i j) = 0
    · linear_combination (wI (i.1, j.1) - wtf 0 (k / 46) 0 (l / 46)) * z
    --> z : ¬uE l j * (uE k i * y i j) = 0
    have a := uE_sel (ofl z); have b := uE_sel (ofl (ofr z)); have := supp _ _ (ofr (ofr z))
    --> a : j.1.1 = 0 ∧ j.1.2 = l / 46 ∧ j.2.1 = 0 ∧ j.2.2 < 46 ∧ j.2.2 % 2 = l % 2
    --> b : i.1.1 = 0 ∧ i.1.2 = k / 46 ∧ i.2.1 = 0 ∧ i.2.2 < 46 ∧ i.2.2 % 2 = k % 2
    --> this : j.2.1 = 0 ∧ i.1.2 + j.1.2 ≤ i.1.1 + j.1.1 + 32
    rw [wI, if_pos (mem_FE.2 (by simp only; omega))]; simp only [wF, a, b]; /-> ⊢ uE l j * (uE k i * ((winf + (wtf 0 (k / 46) 0 (l / 46) - winf)) * y i j)) = … -/ ring
  have C := closure K O (s ×ˢ s) X
  --> C : ∑ I ∈ s ×ˢ s, wI (fl I) * (∑ J ∈ s ×ˢ s, KM Kv I J * X J) ^ 2 ≤ bil (s ×ˢ s) (KM Kc) X X
  rw [sum_product_right] at C; simp only [hy, fl] at C
  --> C : ∑ x ∈ s, ∑ x_1 ∈ s, wI (x_1.1, x.1) * y x_1 x ^ 2 ≤ bil (s ×ˢ s) (KM Kc) X X
  have N := (rmat_vv K).nonneg (fun x => (vv_bounds K E x.1 x.2).1) (s ×ˢ s) fun I => x I.1 I.2 + -1 * X I
  --> N : 0 ≤ bil (s ×ˢ s) (KM Kv) (fun I => x I.1 I.2 + -1 * X I) fun I => x I.1 I.2 + -1 * X I
  have xy : bil (s ×ˢ s) (KM Kv) (fun I => x I.1 I.2) X = ∑ j ∈ s, ∑ i ∈ s, x i j * y i j := by rw [bil_eq, sum_product_right]; /-> ⊢ ∑ y ∈ s, ∑ x_1 ∈ s, x (x_1, y).1 (x_1, y).2 * ∑ j ∈ s ×ˢ s, KM Kv (x_1, y) j * X j = ∑ j ∈ s, ∑ i ∈ s, x i j * y i j -/ simp only [hy]
  simp only [bil_add_left, bil_add_right, bil_mul_left, bil_mul_right] at N
  --> N : 0 ≤ ((bil (s ×ˢ s) (KM Kv) (fun i => x i.1 i.2) fun i => x i.1 i.2) + -1 * bil (s ×ˢ s) (KM Kv) X fun i => x i.1 i.2) + -1 * (bil (s ×ˢ s) (KM Kv) (fun i => x i.1 i.2) X + -1 * bil (s ×ˢ s) (KM Kv) X X)
  rw [bil_comm (rmat_vv K).symm (x := X) (y := fun I => x I.1 I.2), xy] at N
  --> N : 0 ≤ … + -1 * ∑ j ∈ s, ∑ i ∈ s, x i j * y i j + -1 * (∑ j ∈ s, ∑ i ∈ s, x i j * y i j + -1 * bil (s ×ˢ s) (KM Kv) X X)
  have Q : bil (s ×ˢ s) (KM Kv) X X + bil (s ×ˢ s) (KM Kc) X X =
      2 * bil R (fun r t => yr (w r) * Au (w t) (ri (w r)) (rj (w r)) + if rb (w r) = rb (w t) then CL (w r) (w t) else 0) c c := by
    rw [hX, bil_conj, bil_conj, ← bil_add, ← bil_mul]; refine bil_congr fun r hr t ht => ?_
    --> r : σ;  hr : r ∈ R;  t : σ;  ht : t ∈ R
    --> ⊢ bil (s ×ˢ s) (KM Kv) (sv (w r)) (sv (w t)) + bil (s ×ˢ s) (KM Kc) (sv (w r)) (sv (w t)) = 2 * (… + …)
    obtain ⟨-, -, -, -, le, lt, -⟩ := S r hr
    --> le : ri (w r) / 46 ≤ rj (w r) / 46;  lt : rj (w r) < 1334
    rw [sv_sv (Kv_swap K), sv_sv (Kc_swap K), CL_eq B (S r hr) (S t ht), Au_eq K B (S t ht) (by omega) (by omega), mul_add]
  rw [sum_congr rfl (g := fun k => ∑ l ∈ range 2024, (prj s uE x k l * prj s uE y k l + 2 * (prj s uE x k l * prj s uD y k l) +
    prj s uE (fun i j => wI (i.1, j.1) * y i j) k l * prj s uE y k l / 2)) fun k hk => sum_congr rfl fun l hl => ?_]
  --> ⊢ ∑ k ∈ range 2024, ∑ l ∈ range 2024, (prj s uE x k l * prj s uE y k l + 2 * (prj s uE x k l * prj s uD y k l) + prj s uE (fun i j => wI (i.1, j.1) * y i j) k l * prj s uE y k l / 2) - … ≤ …
  · simp only [sum_add_distrib, ← sum_div, ← mul_sum]; /-> ⊢ ∑ x_1 ∈ range 2024, ∑ x_2 ∈ range 2024, prj s uE x x_1 x_2 * prj s uE y x_1 x_2 + 2 * ∑ i ∈ range 2024, ∑ i_1 ∈ range 2024, prj s uE x i i_1 * prj s uD y i i_1 + (∑ i ∈ range 2024, ∑ i_1 ∈ range 2024, prj s uE (fun i j => wI (i.1, j.1) * y i j) i i_1 * prj s uE y i i_1) / 2 - … ≤ … -/ linarith
  --> k : ℕ;  hk : k ∈ range 2024;  l : ℕ;  hl : l ∈ range 2024
  --> ⊢ … + … = prj s uE x k l * prj s uE y k l + 2 * (prj s uE x k l * prj s uD y k l) + prj s uE (fun i j => wI (i.1, j.1) * y i j) k l * prj s uE y k l / 2
  rw [mem_range] at hk hl
  --> hk : k < 2024;  hl : l < 2024  ⊢ (fun l => …) l = …
  rw [pw, (pr uE k l).trans (sum_congr rfl fun r hr => by rw [Au_eq K B (S r hr) hk hl]), (pr uD k l).trans (sum_congr rfl fun r hr => by rw [AD_eq B (S r hr) hl])]; /-> ⊢ … = prj s uE x k l * ∑ r ∈ R, c r * Au (w r) k l + 2 * (prj s uE x k l * ∑ r ∈ R, c r * AD (w r) k l) + ((wtf 0 (k / 46) 0 (l / 46) * ∑ r ∈ R, c r * Au (w r) k l) * ∑ r ∈ R, c r * Au (w r) k l) / 2 -/ ring
end Be
end
end

-- Module Pot
def Pot.Facts : Prop :=
  (∀ «g» : ℕ, «g» < (224 : ℕ) → (((23 : ℕ) ≤ (Numerics.«nh» «g»)) ∧ (((Numerics.«nh» «g») ≤ (130 : ℕ)) ∧ (((1 : ℕ) ≤ (Numerics.«nl» «g»)) ∧ ((Numerics.«nl» «g») ≤ (15 : ℕ)))))) ∧
  ((∑ «s» ∈ Finset.range (47 : ℕ), (∑ «u» ∈ Finset.range (47 : ℕ), (((Numerics.«cu» ((12 : ℕ) + «s»)) * (Numerics.«cu» ((12 : ℕ) + «u»))) * ((100 : ℝ) * (Numerics.«serr» (Numerics.«t2» «s» «u»)))))) ≤ (0.0000001 : ℝ)) ∧
  (((11 : ℝ) * (((∑ «s» ∈ Finset.range (47 : ℕ), (((40 : ℝ) * (Numerics.«cu» ((12 : ℕ) + «s»))) * ((1 : ℝ) / (((1 : ℝ) + (Numerics.«tau» ((12 : ℕ) + «s»))) ^ (111 : ℕ))))) + ((4 : ℝ) * ((1 : ℝ) / (((1 : ℝ) + (0.06 : ℝ)) ^ (111 : ℕ))))) + (0.00002 : ℝ))) ≤ (0.49 : ℝ)) ∧
  True
section
set_option maxHeartbeats 300000
noncomputable section
attribute [local irreducible] Finset.range
namespace Be
open Finset Numerics
def key (j : Idx) : ℤ × ℤ × ℕ := (j.2.1, am j.1, j.2.2 % 2)
abbrev ZO := Z1 1 (wz 1.9) (Prod.snd : ℤ × ℕ → ℕ)
theorem ZO_sel {M : ℕ → ℝ} {p i j} (h : ∀ c, M c ≠ 0 → c % 2 = p) (z : ZO M i j ≠ 0) : i.1 = 0 ∧ j.1 = 0 ∧ (i.2 + j.2) % 2 = p := by
  refine ⟨of_ite (ofl (ofl z)), of_ite (ofr (ofl z)), by_contra fun n => ofr z ?_⟩
  --> n : ¬(i.2 + j.2) % 2 = p  ⊢ pm 1 i.2 j.2 M = 0
  rw [pm, not_not.1 (mt (h _) (by unfold Nat.dist; omega)), not_not.1 (mt (h _) n)]; /-> ⊢ (0 + 1 * 0) / 2 = 0 -/ simp
def bj (g r : ℕ) : Idx := ((2 - g / 2 + r / nh g, g / 2 - 2 + r / nh g), 0, ba g r)
structure Ax (k : ℕ) (V : XX → ℝ) (m : Idx → Idx → ℝ) : Prop where
  mat : RMat (eJ 1.9) (fun x => bx 1.9 x.2 * V x) m
  sel : ∀ i j, m i j ≠ 0 → key i = key j ∧ i.2.1 = 0
  eq : ∀ g < 224, ∀ r t, m (bj g r) (bj g t) = Uk k g r t
theorem ax_sum (P : Pot.Facts) {σ : Type} (A : Finset σ) (k) (c τ : σ → ℝ) (e : σ → ℕ) (g : σ → ℝ → ℝ) (hτ : ∀ a ∈ A, 0 < τ a) (hg : ∀ a, Bdd (g a))
    (odd : ∀ a c, c % 2 = 1 → mo 1.9 (g a) c = 0) (h : ∀ n, ∀ d < 260, QQ n k d = ∑ a ∈ A, c a * mom1 (τ a) (n + e a) (n + e a) * mo 1.9 (g a) (2 * d))
    {V : XX → ℝ} (hV : ∀ x, V x = ∑ a ∈ A, c a * ((‖x.1‖ ^ 2) ^ e a * ga (τ a) x.1 * g a x.2)) : ∃ m, Ax k V m := by
  refine ⟨_, (RMat.sum (on_eJ L19).l2 A fun a h => ((rmat_T1 (hτ a h) (e a)).prod ((zf_ez L19).one (hg a))).mul (c a)).congr
    (fun x => by rw [hV, mul_sum]; insum; ring) fun _ _ => rfl, fun i j z => ?_, fun G hG r t => ?_⟩
  --> i j : Idx
  --> z : ∑ k ∈ A, c k * (T1 (τ k) (e k) (e k) i.1 j.1 * Z1 1 (wz 1.9) Prod.snd (mo 1.9 (g k)) i.2 j.2) ≠ 0
  --> ⊢ key i = key j ∧ i.2.1 = 0
  · obtain ⟨a, -, z⟩ := of_sum z
    --> a : σ;  z : c a * (T1 (τ a) (e a) (e a) i.1 j.1 * Z1 1 (wz 1.9) Prod.snd (mo 1.9 (g a)) i.2 j.2) ≠ 0
    have := T1_sel (ofl (ofr z)); have := ZO_sel (p := 0) (fun c z => by have := mt (odd a c) z; omega) (ofr (ofr z))
    --> this✝ : am i.1 + ↑(e a) = am j.1 + ↑(e a);  this : i.2.1 = 0 ∧ j.2.1 = 0 ∧ (i.2.2 + j.2.2) % 2 = 0
    simp only [key, Prod.mk.injEq]; /-> ⊢ (i.2.1 = j.2.1 ∧ am i.1 = am j.1 ∧ i.2.2 % 2 = j.2.2 % 2) ∧ i.2.1 = 0 -/ omega
  --> G : ℕ;  hG : G < 224;  r t : ℕ
  --> ⊢ ∑ k ∈ A, c k * (T1 (τ k) (e k) (e k) (bj G r).1 (bj G t).1 * Z1 1 (wz 1.9) Prod.snd (mo 1.9 (g k)) (bj G r).2 (bj G t).2) = Uk k G r t
  have mm (f f' : ℕ × ℕ) {d} (a : d < 520) (b : d % 2 = 0) : MM k f.1 f.2 f'.1 f'.2 (d / 2) = ∑ a ∈ A, c a * T1 (τ a) (e a) (e a) f f' * mo 1.9 (g a) d := by
    simp only [MM, T1, tr1, mul_sum, sum_mul]; conv_rhs => rw [← sum_comm3]
    --> ⊢ (∑ r ∈ range (f.1 + 1), ∑ s ∈ range (f'.1 + 1), lc f.1 f.2 r * lc f'.1 f'.2 s * if f.1 - r + (f'.2 - s) = f.2 - r + (f'.1 - s) then QQ (f.1 - r + (f'.2 - s)) k (d / 2) else 0) = ∑ i ∈ range (f.1 + 1), ∑ j ∈ range (f'.1 + 1), ∑ k ∈ A, c k * (lc f.1 f.2 i * lc f'.1 f'.2 j * mom1 (τ k) (f.1 - i + (f'.2 - j) + e k) (f.2 - i + (f'.1 - j) + e k)) * mo 1.9 (g k) d
    refine sum_congr rfl fun r _ => sum_congr rfl fun s _ => ?_; split_ifs with x
    --> x✝¹ : r ∈ range (f.1 + 1);  s : ℕ;  x✝ : s ∈ range (f'.1 + 1)
    --> x : f.1 - r + (f'.2 - s) = f.2 - r + (f'.1 - s)
    --> ⊢ lc f.1 f.2 r * lc f'.1 f'.2 s * QQ (f.1 - r + (f'.2 - s)) k (d / 2) = ∑ k ∈ A, c k * (lc f.1 f.2 r * lc f'.1 f'.2 s * mom1 (τ k) (f.1 - r + (f'.2 - s) + e k) (f.2 - r + (f'.1 - s) + e k)) * mo 1.9 (g k) d
    · rw [h _ _ (by omega), x, show 2 * (d / 2) = d by omega, mul_sum]; insum; /-> x✝¹ : σ;  x✝ : x✝¹ ∈ A  ⊢ lc f.1 f.2 r * lc f'.1 f'.2 s * (c x✝¹ * mom1 (τ x✝¹) (f.2 - r + (f'.1 - s) + e x✝¹) (f.2 - r + (f'.1 - s) + e x✝¹) * mo 1.9 (g x✝¹) d) = c x✝¹ * (lc f.1 f.2 r * lc f'.1 f'.2 s * mom1 (τ x✝¹) (f.2 - r + (f'.1 - s) + e x✝¹) (f.2 - r + (f'.1 - s) + e x✝¹)) * mo 1.9 (g x✝¹) d -/ ring
    --> x✝¹ : r ∈ range (f.1 + 1);  s : ℕ;  x✝ : s ∈ range (f'.1 + 1)
    --> x : ¬f.1 - r + (f'.2 - s) = f.2 - r + (f'.1 - s)
    --> ⊢ lc f.1 f.2 r * lc f'.1 f'.2 s * 0 = ∑ k ∈ A, c k * (lc f.1 f.2 r * lc f'.1 f'.2 s * mom1 (τ k) (f.1 - r + (f'.2 - s) + e k) (f.2 - r + (f'.1 - s) + e k)) * mo 1.9 (g k) d
    · simp [mom1, x]
  obtain ⟨n1, n2, -⟩ := P.1 G hG
  --> n1 : 23 ≤ nh G;  n2 : nh G ≤ 130
  have a := Nat.mod_lt r (show 0 < nh G by omega); have b := Nat.mod_lt t (show 0 < nh G by omega)
  --> a : r % nh G < nh G;  b : t % nh G < nh G
  simp only [Uk, MC, MA, MB, ite_self]
  --> ⊢ … = nrm (ba G r) * nrm (ba G t) * ((MM k (2 - G / 2 + r / nh G) (G / 2 - 2 + r / nh G) (2 - G / 2 + t / nh G) (G / 2 - 2 + t / nh G) ((ba G r - ba G t + (ba G t - ba G r)) / 2) + MM k (2 - G / 2 + r / nh G) (G / 2 - 2 + r / nh G) (2 - G / 2 + t / nh G) (G / 2 - 2 + t / nh G) ((ba G r + ba G t) / 2)) / 2)
  rw [mm (_, _) (_, _) (by unfold ba; omega) (by unfold ba; omega), mm (_, _) (_, _) (by unfold ba; omega) (by unfold ba; omega), ← sum_add_distrib, sum_div, mul_sum]
  --> ⊢ … = ∑ i ∈ A, nrm (ba G r) * nrm (ba G t) * ((c i * T1 (τ i) (e i) (e i) (2 - G / 2 + r / nh G, G / 2 - 2 + r / nh G) (2 - G / 2 + t / nh G, G / 2 - 2 + t / nh G) * mo 1.9 (g i) … + c i * T1 (τ i) (e i) (e i) (2 - G / 2 + r / nh G, G / 2 - 2 + r / nh G) (2 - G / 2 + t / nh G, G / 2 - 2 + t / nh G) * mo 1.9 (g i) (ba G r + ba G t)) / 2)
  insum; simp only [bj, Z1, pm, wz, nrm, if_true, Nat.dist]; /-> x✝¹ : σ;  x✝ : x✝¹ ∈ A  ⊢ (long) -/ ring
theorem lt_Js {d} (h : d < 260) (t) : 2 * d < Js 1.9 t := by unfold Js; /-> ⊢ 2 * d < 1000 + ⌈2 * t * (t * 0.64) / (Real.pi / (2 * 1.9))⌉₊ -/ omega
theorem tau47 (K : Kern.Facts) {s} (h : s ∈ range 47) : 0 < tau (12 + s) := tau_pos K (by simp at h; /-> h : s < 47  ⊢ 12 + s < 59 -/ omega)
theorem ax0 (K : Kern.Facts) (P : Pot.Facts) : ∃ m, Ax 0 Ush m := by
  have e (t c) : mo 1.9 (fun z => ∑ a ∈ range 10, 1 * Ks 1.9 t z (zn a)) c = (if c < Js 1.9 t then sharp 1.9 t c else 0) * ∑ a ∈ range 10, cb 1.9 c (zn a) := by
    rw [mo_sum _ _ fun _ => bdd_Ks _ _ _]; /-> ⊢ ∑ k ∈ range 10, 1 * mo 1.9 (fun z => Ks 1.9 t z (zn k)) c = … -/ simp only [mo_Ks L19, one_mul, mul_sum]
  refine ax_sum P (range 47) 0 (fun s => cu (12 + s)) (fun s => tau (12 + s)) (fun _ => 0) (fun s z => ∑ a ∈ range 10, 1 * Ks 1.9 (tt (12 + s)) z (zn a))
    (fun _ => tau47 K) (fun _ => .sum _ fun _ _ => (Bdd.const _).mul (bdd_Ks _ _ _)) (fun s c h => ?_) (fun n d h => ?_) fun x => ?_
  --> s c : ℕ;  h : c % 2 = 1  ⊢ mo 1.9 (fun z => ∑ a ∈ range 10, 1 * Ks 1.9 (tt (12 + s)) z (zn a)) c = 0
  · have := zn_refl (cb 1.9 c); simp only [cb_odd L19 h, sum_neg_distrib] at this; rw [e]; /-> this : -∑ x ∈ range 10, cb 1.9 c (zn x) = ∑ x ∈ range 10, cb 1.9 c (zn x)  ⊢ (if c < Js 1.9 (tt (12 + s)) then sharp 1.9 (tt (12 + s)) c else 0) * ∑ a ∈ range 10, cb 1.9 c (zn a) = 0 -/ exact mul_eq_zero_of_right _ (by linarith)
  --> n d : ℕ;  h : d < 260
  --> ⊢ QQ n 0 d = ∑ a ∈ range 47, cu (12 + a) * mom1 (tau (12 + a)) (n + 0) (n + 0) * mo 1.9 (fun z => ∑ a_1 ∈ range 10, 1 * Ks 1.9 (tt (12 + a)) z (zn a_1)) (2 * d)
  · simp only [e, lt_Js h, QQ, if_true, PS, cb, add_zero]
  --> x : XX
  --> ⊢ Ush x = ∑ a ∈ range 47, cu (12 + a) * ((‖x.1‖ ^ 2) ^ 0 * ga (tau (12 + a)) x.1 * ∑ a_1 ∈ range 10, 1 * Ks 1.9 (tt (12 + a)) x.2 (zn a_1))
  · simp only [Ush, sk, Xn, sub_zero, pow_zero, one_mul, mul_sum]; /-> ⊢ ∑ a ∈ range 10, ∑ x_1 ∈ range 47, cu (12 + x_1) * (ga (tau (12 + x_1)) x.1 * Ks 1.9 (tt (12 + x_1)) x.2 (zn a)) = ∑ x_1 ∈ range 47, ∑ i ∈ range 10, cu (12 + x_1) * (ga (tau (12 + x_1)) x.1 * Ks 1.9 (tt (12 + x_1)) x.2 (zn i)) -/ exact sum_comm
theorem ax1 (K : Kern.Facts) (P : Pot.Facts) : ∃ m, Ax 1 Usm m :=
  ax_sum P (range 12 ×ˢ range 5) 1 (fun _ => 1) (fun s => tau s.1) (fun s => s.2) (fun s => tp bet (Jw s.1) (gU s.1 s.2))
    (fun s h => tau_pos K (by simp at h; omega)) (fun _ => bdd_tp _ _ _) (fun s c h => by simp [mo_tp L19, h])
    (fun n d _ => by simp only [QQ, one_ne_zero, if_true, if_false, sum_product, one_mul, mo_tp L19, Nat.mul_mod_right, PM, CW]) fun x => by simp only [Usm, sum_product, one_mul]
theorem ax2 (K : Kern.Facts) (P : Pot.Facts) : ∃ V m, Ax 2 V m ∧ ∀ x : XX, |x.2| ≤ 1.9 → Ush x ^ 2 ≤ 1.0001 * V x + 0.0001 := by
  let g (s : ℕ × ℕ) (z : ℝ) := ∑ a ∈ range 10 ×ˢ range 10, gw2 s.1 s.2 a.1 a.2 * Ks 1.9 (t2 s.1 s.2) z (gc2 s.1 s.2 a.1 a.2)
  have e (s c) : mo 1.9 (g s) c = (if c < Js 1.9 (t2 s.1 s.2) then sharp 1.9 (t2 s.1 s.2) c else 0) * ∑ a ∈ range 10, ∑ b ∈ range 10, gw2 s.1 s.2 a b * cb 1.9 c (gc2 s.1 s.2 a b) := by
    rw [mo_sum _ _ fun _ => bdd_Ks _ _ _]; /-> ⊢ ∑ k ∈ range 10 ×ˢ range 10, gw2 s.1 s.2 k.1 k.2 * mo 1.9 (fun z => Ks 1.9 (t2 s.1 s.2) z (gc2 s.1 s.2 k.1 k.2)) c = … -/ simp only [mo_Ks L19, sum_product, mul_sum, mul_left_comm (gw2 _ _ _ _)]
  obtain ⟨m, hm⟩ := ax_sum P (range 47 ×ˢ range 47) 2 (fun s => cu (12 + s.1) * cu (12 + s.2)) (fun s => tau (12 + s.1) + tau (12 + s.2)) (fun _ => 0) g
    (fun _ h => add_pos (tau47 K (mem_product.1 h).1) (tau47 K (mem_product.1 h).2)) (fun _ => .sum _ fun _ _ => (Bdd.const _).mul (bdd_Ks _ _ _))
    (fun s c h => by
      --> s : ℕ × ℕ;  c : ℕ;  h : c % 2 = 1  ⊢ mo 1.9 (g s) c = 0
      let f (x y : ℝ) := gwt (tt (12 + s.1)) (tt (12 + s.2)) x y * cb 1.9 c (gct (tt (12 + s.1)) (tt (12 + s.2)) x y)
      have o (x y) : f (-x) (-y) = -f x y := by
        simp only [f]; rw [← mul_neg, ← cb_odd L19 h, gwt, gwt, gct, gct]; congr 2 <;> ring
      have := (sum_congr rfl fun a _ => zn_refl (f (-zn a))).trans (zn_refl fun x => ∑ b ∈ range 10, f x (zn b))
      --> this : ∑ a ∈ range 10, ∑ a_1 ∈ range 10, f (-zn a) (-zn a_1) = ∑ a ∈ range 10, ∑ b ∈ range 10, f (zn a) (zn b)
      simp only [o, sum_neg_distrib] at this; rw [e]; /-> this : -∑ x ∈ range 10, ∑ x_1 ∈ range 10, f (zn x) (zn x_1) = ∑ a ∈ range 10, ∑ b ∈ range 10, f (zn a) (zn b)  ⊢ (if c < Js 1.9 (t2 s.1 s.2) then sharp 1.9 (t2 s.1 s.2) c else 0) * ∑ a ∈ range 10, ∑ b ∈ range 10, gw2 s.1 s.2 a b * cb 1.9 c (gc2 s.1 s.2 a b) = 0 -/ exact mul_eq_zero_of_right _ (show ∑ a ∈ range 10, ∑ b ∈ range 10, f (zn a) (zn b) = 0 by linarith))
    (fun n d h => by simp only [e, lt_Js h, QQ, if_true, P2, M2, cb, add_zero, sum_product, OfNat.ofNat_ne_zero, OfNat.ofNat_ne_one, if_false]) fun _ => rfl
  --> m : Idx → Idx → ℝ
  --> hm : Ax 2 (fun x => ∑ a ∈ range 47 ×ˢ range 47, cu (12 + a.1) * cu (12 + a.2) * ((‖x.1‖ ^ 2) ^ 0 * ga (tau (12 + a.1) + tau (12 + a.2)) x.1 * g a x.2)) m
  refine ⟨_, m, hm, fun x hx => ?_⟩
  --> x : XX;  hx : |x.2| ≤ 1.9
  --> ⊢ Ush x ^ 2 ≤ 1.0001 * ∑ a ∈ range 47 ×ˢ range 47, cu (12 + a.1) * cu (12 + a.2) * ((‖x.1‖ ^ 2) ^ 0 * ga (tau (12 + a.1) + tau (12 + a.2)) x.1 * g a x.2) + 1e-4
  have n : |∑ s ∈ range 47 ×ˢ range 47, cu (12 + s.1) * cu (12 + s.2) * ((‖x.1‖ ^ 2) ^ 0 * ga (tau (12 + s.1) + tau (12 + s.2)) x.1 * g s x.2) - Ug x ^ 2| ≤ 0.0000001 := by
    rw [Ug, sum_comm (s := range 10), sq (∑ _ ∈ _, _), sum_mul_sum, sum_product]
    --> ⊢ |∑ x_1 ∈ range 47, ∑ y ∈ range 47, cu (12 + (x_1, y).1) * cu (12 + (x_1, y).2) * ((‖x.1‖ ^ 2) ^ 0 * ga (tau (12 + (x_1, y).1) + tau (12 + (x_1, y).2)) x.1 * g (x_1, y) x.2) - ∑ i ∈ range 47, ∑ j ∈ range 47, (∑ x_1 ∈ range 10, cu (12 + i) * gs (tt (12 + i)) x (Xn x_1)) * ∑ x_1 ∈ range 10, cu (12 + j) * gs (tt (12 + j)) x (Xn x_1)| ≤ 1e-7
    refine le_trans (near_sum fun s hs => near_sum fun u hu => ?_) P.2.1
    --> s : ℕ;  hs : s ∈ range 47;  u : ℕ;  hu : u ∈ range 47
    --> ⊢ |cu (12 + (s, u).1) * cu (12 + (s, u).2) * ((‖x.1‖ ^ 2) ^ 0 * ga (tau (12 + (s, u).1) + tau (12 + (s, u).2)) x.1 * g (s, u) x.2) - (∑ x_1 ∈ range 10, cu (12 + s) * gs (tt (12 + s)) x (Xn x_1)) * ∑ x_1 ∈ range 10, cu (12 + u) * gs (tt (12 + u)) x (Xn x_1)| ≤ cu (12 + s) * cu (12 + u) * (100 * serr (t2 s u))
    obtain ⟨t1, c1, -⟩ := K.2.1 s (mem_range.1 hs); obtain ⟨t3, c3, -⟩ := K.2.1 u (mem_range.1 hu)
    --> t1 : 2 ≤ tt (12 + s);  c1 : 0 < cu (12 + s);  t3 : 2 ≤ tt (12 + u);  c3 : 0 < cu (12 + u)
    have k : |g (s, u) x.2 - ∑ a ∈ range 10 ×ˢ range 10, Real.exp (-tt (12 + s) ^ 2 * (x.2 - zn a.1) ^ 2) * Real.exp (-tt (12 + u) ^ 2 * (x.2 - zn a.2) ^ 2)| ≤ 100 * serr (t2 s u) := by
      refine (near_sum (e := fun _ => serr (t2 s u)) fun a ha => ?_).trans (by simp)
      --> a : ℕ × ℕ;  ha : a ∈ range 10 ×ˢ range 10
      --> ⊢ |gw2 (s, u).1 (s, u).2 a.1 a.2 * Ks 1.9 (t2 (s, u).1 (s, u).2) x.2 (gc2 (s, u).1 (s, u).2 a.1 a.2) - …| ≤ serr (t2 s u)
      obtain ⟨a1, a2⟩ := abs_le.1 (zn_le (mem_product.1 ha).1); obtain ⟨b1, b2⟩ := abs_le.1 (zn_le (mem_product.1 ha).2)
      --> a1 : -1.26 ≤ zn a.1;  a2 : zn a.1 ≤ 1.26;  b1 : -1.26 ≤ zn a.2;  b2 : zn a.2 ≤ 1.26
      have z : |gc2 s u a.1 a.2| ≤ 1.26 := by
        rw [gc2, gct, abs_le, le_div_iff₀ (by positivity), div_le_iff₀ (by positivity)]
        --> ⊢ -1.26 * (tt (12 + s) ^ 2 + tt (12 + u) ^ 2) ≤ tt (12 + s) ^ 2 * zn a.1 + tt (12 + u) ^ 2 * zn a.2 ∧ tt (12 + s) ^ 2 * zn a.1 + tt (12 + u) ^ 2 * zn a.2 ≤ 1.26 * (tt (12 + s) ^ 2 + tt (12 + u) ^ 2)
        exact ⟨by linear_combination tt (12 + s) ^ 2 * a1 + tt (12 + u) ^ 2 * b1, by linear_combination tt (12 + s) ^ 2 * a2 + tt (12 + u) ^ 2 * b2⟩
      have b := Ks_bounds (L := 1.9) (t := t2 s u) (y := gc2 s u a.1 a.2) (by norm_num) (Real.le_sqrt_of_sq_le (by nlinarith)) hx (by linarith)
      --> b : Real.exp (-t2 s u ^ 2 * (x.2 - gc2 s u a.1 a.2) ^ 2) - 17 * Real.exp (-(t2 s u * 0.64) ^ 2) ≤ Ks 1.9 (t2 s u) x.2 (gc2 s u a.1 a.2) ∧ (|gc2 s u a.1 a.2| ≤ 1.9 - 0.64 → Ks 1.9 (t2 s u) x.2 (gc2 s u a.1 a.2) ≤ Real.exp (-t2 s u ^ 2 * (x.2 - gc2 s u a.1 a.2) ^ 2) + 17 * Real.exp (-(t2 s u * 0.64) ^ 2))
      have : Real.exp (-tt (12 + s) ^ 2 * (x.2 - zn a.1) ^ 2) * Real.exp (-tt (12 + u) ^ 2 * (x.2 - zn a.2) ^ 2) = gw2 s u a.1 a.2 * Real.exp (-t2 s u ^ 2 * (x.2 - gc2 s u a.1 a.2) ^ 2) := by
        rw [gw2, gwt, t2, Real.sq_sqrt (by positivity), gc2, gct, ← Real.exp_add, ← Real.exp_add]; congr 1; field_simp; /-> ⊢ (-(tt (12 + s) ^ 2 * (x.2 - zn a.1) ^ 2) + -(tt (12 + u) ^ 2 * (x.2 - zn a.2) ^ 2)) * (tt (12 + s) ^ 2 + tt (12 + u) ^ 2) = -(tt (12 + s) ^ 2 * tt (12 + u) ^ 2 * (zn a.1 - zn a.2) ^ 2) + -(x.2 * (tt (12 + s) ^ 2 + tt (12 + u) ^ 2) - (tt (12 + s) ^ 2 * zn a.1 + tt (12 + u) ^ 2 * zn a.2)) ^ 2 -/ ring
      rw [this, ← mul_sub, abs_mul]
      --> ⊢ |gw2 (s, u).1 (s, u).2 a.1 a.2| * |… - Real.exp (-t2 s u ^ 2 * (x.2 - gc2 s u a.1 a.2) ^ 2)| ≤ serr (t2 s u)
      refine (mul_le_of_le_one_left (abs_nonneg _) (by rw [gw2, gwt, Real.abs_exp, Real.exp_le_one_iff, neg_nonpos]; positivity)).trans ?_
      --> ⊢ … ≤ serr (t2 s u)
      simp only [abs_le, serr]; /-> ⊢ -(17 * Real.exp (-(t2 s u * 0.64) ^ 2)) ≤ Ks 1.9 (t2 s u) x.2 (gc2 s u a.1 a.2) - … ∧ Ks 1.9 (t2 s u) x.2 (gc2 s u a.1 a.2) - Real.exp (-t2 s u ^ 2 * (x.2 - gc2 s u a.1 a.2) ^ 2) ≤ 17 * Real.exp (-(t2 s u * 0.64) ^ 2) -/ constructor <;> linarith [b.1, b.2 (by linarith)]
    refine le_of_eq_of_le ?_ (near_mul k (abs_of_pos (mul_pos c1 c3)).le (ga_pos _ x.1) (ga_le (add_pos (tau47 K hs) (tau47 K hu)).le _))
    --> ⊢ … = |cu (12 + s) * cu (12 + u) * (ga (tau (12 + s) + tau (12 + u)) x.1 * g (s, u) x.2) - cu (12 + s) * cu (12 + u) * (ga (tau (12 + s) + tau (12 + u)) x.1 * ∑ a ∈ range 10 ×ˢ range 10, Real.exp (-tt (12 + s) ^ 2 * (x.2 - zn a.1) ^ 2) * Real.exp (-tt (12 + u) ^ 2 * (x.2 - zn a.2) ^ 2))|
    rw [pow_zero, one_mul, sum_mul_sum]; congr 2; simp only [sum_product, mul_sum]; insum; simp only [gs, Xn, sub_zero, ga_add, tau]; ring
  have a := pow_le_pow_left₀ (abs_nonneg _) (Ush_near K hx) 2; rw [sq_abs] at a
  --> a : (Ush x - Ug x) ^ 2 ≤ 1e-6 ^ 2
  linear_combination 1.0001 * (abs_le.1 n).1 + 10001 * a + sq_nonneg (0.01 * Ug x - 100 * (Ush x - Ug x))

theorem in_box {j : Idx} {x} (h : j.2.1 = 0) (z : eJ 1.9 j x ≠ 0) : bx 1.9 x.2 = 1 ∧ |x.2| ≤ 1.9 :=
  (bx_cases _ _).resolve_right fun c => z (by simp [eJ, pe, rc, ez, h, c.1])
theorem rmat_bx : RMat (eJ 1.9) (fun x => bx 1.9 x.2) fun i j => if i = j then (if i.2.1 = 0 then 1 else 0) else 0 := by
  refine ⟨(on_eJ L19).l2, ((bdd_bx _).comp measurable_snd).ofReal, fun i j => ?_⟩
  --> i j : Idx
  --> ⊢ (ip (eJ 1.9 i) fun x => ↑((fun x => bx 1.9 x.2) x) * eJ 1.9 j x) = ↑(if i = j then if i.2.1 = 0 then 1 else 0 else 0)
  have : (fun x : XX => bx 1.9 x.2 * eJ 1.9 j x) = fun x => (if j.2.1 = 0 then 1 else 0) * eJ 1.9 j x := by
    ext x; simp only [eJ, pe, rc]; rw [mul_comm, mul_assoc, ← Complex.ofReal_mul, ez_bx L19]; /-> x : XX  ⊢ el j.1 x.1 * ↑(if j.2.1 = 0 then ez 1.9 j.2 x.2 else 0) = (if j.2.1 = 0 then 1 else 0) * (el j.1 x.1 * ↑(ez 1.9 j.2 x.2)) -/ split_ifs <;> simp
  rw [this, ip_mul_right, (on_eJ L19).on]; /-> ⊢ ((if j.2.1 = 0 then 1 else 0) * if i = j then 1 else 0) = ↑(if i = j then if i.2.1 = 0 then 1 else 0 else 0) -/ by_cases h : i = j <;> simp [h, apply_ite Complex.ofReal]
theorem RMat.flat {V m} (H : RMat el V m) : RMat (eJ 1.9) (fun x => V x.1) fun i j => if i.2 = j.2 then m i.1 j.1 else 0 :=
  (H.prod ((on_ez L19).const 1)).congr (by simp) (by simp)
theorem Ug_le (K : Kern.Facts) (x : XX) : 0 ≤ Ug x ∧ Ug x ≤ ∑ s ∈ range 47, 10 * (cu (12 + s) * ga (tau (12 + s)) x.1) ∧
    Ug x ≤ 1.001 * (∑ s ∈ range 47, cl (12 + s) * ga (tau (12 + s)) x.1 + 72) := by
  have c {s} (h : s ∈ range 47) := (K.2.1 s (mem_range.1 h)).2
  --> c : ∀ {s : ℕ}, s ∈ range 47 → 0 < cu (12 + s) ∧ cu (12 + s) ≤ 1.001 * cl (12 + s)
  have c' {s} (h : s ∈ range 47) := (K.1 (12 + s) (by simp at h; omega)).2
  --> c' : ∀ {s : ℕ}, s ∈ range 47 → 0 < cl (12 + s)
  have g (s a) : gs (tt s) x (Xn a) ≤ ga (tau s) x.1 := by
    simp only [gs, Xn, sub_zero]; /-> ⊢ ga (tt s ^ 2 / 750) x.1 * Real.exp (-tt s ^ 2 * (x.2 - zn a) ^ 2) ≤ ga (tau s) x.1 -/ exact mul_le_of_le_one_right (ga_pos _ _).le (by rw [Real.exp_le_one_iff, neg_mul, neg_nonpos]; /-> ⊢ 0 ≤ tt s ^ 2 * (x.2 - zn a) ^ 2 -/ positivity)
  refine ⟨sum_nonneg fun _ _ => sum_nonneg fun s h => (mul_pos (c h).1 (gs_pos _ _ _)).le,
    (sum_le_sum fun a _ => sum_le_sum fun s h => mul_le_mul_of_nonneg_left (g _ a) (c h).1.le).trans (by simp [mul_sum]), ?_⟩
  --> ⊢ Ug x ≤ 1.001 * (∑ s ∈ range 47, cl (12 + s) * ga (tau (12 + s)) x.1 + 72)
  have A0 : 0 ≤ ∑ s ∈ range 47, cl (12 + s) * ga (tau (12 + s)) x.1 := sum_nonneg fun s h => (mul_pos (c' h) (ga_pos _ _)).le
  have k (a) : ∑ s ∈ range 47, cl (12 + s) * gs (tt (12 + s)) x (Xn a) ≤ (if |x.2 - zn a| < 0.14 then ∑ s ∈ range 47, cl (12 + s) * ga (tau (12 + s)) x.1 else 0) + 7.2 := by
    split_ifs with h
    --> h : |x.2 - zn a| < 0.14
    --> ⊢ ∑ s ∈ range 47, cl (12 + s) * gs (tt (12 + s)) x (Xn a) ≤ ∑ s ∈ range 47, cl (12 + s) * ga (tau (12 + s)) x.1 + 7.2
    · linarith [sum_le_sum (s := range 47) fun s h => mul_le_mul_of_nonneg_left (g (12 + s) a) (c' h).le]
    --> h : ¬|x.2 - zn a| < 0.14  ⊢ ∑ s ∈ range 47, cl (12 + s) * gs (tt (12 + s)) x (Xn a) ≤ 0 + 7.2
    have d : (0.14 : ℝ) ^ 2 ≤ (x.2 - (Xn a).2) ^ 2 := by rw [← sq_abs (_ - _)]; gcongr; /-> ⊢ 0.14 ≤ |x.2 - (Xn a).2| -/ exact not_lt.1 h
    have := gauss_low K (r := 0.14) (by norm_num); rw [split59] at this
    --> this : ∑ s ∈ range 12, cl s * Real.exp (-tt s ^ 2 * 0.14 ^ 2) + ∑ s ∈ range 47, cl (12 + s) * Real.exp (-tt (12 + s) ^ 2 * 0.14 ^ 2) ≤ 0.9999996 * (1 / 0.14) + 1e-9
    linarith [sum_le_sum (s := range 47) fun s h => mul_le_mul_of_nonneg_left (gs_le (t := tt (12 + s)) d) (c' h).le,
      sum_nonneg (s := range 12) fun s h => (mul_pos (K.1 s (by simp at h; omega)).2 (Real.exp_pos (-tt s ^ 2 * 0.14 ^ 2))).le]
  trans 1.001 * ∑ a ∈ range 10, ∑ s ∈ range 47, cl (12 + s) * gs (tt (12 + s)) x (Xn a)
  --> ⊢ Ug x ≤ 1.001 * ∑ a ∈ range 10, ∑ s ∈ range 47, cl (12 + s) * gs (tt (12 + s)) x (Xn a)
  · simp only [mul_sum, ← mul_assoc]; /-> ⊢ Ug x ≤ ∑ x_1 ∈ range 10, ∑ x_2 ∈ range 47, 1.001 * cl (12 + x_2) * gs (tt (12 + x_2)) x (Xn x_1) -/ exact sum_le_sum fun _ _ => sum_le_sum fun s h => mul_le_mul_of_nonneg_right (c h).2 (gs_pos _ _ _).le
  --> ⊢ 1.001 * ∑ a ∈ range 10, ∑ s ∈ range 47, cl (12 + s) * gs (tt (12 + s)) x (Xn a) ≤ …
  refine mul_le_mul_of_nonneg_left ((sum_le_sum fun a _ => k a).trans ?_) (by norm_num)
  --> ⊢ ∑ i ∈ range 10, ((if |x.2 - zn i| < 0.14 then … else 0) + 7.2) ≤ ∑ s ∈ range 47, cl (12 + s) * ga (tau (12 + s)) x.1 + 72
  rw [sum_add_distrib, ← sum_filter, sum_const, nsmul_eq_mul]; refine add_le_add (mul_le_of_le_one_left A0 ?_) (by norm_num)
  --> ⊢ ↑(#({a ∈ range 10 | |x.2 - zn a| < 0.14})) ≤ 1
  refine Nat.cast_le_one.2 (card_le_one.2 fun a ha b hb => ?_)
  --> a : ℕ;  ha : a ∈ {a ∈ range 10 | |x.2 - zn a| < 0.14};  b : ℕ
  --> hb : b ∈ {a ∈ range 10 | |x.2 - zn a| < 0.14}  ⊢ a = b
  obtain ⟨a1, a2⟩ := abs_lt.1 (mem_filter.1 ha).2; obtain ⟨b1, b2⟩ := abs_lt.1 (mem_filter.1 hb).2; unfold zn at a1 a2 b1 b2
  --> a1 : -0.14 < x.2 - (0.28 * ↑a - 1.26);  a2 : x.2 - (0.28 * ↑a - 1.26) < 0.14
  --> b1 : -0.14 < x.2 - (0.28 * ↑b - 1.26);  b2 : x.2 - (0.28 * ↑b - 1.26) < 0.14
  have : a < b + 1 ∧ b < a + 1 := by rify; /-> ⊢ ↑a < ↑b + 1 ∧ ↑b < ↑a + 1 -/ constructor <;> linarith
  omega
def mU (m0 m1 : Idx → Idx → ℝ) (i j : Idx) : ℝ := -4 * m0 i j + m1 i j + -kap0 * if i = j then (if i.2.1 = 0 then 1 else 0) else 0
theorem rmat_U {m0 m1} (A0 : Ax 0 Ush m0) (A1 : Ax 1 Usm m1) : RMat (eJ 1.9) Utot (mU m0 m1) :=
  (((A0.mat.mul (-4)).add A1.mat).add (rmat_bx.mul (-kap0))).congr (fun x => by unfold Utot; ring) fun _ _ => rfl
/-- Rough bounds on the potential, for the states that the matrices leave out. -/
theorem rough (K : Kern.Facts) (O : Ons.Facts) (P : Pot.Facts) {m0 m1} (A0 : Ax 0 Ush m0) (A1 : Ax 1 Usm m1) (t : Finset Idx) (ht : ∀ j ∈ t, j.2.1 = 0) (u : Idx → ℝ) :
    0 ≤ bil t (mU m0 m1) u u + ∑ j ∈ t, (if j.1.1 = 0 ∧ 110 ≤ j.1.2 then 0 else 152 * (j.1.1 : ℝ) + 800) * u j ^ 2 := by
  have on := on_eJ L19
  --> on : ON (eJ 1.9)
  have p6 : (0 : ℝ) < 0.06 := by norm_num
  obtain ⟨w, W⟩ : ∃ w, RMat (eJ 1.9) (fun x => 4 * (bx 1.9 x.2 * Ush x) + 4 * ga 0.06 x.1 + 0.00001) w := ⟨_, ((A0.mat.mul 4).add ((rmat_ga p6).flat.mul 4)).add (on.const _)⟩
  have h0 := (on.const 0.49).le_on ((rmat_U A0 A1).add W) t u fun x j hj z => by
    --> x : XX;  j : Idx;  hj : j ∈ t;  z : eJ 1.9 j x ≠ 0
    --> ⊢ 0.49 ≤ Utot x + (4 * (bx 1.9 x.2 * Ush x) + 4 * ga 6e-2 x.1 + 1e-5)
    obtain ⟨a, b⟩ := in_box (ht j hj) z; simp only [Utot, a]; /-> a : bx 1.9 x.2 = 1;  b : |x.2| ≤ 1.9  ⊢ 0.49 ≤ 1 * (-4 * Ush x + Usm x - kap0) + (4 * (1 * Ush x) + 4 * ga 6e-2 x.1 + 1e-5) -/ linarith [((Usm_bounds K O x (by linarith)).2 b).2]
  --> h0 : bil t (fun i j => if i = j then 0.49 else 0) u u ≤ bil t (fun i j => mU m0 m1 i j + w i j) u u
  have h1 (u) := (on.const 0).le_on W t u fun x j hj z => by
    --> h0 : bil t (fun i j => if i = j then 0.49 else 0) u✝ u✝ ≤ bil t (fun i j => mU m0 m1 i j + w i j) u✝ u✝
    --> x : XX;  j : Idx;  hj : j ∈ t;  z : eJ 1.9 j x ≠ 0
    --> ⊢ 0 ≤ 4 * (bx 1.9 x.2 * Ush x) + 4 * ga 6e-2 x.1 + 1e-5
    obtain ⟨a, b⟩ := in_box (ht j hj) z; simp only [a]; /-> a : bx 1.9 x.2 = 1;  b : |x.2| ≤ 1.9  ⊢ 0 ≤ 4 * (1 * Ush x) + 4 * ga 6e-2 x.1 + 1e-5 -/ linarith [(abs_le.1 (Ush_near K b)).1, (Ug_le K x).1, ga_pos 0.06 x.1]
  --> h1 : ∀ (u : Idx → ℝ), bil t (fun i j => if i = j then 0 else 0) u u ≤ bil t w u u
  have h2 (u : Idx → ℝ) : bil t w u u ≤ ∑ j ∈ t, (138 * (j.1.1 : ℝ) + 727) * u j ^ 2 := by
    obtain ⟨m, V⟩ : ∃ m, RMat el (fun z => 1 / 27.4 * (∑ s ∈ range 47, cl (12 + s) * ga (tau (12 + s)) z + -0.000000001)) m :=
      ⟨_, ((RMat.sum l2_el _ fun s h => (rmat_ga (tau47 K h)).mul _).add (on_el.const _)).mul _⟩
    have a := W.le_on ((V.flat.mul 109.7096).add (on.const 294)) t u fun x j hj z => by
      --> x : XX;  j : Idx;  hj : j ∈ t;  z : eJ 1.9 j x ≠ 0
      --> ⊢ 4 * (bx 1.9 x.2 * Ush x) + 4 * ga 6e-2 x.1 + 1e-5 ≤ 109.7096 * (1 / 27.4 * (∑ s ∈ range 47, cl (12 + s) * ga (tau (12 + s)) x.1 + -1e-9)) + 294
      obtain ⟨a, b⟩ := in_box (ht j hj) z; simp only [a]; /-> a : bx 1.9 x.2 = 1;  b : |x.2| ≤ 1.9  ⊢ 4 * (1 * Ush x) + 4 * ga 6e-2 x.1 + 1e-5 ≤ … -/ linarith [(abs_le.1 (Ush_near K b)).2, (Ug_le K x).2.2, ga_le p6.le x.1]
    --> a : bil t w u u ≤ bil t (fun i j => (109.7096 * if i.2 = j.2 then m i.1 j.1 else 0) + if i = j then 294 else 0) u u
    have pb := plane_bound V (l := 0.62) (fun z => by
      --> z : ℂ  ⊢ 1 / 27.4 * (∑ s ∈ range 47, cl (12 + s) * ga (tau (12 + s)) z + -1e-9) * ‖z‖ ≤ 1
      by_cases z0 : z = 0
      --> z0 : z = 0
      · simp [z0]
      --> z0 : ¬z = 0
      have p := norm_pos_iff.2 z0
      --> p : 0 < ‖z‖
      have := gauss_low K (r := ‖z‖ / √750) (by positivity)
      --> this : ∑ s ∈ range 59, cl s * Real.exp (-tt s ^ 2 * (‖z‖ / √750) ^ 2) ≤ 0.9999996 * (1 / (‖z‖ / √750)) + 1e-9
      simp only [split59, show ∀ s, Real.exp (-tt s ^ 2 * (‖z‖ / √750) ^ 2) = ga (tau s) z from fun s => by rw [div_pow, Real.sq_sqrt (by norm_num), ga, tau]; congr 1; ring, one_div_div] at this
      --> this : ∑ s ∈ range 12, cl s * ga (tau s) z + ∑ s ∈ range 47, cl (12 + s) * ga (tau (12 + s)) z ≤ 0.9999996 * (√750 / ‖z‖) + 1e-9
      have q : √750 / ‖z‖ ≤ 27.4 / ‖z‖ := by gcongr; /-> ⊢ √750 ≤ 27.4 -/ exact Real.sqrt_le_iff.2 (by norm_num)
      rw [← le_div_iff₀ p]; have r : 0 ≤ √750 / ‖z‖ := by positivity
      --> ⊢ 1 / 27.4 * (∑ s ∈ range 47, cl (12 + s) * ga (tau (12 + s)) z + -1e-9) ≤ 1 / ‖z‖
      linear_combination (this + q + 0.0000004 * r + sum_nonneg (s := range 12) fun s h => (mul_pos (K.1 s (by simp at h; omega)).2 (ga_pos (tau s) z)).le) / 27.4) (by norm_num)
    --> pb : ∀ (s : Finset (ℕ × ℕ)) (c : ℕ × ℕ → ℝ), bil s m c c ≤ ∑ f ∈ s, 1.01 * (0.62 * (2 * ↑f.1 + 1) + 2 / 0.62) * c f ^ 2
    have b : bil t (fun i j => if i.2 = j.2 then m i.1 j.1 else 0) u u ≤ ∑ j ∈ t, 1.01 * (0.62 * (2 * (j.1.1 : ℝ) + 1) + 2 / 0.62) * u j ^ 2 := by
      rw [bil_blocks Prod.snd fun _ _ _ _ z => of_ite z, ← sum_fiberwise_of_maps_to (t := t.image Prod.snd) fun i hi => mem_image_of_mem Prod.snd hi]
      --> ⊢ ∑ k ∈ image Prod.snd t, bil ({x ∈ t | x.2 = k}) (fun x x_1 => if x.2 = x_1.2 then m x.1 x_1.1 else 0) u u ≤ ∑ j ∈ image Prod.snd t, ∑ i ∈ t with i.2 = j, 1.01 * (0.62 * (2 * ↑i.1.1 + 1) + 2 / 0.62) * u i ^ 2
      refine sum_le_sum fun z _ => ?_
      --> z : ℤ × ℕ;  x✝ : z ∈ image Prod.snd t  ⊢ bil ({x ∈ t | x.2 = z}) … u u ≤ ∑ i ∈ t with i.2 = z, …
      have inj : Set.InjOn Prod.fst (t.filter (·.2 = z) : Set Idx) := fun i a j b e => Prod.ext e ((mem_filter.1 a).2.trans (mem_filter.1 b).2.symm)
      have := pb ((t.filter (·.2 = z)).image Prod.fst) fun f => u (f, z)
      --> this : (bil (image Prod.fst ({x ∈ t | x.2 = z})) m (fun f => u (f, z)) fun f => u (f, z)) ≤ ∑ f ∈ image Prod.fst ({x ∈ t | x.2 = z}), 1.01 * (0.62 * (2 * ↑f.1 + 1) + 2 / 0.62) * u (f, z) ^ 2
      simp only [bil, sum_image inj] at this
      --> this : ∑ x ∈ t with x.2 = z, ∑ x_1 ∈ t with x_1.2 = z, u (x.1, z) * m x.1 x_1.1 * u (x_1.1, z) ≤ ∑ x ∈ t with x.2 = z, 1.01 * (0.62 * (2 * ↑x.1.1 + 1) + 2 / 0.62) * u (x.1, z) ^ 2
      have e {j : Idx} (h : j ∈ t.filter (·.2 = z)) : (j.1, z) = j := by rw [← (mem_filter.1 h).2]
      refine le_trans (le_of_eq (sum_congr rfl fun i a => sum_congr rfl fun j b => ?_)) (this.trans_eq (sum_congr rfl fun j b => by rw [e b]))
      --> i : (ℕ × ℕ) × ℤ × ℕ;  a : i ∈ {x ∈ t | x.2 = z};  j : (ℕ × ℕ) × ℤ × ℕ;  b : j ∈ {x ∈ t | x.2 = z}
      --> ⊢ u i * (fun x x_1 => if x.2 = x_1.2 then m x.1 x_1.1 else 0) i j * u j = u (i.1, z) * m i.1 j.1 * u (j.1, z)
      simp only [e a, e b, (mem_filter.1 a).2, (mem_filter.1 b).2, if_true]
    rw [bil_add, bil_mul, bil_diag] at a; grw [a, b]
    --> a : bil t w u u ≤ 109.7096 * bil t (fun i j => if i.2 = j.2 then m i.1 j.1 else 0) u u + ∑ i ∈ t, 294 * (u i * u i)
    --> ⊢ 109.7096 * ∑ j ∈ t, 1.01 * (0.62 * (2 * ↑j.1.1 + 1) + 2 / 0.62) * u j ^ 2 + ∑ i ∈ t, 294 * (u i * u i) ≤ …
    rw [mul_sum, ← sum_add_distrib]; /-> ⊢ ∑ x ∈ t, (109.7096 * (1.01 * (0.62 * (2 * ↑x.1.1 + 1) + 2 / 0.62) * u x ^ 2) + 294 * (u x * u x)) ≤ … -/ exact sum_le_sum fun j _ => by nlinarith [sq_nonneg (u j), mul_nonneg (Nat.cast_nonneg (α := ℝ) j.1.1) (sq_nonneg (u j))]
  have h3 (u : Idx → ℝ) (h : ∀ j, u j ≠ 0 → j.1.1 = 0 ∧ 110 ≤ j.1.2) : bil t w u u ≤ ∑ j ∈ t, 0.49 / 11 * u j ^ 2 := by
    refine (W.le_on (((RMat.sum l2_el (range 47) fun s h => (rmat_ga (tau47 K h)).mul (40 * cu (12 + s))).add ((rmat_ga p6).mul 4)).add (on_el.const 0.00002)).flat t u fun x j hj z => ?_).trans
      (sum_le_sum fun i hi => ?_)
    --> x : XX;  j : Idx;  hj : j ∈ t;  z : eJ 1.9 j x ≠ 0
    --> ⊢ 4 * (bx 1.9 x.2 * Ush x) + 4 * ga 6e-2 x.1 + 1e-5 ≤ ∑ k ∈ range 47, 40 * cu (12 + k) * ga (tau (12 + k)) x.1 + 4 * ga 6e-2 x.1 + 2e-5
    · obtain ⟨a, b⟩ := in_box (ht j hj) z; have := (Ug_le K x).2.1; simp only [a, mul_assoc, ← mul_sum] at this ⊢; /-> a : bx 1.9 x.2 = 1;  b : |x.2| ≤ 1.9;  this : Ug x ≤ 10 * ∑ i ∈ range 47, cu (12 + i) * ga (tau (12 + i)) x.1  ⊢ 4 * (1 * Ush x) + 4 * ga 6e-2 x.1 + 1e-5 ≤ 40 * ∑ i ∈ range 47, cu (12 + i) * ga (tau (12 + i)) x.1 + 4 * ga 6e-2 x.1 + 2e-5 -/ linarith [(abs_le.1 (Ush_near K b)).2]
    --> i : Idx;  hi : i ∈ t
    --> ⊢ ∑ j ∈ t, u i * (fun i j => if i.2 = j.2 then ∑ k ∈ range 47, 40 * cu (12 + k) * T1 (tau (12 + k)) 0 0 i.1 j.1 + 4 * T1 6e-2 0 0 i.1 j.1 + if i.1 = j.1 then 2e-5 else 0 else 0) i j * u j ≤ 0.49 / 11 * u i ^ 2
    by_cases z : u i = 0
    --> z : u i = 0
    · simp [z]
    --> z : ¬u i = 0
    obtain ⟨⟨n, k⟩, y⟩ := i; obtain ⟨rfl, hk⟩ : n = 0 ∧ 110 ≤ k := h _ z
    --> y : ℤ × ℕ;  k : ℕ  ⊢ ∑ j ∈ t, u ((0, k), y) * … ((0, k), y) j * u j ≤ 0.49 / 11 * u ((0, k), y) ^ 2
    rw [sum_eq_single_of_mem _ hi]
    --> ⊢ u ((0, k), y) * … ((0, k), y) ((0, k), y) * u ((0, k), y) ≤ 0.49 / 11 * u ((0, k), y) ^ 2
    · simp only [T1_lll, if_true]; rw [mul_right_comm, mul_comm, ← sq]; refine mul_le_mul_of_nonneg_right ((le_div_iff₀' (by norm_num)).2 (le_trans ?_ P.2.2.1)) (sq_nonneg _)
      --> ⊢ 11 * (∑ x ∈ range 47, 40 * cu (12 + x) * (1 / (1 + tau (12 + x)) ^ (k + 1)) + 4 * (1 / (1 + 6e-2) ^ (k + 1)) + 2e-5) ≤ 11 * (∑ s ∈ range 47, 40 * cu (12 + s) * (1 / (1 + tau (12 + s)) ^ 111) + 4 * (1 / (1 + 6e-2) ^ 111) + 2e-5)
      have m {x : ℝ} (h : 0 < x) : 1 / (1 + x) ^ (k + 1) ≤ 1 / (1 + x) ^ 111 := one_div_le_one_div_of_le (by positivity) (pow_le_pow_right₀ (by linarith) (by omega))
      gcongr 11 * (∑ s ∈ _, _ * ?_ + 4 * ?_ + _) with s hs
      --> s : ℕ;  hs : s ∈ range 47  ⊢ 0 ≤ 40 * cu (12 + s)
      exacts [by linarith [(K.2.1 s (mem_range.1 hs)).2.1], m (tau47 K hs), m p6]
    --> ⊢ ∀ b ∈ t, b ≠ ((0, k), y) → u ((0, k), y) * … ((0, k), y) b * u b = 0
    · rintro ⟨⟨n, k'⟩, y'⟩ - ne; by_contra z; obtain rfl : n = 0 := (h _ (ofr z)).1
      --> y' : ℤ × ℕ;  k' : ℕ  ⊢ False
      obtain ⟨rfl, z'⟩ : y = y' ∧ _ := of_ite' (ofr (ofl z))
      --> ne : ((0, k'), y) ≠ ((0, k), y);  z : ¬u ((0, k), y) * … ((0, k), y) ((0, k'), y) * u ((0, k'), y) = 0
      --> z' : (∑ k_1 ∈ range 47, 40 * cu (12 + k_1) * T1 (tau (12 + k_1)) 0 0 ((0, k), y).1 ((0, k'), y).1 + 4 * T1 6e-2 0 0 ((0, k), y).1 ((0, k'), y).1 + if ((0, k), y).1 = ((0, k'), y).1 then 2e-5 else 0) ≠ 0
      exact z' (by simp [T1_lll, show k ≠ k' from fun e => ne (e ▸ rfl)])
  let a (j : Idx) := if j.1.1 = 0 ∧ 110 ≤ j.1.2 then u j else 0
  let b (j : Idx) := if j.1.1 = 0 ∧ 110 ≤ j.1.2 then 0 else u j
  have s : bil t w u u = bil t w (fun j => a j + b j) fun j => a j + b j := by simp only [a, b, ite_add_ite, add_zero, zero_add, ite_self]
  have n := h1 fun j => -10 * a j + b j
  --> n : (bil t (fun i j => if i = j then 0 else 0) (fun j => -10 * a j + b j) fun j => -10 * a j + b j) ≤ bil t w (fun j => -10 * a j + b j) fun j => -10 * a j + b j
  have f : 11 * ∑ j ∈ t, 0.49 / 11 * a j ^ 2 + 1.1 * ∑ j ∈ t, (138 * (j.1.1 : ℝ) + 727) * b j ^ 2 ≤
      ∑ j ∈ t, 0.49 * (u j * u j) + ∑ j ∈ t, (if j.1.1 = 0 ∧ 110 ≤ j.1.2 then 0 else 152 * (j.1.1 : ℝ) + 800) * u j ^ 2 := by
    simp only [mul_sum, ← sum_add_distrib, a, b]; refine sum_le_sum fun j _ => ?_
    --> j : Idx;  x✝ : j ∈ t
    --> ⊢ 11 * (0.49 / 11 * (if j.1.1 = 0 ∧ 110 ≤ j.1.2 then u j else 0) ^ 2) + 1.1 * ((138 * ↑j.1.1 + 727) * (if j.1.1 = 0 ∧ 110 ≤ j.1.2 then 0 else u j) ^ 2) ≤ 0.49 * (u j * u j) + …
    split_ifs <;> nlinarith [sq_nonneg (u j), mul_nonneg (Nat.cast_nonneg (α := ℝ) j.1.1) (sq_nonneg (u j))]
  have h3 := h3 a fun j => of_ite; have h2 := h2 b
  --> h3 : bil t w a a ≤ ∑ j ∈ t, 0.49 / 11 * a j ^ 2
  --> h2 : bil t w b b ≤ ∑ j ∈ t, (138 * ↑j.1.1 + 727) * b j ^ 2
  rw [bil_diag] at n h0; rw [bil_add] at h0
  --> h0 : ∑ i ∈ t, 0.49 * (u i * u i) ≤ bil t (mU m0 m1) u u + bil t w u u
  --> n : ∑ i ∈ t, 0 * ((-10 * a i + b i) * (-10 * a i + b i)) ≤ …
  simp only [bil_add_left, bil_add_right, bil_mul_left, bil_mul_right, zero_mul, sum_const_zero] at n s; /-> n : 0 ≤ -10 * (-10 * bil t w a a + bil t w b a) + (-10 * bil t w a b + bil t w b b);  s : bil t w u u = bil t w a a + bil t w b a + (bil t w a b + bil t w b b) -/ linarith

def mf (u w g i : ℕ) (I J : Idx) : ℝ := ∑ s ∈ range 12, ∑ e ∈ range 5, T1 (tau s) (e + u) (e + w) I.1 J.1 * ∫ z, ez 1.9 I.2 z * ez 1.9 J.2 z * (bx 10 z * zA g i s e z)
theorem bdd_zA (g i s e) : Bdd (zA g i s e) := .sum _ fun _ _ => (Bdd.const _).mul (bdd_tg _ _)
theorem mat_f (K : Kern.Facts) (u w g i) : HasMat (eJ 1.9) (fA u w g i) (mf u w g i) :=
  .sum (on_eJ L19).l2 _ fun s h => .sum (on_eJ L19).l2 _ fun e _ =>
    (mat_T1 (tau_pos K (s := s) (by simp at h; omega)) _ _).prod (rmat_real (l2_ez 1.9) ((bdd_bx 10).mul (bdd_zA g i s e)))
theorem mf_tr (K : Kern.Facts) (u w g i I J) : mf w u g i I J = mf u w g i J I := by
  have := (mat_f K u w g i).cj.eq I J; simp only [fA_conj] at this; /-> this : (ip (eJ 1.9 I) fun x => fA w u g i x * eJ 1.9 J x) = ↑(mf u w g i J I) -/ exact_mod_cast ((mat_f K w u g i).eq I J).symm.trans this
theorem mf_box (u w g i) {I : Idx} (h : I.2.1 = 0) (J : Idx) :
    mf u w g i I J = ∑ s ∈ range 12, ∑ e ∈ range 5, T1 (tau s) (e + u) (e + w) I.1 J.1 * ZO (mo 1.9 (zA g i s e)) I.2 J.2 := by
  refine sum_congr rfl fun s _ => sum_congr rfl fun e _ => congrArg _ ?_
  --> s : ℕ;  x✝¹ : s ∈ range 12;  e : ℕ;  x✝ : e ∈ range 5
  --> ⊢ ∫ (z : ℝ), ez 1.9 I.2 z * ez 1.9 J.2 z * (bx 10 z * zA g i s e z) = ZO (mo 1.9 (zA g i s e)) I.2 J.2
  rw [ZO, Z1, ← int_pm L19 (bdd_zA _ _ _ _)]; congr 1; ext z; rw [← (zf_ez L19).mul I.2 J.2]
  --> z : ℝ
  --> ⊢ ez 1.9 I.2 z * ez 1.9 J.2 z * (bx 10 z * zA g i s e z) = ez 1.9 I.2 z * ez 1.9 J.2 z * bx 1.9 z * zA g i s e z
  rcases bx_cases 1.9 z with a | a
  --> a : bx 1.9 z = 1 ∧ |z| ≤ 1.9
  · rw [a.1, ((bx_cases 10 z).resolve_right fun c => by linarith [a.2, c.2]).1]; /-> ⊢ ez 1.9 I.2 z * ez 1.9 J.2 z * (1 * zA g i s e z) = ez 1.9 I.2 z * ez 1.9 J.2 z * 1 * zA g i s e z -/ ring
  --> a : bx 1.9 z = 0 ∧ 1.9 ≤ |z|
  · simp [ez, h, a.1]
theorem mo_zA (g i s e c) : mo 1.9 (zA g i s e) c = if c % 2 = g % 2 then ∑ j ∈ range (Jw s), wa (g / 2) s e * ghw s j * AO (ai g + i) s e j * CW c j else 0 := by
  refine (mo_sum _ _ (fun _ => bdd_tg _ _) c).trans ?_; simp only [mo_tg L19 (Nat.mod_lt g two_pos), CW]; /-> ⊢ (∑ x ∈ range (Jw s), wa (g / 2) s e * ghw s x * AO (ai g + i) s e x * if c % 2 = g % 2 then csm 1.9 c (↑x * bet) else 0) = if c % 2 = g % 2 then ∑ j ∈ range (Jw s), … * csm 1.9 c (↑j * bet) else 0 -/ split_ifs <;> simp
def mB (g i f : ℕ) := mf (if f = 0 then g / 2 else 0) (if f = 0 then 0 else g / 2) g i
theorem mB_le (K : Kern.Facts) (O : Ons.Facts) (s t : Finset Idx) (u : Idx → ℝ) :
    ∑ g ∈ range 12, ∑ i ∈ range (cnt g), ∑ f ∈ range 2, ∑ I ∈ s, (∑ J ∈ t, mB g i f I J * u J) ^ 2 ≤ w0 * ∑ J ∈ t, u J ^ 2 ∧ 0 < w0 := by
  have p : 0 < w0 := add_pos_of_nonneg_of_pos (sum_nonneg fun s h => (K.1 s (by simp at h; omega)).2.le) (by norm_num)
  have := (on_eJ L19).closure_le ((range 12).sigma fun g => range (cnt g) ×ˢ range 2) (m := fun a => mB a.1 a.2.1 a.2.2) (fun a _ => mat_f K _ _ _ _) ((on_eJ L19).const w0) t s u fun x _ _ _ => by
    --> x : XX;  x✝² : Idx;  x✝¹ : x✝² ∈ t;  x✝ : eJ 1.9 x✝² x ≠ 0
    --> ⊢ ∑ a ∈ (range 12).sigma fun g => range (cnt g) ×ˢ range 2, ‖fA (if a.snd.2 = 0 then a.fst / 2 else 0) (if a.snd.2 = 0 then 0 else a.fst / 2) a.fst a.snd.1 x‖ ^ 2 ≤ w0
    have a := features K O fun _ : Unit => x
    --> a : ∑ g ∈ range 12, ∑ i ∈ range (cnt g), ‖∑ k, fA (g / 2) 0 g i x‖ ^ 2 ≤ (∑ k, ∑ l, wB x x) / 2
    have e (g i) : ‖fA 0 (g / 2) g i x‖ = ‖fA (g / 2) 0 g i x‖ := by rw [← fA_conj, Complex.norm_conj]
    simp only [Fintype.sum_unique] at a
    --> a : ∑ x_1 ∈ range 12, ∑ x_2 ∈ range (cnt x_1), ‖fA (x_1 / 2) 0 x_1 x_2 x‖ ^ 2 ≤ wB x x / 2
    simp only [sum_sigma, sum_product, fun f : ℕ → ℝ => sum_range_succ f 1, sum_range_one, if_true, one_ne_zero, if_false, e, sum_add_distrib]
    --> ⊢ ∑ x_1 ∈ range 12, ∑ x_2 ∈ range (cnt x_1), ‖fA (x_1 / 2) 0 x_1 x_2 x‖ ^ 2 + ∑ x_1 ∈ range 12, ∑ x_2 ∈ range (cnt x_1), ‖fA (x_1 / 2) 0 x_1 x_2 x‖ ^ 2 ≤ w0
    have := wB_self K x; /-> this : wB x x ≤ bx 10 x.2 * w0 -/ rcases bx_cases 10 x.2 with b | b <;> rw [b.1] at this <;> linarith
  --> this : ∑ a ∈ (range 12).sigma fun g => range (cnt g) ×ˢ range 2, ∑ i ∈ s, (∑ j ∈ t, mB a.fst a.snd.1 a.snd.2 i j * u j) ^ 2 ≤ bil t (fun i j => if i = j then w0 else 0) u u
  exact ⟨by simpa only [sum_sigma, sum_product, bil_diag, ← sq, ← mul_sum] using this, p⟩
end Be
end
end

-- Module Rd
section
set_option maxHeartbeats 300000
noncomputable section
attribute [local irreducible] Finset.range
namespace Be
open Finset
variable {Ω α β : Type} [Fintype Ω] {n : ℕ}
def gr (s : Finset α) (x : α → Ω → ℝ) (M : α → α → ℝ) : ℝ := ∑ i ∈ s, ∑ j ∈ s, M i j * (x i ⬝ᵥ x j)
section
variable {s : Finset α} {x : α → Ω → ℝ} {M M' : α → α → ℝ}
theorem gr_eq : gr s x M = ∑ o, bil s M (x · o) (x · o) := by
  simp only [gr, dotProduct, mul_sum, bil]; rw [sum_comm3]; insum; /-> x✝⁵ : Ω;  x✝⁴ : x✝⁵ ∈ univ;  x✝³ : α;  x✝² : x✝³ ∈ s;  x✝¹ : α;  x✝ : x✝¹ ∈ s  ⊢ M x✝³ x✝¹ * (x x✝³ x✝⁵ * x x✝¹ x✝⁵) = x x✝³ x✝⁵ * M x✝³ x✝¹ * x x✝¹ x✝⁵ -/ ring
theorem gr_add : gr s x (fun i j => M i j + M' i j) = gr s x M + gr s x M' := by simp only [gr, add_mul, sum_add_distrib]
theorem gr_sub : gr s x (fun i j => M i j - M' i j) = gr s x M - gr s x M' := by simp only [gr, sub_mul, sum_sub_distrib]
theorem gr_mul (c : ℝ) : gr s x (fun i j => c * M i j) = c * gr s x M := by simp only [gr, mul_sum, mul_assoc]
theorem gr_sum (t : Finset β) (M : β → α → α → ℝ) : gr s x (fun i j => ∑ k ∈ t, M k i j) = ∑ k ∈ t, gr s x (M k) := by
  simp only [gr, sum_mul]; /-> ⊢ ∑ x_1 ∈ s, ∑ x_2 ∈ s, ∑ i ∈ t, M i x_1 x_2 * x x_1 ⬝ᵥ x x_2 = ∑ k ∈ t, ∑ i ∈ s, ∑ j ∈ s, M k i j * x i ⬝ᵥ x j -/ exact sum_comm3 _
theorem gr_outer (c d : α → ℝ) : gr s x (fun i j => c i * d j) = (∑ i ∈ s, c i • x i) ⬝ᵥ ∑ i ∈ s, d i • x i := by
  rw [sum_dotProduct]; simp only [gr, dotProduct_sum, smul_dotProduct, dotProduct_smul, smul_eq_mul]; insum; /-> x✝³ : α;  x✝² : x✝³ ∈ s;  x✝¹ : α;  x✝ : x✝¹ ∈ s  ⊢ c x✝³ * d x✝¹ * x x✝³ ⬝ᵥ x x✝¹ = d x✝¹ * (c x✝³ * x x✝³ ⬝ᵥ x x✝¹) -/ ring
theorem gr_psd {x : ℕ → Ω → ℝ} {M} (h : Numerics.psd n M) : 0 ≤ gr (range n) x M := by rw [gr_eq]; /-> ⊢ 0 ≤ ∑ o, bil (range n) M (fun x_1 => x x_1 o) fun x_1 => x x_1 o -/ exact sum_nonneg fun o _ => h _
end

/-- What the certificate uses of a state with 40 electrons. -/
structure RD (n : ℕ) (v : Ω → ℝ) (u : ℕ → Ω → ℝ) (x e : ℕ → ℕ → Ω → ℝ) : Prop where
  anti : ∀ p q, x q p = -x p q
  ee : ∀ j < n, ∀ k < n, ∀ l m, e j l ⬝ᵥ e k m = (if j = k then u l ⬝ᵥ u m else 0) - x l k ⬝ᵥ x m j
  ve : ∀ j l, v ⬝ᵥ e j l = u j ⬝ᵥ u l
  hole : ∃ h : ℕ → Ω → ℝ, ∀ p < n, ∀ q < n, h p ⬝ᵥ h q = (if p = q then v ⬝ᵥ v else 0) - u p ⬝ᵥ u q
  Q : ∃ h : ℕ × ℕ → Ω → ℝ, ∀ p < n, ∀ q < n, ∀ r < n, ∀ s < n, h (p, q) ⬝ᵥ h (r, s) = x p q ⬝ᵥ x r s
    + (if p = r then (if q = s then v ⬝ᵥ v / 2 else 0) - u q ⬝ᵥ u s else 0) - (if q = r then (if p = s then v ⬝ᵥ v / 2 else 0) - u p ⬝ᵥ u s else 0)
    - (if p = s then (if q = r then v ⬝ᵥ v / 2 else 0) - u q ⬝ᵥ u r else 0) + (if q = s then (if p = r then v ⬝ᵥ v / 2 else 0) - u p ⬝ᵥ u r else 0)
  con : ∀ z : ℕ → ℝ, ∑ m ∈ range n, (∑ l ∈ range n, z l • x l m) ⬝ᵥ (∑ l ∈ range n, z l • x l m) ≤ 39 * ((∑ l ∈ range n, z l • u l) ⬝ᵥ ∑ l ∈ range n, z l • u l)
  crude : ∀ z : ℕ → ℕ → ℝ, (∑ j ∈ range n, ∑ l ∈ range n, z j l • e j l) ⬝ᵥ (∑ j ∈ range n, ∑ l ∈ range n, z j l • e j l) ≤
    40 * ∑ j ∈ range n, (∑ l ∈ range n, z j l • u l) ⬝ᵥ ∑ l ∈ range n, z j l • u l
  T2 : ∀ (t : ℕ → ℕ → ℕ → ℝ), (∀ l i j, t l j i = -t l i j) → ∀ (φ : ℕ → ℝ) (k : ℕ) (_ : k < n) (s : ℝ),
    0 ≤ s ^ 2 * (u k ⬝ᵥ u k) + 2 * s * (∑ l ∈ range n, x k l ⬝ᵥ (∑ i ∈ range n, ∑ j ∈ range n, (t l i j / 2) • x i j) - ∑ i ∈ range n, φ i * (u k ⬝ᵥ u i))
      + ∑ l ∈ range n, (∑ i ∈ range n, ∑ j ∈ range n, (t l i j / 2) • x i j) ⬝ᵥ (∑ i ∈ range n, ∑ j ∈ range n, (t l i j / 2) • x i j)
      + ∑ i ∈ range n, (∑ j ∈ range n, ∑ l ∈ range n, t l i j • e j l) ⬝ᵥ (∑ j ∈ range n, ∑ l ∈ range n, t l i j • e j l)
      - 2 * ∑ i ∈ range n, φ i * ∑ j ∈ range n, u j ⬝ᵥ (∑ l ∈ range n, t l i j • u l) + (∑ i ∈ range n, φ i ^ 2) * (v ⬝ᵥ v)
      - (∑ i ∈ range n, ∑ j ∈ range n, (∑ l ∈ range n, t l i j • u l) ⬝ᵥ ∑ l ∈ range n, t l i j • u l) / 2
theorem CAR.rd (F : CAR (Fin n) Ω) (v : Ω → ℝ) (a c : ℕ → Module.End ℝ (Ω → ℝ)) (ha : ∀ p, F.a p = a p) (hc : ∀ p, F.c p = c p)
    (aa : ∀ p q, a p (a q v) = -a q (a p v)) (adj : ∀ p w, v ⬝ᵥ c p w = a p v ⬝ᵥ w)
    (h : ∀ z : Fin n → ℝ, ∑ m, F.a m (∑ l, z l • F.a l v) ⬝ᵥ F.a m (∑ l, z l • F.a l v) ≤ 39 * ((∑ l, z l • F.a l v) ⬝ᵥ ∑ l, z l • F.a l v)) :
    RD n v (fun p => a p v) (fun p q => a q (a p v)) fun p q => c p (a q v) := by
  have E {p q} (x : p < n) (y : q < n) := F.dot_cc ⟨p, x⟩ ⟨q, y⟩
  --> E : ∀ {p q : ℕ} (x : p < n) (y : q < n) (u w : Ω → ℝ), (F.c ⟨p, x⟩) u ⬝ᵥ (F.c ⟨q, y⟩) w = (if ⟨p, x⟩ = ⟨q, y⟩ then u ⬝ᵥ w else 0) - (F.a ⟨q, y⟩) u ⬝ᵥ (F.a ⟨p, x⟩) w
  simp only [ha, hc, Fin.mk.injEq] at E
  --> E : ∀ {p q : ℕ}, p < n → q < n → ∀ (u w : Ω → ℝ), (c p) u ⬝ᵥ (c q) w = (if p = q then u ⬝ᵥ w else 0) - (a q) u ⬝ᵥ (a p) w
  refine ⟨aa, fun j a k b l m => E a b _ _, fun _ _ => adj _ _, ⟨fun p => c p v, fun p x q y => by rw [E x y, dotProduct_comm (a q v)]⟩,
    ⟨fun P => c P.1 (c P.2 v), fun p a q b r c s d => by simpa only [ha, hc, Fin.mk.injEq] using F.Qc v ⟨p, a⟩ ⟨q, b⟩ ⟨r, c⟩ ⟨s, d⟩⟩,
    fun z => by simpa only [sum_range, ha, map_sum, map_smul] using h (z ·), fun z => ?_, fun t ht φ k hk s => ?_⟩
  --> z : ℕ → ℕ → ℝ
  --> ⊢ (∑ j ∈ range n, ∑ l ∈ range n, z j l • (c j) ((a l) v)) ⬝ᵥ ∑ j ∈ range n, ∑ l ∈ range n, z j l • (c j) ((a l) v) ≤ 40 * ∑ j ∈ range n, (∑ l ∈ range n, z j l • (a l) v) ⬝ᵥ ∑ l ∈ range n, z j l • (a l) v
  · have := F.create_le (fun j => ∑ l : Fin n, z j l • F.a l v) fun j => h _
    --> this : (∑ l, (F.c l) (∑ l_1, z ↑l ↑l_1 • (F.a l_1) v)) ⬝ᵥ ∑ l, (F.c l) (∑ l_1, z ↑l ↑l_1 • (F.a l_1) v) ≤ 40 * ∑ l, (∑ l_1, z ↑l ↑l_1 • (F.a l_1) v) ⬝ᵥ ∑ l_1, z ↑l ↑l_1 • (F.a l_1) v
    simpa only [sum_range, ha, hc, map_sum, map_smul] using this
  --> t : ℕ → ℕ → ℕ → ℝ;  ht : ∀ (l i j : ℕ), t l j i = -t l i j;  φ : ℕ → ℝ;  k : ℕ;  hk : k < n;  s : ℝ
  --> ⊢ (long)
  · have := F.T2c v (fun l i j => t l i j) (fun _ _ _ => ht _ _ _) _ _ (fun _ => rfl) (fun _ _ => rfl) (fun i => φ i) ⟨k, hk⟩ s
    simpa only [sum_range, ha, hc, map_sum, map_smul] using this

abbrev SQ (n : ℕ) := range n ×ˢ range n
def Asy (W : ℕ → ℕ → ℕ → ℕ → ℝ) (p q r s : ℕ) : ℝ := W p q r s - W q p r s - W p q s r + W q p s r
abbrev un (W : ℕ → ℕ → ℕ → ℕ → ℝ) (P Q : ℕ × ℕ) : ℝ := W P.1 P.2 Q.1 Q.2
variable {v : Ω → ℝ} {u : ℕ → Ω → ℝ} {x e : ℕ → ℕ → Ω → ℝ}
theorem RD.G (D : RD n v u x e) (G : ℕ → ℕ → ℕ → ℕ → ℝ) : gr (SQ n) (fun P => e P.1 P.2) (un G) =
    gr (range n) u (fun p q => ∑ j ∈ range n, G j p j q) - gr (SQ n) (fun P => x P.1 P.2) (un fun p q r s => G s p q r) := by
  simp only [gr, sum_product, un]
  --> ⊢ ∑ x ∈ range n, ∑ x_1 ∈ range n, ∑ x_2 ∈ range n, ∑ x_3 ∈ range n, G x x_1 x_2 x_3 * e x x_1 ⬝ᵥ e x_2 x_3 = ∑ x ∈ range n, ∑ x_1 ∈ range n, (∑ j ∈ range n, G j x j x_1) * u x ⬝ᵥ u x_1 - ∑ x_1 ∈ range n, ∑ x_2 ∈ range n, ∑ x_3 ∈ range n, ∑ x_4 ∈ range n, G x_4 x_1 x_2 x_3 * x x_1 x_2 ⬝ᵥ x x_3 x_4
  rw [sum_congr rfl fun j a => sum_congr rfl fun l _ => sum_congr rfl fun k b => sum_congr rfl fun m _ => by rw [D.ee j (mem_range.1 a) k (mem_range.1 b), mul_sub]]
  --> ⊢ ∑ j ∈ range n, ∑ l ∈ range n, ∑ k ∈ range n, ∑ m ∈ range n, ((G j l k m * if j = k then u l ⬝ᵥ u m else 0) - G j l k m * x l k ⬝ᵥ x m j) = …
  simp only [sum_sub_distrib]; congr 1
  --> ⊢ (∑ x ∈ range n, ∑ x_1 ∈ range n, ∑ x_2 ∈ range n, ∑ x_3 ∈ range n, G x x_1 x_2 x_3 * if x = x_2 then u x_1 ⬝ᵥ u x_3 else 0) = …
  · simp only [sum_mul]; conv_rhs => rw [sum_comm3]
    --> ⊢ … = ∑ k ∈ range n, ∑ i ∈ range n, ∑ j ∈ range n, G k i k j * u i ⬝ᵥ u j
    refine sum_congr rfl fun j a => ?_; /-> j : ℕ;  a : j ∈ range n  ⊢ (∑ x ∈ range n, ∑ x_1 ∈ range n, ∑ x_2 ∈ range n, G j x x_1 x_2 * if j = x_1 then u x ⬝ᵥ u x_2 else 0) = ∑ i ∈ range n, ∑ j_1 ∈ range n, G j i j j_1 * u i ⬝ᵥ u j_1 -/ simp only [mul_ite, mul_zero, sum_ite_irrel, sum_const_zero, sum_ite_eq, a, if_true]
  --> ⊢ ∑ x_1 ∈ range n, ∑ x_2 ∈ range n, ∑ x_3 ∈ range n, ∑ x_4 ∈ range n, G x_1 x_2 x_3 x_4 * x x_2 x_3 ⬝ᵥ x x_4 x_1 = …
  · rw [sum_comm]; /-> ⊢ ∑ y ∈ range n, ∑ x_1 ∈ range n, ∑ x_2 ∈ range n, ∑ x_3 ∈ range n, G x_1 y x_2 x_3 * x y x_2 ⬝ᵥ x x_3 x_1 = … -/ exact sum_congr rfl fun _ _ => (sum_comm3 _).symm
theorem RD.Qc (D : RD n v u x e) (W : ℕ → ℕ → ℕ → ℕ → ℝ) (h : ∀ y : ℕ × ℕ → Ω → ℝ, 0 ≤ gr (SQ n) y (un W)) :
    0 ≤ gr (SQ n) (fun P => x P.1 P.2) (un W) + (∑ p ∈ range n, ∑ a ∈ range n, Asy W a p a p) * (v ⬝ᵥ v / 2) - gr (range n) u fun p q => ∑ a ∈ range n, Asy W a p a q := by
  obtain ⟨y, hy⟩ := D.Q
  --> y : ℕ × ℕ → Ω → ℝ
  --> hy : ∀ p < n, ∀ q < n, ∀ r < n, ∀ s < n, y (p, q) ⬝ᵥ y (r, s) = (((x p q ⬝ᵥ x r s + if p = r then (if q = s then v ⬝ᵥ v / 2 else 0) - u q ⬝ᵥ u s else 0) - if q = r then (if p = s then v ⬝ᵥ v / 2 else 0) - u p ⬝ᵥ u s else 0) - if p = s then (if q = r then v ⬝ᵥ v / 2 else 0) - u q ⬝ᵥ u r else 0) + if q = s then (if p = r then v ⬝ᵥ v / 2 else 0) - u p ⬝ᵥ u r else 0
  obtain ⟨f, hf⟩ : ∃ f : ℕ → ℕ → ℝ, ∀ p q, (if p = q then v ⬝ᵥ v / 2 else 0) - u p ⬝ᵥ u q = f p q := ⟨_, fun _ _ => rfl⟩
  refine (h y).trans_eq ?_; simp only [hf] at hy
  --> hy : ∀ p < n, ∀ q < n, ∀ r < n, ∀ s < n, y (p, q) ⬝ᵥ y (r, s) = (((x p q ⬝ᵥ x r s + if p = r then f q s else 0) - if q = r then f p s else 0) - if p = s then f q r else 0) + if q = s then f p r else 0
  --> ⊢ gr (SQ n) y (un W) = …
  trans gr (SQ n) (fun P => x P.1 P.2) (un W) + ∑ a ∈ range n, ∑ p ∈ range n, ∑ q ∈ range n, Asy W a p a q * f p q
  --> ⊢ gr (SQ n) y (un W) = … + ∑ a ∈ range n, ∑ p ∈ range n, ∑ q ∈ range n, Asy W a p a q * f p q
  · simp only [gr, sum_product, un]
    --> ⊢ ∑ x ∈ range n, ∑ x_1 ∈ range n, ∑ x_2 ∈ range n, ∑ x_3 ∈ range n, W x x_1 x_2 x_3 * y (x, x_1) ⬝ᵥ y (x_2, x_3) = ∑ x_1 ∈ range n, ∑ x_2 ∈ range n, ∑ x_3 ∈ range n, ∑ x_4 ∈ range n, W x_1 x_2 x_3 x_4 * x x_1 x_2 ⬝ᵥ x x_3 x_4 + …
    rw [sum_congr rfl fun p a => sum_congr rfl fun q b => sum_congr rfl fun r c => sum_congr rfl fun s d => by
      --> p : ℕ;  a : p ∈ range n;  q : ℕ;  b : q ∈ range n;  r : ℕ;  c : r ∈ range n;  s : ℕ;  d : s ∈ range n
      --> ⊢ W p q r s * y (p, q) ⬝ᵥ y (r, s) = ?m.257 p q r s
      rw [hy p (mem_range.1 a) q (mem_range.1 b) r (mem_range.1 c) s (mem_range.1 d)]]
    --> ⊢ ∑ p ∈ range n, ∑ q ∈ range n, ∑ r ∈ range n, ∑ s ∈ range n, W p q r s * ((((x p q ⬝ᵥ x r s + if p = r then f q s else 0) - if q = r then f p s else 0) - if p = s then f q r else 0) + if q = s then f p r else 0) = …
    simp +contextual only [mul_add, mul_sub, sum_add_distrib, sum_sub_distrib, mul_ite, mul_zero, sum_ite_irrel, sum_const_zero, sum_ite_eq, if_true, Asy, add_mul, sub_mul]
    rw [sum_comm (f := fun a p => ∑ q ∈ range n, W p a a q * f p q), sum_comm (f := fun a p => ∑ q ∈ range n, W p a q a * f p q)]; ring
  --> ⊢ … + ∑ a ∈ range n, ∑ p ∈ range n, ∑ q ∈ range n, Asy W a p a q * f p q = gr (SQ n) (fun P => x P.1 P.2) (un W) + … - …
  · rw [← sum_comm3, add_sub_assoc]; congr 1
    --> ⊢ ∑ i ∈ range n, ∑ j ∈ range n, ∑ k ∈ range n, Asy W k i k j * f i j = … - …
    simp +contextual only [← sum_mul, ← hf, mul_sub, sum_sub_distrib, mul_ite, mul_zero, sum_ite_irrel, sum_const_zero, sum_ite_eq, if_true, gr]

/-- Lists of pairs, block by block. -/
structure Lst (sz : ℕ → ℕ) (f g key pos : ℕ → ℕ → ℕ) : Prop where
  fwd : ∀ b < 176, ∀ r < sz b, f b r < 2024 ∧ g b r < 2024 ∧ key (f b r) (g b r) = b ∧ pos (f b r) (g b r) = r + 1
  bwd : ∀ p < 2024, ∀ q < 2024, pos p q = 0 ∨ key p q < 176 ∧ pos p q ≤ sz (key p q) ∧ f (key p q) (pos p q - 1) = p ∧ g (key p q) (pos p q - 1) = q
variable {sz : ℕ → ℕ} {f g key pos : ℕ → ℕ → ℕ}
theorem mem_SQ' {P : ℕ × ℕ} : P ∈ SQ n ↔ P.1 < n ∧ P.2 < n := by simp only [mem_product, mem_range]
theorem Lst.sum (L : Lst sz f g key pos) {M : Type} [AddCommMonoid M] (F : ℕ → ℕ → ℕ × ℕ → M) :
    ∑ P ∈ SQ 2024, (if pos P.1 P.2 = 0 then 0 else F (key P.1 P.2) (pos P.1 P.2 - 1) P) = ∑ b ∈ range 176, ∑ r ∈ range (sz b), F b r (f b r, g b r) := by
  have fw {x : Σ _ : ℕ, ℕ} (h : x ∈ (range 176).sigma fun b => range (sz b)) := L.fwd _ (mem_range.1 (mem_sigma.1 h).1) _ (mem_range.1 (mem_sigma.1 h).2)
  --> fw : ∀ {x : (_ : ℕ) × ℕ}, (x ∈ (range 176).sigma fun b => range (sz b)) → f x.fst x.snd < 2024 ∧ g x.fst x.snd < 2024 ∧ key (f x.fst x.snd) (g x.fst x.snd) = x.fst ∧ pos (f x.fst x.snd) (g x.fst x.snd) = x.snd + 1
  rw [sum_sigma', sum_inj ((range 176).sigma fun b => range (sz b)) fun x => (f x.1 x.2, g x.1 x.2)]
  --> ⊢ (∑ r ∈ (range 176).sigma fun b => range (sz b), if pos (f r.fst r.snd, g r.fst r.snd).1 (f r.fst r.snd, g r.fst r.snd).2 = 0 then 0 else F (key (f r.fst r.snd, g r.fst r.snd).1 (f r.fst r.snd, g r.fst r.snd).2) (pos (f r.fst r.snd, g r.fst r.snd).1 (f r.fst r.snd, g r.fst r.snd).2 - 1) (f r.fst r.snd, g r.fst r.snd)) = ∑ x ∈ (range 176).sigma fun b => range (sz b), F x.fst x.snd (f x.fst x.snd, g x.fst x.snd)
  · exact sum_congr rfl fun x h => by simp only [(fw h).2.2, Nat.add_one_ne_zero, if_false, Nat.add_sub_cancel]
  --> ⊢ ∀ a ∈ (range 176).sigma fun b => range (sz b), ∀ b ∈ (range 176).sigma fun b => range (sz b), (f a.fst a.snd, g a.fst a.snd) = (f b.fst b.snd, g b.fst b.snd) → a = b
  · rintro ⟨b, r⟩ h ⟨b', r'⟩ h' e; have x := fw h; have y := fw h'; simp only [Prod.mk.injEq] at e x y; rw [e.1, e.2] at x
    --> b r : ℕ;  h : ⟨b, r⟩ ∈ (range 176).sigma fun b => range (sz b);  b' r' : ℕ
    --> h' : ⟨b', r'⟩ ∈ (range 176).sigma fun b => range (sz b)
    --> x : f b' r' < 2024 ∧ g b' r' < 2024 ∧ key (f b' r') (g b' r') = b ∧ pos (f b' r') (g b' r') = r + 1
    --> y : f b' r' < 2024 ∧ g b' r' < 2024 ∧ key (f b' r') (g b' r') = b' ∧ pos (f b' r') (g b' r') = r' + 1
    --> e : f b r = f b' r' ∧ g b r = g b' r'  ⊢ ⟨b, r⟩ = ⟨b', r'⟩
    simp only [Sigma.mk.injEq, heq_eq_eq]; /-> ⊢ b = b' ∧ r = r' -/ omega
  --> ⊢ ∀ r ∈ (range 176).sigma fun b => range (sz b), (if pos (f r.fst r.snd, g r.fst r.snd).1 (f r.fst r.snd, g r.fst r.snd).2 = 0 then 0 else F (key (f r.fst r.snd, g r.fst r.snd).1 (f r.fst r.snd, g r.fst r.snd).2) (pos (f r.fst r.snd, g r.fst r.snd).1 (f r.fst r.snd, g r.fst r.snd).2 - 1) (f r.fst r.snd, g r.fst r.snd)) ≠ 0 → (f r.fst r.snd, g r.fst r.snd) ∈ SQ 2024
  · intro x h _; rw [mem_SQ']; exact ⟨(fw h).1, (fw h).2.1⟩
  --> ⊢ ∀ x ∈ SQ 2024, (if pos x.1 x.2 = 0 then 0 else F (key x.1 x.2) (pos x.1 x.2 - 1) x) ≠ 0 → ∃ r ∈ (range 176).sigma fun b => range (sz b), (f r.fst r.snd, g r.fst r.snd) = x
  · intro P h z; simp only [mem_product, mem_range] at h
    --> P : ℕ × ℕ;  z : (if pos P.1 P.2 = 0 then 0 else F (key P.1 P.2) (pos P.1 P.2 - 1) P) ≠ 0
    --> h : P.1 < 2024 ∧ P.2 < 2024
    --> ⊢ ∃ r ∈ (range 176).sigma fun b => range (sz b), (f r.fst r.snd, g r.fst r.snd) = P
    have z : pos P.1 P.2 ≠ 0 := fun c => z (if_pos c)
    have := (L.bwd _ h.1 _ h.2).resolve_left z
    --> this : key P.1 P.2 < 176 ∧ pos P.1 P.2 ≤ sz (key P.1 P.2) ∧ f (key P.1 P.2) (pos P.1 P.2 - 1) = P.1 ∧ g (key P.1 P.2) (pos P.1 P.2 - 1) = P.2
    exact ⟨⟨key P.1 P.2, pos P.1 P.2 - 1⟩, by simp only [mem_sigma, mem_range]; omega, Prod.ext this.2.2.1 this.2.2.2⟩
theorem Lst.one (L : Lst sz f g key pos) {M : Type} [AddCommMonoid M] {b} (hb : b < 176) (F : ℕ → ℕ × ℕ → M) :
    ∑ P ∈ SQ 2024, (if pos P.1 P.2 ≠ 0 ∧ key P.1 P.2 = b then F (pos P.1 P.2 - 1) P else 0) = ∑ r ∈ range (sz b), F r (f b r, g b r) := by
  simpa only [sum_ite_irrel, sum_const_zero, sum_ite_eq', mem_range, hb, if_true, ite_and, ne_eq, ite_not] using L.sum fun b' r P => if b' = b then F r P else 0
theorem Lst.gr (L : Lst sz f g key pos) (y : ℕ × ℕ → Ω → ℝ) (M : ℕ → ℕ → ℕ → ℝ) :
    gr (SQ 2024) y (un fun p q r s => if pos p q ≠ 0 ∧ pos r s ≠ 0 ∧ key r s = key p q then M (key p q) (pos p q - 1) (pos r s - 1) else 0) =
      ∑ b ∈ range 176, gr (range (sz b)) (fun r => y (f b r, g b r)) (M b) := by
  have := L.sum fun b r P => ∑ Q ∈ SQ 2024, if pos Q.1 Q.2 ≠ 0 ∧ key Q.1 Q.2 = b then M b r (pos Q.1 Q.2 - 1) * (y P ⬝ᵥ y Q) else 0
  --> this : (∑ P ∈ SQ 2024, if pos P.1 P.2 = 0 then 0 else ∑ Q ∈ SQ 2024, if pos Q.1 Q.2 ≠ 0 ∧ key Q.1 Q.2 = key P.1 P.2 then M (key P.1 P.2) (pos P.1 P.2 - 1) (pos Q.1 Q.2 - 1) * y P ⬝ᵥ y Q else 0) = ∑ b ∈ range 176, ∑ r ∈ range (sz b), ∑ Q ∈ SQ 2024, if pos Q.1 Q.2 ≠ 0 ∧ key Q.1 Q.2 = b then M b r (pos Q.1 Q.2 - 1) * y (f b r, g b r) ⬝ᵥ y Q else 0
  refine Eq.trans (sum_congr rfl fun P _ => ?_) (this.trans (sum_congr rfl fun b hb => sum_congr rfl fun r _ => L.one (mem_range.1 hb) fun t Q => M b r t * (y _ ⬝ᵥ y Q)))
  --> P : ℕ × ℕ;  x✝ : P ∈ SQ 2024
  --> ⊢ ∑ j ∈ SQ 2024, un (fun p q r s => …) P j * y P ⬝ᵥ y j = if pos P.1 P.2 = 0 then 0 else ∑ Q ∈ SQ 2024, if pos Q.1 Q.2 ≠ 0 ∧ key Q.1 Q.2 = key P.1 P.2 then M (key P.1 P.2) (pos P.1 P.2 - 1) (pos Q.1 Q.2 - 1) * y P ⬝ᵥ y Q else 0
  by_cases h : pos P.1 P.2 = 0 <;> simp only [un, h, ne_eq, not_true, false_and, if_false, if_true, zero_mul, sum_const_zero, not_false_eq_true, true_and, ite_mul]
end Be
end
end

-- Module Tail
def Tail.Facts : Prop :=
  (∀ «b» : ℕ, «b» < (176 : ℕ) → (∀ «r» : ℕ, «r» < (Numerics.«pc» «b») → (((Numerics.«ri» ((Numerics.«ro» «b») + «r»)) < (2024 : ℕ)) ∧ (((Numerics.«rj» ((Numerics.«ro» «b») + «r»)) < (2024 : ℕ)) ∧ (((Numerics.«blk» (Numerics.«ri» ((Numerics.«ro» «b») + «r»)) (Numerics.«rj» … (the rest restates the numerics in Lean)
section
set_option maxHeartbeats 300000
noncomputable section
attribute [local irreducible] Finset.range
namespace Be
open Finset Numerics
abbrev inP (k : ℕ) : Prop := k % 46 / 2 < nP (sec k)
def Rows : Finset (Σ _ : ℕ, ℕ) := (range 176).sigma fun b => range (pc b)
abbrev row (r : Σ _ : ℕ, ℕ) : ℕ := ro r.1 + r.2
theorem mem_Rows {r} : r ∈ Rows ↔ r.1 < 176 ∧ r.2 < pc r.1 := by simp only [Rows, mem_sigma, mem_range]
theorem sum_Rows {M : Type} [AddCommMonoid M] (f : (Σ _ : ℕ, ℕ) → M) : ∑ r ∈ Rows, f r = ∑ b ∈ range 176, ∑ r ∈ range (pc b), f ⟨b, r⟩ := sum_sigma _ _ _
attribute [irreducible] Rows
theorem Ap_anti (w k l) : Ap w l k = -Ap w k l := by simp only [Ap, Au, blk_comm l k]; /-> ⊢ (if blk k l = rb w then yr w * (Vd w l k - Vd w k l) else 0) + (AD w l k - AD w k l) = -((if blk k l = rb w then yr w * (Vd w k l - Vd w l k) else 0) + (AD w k l - AD w l k)) -/ split_ifs <;> ring
theorem Au_zero {w k l} (h : blk k l ≠ rb w) : Au w k l = 0 ∧ AD w k l = 0 ∧ AD w l k = 0 ∧ Ap w k l = 0 := by simp [Ap, Au, AD, blk_comm l k, h]
theorem Ap_sel {w k l} (h : Ap w k l ≠ 0) : blk k l = rb w := by_contra fun c => h (Au_zero c).2.2.2
theorem ring_iff {k l} : ring k l ≠ 0 ↔ fR l ≠ 0 ∧ nP (sec k) ≤ k % 46 / 2 ∧ k % 46 / 2 < nP (sec k) + nR (l / 46) := by
  unfold ring; split_ifs with h; /-> h : fR l ≠ 0 ∧ nP (sec k) ≤ k % 46 / 2 ∧ k % 46 / 2 < nP (sec k) + nR (l / 46)  ⊢ 1 ≠ 0 ↔ fR l ≠ 0 ∧ nP (sec k) ≤ k % 46 / 2 ∧ k % 46 / 2 < nP (sec k) + nR (l / 46) -/ exacts [iff_of_true one_ne_zero h, iff_of_false (by simp) h]
theorem blk_lt {k l} (a : k < 2024) (b : l < 2024) : blk k l < 176 := by unfold blk; /-> ⊢ 2 * (k / 46 + l / 46) + (k + l) % 2 < 176 -/ omega
theorem blk_iff {a b c d} : blk a b = blk c d ↔ a / 46 + b / 46 = c / 46 + d / 46 ∧ (a + b) % 2 = (c + d) % 2 := by
  unfold blk; generalize a / 46 + b / 46 = x; generalize c / 46 + d / 46 = y; /-> x y : ℕ  ⊢ 2 * x + (a + b) % 2 = 2 * y + (c + d) % 2 ↔ x = y ∧ (a + b) % 2 = (c + d) % 2 -/ omega
theorem blk_cross {k l l' i j j'} (a : blk k l = blk i j) (b : blk k l' = blk i j') : blk l j' = blk l' j := by
  rw [blk_iff] at *; obtain ⟨a, a'⟩ := a; obtain ⟨b, b'⟩ := b; /-> a : k / 46 + l / 46 = i / 46 + j / 46;  a' : (k + l) % 2 = (i + j) % 2;  b : k / 46 + l' / 46 = i / 46 + j' / 46;  b' : (k + l') % 2 = (i + j') % 2  ⊢ l / 46 + j' / 46 = l' / 46 + j / 46 ∧ (l + j') % 2 = (l' + j) % 2 -/ exact ⟨by linarith only [a, b], by clear a b; /-> ⊢ (l + j') % 2 = (l' + j) % 2 -/ omega⟩
theorem mate_cross {l l' i j j'} (a : blk l j' = blk l' j) (u) : mate (blk i j') l' u = mate (blk i j) l u := by
  obtain ⟨x, y⟩ := blk_iff.1 a; clear a; unfold mate blk; generalize l / 46 = p at x ⊢; generalize l' / 46 = q at x ⊢; generalize j / 46 = r at x ⊢; generalize j' / 46 = s at x ⊢; generalize i / 46 = t
  --> y : (l + j') % 2 = (l' + j) % 2;  p q r s : ℕ;  x : p + s = q + r;  t : ℕ
  --> ⊢ 2 * u + (46 * ((2 * (t + s) + (i + j') % 2) / 2 - q) + (2 * (t + s) + (i + j') % 2 + l') % 2) = 2 * u + (46 * ((2 * (t + r) + (i + j) % 2) / 2 - p) + (2 * (t + r) + (i + j) % 2 + l) % 2)
  congr 2
  --> ⊢ 46 * ((2 * (t + s) + (i + j') % 2) / 2 - q) = 46 * ((2 * (t + r) + (i + j) % 2) / 2 - p)
  · clear y; have := Nat.mod_lt (i + j) two_pos; have := Nat.mod_lt (i + j') two_pos; generalize (i + j) % 2 = a at *; generalize (i + j') % 2 = b at *; /-> a : ℕ;  this✝ : a < 2;  b : ℕ;  this : b < 2  ⊢ 46 * ((2 * (t + s) + b) / 2 - q) = 46 * ((2 * (t + r) + a) / 2 - p) -/ omega
  --> ⊢ (2 * (t + s) + (i + j') % 2 + l') % 2 = (2 * (t + r) + (i + j) % 2 + l) % 2
  · clear x; generalize t + s = a; generalize t + r = b; /-> a b : ℕ  ⊢ (2 * a + (i + j') % 2 + l') % 2 = (2 * b + (i + j) % 2 + l) % 2 -/ omega
theorem mate_range {B l k n n'} (w : blk k l = B) (x : nP (sec k) ≤ k % 46 / 2 ∧ k % 46 / 2 < nP (sec k) + n) (y : k % 46 / 2 < nP (sec k) + n') :
    mate B l (nP (sec (mate B l 0))) ≤ k ∧ k < mate B l (nP (sec (mate B l 0))) + 2 * min n n' ∧ k % 2 = mate B l (nP (sec (mate B l 0))) % 2 := by
  have e (u) : mate B l u = 2 * u + (46 * (k / 46) + k % 2) := by clear x y; subst w; unfold mate blk; /-> ⊢ 2 * u + (46 * ((2 * (k / 46 + l / 46) + (k + l) % 2) / 2 - l / 46) + (2 * (k / 46 + l / 46) + (k + l) % 2 + l) % 2) = 2 * u + (46 * (k / 46) + k % 2) -/ omega
  rw [e, e, show sec (2 * 0 + (46 * (k / 46) + k % 2)) = sec k by clear x y w; unfold sec; omega]; clear w; /-> ⊢ 2 * nP (sec k) + (46 * (k / 46) + k % 2) ≤ k ∧ k < 2 * nP (sec k) + (46 * (k / 46) + k % 2) + 2 * min n n' ∧ k % 2 = (2 * nP (sec k) + (46 * (k / 46) + k % 2)) % 2 -/ omega
theorem blk_range {b l k} (w : blk l k = b) :
    46 * (b / 2 - l / 46) + (b + l) % 2 ≤ k ∧ k < 46 * (b / 2 - l / 46) + (b + l) % 2 + 2 * 23 ∧ k % 2 = (46 * (b / 2 - l / 46) + (b + l) % 2) % 2 := by
  have := mate_eq w; clear w; unfold mate at this; generalize 46 * (b / 2 - l / 46) + (b + l) % 2 = x at this ⊢; /-> x : ℕ;  this : 2 * (k % 46 / 2) + x = k  ⊢ x ≤ k ∧ k < x + 2 * 23 ∧ k % 2 = x % 2 -/ omega
variable (T : Tail.Facts)
include T
theorem slst : Lst pc (fun b r => ri (ro b + r)) (fun b r => rj (ro b + r)) blk spos := ⟨T.1, T.2.1⟩
theorem row_ok {b r} (hb : b < 176) (hr : r < pc b) : rb (ro b + r) = b ∧ Src (ro b + r) ∧ spos (rj (ro b + r)) (ri (ro b + r)) = 0 ∧ inP (ri (ro b + r)) ∧ inP (rj (ro b + r)) :=
  ⟨(T.1 b hb r hr).2.2.1, T.2.2.2.1 _ (by have := T.2.2.1 b hb; /-> this : ro b + pc b ≤ nRow  ⊢ ro b + r < nRow -/ omega)⟩
theorem b_lt {b r} (hb : b < 176) (hr : r < pc b) : b < 66 := (row_ok T hb hr).1 ▸ (row_ok T hb hr).2.1.2.2.2.2.2.2.1
theorem spos_ok {i j} (hi : i < 2024) (hj : j < 2024) (h : spos i j ≠ 0) :
    rb (ro (blk i j) + (spos i j - 1)) = blk i j ∧ blk i j < 66 ∧ spos j i = 0 ∧ inP i ∧ inP j ∧ sx i < nS ∧ sx j < nS := by
  obtain ⟨a, b, c, d⟩ := (T.2.1 i hi j hj).resolve_left h
  --> a : blk i j < 176;  b : spos i j ≤ pc (blk i j);  c : ri (ro (blk i j) + (spos i j - 1)) = i
  --> d : rj (ro (blk i j) + (spos i j - 1)) = j
  have r : spos i j - 1 < pc (blk i j) := by omega
  obtain ⟨x, y, z⟩ := row_ok T a r; have y := y.2.2.2.2.2.2.2; rw [c, d] at y z
  --> x : rb (ro (blk i j) + (spos i j - 1)) = blk i j;  y✝ : Src (ro (blk i j) + (spos i j - 1))
  --> z : spos j i = 0 ∧ inP i ∧ inP j;  y : sx i < nS ∧ sx j < nS
  exact ⟨x, b_lt T a r, z.1, z.2.1, z.2.2, y⟩
theorem Q_ok {k} (hk : k < 2024) (h : ¬inP k) : fR k = 0 ∧ 0 < s1 k ∧ 0 < s2 k := (T.2.2.2.2.2.2.1 k hk).resolve_left h
theorem nP_le {k} (hk : k < 2024) : nP (sec k) ≤ 10 := T.2.2.2.2.2.1.1 _ (by unfold sec; /-> ⊢ 2 * (k / 46) + k % 2 < 88 -/ omega)
theorem AL_eq {w} (h : rb w < 66) (k l) : AL w k l = Ap w k l := by
  have key {k l} (a : blk k l = rb w) (b : l / 46 ≤ k / 46) : AS w l (k % 46 / 2) / lsc (rb w) l (k % 46 / 2) = Ap w k l := by
    have a' := a; unfold blk at a'
    --> a' : 2 * (k / 46 + l / 46) + (k + l) % 2 = rb w
    rw [AS, if_pos (by omega), mate_eq ((blk_comm _ _).trans a), mul_div_cancel_right₀ _ (T.2.2.2.2.2.2.2.1 _ h _ (by omega) _ (by omega)).ne']
  unfold AL; split_ifs with a b
  --> a : blk k l = rb w;  b : l / 46 ≤ k / 46
  --> ⊢ AS w l (k % 46 / 2) / lsc (rb w) l (k % 46 / 2) = Ap w k l
  · exact key a b
  --> a : blk k l = rb w;  b : ¬l / 46 ≤ k / 46
  --> ⊢ -(AS w k (l % 46 / 2) / lsc (rb w) k (l % 46 / 2)) = Ap w k l
  · rw [key ((blk_comm _ _).trans a) (by omega), Ap_anti, neg_neg]
  --> a : ¬blk k l = rb w  ⊢ 0 = Ap w k l
  · exact (Au_zero a).2.2.2.symm
theorem At_sum {M : Type} [AddCommGroup M] [Module ℝ M] (k l) (y : ℕ → ℕ → M) (h : ∀ i j, y j i = -y i j) :
    ∑ i ∈ range 2024, ∑ j ∈ range 2024, At k l i j • y i j = (2 : ℝ) • ∑ r ∈ Rows, Ap (row r) k l • y (ri (row r)) (rj (row r)) := by
  have a : ∑ i ∈ range 2024, ∑ j ∈ range 2024, Ah k l i j • y i j = ∑ r ∈ Rows, Ap (row r) k l • y (ri (row r)) (rj (row r)) := by
    rw [sum_Rows, ← sum_product']; simp only [Ah, ite_smul, zero_smul]
    --> ⊢ (∑ x ∈ range 2024 ×ˢ range 2024, if spos x.1 x.2 = 0 then 0 else AL (ro (blk x.1 x.2) + (spos x.1 x.2 - 1)) k l • y x.1 x.2) = ∑ b ∈ range 176, ∑ r ∈ range (pc b), Ap (row ⟨b, r⟩) k l • y (ri (row ⟨b, r⟩)) (rj (row ⟨b, r⟩))
    exact ((slst T).sum fun b r P => AL (ro b + r) k l • y P.1 P.2).trans (sum_congr rfl fun b hb => sum_congr rfl fun r hr => by
      --> b : ℕ;  hb : b ∈ range 176;  r : ℕ;  hr : r ∈ range (pc b)
      --> ⊢ AL (ro b + r) k l • y (ri (ro b + r), rj (ro b + r)).1 (ri (ro b + r), rj (ro b + r)).2 = …
      rw [AL_eq T (row_ok T (mem_range.1 hb) (mem_range.1 hr)).2.1.2.2.2.2.2.2.1])
  simp only [At, sub_smul, sum_sub_distrib]; rw [sum_comm (f := fun i j => Ah k l j i • y i j), two_smul, ← a, sub_eq_add_neg]; congr 1
  --> ⊢ -∑ y_1 ∈ range 2024, ∑ x ∈ range 2024, Ah k l y_1 x • y x y_1 = ∑ i ∈ range 2024, ∑ j ∈ range 2024, Ah k l i j • y i j
  simp only [← sum_neg_distrib]; insum; /-> x✝² : x✝³ ∈ range 2024;  x✝ : x✝¹ ∈ range 2024  ⊢ -(Ah k l x✝³ x✝¹ • y x✝¹ x✝³) = Ah k l x✝³ x✝¹ • y x✝³ x✝¹ -/ rw [h, smul_neg, neg_neg]
theorem At_row {r} (h : r ∈ Rows) (k l) : At k l (ri (row r)) (rj (row r)) = Ap (row r) k l := by
  rw [mem_Rows] at h; obtain ⟨-, -, a, b⟩ := T.1 _ h.1 _ h.2; obtain ⟨-, c, d, -⟩ := row_ok T h.1 h.2
  --> h : r.fst < 176 ∧ r.snd < pc r.fst;  a : blk (ri (ro r.fst + r.snd)) (rj (ro r.fst + r.snd)) = r.fst
  --> b : spos (ri (ro r.fst + r.snd)) (rj (ro r.fst + r.snd)) = r.snd + 1;  c : Src (ro r.fst + r.snd)
  --> d : spos (rj (ro r.fst + r.snd)) (ri (ro r.fst + r.snd)) = 0
  simp [At, Ah, a, b, d, AL_eq T c.2.2.2.2.2.2.1]
theorem At_eq {i j} (hi : i < 2024) (hj : j < 2024) : (srw j i = 0 ∧ ∀ k l, At k l i j = 0) ∨ srw j i ≠ 0 ∧ rb (srw j i - 1) = blk i j ∧ blk i j < 66 ∧ inP j ∧ sx j < nS ∧
    (sx i < nS ∧ so (sx i) = i) ∧ ∀ k l, At k l i j = (if spos i j = 0 then -1 else 1) * AL (srw j i - 1) k l := by
  have so' {i j} (hi : i < 2024) (hj : j < 2024) (h : spos i j ≠ 0) : so (sx i) = i ∧ so (sx j) = j := by
    obtain ⟨a, b, c, d⟩ := (T.2.1 i hi j hj).resolve_left h
    --> a : blk i j < 176;  b : spos i j ≤ pc (blk i j);  c : ri (ro (blk i j) + (spos i j - 1)) = i
    --> d : rj (ro (blk i j) + (spos i j - 1)) = j
    obtain ⟨x, y, -⟩ := (row_ok T a (r := spos i j - 1) (by omega)).2.1; rw [c] at x; rw [d] at y; /-> x : so (sx i) = i;  y : so (sx j) = j -/ exact ⟨x, y⟩
  by_cases a : spos i j = 0
  --> a : spos i j = 0
  · by_cases b : spos j i = 0
    --> b : spos j i = 0
    · simp [srw, At, Ah, a, b]
    --> b : ¬spos j i = 0
    have e : srw j i = ro (blk j i) + (spos j i - 1) + 1 := by simp [srw, a, b]; /-> ⊢ ro (blk j i) + spos j i = ro (blk j i) + (spos j i - 1) + 1 -/ omega
    obtain ⟨p, q, -, r, -, s, t⟩ := spos_ok T hj hi b
    --> p : rb (ro (blk j i) + (spos j i - 1)) = blk j i;  q : blk j i < 66;  r : inP j;  s : sx j < nS
    --> t : sx i < nS
    rw [e, Nat.add_sub_cancel, blk_comm i j]; /-> ⊢ (ro (blk j i) + (spos j i - 1) + 1 = 0 ∧ ∀ (k l : ℕ), At k l i j = 0) ∨ ro (blk j i) + (spos j i - 1) + 1 ≠ 0 ∧ rb (ro (blk j i) + (spos j i - 1)) = blk j i ∧ blk j i < 66 ∧ inP j ∧ sx j < nS ∧ (sx i < nS ∧ so (sx i) = i) ∧ ∀ (k l : ℕ), At k l i j = (if spos i j = 0 then -1 else 1) * AL (ro (blk j i) + (spos j i - 1)) k l -/ exact .inr ⟨by omega, p, q, r, s, ⟨t, (so' hj hi b).2⟩, by simp [At, Ah, a, b]⟩
  --> a : ¬spos i j = 0
  · have e : srw j i = ro (blk i j) + (spos i j - 1) + 1 := by simp [srw, a]; /-> ⊢ ro (blk i j) + spos i j = ro (blk i j) + (spos i j - 1) + 1 -/ omega
    obtain ⟨p, q, b, -, r, t, s⟩ := spos_ok T hi hj a
    --> p : rb (ro (blk i j) + (spos i j - 1)) = blk i j;  q : blk i j < 66;  b : spos j i = 0;  r : inP j
    --> t : sx i < nS;  s : sx j < nS
    rw [e, Nat.add_sub_cancel]; /-> ⊢ (ro (blk i j) + (spos i j - 1) + 1 = 0 ∧ ∀ (k l : ℕ), At k l i j = 0) ∨ ro (blk i j) + (spos i j - 1) + 1 ≠ 0 ∧ rb (ro (blk i j) + (spos i j - 1)) = blk i j ∧ blk i j < 66 ∧ inP j ∧ sx j < nS ∧ (sx i < nS ∧ so (sx i) = i) ∧ ∀ (k l : ℕ), At k l i j = (if spos i j = 0 then -1 else 1) * AL (ro (blk i j) + (spos i j - 1)) k l -/ exact .inr ⟨by omega, p, q, r, s, ⟨t, (so' hi hj a).1⟩, by simp [At, Ah, a, b]⟩
theorem At_sel {k l i j} (hi : i < 2024) (hj : j < 2024) (h : At k l i j ≠ 0) : blk k l = blk i j ∧ srw j i ≠ 0 ∧ inP j ∧ sx j < nS ∧ sx i < nS ∧ so (sx i) = i := by
  obtain ⟨a, b, -, c, d, e, f⟩ := (At_eq T hi hj).resolve_left fun c => h (c.2 _ _)
  --> a : srw j i ≠ 0;  b : rb (srw j i - 1) = blk i j;  c : inP j;  d : sx j < nS
  --> e : sx i < nS ∧ so (sx i) = i
  --> f : ∀ (k l : ℕ), At k l i j = (if spos i j = 0 then -1 else 1) * AL (srw j i - 1) k l
  rw [f] at h; /-> h : (if spos i j = 0 then -1 else 1) * AL (srw j i - 1) k l ≠ 0 -/ exact ⟨(of_ite (ofr h)).trans b, a, c, d, e⟩
theorem RG_eq {j l j' l'} (hj : j < 2024) (hl : l < 2024) (hj' : j' < 2024) (hl' : l' < 2024) :
    RG j l j' l' = ∑ i ∈ range 2024, ∑ k ∈ range 2024, g1 k l * At k l i j * (g1 k l' * At k l' i j') := by
  have sel {i k} (hi : i < 2024) (z : g1 k l * At k l i j * (g1 k l' * At k l' i j') ≠ 0) :=
    And.intro (And.intro (ring_iff.1 (of_ite (ofl (ofl z)))) (ring_iff.1 (of_ite (ofl (ofr z))))) (And.intro (At_sel T hi hj (ofr (ofl z))) (At_sel T hi hj' (ofr (ofr z))))
  --> sel : ∀ {i k : ℕ}, i < 2024 → g1 k l * At k l i j * (g1 k l' * At k l' i j') ≠ 0 → ((fR l ≠ 0 ∧ nP (sec k) ≤ k % 46 / 2 ∧ k % 46 / 2 < nP (sec k) + nR (l / 46)) ∧ fR l' ≠ 0 ∧ nP (sec k) ≤ k % 46 / 2 ∧ k % 46 / 2 < nP (sec k) + nR (l' / 46)) ∧ (blk k l = blk i j ∧ srw j i ≠ 0 ∧ inP j ∧ sx j < nS ∧ sx i < nS ∧ so (sx i) = i) ∧ blk k l' = blk i j' ∧ srw j' i ≠ 0 ∧ inP j' ∧ sx j' < nS ∧ sx i < nS ∧ so (sx i) = i
  symm; unfold RG; split_ifs with c; swap
  --> c : ¬(fR l ≠ 0 ∧ fR l' ≠ 0 ∧ sx j < nS ∧ sx j' < nS ∧ blk l j' = blk l' j)
  --> ⊢ ∑ i ∈ range 2024, ∑ k ∈ range 2024, g1 k l * At k l i j * (g1 k l' * At k l' i j') = 0
  · exact sum_eq_zero fun i hi => sum_eq_zero fun k _ => by_contra fun z => c (by
      --> i : ℕ;  hi : i ∈ range 2024;  k : ℕ;  x✝ : k ∈ range 2024
      --> z : ¬g1 k l * At k l i j * (g1 k l' * At k l' i j') = 0
      --> ⊢ fR l ≠ 0 ∧ fR l' ≠ 0 ∧ sx j < nS ∧ sx j' < nS ∧ blk l j' = blk l' j
      obtain ⟨⟨a, b⟩, x, y⟩ := sel (mem_range.1 hi) z; /-> a : fR l ≠ 0 ∧ nP (sec k) ≤ k % 46 / 2 ∧ k % 46 / 2 < nP (sec k) + nR (l / 46);  b : fR l' ≠ 0 ∧ nP (sec k) ≤ k % 46 / 2 ∧ k % 46 / 2 < nP (sec k) + nR (l' / 46);  x : blk k l = blk i j ∧ srw j i ≠ 0 ∧ inP j ∧ sx j < nS ∧ sx i < nS ∧ so (sx i) = i;  y : blk k l' = blk i j' ∧ srw j' i ≠ 0 ∧ inP j' ∧ sx j' < nS ∧ sx i < nS ∧ so (sx i) = i -/ exact ⟨a.1, b.1, x.2.2.2.1, y.2.2.2.1, blk_cross x.1 y.1⟩)
  --> c : fR l ≠ 0 ∧ fR l' ≠ 0 ∧ sx j < nS ∧ sx j' < nS ∧ blk l j' = blk l' j
  --> ⊢ … = ∑ s ∈ range nS, if srw j (so s) ≠ 0 ∧ srw j' (so s) ≠ 0 ∧ l / 46 ≤ so s / 46 + j / 46 then RGi (so s) j l j' l' else 0
  have S := T.2.2.2.2.1
  --> S : ∀ s < nS, so s < 2024 ∧ sx (so s) = s
  rw [sum_inj (range nS) so (fun a x b y e => by rw [← (S a (mem_range.1 x)).2, e, (S b (mem_range.1 y)).2]) (fun a x _ => mem_range.2 (S a (mem_range.1 x)).1)
    fun i hi z => by obtain ⟨k, -, z⟩ := of_sum z; have := (sel (mem_range.1 hi) z).2.1.2.2.2.2; /-> i : ℕ;  hi : i ∈ range 2024;  z✝ : ∑ k ∈ range 2024, g1 k l * At k l i j * (g1 k l' * At k l' i j') ≠ 0;  k : ℕ;  z : g1 k l * At k l i j * (g1 k l' * At k l' i j') ≠ 0;  this : sx i < nS ∧ so (sx i) = i  ⊢ ∃ r ∈ range nS, so r = i -/ exact ⟨_, mem_range.2 this.1, this.2⟩]
  --> ⊢ ∑ r ∈ range nS, ∑ k ∈ range 2024, g1 k l * At k l (so r) j * (g1 k l' * At k l' (so r) j') = …
  refine sum_congr rfl fun s hs => ?_
  --> s : ℕ;  hs : s ∈ range nS
  --> ⊢ ∑ k ∈ range 2024, g1 k l * At k l (so s) j * (g1 k l' * At k l' (so s) j') = …
  have hi := (S s (mem_range.1 hs)).1; generalize so s = i at hi ⊢; clear S
  --> i : ℕ;  hi : i < 2024
  --> ⊢ ∑ k ∈ range 2024, g1 k l * At k l i j * (g1 k l' * At k l' i j') = if srw j i ≠ 0 ∧ srw j' i ≠ 0 ∧ l / 46 ≤ i / 46 + j / 46 then RGi i j l j' l' else 0
  split_ifs with d; swap
  --> d : ¬(srw j i ≠ 0 ∧ srw j' i ≠ 0 ∧ l / 46 ≤ i / 46 + j / 46)
  --> ⊢ ∑ k ∈ range 2024, g1 k l * At k l i j * (g1 k l' * At k l' i j') = 0
  · exact sum_eq_zero fun k _ => by_contra fun z => d (by obtain ⟨x, y⟩ := (sel hi z).2; /-> k : ℕ;  x✝ : k ∈ range 2024;  z : ¬g1 k l * At k l i j * (g1 k l' * At k l' i j') = 0;  x : blk k l = blk i j ∧ srw j i ≠ 0 ∧ inP j ∧ sx j < nS ∧ sx i < nS ∧ so (sx i) = i;  y : blk k l' = blk i j' ∧ srw j' i ≠ 0 ∧ inP j' ∧ sx j' < nS ∧ sx i < nS ∧ so (sx i) = i  ⊢ srw j i ≠ 0 ∧ srw j' i ≠ 0 ∧ l / 46 ≤ i / 46 + j / 46 -/ exact ⟨x.2.1, y.2.1, (blk_iff.1 x.1).1 ▸ Nat.le_add_left _ _⟩)
  --> d : srw j i ≠ 0 ∧ srw j' i ≠ 0 ∧ l / 46 ≤ i / 46 + j / 46
  --> ⊢ ∑ k ∈ range 2024, g1 k l * At k l i j * (g1 k l' * At k l' i j') = RGi i j l j' l'
  obtain ⟨-, r, b, -, -, -, e⟩ := (At_eq T hi hj).resolve_left fun x => d.1 x.1
  --> r : rb (srw j i - 1) = blk i j;  b : blk i j < 66
  --> e : ∀ (k l : ℕ), At k l i j = (if spos i j = 0 then -1 else 1) * AL (srw j i - 1) k l
  obtain ⟨-, r', -, -, -, -, e'⟩ := (At_eq T hi hj').resolve_left fun x => d.2.1 x.1
  --> r' : rb (srw j' i - 1) = blk i j'
  --> e' : ∀ (k l : ℕ), At k l i j' = (if spos i j' = 0 then -1 else 1) * AL (srw j' i - 1) k l
  have m (u) : mate (blk i j') l' u = mate (blk i j) l u := mate_cross c.2.2.2.2 u
  have p := nP_le T (k := mate (blk i j) l 0) (by clear * - b; unfold mate; omega); have q := T.2.2.2.2.2.1.2 (l / 46) (by clear * - hl; /-> ⊢ l / 46 < 44 -/ omega)
  --> p : nP (sec (mate (blk i j) l 0)) ≤ 10;  q : nR (l / 46) ≤ 13
  rw [sum_step (mate (blk i j) l (nP (sec (mate (blk i j) l 0)))) (min (nR (l / 46)) (nR (l' / 46))) (by clear * - b p q; rw [mate]; omega) fun k _ z => ?_]
  --> ⊢ ∑ c ∈ range (min (nR (l / 46)) (nR (l' / 46))), g1 (2 * c + mate (blk i j) l (nP (sec (mate (blk i j) l 0)))) l * At (2 * c + mate (blk i j) l (nP (sec (mate (blk i j) l 0)))) l i j * (g1 (2 * c + mate (blk i j) l (nP (sec (mate (blk i j) l 0)))) l' * At (2 * c + mate (blk i j) l (nP (sec (mate (blk i j) l 0)))) l' i j') = RGi i j l j' l'
  · simp only [RGi, tR, (T.2.2.2.2.2.2.2.2.1 l hl).resolve_left c.1, (T.2.2.2.2.2.2.2.2.1 l' hl').resolve_left c.2.1, r, r', m, e, e', ← sum_neg_distrib]
    clear * -; split_ifs <;> first | omega | (insum; ring)
  --> k : ℕ;  x✝ : k < 2024;  z : g1 k l * At k l i j * (g1 k l' * At k l' i j') ≠ 0
  --> ⊢ mate (blk i j) l (nP (sec (mate (blk i j) l 0))) ≤ k ∧ k < mate (blk i j) l (nP (sec (mate (blk i j) l 0))) + 2 * min (nR (l / 46)) (nR (l' / 46)) ∧ k % 2 = mate (blk i j) l (nP (sec (mate (blk i j) l 0))) % 2
  obtain ⟨⟨⟨-, x⟩, -, y⟩, ⟨w, -⟩, -⟩ := sel hi z
  --> x : nP (sec k) ≤ k % 46 / 2 ∧ k % 46 / 2 < nP (sec k) + nR (l / 46)
  --> y : nP (sec k) ≤ k % 46 / 2 ∧ k % 46 / 2 < nP (sec k) + nR (l' / 46);  w : blk k l = blk i j
  exact mate_range w x y.2
theorem RG_sel {j l j' l'} (hj : j < 2024) (hl : l < 2024) (hj' : j' < 2024) (hl' : l' < 2024) (h : RG j l j' l' ≠ 0) :
    (inP j ∧ inP l) ∧ (inP j' ∧ inP l') ∧ blk l j' = blk l' j := by
  obtain ⟨a, b, -, -, c⟩ := of_ite h
  --> a : fR l ≠ 0;  b : fR l' ≠ 0;  c : blk l j' = blk l' j
  rw [RG_eq T hj hl hj' hl'] at h; obtain ⟨i, hi, h⟩ := of_sum h; obtain ⟨k, -, z⟩ := of_sum h; rw [mem_range] at hi
  --> h✝ : ∑ i ∈ range 2024, ∑ k ∈ range 2024, g1 k l * At k l i j * (g1 k l' * At k l' i j') ≠ 0;  i : ℕ
  --> hi : i < 2024;  h : ∑ k ∈ range 2024, g1 k l * At k l i j * (g1 k l' * At k l' i j') ≠ 0;  k : ℕ
  --> z : g1 k l * At k l i j * (g1 k l' * At k l' i j') ≠ 0
  exact ⟨⟨(At_sel T hi hj (ofr (ofl z))).2.2.1, by_contra fun n => a (Q_ok T hl n).1⟩, ⟨(At_sel T hi hj' (ofr (ofr z))).2.2.1, by_contra fun n => b (Q_ok T hl' n).1⟩, c⟩
theorem PT_eq {j} (hj : j < 2024) (l) : PT j l = ∑ k ∈ range 2024, ∑ i ∈ range 2024, phi k i * (g1 k l * At k l i j) := by
  rw [sum_comm]; symm; simp only [PT]; split_ifs with c
  --> c : fR l ≠ 0 ∧ sec j = sec l
  --> ⊢ ∑ y ∈ range 2024, ∑ x ∈ range 2024, phi x y * (g1 x l * At x l y j) = ∑ x ∈ range 2024, ∑ x_1 ∈ range 23, phi (2 * x_1 + (46 * (x / 46) + x % 2)) x * (g1 (2 * x_1 + (46 * (x / 46) + x % 2)) l * At (2 * x_1 + (46 * (x / 46) + x % 2)) l x j)
  · exact sum_congr rfl fun i hi => sum_step _ _ (by rw [mem_range] at hi; omega) fun k _ z => by have := of_ite (ofl z); unfold sec at this; /-> i : ℕ;  hi : i ∈ range 2024;  k : ℕ;  x✝ : k < 2024;  z : phi k i * (g1 k l * At k l i j) ≠ 0;  this : 2 * (k / 46) + k % 2 = 2 * (i / 46) + i % 2  ⊢ 46 * (i / 46) + i % 2 ≤ k ∧ k < 46 * (i / 46) + i % 2 + 2 * 23 ∧ k % 2 = (46 * (i / 46) + i % 2) % 2 -/ omega
  --> c : ¬(fR l ≠ 0 ∧ sec j = sec l)
  --> ⊢ ∑ y ∈ range 2024, ∑ x ∈ range 2024, phi x y * (g1 x l * At x l y j) = 0
  · refine sum_eq_zero fun i hi => sum_eq_zero fun k _ => by_contra fun z => c ⟨(ring_iff.1 (of_ite (ofl (ofr z)))).1, ?_⟩
    --> i : ℕ;  hi : i ∈ range 2024;  k : ℕ;  x✝ : k ∈ range 2024;  z : ¬phi k i * (g1 k l * At k l i j) = 0
    --> ⊢ sec j = sec l
    have a := of_ite (ofl z); have b := (At_sel T (mem_range.1 hi) hj (ofr (ofr z))).1; clear c; unfold sec blk at *; /-> a : 2 * (k / 46) + k % 2 = 2 * (i / 46) + i % 2;  b : 2 * (k / 46 + l / 46) + (k + l) % 2 = 2 * (i / 46 + j / 46) + (i + j) % 2  ⊢ 2 * (j / 46) + j % 2 = 2 * (l / 46) + l % 2 -/ omega
theorem Xc_eq {l} (hl : l < 2024) (m) : Xc l m = ∑ k ∈ range 2024, (79 * (g2 k l * g2 k m) - g1 k l * g1 k m) * ∑ r ∈ Rows, Ap (row r) k l * Ap (row r) k m := by
  symm; unfold Xc; split_ifs with c; swap
  --> c : ¬sec l = sec m
  --> ⊢ ∑ k ∈ range 2024, (79 * (g2 k l * g2 k m) - g1 k l * g1 k m) * ∑ r ∈ Rows, Ap (row r) k l * Ap (row r) k m = 0
  · refine sum_eq_zero fun k _ => mul_eq_zero_of_right _ (sum_eq_zero fun r _ => by_contra fun z => ?_)
    --> k : ℕ;  x✝¹ : k ∈ range 2024;  r : (_ : ℕ) × ℕ;  x✝ : r ∈ Rows
    --> z : ¬Ap (row r) k l * Ap (row r) k m = 0  ⊢ False
    have := Ap_sel (ofl z); have := Ap_sel (ofr z); unfold sec blk at *; /-> c : ¬2 * (l / 46) + l % 2 = 2 * (m / 46) + m % 2;  this✝ : 2 * (k / 46 + l / 46) + (k + l) % 2 = rb (row r);  this : 2 * (k / 46 + m / 46) + (k + m) % 2 = rb (row r) -/ omega
  --> c : sec l = sec m
  --> ⊢ … = ∑ k ∈ range 2024, if pc (blk k l) ≠ 0 ∧ ¬k % 46 / 2 < nP (sec k) then (79 * (g2 k l * g2 k m) - g1 k l * g1 k m) * if l / 46 ≤ k / 46 then Xdot (blk k l) l (k % 46 / 2) m (k % 46 / 2) else Xdot (blk k l) k (l % 46 / 2) k (m % 46 / 2) else 0
  refine sum_congr rfl fun k hk => ?_
  --> k : ℕ;  hk : k ∈ range 2024
  --> ⊢ (79 * (g2 k l * g2 k m) - g1 k l * g1 k m) * ∑ r ∈ Rows, Ap (row r) k l * Ap (row r) k m = if pc (blk k l) ≠ 0 ∧ ¬k % 46 / 2 < nP (sec k) then (79 * (g2 k l * g2 k m) - g1 k l * g1 k m) * if l / 46 ≤ k / 46 then Xdot (blk k l) l (k % 46 / 2) m (k % 46 / 2) else Xdot (blk k l) k (l % 46 / 2) k (m % 46 / 2) else 0
  have hb := blk_lt (mem_range.1 hk) hl
  --> hb : blk k l < 176
  by_cases p : inP k
  --> p : inP k
  · have z (l) : ring k l = 0 := by_contra fun c => (ring_iff.1 c).2.1.not_gt p
    unfold inP at p; /-> p : k % 46 / 2 < nP (sec k) -/ simp [g1, g2, p, z]
  --> p : ¬inP k
  rw [sum_Rows, sum_eq_single_of_mem (blk k l) (mem_range.2 hb) fun b hb n => sum_eq_zero fun r hr => by_contra fun z =>
    n ((Ap_sel (ofl z)).trans (row_ok T (mem_range.1 hb) (mem_range.1 hr)).1).symm]
  --> ⊢ … * ∑ x ∈ range (pc (blk k l)), Ap (ro (blk k l) + x) k l * Ap (row ⟨blk k l, x⟩) k m = …
  by_cases z : pc (blk k l) = 0
  --> z : pc (blk k l) = 0
  · simp [z]
  --> z : ¬pc (blk k l) = 0
  have e : blk k m = blk k l ∧ m / 46 = l / 46 := by clear z p; unfold sec blk at *; /-> c : 2 * (l / 46) + l % 2 = 2 * (m / 46) + m % 2;  hb : 2 * (k / 46 + l / 46) + (k + l) % 2 < 176  ⊢ 2 * (k / 46 + m / 46) + (k + m) % 2 = 2 * (k / 46 + l / 46) + (k + l) % 2 ∧ m / 46 = l / 46 -/ omega
  rw [if_pos ⟨z, p⟩]; congr 1; simp only [Xdot, sum_div]; split_ifs with d <;> refine sum_congr rfl fun r hr => ?_
  --> d : l / 46 ≤ k / 46;  r : ℕ;  hr : r ∈ range (pc (blk k l))
  --> ⊢ Ap (ro (blk k l) + r) k l * Ap (row ⟨blk k l, r⟩) k m = AS (ro (blk k l) + r) l (k % 46 / 2) * AS (ro (blk k l) + r) m (k % 46 / 2) / (lsc (blk k l) l (k % 46 / 2) * lsc (blk k l) m (k % 46 / 2))
  all_goals
    obtain ⟨x, y, -⟩ := row_ok T hb (mem_range.1 hr)
    simp only [row, ← AL_eq T y.2.2.2.2.2.2.1, AL, x, e, d, if_true, if_false]; ring

variable {Ω : Type} [Fintype Ω] {v : Ω → ℝ} {u : ℕ → Ω → ℝ} {x e : ℕ → ℕ → Ω → ℝ}
def OMv (x : ℕ → ℕ → Ω → ℝ) (k l : ℕ) : Ω → ℝ := ∑ r ∈ Rows, Ap (row r) k l • x (ri (row r)) (rj (row r))
theorem d_sum (g : ℕ → ℕ → ℝ) : ∑ k ∈ range 2024, ∑ i ∈ range 2024, ∑ j ∈ range 2024, (∑ l ∈ range 2024, (g k l * At k l i j) • u l) ⬝ᵥ ∑ l ∈ range 2024, (g k l * At k l i j) • u l =
    2 * gr (range 2024) u fun l m => ∑ k ∈ range 2024, g k l * g k m * ∑ r ∈ Rows, Ap (row r) k l * Ap (row r) k m := by
  simp only [← gr_outer, ← gr_sum, ← gr_mul]; refine congrArg _ (funext₂ fun l m => ?_); rw [mul_sum]; refine sum_congr rfl fun k _ => ?_
  --> l m k : ℕ;  x✝ : k ∈ range 2024
  --> ⊢ ∑ k_1 ∈ range 2024, ∑ k_2 ∈ range 2024, g k l * At k l k_1 k_2 * (g k m * At k m k_1 k_2) = 2 * (g k l * g k m * …)
  have := At_sum T k l (At k m) fun i j => (neg_sub _ _).symm
  --> this : ∑ i ∈ range 2024, ∑ j ∈ range 2024, At k l i j • At k m i j = 2 • ∑ r ∈ Rows, Ap (row r) k l • At k m (ri (row r)) (rj (row r))
  rw [sum_congr (s₁ := Rows) rfl fun r h => by rw [At_row T h]] at this; simp only [smul_eq_mul] at this
  --> this : ∑ x ∈ range 2024, ∑ x_1 ∈ range 2024, At k l x x_1 * At k m x x_1 = 2 * ∑ x ∈ Rows, Ap (row x) k l * Ap (row x) k m
  rw [mul_left_comm, ← this]; simp only [mul_sum]; insum; /-> x✝² : x✝³ ∈ range 2024;  x✝ : x✝¹ ∈ range 2024  ⊢ g k l * At k l x✝³ x✝¹ * (g k m * At k m x✝³ x✝¹) = g k l * g k m * (At k l x✝³ x✝¹ * At k m x✝³ x✝¹) -/ ring
theorem t2_sum (D : RD 2024 v u x e) (g φ : ℕ → ℕ → ℝ) (s : ℕ → ℝ) :
    0 ≤ gr (range 2024) u (fun p q => if p = q then s p ^ 2 else 0) - 2 * gr (range 2024) u (fun p q => s p * φ p q)
      - 2 * gr (range 2024) u (fun j l => ∑ k ∈ range 2024, ∑ i ∈ range 2024, φ k i * (g k l * At k l i j))
      - gr (range 2024) u (fun l m => ∑ k ∈ range 2024, g k l * g k m * ∑ r ∈ Rows, Ap (row r) k l * Ap (row r) k m)
      + 2 * ∑ k ∈ range 2024, ∑ l ∈ range 2024, s k * g k l * (x k l ⬝ᵥ OMv x k l) + ∑ k ∈ range 2024, ∑ l ∈ range 2024, g k l ^ 2 * (OMv x k l ⬝ᵥ OMv x k l)
      + ∑ k ∈ range 2024, ∑ i ∈ range 2024, (∑ j ∈ range 2024, ∑ l ∈ range 2024, (g k l * At k l i j) • e j l) ⬝ᵥ (∑ j ∈ range 2024, ∑ l ∈ range 2024, (g k l * At k l i j) • e j l)
      + (∑ k ∈ range 2024, ∑ i ∈ range 2024, φ k i ^ 2) * (v ⬝ᵥ v) := by
  have H := sum_nonneg (s := range 2024) fun k hk => D.T2 (fun l i j => g k l * At k l i j) (fun l i j => by simp only [At]; ring) (φ k) k (mem_range.1 hk) (s k)
  have B (k l) : ∑ i ∈ range 2024, ∑ j ∈ range 2024, (g k l * At k l i j / 2) • x i j = g k l • OMv x k l := by
    simp only [mul_div_right_comm, mul_smul, ← smul_sum, At_sum T k l x D.anti, OMv]; /-> ⊢ (g k l / 2) • 2 • ∑ r ∈ Rows, Ap (row r) k l • x (ri (row r)) (rj (row r)) = g k l • ∑ r ∈ Rows, Ap (row r) k l • x (ri (row r)) (rj (row r)) -/ rw [smul_smul, div_mul_cancel₀ _ two_ne_zero]
  simp only [B, mul_sub, sum_add_distrib, sum_sub_distrib, ← sum_div, d_sum T, ← sum_mul] at H
  have e1 : gr (range 2024) u (fun p q => if p = q then s p ^ 2 else 0) = ∑ k ∈ range 2024, s k ^ 2 * (u k ⬝ᵥ u k) :=
    sum_congr rfl fun k h => by simp only [ite_mul, zero_mul, sum_ite_eq, h, if_true]
  have e2 : 2 * gr (range 2024) u (fun p q => s p * φ p q) = ∑ k ∈ range 2024, 2 * s k * ∑ i ∈ range 2024, φ k i * (u k ⬝ᵥ u i) := by simp only [gr, mul_sum, mul_assoc]
  have e3 : 2 * gr (range 2024) u (fun j l => ∑ k ∈ range 2024, ∑ i ∈ range 2024, φ k i * (g k l * At k l i j)) =
      ∑ k ∈ range 2024, 2 * ∑ i ∈ range 2024, φ k i * ∑ j ∈ range 2024, u j ⬝ᵥ ∑ l ∈ range 2024, (g k l * At k l i j) • u l := by
    simp only [gr_sum, gr_mul, ← mul_sum]; /-> ⊢ (2 * ∑ x ∈ range 2024, ∑ x_1 ∈ range 2024, φ x x_1 * gr (range 2024) u fun i j => g x j * At x j x_1 i) = 2 * ∑ i ∈ range 2024, ∑ i_1 ∈ range 2024, φ i i_1 * ∑ j ∈ range 2024, u j ⬝ᵥ ∑ l ∈ range 2024, (g i l * At i l i_1 j) • u l -/ simp only [gr, dotProduct_sum, dotProduct_smul, smul_eq_mul]
  have e4 : 2 * ∑ k ∈ range 2024, ∑ l ∈ range 2024, s k * g k l * (x k l ⬝ᵥ OMv x k l) = ∑ k ∈ range 2024, 2 * s k * ∑ l ∈ range 2024, x k l ⬝ᵥ g k l • OMv x k l := by
    simp only [mul_sum, mul_assoc, dotProduct_smul, smul_eq_mul]
  have e5 (k l) : g k l • OMv x k l ⬝ᵥ g k l • OMv x k l = g k l ^ 2 * (OMv x k l ⬝ᵥ OMv x k l) := by simp only [dotProduct_smul, smul_dotProduct, smul_eq_mul]; /-> ⊢ g k l * (g k l * OMv x k l ⬝ᵥ OMv x k l) = g k l ^ 2 * OMv x k l ⬝ᵥ OMv x k l -/ ring
  simp only [e5] at H; rw [e1, e2, e3, e4]; /-> ⊢ 0 ≤ (∑ k ∈ range 2024, s k ^ 2 * u k ⬝ᵥ u k - ∑ k ∈ range 2024, 2 * s k * ∑ i ∈ range 2024, φ k i * u k ⬝ᵥ u i - ∑ k ∈ range 2024, 2 * ∑ i ∈ range 2024, φ k i * ∑ j ∈ range 2024, u j ⬝ᵥ ∑ l ∈ range 2024, (g k l * At k l i j) • u l - …) + ∑ k ∈ range 2024, 2 * s k * ∑ l ∈ range 2024, x k l ⬝ᵥ g k l • OMv x k l + … + … + … -/ linarith
def hT2 (p q : ℕ) : ℝ := (if p = q then s1 p ^ 2 else 0) + (if p = q then s2 p ^ 2 else 0) - 2 * (s1 p * phi p q) - 2 * PT p q +
  if p < q then 0 else if p = q then Xc p q else 2 * Xc p q
theorem tail_sum (D : RD 2024 v u x e) : 0 ≤ gr (range 2024) u hT2 + gr (SQ 2024) (fun P => e P.1 P.2) (un RG)
    + (∑ k ∈ range 2024, ∑ i ∈ range 2024, phi k i ^ 2) * (v ⬝ᵥ v)
    + ∑ k ∈ range 2024, ∑ l ∈ range 2024, ((if inP k ∧ inP l then 0 else 1) * (x k l ⬝ᵥ OMv x k l) + (g1 k l ^ 2 + g2 k l ^ 2) * (OMv x k l ⬝ᵥ OMv x k l)) := by
  have a := t2_sum T D g1 phi s1
  have b := t2_sum T D g2 (fun _ _ => 0) s2
  have c := sum_le_sum (s := range 2024) fun k _ => sum_le_sum (s := range 2024) fun i _ => D.crude fun j l => g2 k l * At k l i j
  --> c : ∑ i ∈ range 2024, ∑ i_1 ∈ range 2024, (∑ j ∈ range 2024, ∑ l ∈ range 2024, (g2 i l * At i l i_1 j) • e j l) ⬝ᵥ ∑ j ∈ range 2024, ∑ l ∈ range 2024, (g2 i l * At i l i_1 j) • e j l ≤ ∑ i ∈ range 2024, ∑ i_1 ∈ range 2024, 40 * ∑ j ∈ range 2024, (∑ l ∈ range 2024, (g2 i l * At i l i_1 j) • u l) ⬝ᵥ ∑ l ∈ range 2024, (g2 i l * At i l i_1 j) • u l
  have z : gr (range 2024) u (fun _ _ => 0) = 0 := by simp only [gr, zero_mul, sum_const_zero]
  --> z : (gr (range 2024) u fun x x_1 => 0) = 0
  simp only [← mul_sum, d_sum T] at c
  --> c : … ≤ 40 * (2 * gr (range 2024) u fun l m => ∑ k ∈ range 2024, g2 k l * g2 k m * ∑ r ∈ Rows, Ap (row r) k l * Ap (row r) k m)
  simp only [mul_zero, zero_mul, sum_const_zero, z, zero_pow two_ne_zero] at b
  have gc {α : Type} {s : Finset α} {y : α → Ω → ℝ} {M M'} (h : ∀ i ∈ s, ∀ j ∈ s, M i j = M' i j) : gr s y M = gr s y M' := by simp only [gr_eq, bil_congr h]
  have e1 : gr (range 2024) u (fun p q => if p < q then 0 else if p = q then Xc p q else 2 * Xc p q) =
      79 * gr (range 2024) u (fun l m => ∑ k ∈ range 2024, g2 k l * g2 k m * ∑ r ∈ Rows, Ap (row r) k l * Ap (row r) k m) -
      gr (range 2024) u (fun l m => ∑ k ∈ range 2024, g1 k l * g1 k m * ∑ r ∈ Rows, Ap (row r) k l * Ap (row r) k m) := by
    rw [gc fun p hp q _ => by rw [Xc_eq T (mem_range.1 hp)], ← gr_mul, ← gr_sub, gr_eq, gr_eq]; refine sum_congr rfl fun o _ => ?_
    --> o : Ω;  x✝ : o ∈ univ  ⊢ (long)
    refine (bil_half (fun p q => by simp only [mul_comm (g2 _ p), mul_comm (g1 _ p), mul_comm (Ap _ _ p)]) fun p => p).trans (bil_congr fun _ _ _ _ => ?_)
    --> x✝³ : ℕ;  x✝² : x✝³ ∈ range 2024;  x✝¹ : ℕ;  x✝ : x✝¹ ∈ range 2024
    --> ⊢ ∑ k ∈ range 2024, (79 * (g2 k x✝³ * g2 k x✝¹) - g1 k x✝³ * g1 k x✝¹) * ∑ r ∈ Rows, Ap (row r) k x✝³ * Ap (row r) k x✝¹ = 79 * ∑ k ∈ range 2024, g2 k x✝³ * g2 k x✝¹ * ∑ r ∈ Rows, Ap (row r) k x✝³ * Ap (row r) k x✝¹ - ∑ k ∈ range 2024, g1 k x✝³ * g1 k x✝¹ * ∑ r ∈ Rows, Ap (row r) k x✝³ * Ap (row r) k x✝¹
    rw [mul_sum, ← sum_sub_distrib]; /-> ⊢ … = ∑ x ∈ range 2024, (79 * (g2 x x✝³ * g2 x x✝¹ * ∑ r ∈ Rows, Ap (row r) x x✝³ * Ap (row r) x x✝¹) - g1 x x✝³ * g1 x x✝¹ * ∑ r ∈ Rows, Ap (row r) x x✝³ * Ap (row r) x x✝¹) -/ refine sum_congr rfl fun _ _ => by ring
  have e2 : gr (SQ 2024) (fun P => e P.1 P.2) (un RG) = ∑ k ∈ range 2024, ∑ i ∈ range 2024,
      (∑ j ∈ range 2024, ∑ l ∈ range 2024, (g1 k l * At k l i j) • e j l) ⬝ᵥ (∑ j ∈ range 2024, ∑ l ∈ range 2024, (g1 k l * At k l i j) • e j l) := by
    rw [gc fun P hP Q hQ => RG_eq T (mem_range.1 (mem_product.1 hP).1) (mem_range.1 (mem_product.1 hP).2) (mem_range.1 (mem_product.1 hQ).1) (mem_range.1 (mem_product.1 hQ).2), sum_comm]
    --> ⊢ (gr (range 2024 ×ˢ range 2024) (fun P => e P.1 P.2) fun P Q => ∑ i ∈ range 2024, ∑ k ∈ range 2024, g1 k P.2 * At k P.2 i P.1 * (g1 k Q.2 * At k Q.2 i Q.1)) = ∑ y ∈ range 2024, ∑ x ∈ range 2024, (∑ j ∈ range 2024, ∑ l ∈ range 2024, (g1 x l * At x l y j) • e j l) ⬝ᵥ ∑ j ∈ range 2024, ∑ l ∈ range 2024, (g1 x l * At x l y j) • e j l
    simp only [gr_sum, gr_outer, sum_product]
  have e3 : ∑ k ∈ range 2024, ∑ l ∈ range 2024, (if inP k ∧ inP l then 0 else 1) * (x k l ⬝ᵥ OMv x k l) =
      2 * ∑ k ∈ range 2024, ∑ l ∈ range 2024, (s1 k * g1 k l + s2 k * g2 k l) * (x k l ⬝ᵥ OMv x k l) := by
    rw [two_mul]; nth_rw 3 [sum_comm]; simp only [← sum_add_distrib]; refine sum_congr rfl fun k hk => sum_congr rfl fun l hl => ?_
    --> k : ℕ;  hk : k ∈ range 2024;  l : ℕ;  hl : l ∈ range 2024
    --> ⊢ … = … + (s1 l * g1 l k + s2 l * g2 l k) * x l k ⬝ᵥ OMv x l k
    rw [mem_range] at hk hl
    --> hk : k < 2024;  hl : l < 2024
    rw [D.anti k l, show OMv x l k = -OMv x k l by simp only [OMv, Ap_anti _ k l, neg_smul, sum_neg_distrib], neg_dotProduct_neg, ← add_mul]; congr 1
    --> ⊢ (if inP k ∧ inP l then 0 else 1) = s1 k * g1 k l + s2 k * g2 k l + (s1 l * g1 l k + s2 l * g2 l k)
    have f {k l} (hk : k < 2024) (hl : l < 2024) : s1 k * g1 k l + s2 k * g2 k l = if inP k then 0 else if inP l then 1 else s2 k ^ 2 / (s2 k ^ 2 + s2 l ^ 2) := by
      by_cases p : inP k
      --> p : inP k
      · have z : ring k l = 0 := by_contra fun c => (ring_iff.1 c).2.1.not_gt p
        rw [if_pos p]; unfold inP at p; /-> p : k % 46 / 2 < nP (sec k)  ⊢ s1 k * g1 k l + s2 k * g2 k l = 0 -/ simp [g1, g2, p, z]
      --> p : ¬inP k
      obtain ⟨-, _, _⟩ := Q_ok T hk p; rw [if_neg p, g1, g2]
      --> left✝ : 0 < s1 k;  right✝ : 0 < s2 k
      --> ⊢ ((s1 k * if ring k l ≠ 0 then 1 / s1 k else 0) + s2 k * if ¬k % 46 / 2 < nP (sec k) ∧ ring k l = 0 then s2 k / (s2 k ^ 2 + if l % 46 / 2 < nP (sec l) then 0 else s2 l ^ 2) else 0) = …
      by_cases r : ring k l = 0
      --> r : ring k l = 0
      · rw [if_neg (not_not.2 r), if_pos ⟨p, r⟩]; /-> ⊢ s1 k * 0 + s2 k * (s2 k / …) = … -/ split_ifs <;> field_simp <;> ring
      --> r : ¬ring k l = 0
      · rw [if_pos r, if_neg fun c => r c.2, if_pos (by_contra fun n => (ring_iff.1 r).1 (Q_ok T hl n).1)]; field_simp; /-> ⊢ 1 + s2 k * 0 = 1 -/ ring
    rw [f hk hl, f hl hk]; by_cases p : inP k <;> by_cases q : inP l <;> simp only [p, q, if_true, if_false, and_true, and_false, add_zero, zero_add]
    --> p : ¬inP k;  q : ¬inP l  ⊢ 1 = s2 k ^ 2 / (s2 k ^ 2 + s2 l ^ 2) + s2 l ^ 2 / (s2 l ^ 2 + s2 k ^ 2)
    have := (Q_ok T hk p).2.2; field_simp; /-> this : 0 < s2 k  ⊢ (s2 k ^ 2 + s2 l ^ 2) * (s2 l ^ 2 + s2 k ^ 2) = s2 k ^ 2 * (s2 l ^ 2 + s2 k ^ 2) + s2 l ^ 2 * (s2 k ^ 2 + s2 l ^ 2) -/ ring
  unfold hT2; simp only [gr_add, gr_sub, gr_mul (2 : ℝ), e1, e2, sum_add_distrib, e3, add_mul]
  have e4 : gr (range 2024) u PT = gr (range 2024) u fun j l => ∑ k ∈ range 2024, ∑ i ∈ range 2024, phi k i * (g1 k l * At k l i j) := gc fun p hp q _ => PT_eq T (mem_range.1 hp) q
  linarith only [a, b, c, e4]

theorem Ladder_eq {b w w'} (hb : b < 66) (h : rb w = b) (h' : rb w' = b) : Ladder b w w' = -∑ k ∈ range 2024, ∑ l ∈ range 2024, lw0 k l * (Ap w k l * Ap w' k l) := by
  let c (k l : ℕ) : ℝ := if l / 46 ≤ k / 46 then (if l / 46 < k / 46 then 1 else 1 / 2) else 0
  trans -∑ l ∈ range 2024, ∑ k ∈ range 2024, c k l * (lw0 k l + lw0 l k) * (Ap w k l * Ap w' k l)
  --> ⊢ Ladder b w w' = -∑ l ∈ range 2024, ∑ k ∈ range 2024, c k l * (lw0 k l + lw0 l k) * (Ap w k l * Ap w' k l)
  · have sel {k l} (z : c k l * (lw0 k l + lw0 l k) * (Ap w k l * Ap w' k l) ≠ 0) := And.intro (of_ite (ofl (ofl z))) ((Ap_sel (ofl (ofr z))).trans h)
    --> sel : ∀ {k l : ℕ}, c k l * (lw0 k l + lw0 l k) * (Ap w k l * Ap w' k l) ≠ 0 → l / 46 ≤ k / 46 ∧ blk k l = b
    unfold blk at sel
    --> sel : ∀ {k l : ℕ}, … → l / 46 ≤ k / 46 ∧ 2 * (k / 46 + l / 46) + (k + l) % 2 = b
    rw [sum_le_range (46 * (b / 4 + 1)) (by omega) fun l _ z => by obtain ⟨k, -, z⟩ := of_sum z; have := sel z; omega, ← sum_neg_distrib]
    --> ⊢ Ladder b w w' = ∑ x ∈ range (46 * (b / 4 + 1)), -∑ k ∈ range 2024, c k x * (lw0 k x + lw0 x k) * (Ap w k x * Ap w' k x)
    refine sum_congr rfl fun l hl => ?_; rw [mem_range] at hl
    --> l : ℕ;  hl : l < 46 * (b / 4 + 1)
    --> ⊢ (∑ u ∈ range 23, if lsg b l u = 0 then AS w l u * AS w' l u else -(AS w l u * AS w' l u)) = -∑ k ∈ range 2024, c k l * (lw0 k l + lw0 l k) * (Ap w k l * Ap w' k l)
    rw [sum_step (n := 2024) (46 * (b / 2 - l / 46) + (b + l) % 2) 23 (by omega) fun k _ z => blk_range ((blk_comm _ _).trans (sel z).2), ← sum_neg_distrib]
    --> ⊢ … = ∑ x ∈ range 23, -(c (2 * x + (46 * (b / 2 - l / 46) + (b + l) % 2)) l * (lw0 (2 * x + (46 * (b / 2 - l / 46) + (b + l) % 2)) l + lw0 l (2 * x + (46 * (b / 2 - l / 46) + (b + l) % 2))) * (Ap w (2 * x + (46 * (b / 2 - l / 46) + (b + l) % 2)) l * Ap w' (2 * x + (46 * (b / 2 - l / 46) + (b + l) % 2)) l))
    refine sum_congr rfl fun u hu => ?_; rw [mem_range] at hu
    --> u : ℕ;  hu : u < 23
    --> ⊢ (if lsg b l u = 0 then AS w l u * AS w' l u else -(AS w l u * AS w' l u)) = -(c (2 * u + …) l * (lw0 (2 * u + …) l + lw0 l (2 * u + …)) * (Ap w (2 * u + …) l * Ap w' (2 * u + …) l))
    have g : l / 46 ≤ b / 4 := by omega
    have : c (mate b l u) l * (lw0 (mate b l u) l + lw0 l (mate b l u)) = lw b l u := by
      have e : mate b l u / 46 = b / 2 - l / 46 := by clear * - hu; unfold mate; generalize b / 2 - _ = x; generalize b + _ = y; /-> x y : ℕ  ⊢ (2 * u + (46 * x + y % 2)) / 46 = x -/ omega
      rw [lw, if_pos g]; refine congrArg (· * _) ?_; simp only [c, e]; clear * - g; generalize l / 46 = x at g ⊢; /-> x : ℕ;  g : x ≤ b / 4  ⊢ (if x ≤ b / 2 - x then if x < b / 2 - x then 1 else 1 / 2 else 0) = if 2 * x < b / 2 then 1 else 1 / 2 -/ exact (if_pos (by omega)).trans (if_congr (by omega) rfl rfl)
    rw [← mate, this]; simp only [AS, h, h', g, if_true]; rw [mul_mul_mul_comm, lsc, Real.mul_self_sqrt (abs_nonneg _), lsg]
    --> ⊢ (if (if 0 < lw b l u then 1 else 0) = 0 then Ap w (mate b l u) l * Ap w' (mate b l u) l * |lw b l u| else -(Ap w (mate b l u) l * Ap w' (mate b l u) l * |lw b l u|)) = -(lw b l u * (Ap w (mate b l u) l * Ap w' (mate b l u) l))
    by_cases p : 0 < lw b l u
    --> p : 0 < lw b l u
    · simp only [p, abs_of_pos p, if_true, one_ne_zero, if_false]; /-> ⊢ -(… * lw b l u) = … -/ ring
    --> p : ¬0 < lw b l u
    · simp only [p, abs_of_nonpos (not_lt.1 p), if_true, if_false]; /-> ⊢ … * -lw b l u = … -/ ring
  --> ⊢ -∑ l ∈ range 2024, ∑ k ∈ range 2024, c k l * (lw0 k l + lw0 l k) * (Ap w k l * Ap w' k l) = …
  rw [neg_inj]; simp only [mul_add, add_mul, sum_add_distrib]; rw [sum_comm]; simp only [← sum_add_distrib]
  --> ⊢ ∑ x ∈ range 2024, ∑ x_1 ∈ range 2024, (c x x_1 * lw0 x x_1 * (Ap w x x_1 * Ap w' x x_1) + c x_1 x * lw0 x x_1 * (Ap w x_1 x * Ap w' x_1 x)) = …
  refine sum_congr rfl fun k _ => sum_congr rfl fun l _ => ?_; simp only [Ap_anti _ k l, c]; /-> k : ℕ;  x✝¹ : k ∈ range 2024;  l : ℕ;  x✝ : l ∈ range 2024  ⊢ (if l / 46 ≤ k / 46 then if l / 46 < k / 46 then 1 else 1 / 2 else 0) * lw0 k l * (Ap w k l * Ap w' k l) + (if k / 46 ≤ l / 46 then if k / 46 < l / 46 then 1 else 1 / 2 else 0) * lw0 k l * (-Ap w k l * -Ap w' k l) = lw0 k l * (Ap w k l * Ap w' k l) -/ split_ifs <;> first | omega | ring
theorem Corr_eq {b w w'} (hb : b < 66) (h : rb w = b) (h' : rb w' = b) :
    Corr w w' = ∑ k ∈ range 2024, ∑ l ∈ range 2024, wtf 0 (k / 46) 0 (l / 46) * (AD w k l * (Ap w' k l + Au w' k l)) := by
  rw [sum_box 4 10 (by norm_num) (by norm_num) fun k _ z => by obtain ⟨l, -, z⟩ := of_sum z; have := of_ite (ofl (ofr z)); /-> k : ℕ;  x✝ : k < 2024;  z✝ : ∑ l ∈ range 2024, wtf 0 (k / 46) 0 (l / 46) * (AD w k l * (Ap w' k l + Au w' k l)) ≠ 0;  l : ℕ;  z : wtf 0 (k / 46) 0 (l / 46) * (AD w k l * (Ap w' k l + Au w' k l)) ≠ 0;  this : k / 46 < 4 ∧ k % 46 < 10 ∧ blk k l = rb w  ⊢ k / 46 < 4 ∧ k % 46 < 10 -/ omega]
  --> ⊢ Corr w w' = ∑ m ∈ range 4, ∑ c ∈ range 10, ∑ l ∈ range 2024, wtf 0 ((46 * m + c) / 46) 0 (l / 46) * (AD w (46 * m + c) l * (Ap w' (46 * m + c) l + Au w' (46 * m + c) l))
  refine sum_congr rfl fun m hm => sum_congr rfl fun e he => ?_; rw [mem_range] at hm he
  --> m : ℕ;  hm : m < 4;  e : ℕ;  he : e < 10
  --> ⊢ ∑ u ∈ range 23, ADt w m e u * AW w' m e u = ∑ l ∈ range 2024, wtf 0 ((46 * m + e) / 46) 0 (l / 46) * (AD w (46 * m + e) l * (Ap w' (46 * m + e) l + Au w' (46 * m + e) l))
  rw [sum_step (n := 2024) (46 * (b / 2 - (46 * m + e) / 46) + (b + (46 * m + e)) % 2) 23 (by omega) fun k _ z => blk_range ((of_ite (ofl (ofr z))).2.2.trans h)]
  --> ⊢ … = ∑ c ∈ range 23, wtf 0 ((46 * m + e) / 46) 0 ((2 * c + (46 * (b / 2 - (46 * m + e) / 46) + (b + (46 * m + e)) % 2)) / 46) * (AD w (46 * m + e) (2 * c + (46 * (b / 2 - (46 * m + e) / 46) + (b + (46 * m + e)) % 2)) * (Ap w' (46 * m + e) (2 * c + (46 * (b / 2 - (46 * m + e) / 46) + (b + (46 * m + e)) % 2)) + Au w' (46 * m + e) (2 * c + (46 * (b / 2 - (46 * m + e) / 46) + (b + (46 * m + e)) % 2))))
  refine sum_congr rfl fun u hu => ?_; rw [mem_range] at hu
  --> u : ℕ;  hu : u < 23
  --> ⊢ ADt w m e u * AW w' m e u = wtf 0 ((46 * m + e) / 46) 0 ((2 * u + …) / 46) * (AD w (46 * m + e) (2 * u + …) * (Ap w' (46 * m + e) (2 * u + …) + Au w' (46 * m + e) (2 * u + …)))
  rw [← mate]; simp only [AW, h', AL_eq T (h' ▸ hb)]
  --> ⊢ ADt w m e u * (wtf 0 ((46 * m + e) / 46) 0 (mate b (46 * m + e) u / 46) * (2 * Ap w' (46 * m + e) (mate b (46 * m + e) u) - (AD w' (46 * m + e) (mate b (46 * m + e) u) - AD w' (mate b (46 * m + e) u) (46 * m + e)))) = wtf 0 ((46 * m + e) / 46) 0 (mate b (46 * m + e) u / 46) * (AD w (46 * m + e) (mate b (46 * m + e) u) * (Ap w' (46 * m + e) (mate b (46 * m + e) u) + Au w' (46 * m + e) (mate b (46 * m + e) u)))
  by_cases z : blk (46 * m + e) (mate b (46 * m + e) u) = b
  --> z : blk (46 * m + e) (mate b (46 * m + e) u) = b
  · rw [show AD w (46 * m + e) (mate b (46 * m + e) u) = ADt w m e u by
      rw [AD, if_pos ⟨by clear z; omega, by clear z; omega, z.trans h.symm⟩]; clear z
      --> ⊢ ADt w ((46 * m + e) / 46) ((46 * m + e) % 46) (mate b (46 * m + e) u % 46 / 2) = ADt w m e u
      rw [show mate b (46 * m + e) u % 46 / 2 = u by unfold mate; generalize b / 2 - _ = x; generalize b + _ = y; omega, show (46 * m + e) / 46 = m by omega, show (46 * m + e) % 46 = e by omega], Ap]; ring
  --> z : ¬blk (46 * m + e) (mate b (46 * m + e) u) = b
  · simp only [Au_zero (w := w') fun e => z (e.trans h')]; /-> ⊢ ADt w m e u * (… * (2 * 0 - (0 - 0))) = … * (… * (0 + 0)) -/ ring
end Be
end
end

-- Module Fast
def Fast.Facts : Prop :=
  (((0 : ℝ) < Numerics.«eL») ∧ (((0 : ℝ) < Numerics.«eR») ∧ (((0 : ℝ) < Numerics.«lL») ∧ ((0 : ℝ) < Numerics.«lR»)))) ∧
  (∀ «w» : ℕ, «w» < (Numerics.«nRow») → ((∀ «l» : ℕ, «l» < ((46 : ℕ) * (((Numerics.«rb» «w») / (4 : ℕ)) + (1 : ℕ))) → (∀ «u» : ℕ, «u» < (23 : ℕ) → … (the rest restates the numerics in Lean)
section
set_option maxHeartbeats 300000
noncomputable section
attribute [local irreducible] Finset.range Numerics.eL Numerics.eR Numerics.lL Numerics.lR
namespace Be
open Finset Numerics
theorem prod_near {a b x y e : ℝ} (h : |x - a| ≤ e) (k : |y - b| ≤ e) : |x * y - a * b| ≤ e * ((|a| + e) + (|b| + e)) := by
  have e0 := (abs_nonneg _).trans h
  --> e0 : 0 ≤ e
  rw [show x * y - a * b = (x - a) * (y - b) + (x - a) * b + a * (y - b) by ring]
  --> ⊢ |(x - a) * (y - b) + (x - a) * b + a * (y - b)| ≤ e * (|a| + e + (|b| + e))
  refine (abs_add_three _ _ _).trans ?_; simp only [abs_mul]; grw [h, k]; /-> ⊢ e * e + e * |b| + |a| * e ≤ e * (|a| + e + (|b| + e)) -/ nlinarith
theorem psd_near {n : ℕ} {A B : ℕ → ℕ → ℝ} {e : ℝ} {w : ℕ → ℝ} (hw : ∀ i, 0 < w i) (h : psd n fun i j => A i j - if i = j then (∑ k ∈ range n, w k) / w i * e else 0)
    (k : ∀ i < n, ∀ j < n, |A i j - B i j| ≤ e) : psd n B := fun x => by
  have a : 0 ≤ bil (range n) _ x x := h x
  --> a : 0 ≤ bil (range n) (fun i j => A i j - if i = j then (∑ k ∈ range n, w k) / w i * e else 0) x x
  have b : bil (range n) (fun i j => A i j - B i j) x x ≤ ∑ i ∈ range n, ∑ j ∈ range n, (w j / w i * e * (x i * x i) + w i / w j * e * (x j * x j)) / 2 := sum_le_sum fun i hi => sum_le_sum fun j hj => by
    --> i : ℕ;  hi : i ∈ range n;  j : ℕ;  hj : j ∈ range n
    --> ⊢ x i * (fun i j => A i j - B i j) i j * x j ≤ (w j / w i * e * (x i * x i) + w i / w j * e * (x j * x j)) / 2
    obtain ⟨p, q⟩ := abs_le.1 (k i (mem_range.1 hi) j (mem_range.1 hj)); have := hw i; have := hw j
    --> p : -e ≤ A i j - B i j;  q : A i j - B i j ≤ e;  this✝ : 0 < w i;  this : 0 < w j
    beta_reduce; field_simp
    --> ⊢ x i * (A i j - B i j) * x j * w j * w i * 2 ≤ e * (x i ^ 2 * w j ^ 2 + x j ^ 2 * w i ^ 2)
    linear_combination (w j * x i + w i * x j) ^ 2 / 2 * q + (w j * x i - w i * x j) ^ 2 / 2 * p
  rw [bil_sub] at a b; rw [bil_diag] at a; simp only [← sum_div _ _ (2 : ℝ), sum_add_distrib] at b; simp only [sum_div, sum_mul] at a
  --> b : bil (range n) A x x - bil (range n) B x x ≤ (∑ x_1 ∈ range n, ∑ x_2 ∈ range n, w x_2 / w x_1 * e * (x x_1 * x x_1) + ∑ x_1 ∈ range n, ∑ x_2 ∈ range n, w x_1 / w x_2 * e * (x x_2 * x x_2)) / 2
  --> a : 0 ≤ bil (range n) A x x - ∑ x_1 ∈ range n, ∑ i ∈ range n, w i / w x_1 * e * (x x_1 * x x_1)
  rw [sum_comm (f := fun i j => w i / w j * e * (x j * x j))] at b
  --> b : … ≤ (… + ∑ y ∈ range n, ∑ x_1 ∈ range n, w x_1 / w y * e * (x y * x y)) / 2
  change 0 ≤ bil (range n) B x x; linarith
variable (T : Tail.Facts) (F : Fast.Facts)
include F
theorem LadQ_near {b w v} (hw : w < nRow) (hv : v < nRow) (a : rb w = b) (c : rb v = b) : |LadQ b w v - Ladder b w v| ≤ errL := by
  obtain ⟨p, p'⟩ := F.2.1 w hw; obtain ⟨q, q'⟩ := F.2.1 v hv; rw [a] at p p'; rw [c] at q q'
  --> p : ∀ l < 46 * (b / 4 + 1), ∀ u < 23, |(↑(AQ w l u) - 536870912) * eL - AS w l u| ≤ 0.51 * eL ∧ AQ w l u ≤ 1073741824
  --> p' : ∑ l ∈ range (46 * (b / 4 + 1)), ∑ u ∈ range 23, (|AS w l u| + 0.51 * eL) ≤ lL
  --> q : ∀ l < 46 * (b / 4 + 1), ∀ u < 23, |(↑(AQ v l u) - 536870912) * eL - AS v l u| ≤ 0.51 * eL ∧ AQ v l u ≤ 1073741824
  --> q' : ∑ l ∈ range (46 * (b / 4 + 1)), ∑ u ∈ range 23, (|AS v l u| + 0.51 * eL) ≤ lL
  simp only [LadQ, SQ1, SQ2, a, c, Nat.cast_sum, ← sum_sub_distrib, mul_sum]
  --> ⊢ |∑ x ∈ range (46 * (b / 4 + 1)), ∑ i ∈ range 23, eL ^ 2 * (↑(AQ w x i * AQ2 v x i) - 536870912 * (↑(AQ w x i) - 268435456) - 536870912 * (↑(AQ2 v x i) - 268435456)) - Ladder b w v| ≤ errL
  refine le_trans (near_sum fun l hl => near_sum (e := fun u => 0.51 * eL * ((|AS w l u| + 0.51 * eL) + (|AS v l u| + 0.51 * eL))) fun u hu => ?_) ?_
  --> l : ℕ;  hl : l ∈ range (46 * (b / 4 + 1));  u : ℕ;  hu : u ∈ range 23
  --> ⊢ |eL ^ 2 * (↑(AQ w l u * AQ2 v l u) - 536870912 * (↑(AQ w l u) - 268435456) - 536870912 * (↑(AQ2 v l u) - 268435456)) - if lsg b l u = 0 then AS w l u * AS v l u else -(AS w l u * AS v l u)| ≤ 0.51 * eL * (|AS w l u| + 0.51 * eL + (|AS v l u| + 0.51 * eL))
  · rw [mem_range] at hl hu; refine le_of_eq_of_le ?_ (prod_near (p l hl u hu).1 (q l hl u hu).1)
    --> hl : l < 46 * (b / 4 + 1);  hu : u < 23
    --> ⊢ … = |(↑(AQ w l u) - 536870912) * eL * ((↑(AQ v l u) - 536870912) * eL) - AS w l u * AS v l u|
    rw [AQ2, c]; split_ifs
    --> h✝ : lsg b l u = 0
    --> ⊢ |eL ^ 2 * (↑(AQ w l u * AQ v l u) - … - 536870912 * (↑(AQ v l u) - 268435456)) - AS w l u * AS v l u| = …
    · refine congrArg _ ?_; push_cast; /-> ⊢ eL ^ 2 * (↑(AQ w l u) * ↑(AQ v l u) - … - …) - AS w l u * AS v l u = … -/ ring
    --> h✝ : ¬lsg b l u = 0
    --> ⊢ |eL ^ 2 * (↑(AQ w l u * (1073741824 - AQ v l u)) - … - 536870912 * (↑(1073741824 - AQ v l u) - 268435456)) - -(AS w l u * AS v l u)| = …
    · rw [← abs_neg]; refine congrArg _ ?_; rw [Nat.cast_mul, Nat.cast_sub (q l hl u hu).2]; push_cast; /-> ⊢ -(eL ^ 2 * (↑(AQ w l u) * (1073741824 - ↑(AQ v l u)) - … - 536870912 * (1073741824 - ↑(AQ v l u) - 268435456)) - -(AS w l u * AS v l u)) = … -/ ring
  --> ⊢ ∑ i ∈ range (46 * (b / 4 + 1)), ∑ i_1 ∈ range 23, 0.51 * eL * (|AS w i i_1| + 0.51 * eL + (|AS v i i_1| + 0.51 * eL)) ≤ errL
  · simp only [← mul_sum]; refine mul_le_mul_of_nonneg_left ?_ (by linarith [F.1.1]); rw [two_mul]
    --> ⊢ ∑ i ∈ range (46 * (b / 4 + 1)), ∑ i_1 ∈ range 23, … ≤ lL + lL
    refine le_of_eq_of_le ?_ (add_le_add p' q'); /-> ⊢ … = ∑ l ∈ range (46 * (b / 4 + 1)), ∑ u ∈ range 23, (|AS w l u| + 0.51 * eL) + ∑ l ∈ range (46 * (b / 4 + 1)), ∑ u ∈ range 23, (|AS v l u| + 0.51 * eL) -/ simp only [← sum_add_distrib]
include T
theorem RGQ_near {j l j' l'} (hj : j < 2024) (hl : l < 2024) (hj' : j' < 2024) (hl' : l' < 2024) : |RGQ j l j' l' - RG j l j' l'| ≤ errR := by
  obtain ⟨-, e0, -, l0⟩ := F.1
  --> e0 : 0 < eR;  l0 : 0 < lR
  obtain ⟨-, n1, a⟩ := F.2.2.2.1 j hj; obtain ⟨-, -, b⟩ := F.2.2.2.1 j' hj'
  --> n1 : nbj j ≤ nS;  a : ∀ s < nS, srw j (so s) = 0 ∨ s < nbj j ∧ srw j (so s) - 1 < nRow
  --> b : ∀ s < nS, srw j' (so s) = 0 ∨ s < nbj j' ∧ srw j' (so s) - 1 < nRow
  have le : min (nbj j) (nbj j') ≤ nS := (min_le_left _ _).trans n1
  have n13 : min (nR (l / 46)) (nR (l' / 46)) ≤ 13 := (min_le_left _ _).trans (T.2.2.2.2.2.1.2 _ (by clear * - hl; omega))
  simp only [RGQ, RG, errR]; split_ifs; swap; rw [sub_self, abs_zero]; /-> h✝ : ¬(fR l ≠ 0 ∧ fR l' ≠ 0 ∧ sx j < nS ∧ sx j' < nS ∧ blk l j' = blk l' j)  ⊢ 0 ≤ ↑nS * (0.51 * eR * (2 * lR)) -/ positivity
  --> h✝ : fR l ≠ 0 ∧ fR l' ≠ 0 ∧ sx j < nS ∧ sx j' < nS ∧ blk l j' = blk l' j  ⊢ (long)
  rw [sum_le_range (n := nS) _ le fun s hs z => lt_min ((a s hs).resolve_left (of_ite z).1).1 ((b s hs).resolve_left (of_ite z).2.1).1]
  generalize min (nbj j) (nbj j') = m at le ⊢
  --> m : ℕ;  le : m ≤ nS  ⊢ (long)
  rw [show ∀ x : ℝ, m * x = ∑ _s ∈ range m, x by simp, ← sum_sub_distrib, mul_sum]
  refine le_trans (near_sum (e := fun _ => 0.51 * eR * (2 * lR)) fun s hs => ?_) (by rw [sum_const, card_range, nsmul_eq_mul]; /-> ⊢ ↑m * (0.51 * eR * (2 * lR)) ≤ ↑nS * (0.51 * eR * (2 * lR)) -/ gcongr)
  --> s : ℕ;  hs : s ∈ range m
  --> ⊢ |eR ^ 2 / 2 * (↑(if srw j (so s) ≠ 0 ∧ srw j' (so s) ≠ 0 ∧ l / 46 ≤ so s / 46 + j / 46 then RGn (so s) j (fR l) j' (fR l') (min (nR (l / 46)) (nR (l' / 46))) else min (nR (l / 46)) (nR (l' / 46)) * 576460752303423488) - ↑(min (nR (l / 46)) (nR (l' / 46))) * 576460752303423488) - if srw j (so s) ≠ 0 ∧ srw j' (so s) ≠ 0 ∧ l / 46 ≤ so s / 46 + j / 46 then RGi (so s) j l j' l' else 0| ≤ 0.51 * eR * (2 * lR)
  have hs := (mem_range.1 hs).trans_le le
  --> hs : s < nS
  split_ifs with c; swap; rw [Nat.cast_mul, Nat.cast_ofNat, sub_self, mul_zero, sub_self, abs_zero]; /-> c : ¬(srw j (so s) ≠ 0 ∧ srw j' (so s) ≠ 0 ∧ l / 46 ≤ so s / 46 + j / 46)  ⊢ 0 ≤ 0.51 * eR * (2 * lR) -/ positivity
  --> c : srw j (so s) ≠ 0 ∧ srw j' (so s) ≠ 0 ∧ l / 46 ≤ so s / 46 + j / 46
  --> ⊢ |eR ^ 2 / 2 * (↑(RGn (so s) j (fR l) j' (fR l') (min (nR (l / 46)) (nR (l' / 46)))) - …) - RGi (so s) j l j' l'| ≤ 0.51 * eR * (2 * lR)
  obtain ⟨p, p'⟩ := F.2.2.1 _ (F.2.2.2.1 l hl).1 _ ((a s hs).resolve_left c.1).2; obtain ⟨q, q'⟩ := F.2.2.1 _ (F.2.2.2.1 l' hl').1 _ ((b s hs).resolve_left c.2.1).2
  --> p : ∀ u < 13, |(↑(tQ (fR l) (srw j (so s) - 1) u) - 536870912) * eR - tR (fR l) (srw j (so s) - 1) u| ≤ 0.51 * eR ∧ tQ (fR l) (srw j (so s) - 1) u ≤ 1073741824
  --> p' : ∑ u ∈ range 13, (|tR (fR l) (srw j (so s) - 1) u| + 0.51 * eR) ≤ lR
  --> q : ∀ u < 13, |(↑(tQ (fR l') (srw j' (so s) - 1) u) - 536870912) * eR - tR (fR l') (srw j' (so s) - 1) u| ≤ 0.51 * eR ∧ tQ (fR l') (srw j' (so s) - 1) u ≤ 1073741824
  --> q' : ∑ u ∈ range 13, (|tR (fR l') (srw j' (so s) - 1) u| + 0.51 * eR) ≤ lR
  simp only [RGn, RGi]; generalize min (nR (l / 46)) (nR (l' / 46)) = n at n13 ⊢
  --> n : ℕ;  n13 : n ≤ 13  ⊢ (long)
  generalize srw j (so s) - 1 = w at p p' ⊢; generalize srw j' (so s) - 1 = v at q q' ⊢
  --> w : ℕ
  --> p : ∀ u < 13, |(↑(tQ (fR l) w u) - 536870912) * eR - tR (fR l) w u| ≤ 0.51 * eR ∧ tQ (fR l) w u ≤ 1073741824
  --> p' : ∑ u ∈ range 13, (|tR (fR l) w u| + 0.51 * eR) ≤ lR;  v : ℕ
  --> q : ∀ u < 13, |(↑(tQ (fR l') v u) - 536870912) * eR - tR (fR l') v u| ≤ 0.51 * eR ∧ tQ (fR l') v u ≤ 1073741824
  --> q' : ∑ u ∈ range 13, (|tR (fR l') v u| + 0.51 * eR) ≤ lR
  --> ⊢ |eR ^ 2 / 2 * (↑(if min (spos (so s) j) 1 = min (spos (so s) j') 1 then ∑ u ∈ range n, both (tQ (fR l) w u) (tQ (fR l') v u) else ∑ u ∈ range n, both (tQ (fR l) w u) (1073741824 - tQ (fR l') v u)) - ↑n * 576460752303423488) - if min (spos (so s) j) 1 = min (spos (so s) j') 1 then ∑ u ∈ range n, tR (fR l) w u * tR (fR l') v u else -∑ u ∈ range n, tR (fR l) w u * tR (fR l') v u| ≤ 0.51 * eR * (2 * lR)
  have lt {u} (h : u ∈ range n) := (mem_range.1 h).trans_le n13
  --> lt : ∀ {u : ℕ}, u ∈ range n → u < 13
  refine le_of_eq_of_le ?_ ((near_sum (s := range n) fun u h => prod_near (p u (lt h)).1 (q u (lt h)).1).trans ?_)
  --> ⊢ … = |∑ i ∈ range n, (↑(tQ (fR l) w i) - 536870912) * eR * ((↑(tQ (fR l') v i) - 536870912) * eR) - ∑ i ∈ range n, tR (fR l) w i * tR (fR l') v i|
  · rw [show ∀ x : ℝ, n * x = ∑ _s ∈ range n, x by simp]
    --> ⊢ |eR ^ 2 / 2 * (… - ∑ _s ∈ range n, 576460752303423488) - …| = …
    have k {x y : ℕ} (a : x ≤ 1073741824) (b : y ≤ 1073741824) : (both x y : ℝ) = 576460752303423488 + 2 * ((x - 536870912) * (y - 536870912)) := by
      rw [both, Nat.cast_add, Nat.cast_mul, Nat.cast_mul, Nat.cast_sub a, Nat.cast_sub b]; push_cast; /-> ⊢ ↑x * ↑y + (1073741824 - ↑x) * (1073741824 - ↑y) = … -/ ring
    split_ifs
    --> h✝ : min (spos (so s) j) 1 = min (spos (so s) j') 1
    --> ⊢ |eR ^ 2 / 2 * (↑(∑ u ∈ range n, …) - ∑ _s ∈ range n, 576460752303423488) - …| = |… - ∑ u ∈ range n, tR (fR l) w u * tR (fR l') v u|
    · refine congrArg _ ?_; simp only [Nat.cast_sum, ← sum_sub_distrib, mul_sum]; /-> ⊢ ∑ x ∈ range n, (eR ^ 2 / 2 * (↑(both (tQ (fR l) w x) (tQ (fR l') v x)) - 576460752303423488) - tR (fR l) w x * tR (fR l') v x) = ∑ x ∈ range n, ((↑(tQ (fR l) w x) - 536870912) * eR * ((↑(tQ (fR l') v x) - 536870912) * eR) - tR (fR l) w x * tR (fR l') v x) -/ exact sum_congr rfl fun u h => by rw [k (p u (lt h)).2 (q u (lt h)).2]; /-> u : ℕ;  h : u ∈ range n  ⊢ eR ^ 2 / 2 * (576460752303423488 + 2 * ((↑(tQ (fR l) w u) - 536870912) * (↑(tQ (fR l') v u) - 536870912)) - 576460752303423488) - tR (fR l) w u * tR (fR l') v u = (↑(tQ (fR l) w u) - 536870912) * eR * ((↑(tQ (fR l') v u) - 536870912) * eR) - tR (fR l) w u * tR (fR l') v u -/ ring
    --> h✝ : ¬min (spos (so s) j) 1 = min (spos (so s) j') 1
    --> ⊢ |eR ^ 2 / 2 * (↑(∑ u ∈ range n, …) - ∑ _s ∈ range n, 576460752303423488) - …| = |… - ∑ u ∈ range n, tR (fR l) w u * tR (fR l') v u|
    · rw [← abs_neg]; refine congrArg _ ?_; simp only [Nat.cast_sum, ← sum_sub_distrib, mul_sum, ← sum_neg_distrib]
      --> ⊢ ∑ x ∈ range n, -(eR ^ 2 / 2 * (↑(both (tQ (fR l) w x) (1073741824 - tQ (fR l') v x)) - 576460752303423488) - -(tR (fR l) w x * tR (fR l') v x)) = ∑ x ∈ range n, ((↑(tQ (fR l) w x) - 536870912) * eR * ((↑(tQ (fR l') v x) - 536870912) * eR) - tR (fR l) w x * tR (fR l') v x)
      exact sum_congr rfl fun u h => by rw [k (p u (lt h)).2 (Nat.sub_le _ _), Nat.cast_sub (q u (lt h)).2]; push_cast; /-> u : ℕ;  h : u ∈ range n  ⊢ -(eR ^ 2 / 2 * (576460752303423488 + 2 * ((↑(tQ (fR l) w u) - 536870912) * (1073741824 - ↑(tQ (fR l') v u) - 536870912)) - 576460752303423488) - -(tR (fR l) w u * tR (fR l') v u)) = (↑(tQ (fR l) w u) - 536870912) * eR * ((↑(tQ (fR l') v u) - 536870912) * eR) - tR (fR l) w u * tR (fR l') v u -/ ring
  --> ⊢ ∑ i ∈ range n, 0.51 * eR * (|tR (fR l) w i| + 0.51 * eR + (|tR (fR l') v i| + 0.51 * eR)) ≤ 0.51 * eR * (2 * lR)
  · rw [← mul_sum, sum_add_distrib, two_mul]
    --> ⊢ 0.51 * eR * (∑ x ∈ range n, (|tR (fR l) w x| + 0.51 * eR) + ∑ x ∈ range n, (|tR (fR l') v x| + 0.51 * eR)) ≤ 0.51 * eR * (lR + lR)
    exact mul_le_mul_of_nonneg_left (add_le_add ((sum_le_sum_of_subset_of_nonneg (range_mono n13) fun _ _ _ => by positivity).trans p')
      ((sum_le_sum_of_subset_of_nonneg (range_mono n13) fun _ _ _ => by positivity).trans q')) (by positivity)
end Be
end
end

-- Module Cert
def Cert.Facts : Prop :=
  ((∀ «b» : ℕ, «b» < (176 : ℕ) → (∀ «r» : ℕ, «r» < (Numerics.«psz» «b») → (((Numerics.«pf» «b» «r») < (2024 : ℕ)) ∧ (((Numerics.«ps» «b» «r») < (2024 : ℕ)) ∧ (((Numerics.«blk» (Numerics.«pf» «b» «r») (Numerics.«ps» «b» «r»)) = «b») ∧ ((Numerics.«ppos» (Numerics.«pf» «b» … (the rest restates the numerics in Lean)
section
set_option maxHeartbeats 300000
noncomputable section
attribute [local irreducible] Finset.range
namespace Be
open Finset Numerics
theorem mem_SQ {P : ℕ × ℕ} {n} (h : P ∈ SQ n) : P.1 < n ∧ P.2 < n := by simpa only [mem_product, mem_range] using h
theorem bil_half' {n} {m : ℕ → ℕ → ℝ} {x} (h : ∀ i < n, ∀ j < n, m i j = m j i) :
    bil (range n) (fun i j => if i < j then 0 else if i = j then m i j else 2 * m i j) x x = bil (range n) m x x := by
  have e : ∀ i ∈ range n, ∀ j ∈ range n, (m i j + m j i) / 2 = m i j := fun i a j b => by rw [h i (mem_range.1 a) j (mem_range.1 b)]; /-> i : ℕ;  a : i ∈ range n;  j : ℕ;  b : j ∈ range n  ⊢ (m j i + m j i) / 2 = m j i -/ ring
  rw [← bil_congr e, ← bil_half (m := fun i j => (m i j + m j i) / 2) (fun i j => by ring) fun i => i]; /-> ⊢ … = bil (range n) (fun i j => if i < j then 0 else if i = j then (m i j + m j i) / 2 else 2 * ((m i j + m j i) / 2)) x x -/ exact bil_congr fun i a j b => by rw [e i a j b]
theorem bil_Rows {M} {c} (h : ∀ r ∈ Rows, ∀ t ∈ Rows, M r t ≠ 0 → t.1 = r.1) :
    bil Rows M c c = ∑ b ∈ range 176, bil (range (pc b)) (fun r t => M ⟨b, r⟩ ⟨b, t⟩) (fun r => c ⟨b, r⟩) fun r => c ⟨b, r⟩ := by
  simp only [bil, sum_Rows]
  --> ⊢ ∑ b ∈ range 176, ∑ r ∈ range (pc b), ∑ b_1 ∈ range 176, ∑ r_1 ∈ range (pc b_1), c ⟨b, r⟩ * M ⟨b, r⟩ ⟨b_1, r_1⟩ * c ⟨b_1, r_1⟩ = ∑ b ∈ range 176, ∑ x ∈ range (pc b), ∑ x_1 ∈ range (pc b), c ⟨b, x⟩ * M ⟨b, x⟩ ⟨b, x_1⟩ * c ⟨b, x_1⟩
  exact sum_congr rfl fun b hb => sum_congr rfl fun r hr => sum_eq_single_of_mem b hb fun b' hb' n => sum_eq_zero fun t ht => by_contra fun z =>
    n (h _ (mem_Rows.2 ⟨mem_range.1 hb, mem_range.1 hr⟩) _ (mem_Rows.2 ⟨mem_range.1 hb', mem_range.1 ht⟩) (ofr (ofl z)))
theorem two_iff {x y p q : ℕ} : 2 * x + p % 2 = 2 * y + q % 2 ↔ x = y ∧ p % 2 = q % 2 := by
  have := Nat.mod_lt p two_pos; have := Nat.mod_lt q two_pos; generalize p % 2 = a at *; generalize q % 2 = b at *; /-> a : ℕ;  this✝ : a < 2;  b : ℕ;  this : b < 2  ⊢ 2 * x + a = 2 * y + b ↔ x = y ∧ a = b -/ omega
theorem blk_sec {p q j} : blk p j = blk q j ↔ sec p = sec q := blk_iff.trans (Iff.trans (and_congr Nat.add_right_cancel_iff (by omega)) two_iff.symm)
theorem gb_iff {q p g} (hp : p < 2024) : gb q p = g ↔ (q + p) % 2 = g % 2 ∧ q / 46 + 44 = p / 46 + g / 2 := by
  have a : p / 46 < 44 := by omega
  have b := Nat.mod_lt (q + p) two_pos; unfold gb; clear hp; generalize p / 46 = x at *; generalize q / 46 = y; generalize (q + p) % 2 = z at *; /-> x : ℕ;  a : x < 44;  y z : ℕ;  b : z < 2  ⊢ 2 * (y + 44 - x) + z = g ↔ z = g % 2 ∧ y + 44 = x + g / 2 -/ omega
theorem sec_range {q m p} (a : q / 46 = m) (b : q % 2 = p) : 46 * m + p ≤ q ∧ q < 46 * m + p + 2 * 23 ∧ q % 2 = (46 * m + p) % 2 := by subst a b; /-> ⊢ 46 * (q / 46) + q % 2 ≤ q ∧ q < 46 * (q / 46) + q % 2 + 2 * 23 ∧ q % 2 = (46 * (q / 46) + q % 2) % 2 -/ omega
theorem sec_idx (m p : ℕ) {u} (h : u < 23) : (2 * u + (46 * m + p % 2)) / 46 = m ∧ (2 * u + (46 * m + p % 2)) % 2 = p % 2 := by omega
theorem sec_four (p) : (sec p + 4) / 2 = p / 46 + 2 ∧ (sec p + 4) % 2 = p % 2 := by
  unfold sec; have := Nat.mod_lt p two_pos; generalize p / 46 = x; generalize p % 2 = y at *; /-> x y : ℕ;  this : y < 2  ⊢ (2 * x + y + 4) / 2 = x + 2 ∧ (2 * x + y + 4) % 2 = y -/ omega
theorem Gd_comm (b r t) : Gd b r t = Gd b t r := by simp only [Gd, max_comm r, min_comm r]
theorem Gent_psd {n b} (h : psd n fun r t => if r < t then 0 else if r = t then Gent b r t else 2 * Gent b r t) :
    psd n fun r t => Gd b r t - 1 / 2 * ∑ g ∈ range 12, ∑ f ∈ range 2, if gbl g f = b then ∑ i ∈ range (cnt g), aT g f r i * aT g f t i else 0 := fun x =>
  le_of_le_of_eq (h x) (bil_half (s := range n) (x := x) (m := Gent b) (fun r t => by simp only [Gent, Gd_comm b r t, mul_comm (aT _ _ r _)]) fun a => a)
def PF (x : ℕ → ℕ → ℝ) : ℝ :=
  ∑ k ∈ range 2024, ∑ l ∈ range 2024, (x k l * (∑ r ∈ Rows, x (ri (row r)) (rj (row r)) * Au (row r) k l) + 2 * (x k l * ∑ r ∈ Rows, x (ri (row r)) (rj (row r)) * AD (row r) k l)
      + wtf 0 (k / 46) 0 (l / 46) * (∑ r ∈ Rows, x (ri (row r)) (rj (row r)) * Au (row r) k l) ^ 2 / 2)
    - bil Rows (fun r t => yr (row r) * Au (row t) (ri (row r)) (rj (row r)) + if rb (row r) = rb (row t) then CL (row r) (row t) else 0)
      (fun r => x (ri (row r)) (rj (row r))) fun r => x (ri (row r)) (rj (row r))
variable (F : Fast.Facts) (T : Tail.Facts) (C : Cert.Facts)
include C
theorem plst : Lst psz pf ps blk ppos := ⟨C.1.1, C.1.2⟩
theorem glst : Lst gsz gp gq gb gpos := ⟨C.2.2.1.1, C.2.2.1.2⟩
theorem pos_P {p q} (a : p < 2024) (b : q < 2024) (h : qpos p q ≠ 0 ∨ gpos p q ≠ 0) : inP p ∧ inP q := by_contra fun n => by
  --> ⊢ False
  have := C.2.2.2.2.1 p a q b; rw [if_neg n] at this; /-> this : qpos p q = 0 ∧ gpos p q = 0 -/ omega
theorem sum_half (g : ℕ → ℕ → ℝ) (h : ∀ p < 2024, ∀ q < 2024, g p q ≠ 0 → (inP p ∧ inP q) ∧ p ≠ q) :
    ∑ P ∈ SQ 2024, g P.1 P.2 = ∑ b ∈ range 176, ∑ r ∈ range (psz b), (g (pf b r) (ps b r) + g (ps b r) (pf b r)) := by
  refine Eq.trans ?_ ((plst C).sum fun _ _ P => g P.1 P.2 + g P.2 P.1)
  --> ⊢ ∑ P ∈ SQ 2024, g P.1 P.2 = ∑ P ∈ SQ 2024, if ppos P.1 P.2 = 0 then 0 else g P.1 P.2 + g P.2 P.1
  trans ∑ p ∈ range 2024, ∑ q ∈ range 2024, (if ppos p q = 0 then 0 else g p q) + ∑ p ∈ range 2024, ∑ q ∈ range 2024, if ppos q p = 0 then 0 else g p q
  --> ⊢ ∑ P ∈ SQ 2024, g P.1 P.2 = (∑ p ∈ range 2024, ∑ q ∈ range 2024, if ppos p q = 0 then 0 else g p q) + ∑ p ∈ range 2024, ∑ q ∈ range 2024, if ppos q p = 0 then 0 else g p q
  · simp only [sum_product, ← sum_add_distrib]; refine sum_congr rfl fun p a => sum_congr rfl fun q b => ?_; rw [mem_range] at a b
    --> p : ℕ;  a : p < 2024;  q : ℕ;  b : q < 2024
    --> ⊢ g p q = (if ppos p q = 0 then 0 else g p q) + if ppos q p = 0 then 0 else g p q
    by_cases z : g p q = 0
    --> z : g p q = 0
    · simp [z]
    --> z : ¬g p q = 0
    have := C.2.2.2.2.1 p a q b; obtain ⟨x, y⟩ := h p a q b z; rw [if_pos x] at this; clear x; /-> this : p = q ∨ ppos p q = 0 ∧ ppos q p ≠ 0 ∨ ppos p q ≠ 0 ∧ ppos q p = 0;  y : p ≠ q -/ split_ifs <;> first | omega | ring
  --> ⊢ ((∑ p ∈ range 2024, ∑ q ∈ range 2024, if ppos p q = 0 then 0 else g p q) + ∑ p ∈ range 2024, ∑ q ∈ range 2024, if ppos q p = 0 then 0 else g p q) = …
  · nth_rw 2 [sum_comm]; /-> ⊢ (… + ∑ y ∈ range 2024, ∑ x ∈ range 2024, if ppos y x = 0 then 0 else g x y) = … -/ simp only [sum_product, ← sum_add_distrib, ite_add_ite, add_zero]
theorem sum_block {b} (hb : b < 176) {x : ℕ → ℕ → ℝ} (hx : ∀ p q, x q p = -x p q) (g : ℕ → ℕ → ℝ) (h : ∀ p < 2024, ∀ q < 2024, g p q ≠ 0 → (inP p ∧ inP q) ∧ blk p q = b) :
    ∑ P ∈ SQ 2024, g P.1 P.2 * x P.1 P.2 = ∑ r ∈ range (psz b), (g (pf b r) (ps b r) - g (ps b r) (pf b r)) * x (pf b r) (ps b r) := by
  rw [sum_half C (fun p q => g p q * x p q) fun p a q b z => ⟨(h p a q b (ofl z)).1, by rintro rfl; /-> hb : b✝ < 176;  h : ∀ p < 2024, ∀ q < 2024, g p q ≠ 0 → (inP p ∧ inP q) ∧ blk p q = b✝;  p : ℕ;  a b : p < 2024;  z : g p p * x p p ≠ 0  ⊢ False -/ exact ofr z (by linarith [hx p p])⟩,
    sum_eq_single_of_mem b (mem_range.2 hb) fun b' hb' n => sum_eq_zero fun r hr => ?_]
  --> ⊢ ∑ x_1 ∈ range (psz b), (g (pf b x_1) (ps b x_1) * x (pf b x_1) (ps b x_1) + g (ps b x_1) (pf b x_1) * x (ps b x_1) (pf b x_1)) = …
  · exact sum_congr rfl fun r _ => by rw [hx (pf b r)]; /-> r : ℕ;  x✝ : r ∈ range (psz b)  ⊢ g (pf b r) (ps b r) * x (pf b r) (ps b r) + g (ps b r) (pf b r) * -x (pf b r) (ps b r) = … -/ ring
  --> b' : ℕ;  hb' : b' ∈ range 176;  n : b' ≠ b;  r : ℕ;  hr : r ∈ range (psz b')
  --> ⊢ g (pf b' r) (ps b' r) * x (pf b' r) (ps b' r) + g (ps b' r) (pf b' r) * x (ps b' r) (pf b' r) = 0
  obtain ⟨p, q, e, -⟩ := C.1.1 b' (mem_range.1 hb') r (mem_range.1 hr)
  --> p : pf b' r < 2024;  q : ps b' r < 2024;  e : blk (pf b' r) (ps b' r) = b'
  rw [show g _ _ = 0 from by_contra fun z => n (e.symm.trans (h _ p _ q z).2), show g _ _ = 0 from by_contra fun z => n (e.symm.trans ((blk_comm _ _).trans (h _ q _ p z).2))]; /-> ⊢ 0 * x (pf b' r) (ps b' r) + 0 * x (ps b' r) (pf b' r) = 0 -/ simp
theorem bil_Asy {x : ℕ → ℕ → ℝ} (hx : ∀ p q, x q p = -x p q) (W : ℕ → ℕ → ℕ → ℕ → ℝ)
    (h : ∀ {p q r s}, p < 2024 → q < 2024 → r < 2024 → s < 2024 → W p q r s ≠ 0 → (inP p ∧ inP q) ∧ (inP r ∧ inP s) ∧ blk r s = blk p q) :
    bil (SQ 2024) (un W) (fun P => x P.1 P.2) (fun P => x P.1 P.2) =
      ∑ b ∈ range 176, bil (range (psz b)) (fun r t => Asy W (pf b r) (ps b r) (pf b t) (ps b t)) (fun r => x (pf b r) (ps b r)) fun r => x (pf b r) (ps b r) := by
  simp only [bil_eq]
  --> ⊢ ∑ i ∈ SQ 2024, x i.1 i.2 * ∑ j ∈ SQ 2024, un W i j * x j.1 j.2 = ∑ x_1 ∈ range 176, ∑ i ∈ range (psz x_1), x (pf x_1 i) (ps x_1 i) * ∑ j ∈ range (psz x_1), Asy W (pf x_1 i) (ps x_1 i) (pf x_1 j) (ps x_1 j) * x (pf x_1 j) (ps x_1 j)
  refine (sum_half C (fun p q => x p q * ∑ Q ∈ SQ 2024, W p q Q.1 Q.2 * x Q.1 Q.2) fun p a q b z => ⟨?_, by rintro rfl; exact ofl z (by linarith [hx p p])⟩).trans
    (sum_congr rfl fun b hb => sum_congr rfl fun r hr => ?_)
  --> p : ℕ;  a : p < 2024;  q : ℕ;  b : q < 2024;  z : x p q * ∑ Q ∈ SQ 2024, W p q Q.1 Q.2 * x Q.1 Q.2 ≠ 0
  --> ⊢ inP p ∧ inP q
  · obtain ⟨Q, hQ, z⟩ := of_sum (ofr z); /-> Q : ℕ × ℕ;  hQ : Q ∈ SQ 2024;  z : W p q Q.1 Q.2 * x Q.1 Q.2 ≠ 0 -/ exact (h a b (mem_SQ hQ).1 (mem_SQ hQ).2 (ofl z)).1
  --> b : ℕ;  hb : b ∈ range 176;  r : ℕ;  hr : r ∈ range (psz b)
  --> ⊢ x (pf b r) (ps b r) * ∑ Q ∈ SQ 2024, W (pf b r) (ps b r) Q.1 Q.2 * x Q.1 Q.2 + x (ps b r) (pf b r) * ∑ Q ∈ SQ 2024, W (ps b r) (pf b r) Q.1 Q.2 * x Q.1 Q.2 = x (pf b r) (ps b r) * ∑ j ∈ range (psz b), Asy W (pf b r) (ps b r) (pf b j) (ps b j) * x (pf b j) (ps b j)
  rw [mem_range] at hb hr; obtain ⟨p, q, e, -⟩ := C.1.1 b hb r hr
  --> hb : b < 176;  hr : r < psz b;  p : pf b r < 2024;  q : ps b r < 2024;  e : blk (pf b r) (ps b r) = b
  rw [sum_block C hb hx (W _ _) fun _ c _ d z => ⟨(h p q c d z).2.1, (h p q c d z).2.2.trans e⟩,
    sum_block C hb hx (W _ _) fun _ c _ d z => ⟨(h q p c d z).2.1, (h q p c d z).2.2.trans ((blk_comm _ _).trans e)⟩, hx (pf b r)]
  --> ⊢ x (pf b r) (ps b r) * ∑ r_1 ∈ range (psz b), (W (pf b r) (ps b r) (pf b r_1) (ps b r_1) - W (pf b r) (ps b r) (ps b r_1) (pf b r_1)) * x (pf b r_1) (ps b r_1) + -x (pf b r) (ps b r) * ∑ r_1 ∈ range (psz b), (W (ps b r) (pf b r) (pf b r_1) (ps b r_1) - W (ps b r) (pf b r) (ps b r_1) (pf b r_1)) * x (pf b r_1) (ps b r_1) = …
  simp only [mul_sum, ← sum_add_distrib, Asy]; insum; /-> x✝ : x✝¹ ∈ range (psz b)  ⊢ (long) -/ ring
theorem Gm_sel {p q r s} (a : p < 2024) (b : q < 2024) (c : r < 2024) (d : s < 2024) (z : Gm p q r s ≠ 0) : (inP p ∧ inP q) ∧ (inP r ∧ inP s) ∧ blk q r = blk s p := by
  obtain ⟨x, y, e⟩ := of_ite z; /-> x : gpos p q ≠ 0;  y : gpos r s ≠ 0;  e : gb r s = gb p q -/ exact ⟨pos_P C a b (.inr x), pos_P C c d (.inr y), blk_iff.2 ⟨by have := (two_iff.1 e).1; clear * - this b d; omega, by have := (two_iff.1 e).2; clear * - this; /-> this : (r + s) % 2 = (p + q) % 2  ⊢ (q + r) % 2 = (s + p) % 2 -/ omega⟩⟩
theorem aB_sel {g i f q p} (hq : q < 2024) (hp : p < 2024) (z : aB g i f q p ≠ 0) : gpos q p ≠ 0 ∧ gb q p = gbl g f ∧ (q + p) % 2 = g % 2 ∧
    q / 46 + (if f = 0 then 0 else g / 2) = p / 46 + if f = 0 then g / 2 else 0 := by
  unfold aB at z; unfold gbl; split_ifs at z ⊢
  --> h✝ : f = 0;  z : a0 g i q p ≠ 0
  --> ⊢ gpos q p ≠ 0 ∧ gb q p = 88 + g ∧ (q + p) % 2 = g % 2 ∧ q / 46 + 0 = p / 46 + g / 2
  · obtain ⟨a, -, b⟩ := of_ite z; refine ⟨a, b, ?_⟩; rw [gb_iff hp] at b; clear * - b
    --> b : (q + p) % 2 = (88 + g) % 2 ∧ q / 46 + 44 = p / 46 + (88 + g) / 2
    --> ⊢ (q + p) % 2 = g % 2 ∧ q / 46 + 0 = p / 46 + g / 2
    generalize p / 46 = x at *; generalize q / 46 = y at *; generalize (q + p) % 2 = z at *; /-> x y z : ℕ;  b : z = (88 + g) % 2 ∧ y + 44 = x + (88 + g) / 2  ⊢ z = g % 2 ∧ y + 0 = x + g / 2 -/ omega
  --> h✝ : ¬f = 0;  z : -a0 g i p q ≠ 0
  --> ⊢ gpos q p ≠ 0 ∧ gb q p = 88 + g % 2 - 2 * (g / 2) ∧ (q + p) % 2 = g % 2 ∧ q / 46 + g / 2 = p / 46 + 0
  · obtain ⟨-, a, b⟩ := of_ite (neg_ne_zero.1 z); refine ⟨a, ?_⟩; rw [gb_iff hq, add_comm p] at b; rw [gb_iff hp]; have c : p / 46 < 44 := by clear * - hp; omega
    --> a : gpos q p ≠ 0;  b : (q + p) % 2 = (88 + g) % 2 ∧ p / 46 + 44 = q / 46 + (88 + g) / 2
    --> ⊢ ((q + p) % 2 = (88 + g % 2 - 2 * (g / 2)) % 2 ∧ q / 46 + 44 = p / 46 + (88 + g % 2 - 2 * (g / 2)) / 2) ∧ …
    clear * - b c; generalize p / 46 = x at *; generalize q / 46 = y at *; generalize (q + p) % 2 = z at *; /-> x : ℕ;  c : x < 44;  y z : ℕ;  b : z = (88 + g) % 2 ∧ x + 44 = y + (88 + g) / 2  ⊢ (z = (88 + g % 2 - 2 * (g / 2)) % 2 ∧ y + 44 = x + (88 + g % 2 - 2 * (g / 2)) / 2) ∧ z = g % 2 ∧ y + g / 2 = x + 0 -/ omega
include T
theorem Gt_sel {p q r s} (a : p < 2024) (b : q < 2024) (c : r < 2024) (d : s < 2024) (z : Gt p q r s ≠ 0) : (inP p ∧ inP q) ∧ (inP r ∧ inP s) ∧ blk q r = blk s p := by
  by_cases h : RG p q r s = 0
  --> h : RG p q r s = 0
  · rw [Gt, h, zero_add] at z; /-> z : Gm p q r s ≠ 0 -/ exact Gm_sel C a b c d z
  --> h : ¬RG p q r s = 0
  · exact RG_sel T a b c d h
theorem Gt_comm {p q r s} (a : p < 2024) (b : q < 2024) (c : r < 2024) (d : s < 2024) : Gt p q r s = Gt r s p q := by
  refine congrArg₂ (· + ·) ?_ ?_
  --> ⊢ RG p q r s = RG r s p q
  · rw [RG_eq T a b c d, RG_eq T c d a b]; /-> ⊢ ∑ i ∈ range 2024, ∑ k ∈ range 2024, g1 k q * At k q i p * (g1 k s * At k s i r) = ∑ i ∈ range 2024, ∑ k ∈ range 2024, g1 k s * At k s i r * (g1 k q * At k q i p) -/ exact sum_congr rfl fun _ _ => sum_congr rfl fun _ _ => mul_comm _ _
  --> ⊢ Gm p q r s = Gm r s p q
  · exact if_ctx_congr (by omega) (fun h => by rw [h.2.2, Gd_comm]) fun _ => rfl
include F in
theorem Pent_psd {b} (hb : b < 176) : psd (psz b) (Pent b) := psd_near (w := pw b) (fun _ => Nat.cast_add_one_pos _) (C.2.2.2.2.2.2.2.2.1 b hb) fun r hr t ht => by
  --> ⊢ |PentQ b r t - Pent b r t| ≤ 2 * errL + 8 * errR
  obtain ⟨p, q, -⟩ := C.1.1 b hb r hr; obtain ⟨u, v, -⟩ := C.1.1 b hb t ht
  --> p : pf b r < 2024;  q : ps b r < 2024;  u : pf b t < 2024;  v : ps b t < 2024
  have g : |GAQ (pf b r) (ps b r) (pf b t) (ps b t) - GA (pf b r) (ps b r) (pf b t) (ps b t)| ≤ 4 * errR := by
    obtain ⟨a1, a2⟩ := abs_le.1 (RGQ_near T F v p q u); obtain ⟨a3, a4⟩ := abs_le.1 (RGQ_near T F v q p u)
    --> a1 : -errR ≤ RGQ (ps b t) (pf b r) (ps b r) (pf b t) - RG (ps b t) (pf b r) (ps b r) (pf b t)
    --> a2 : RGQ (ps b t) (pf b r) (ps b r) (pf b t) - RG (ps b t) (pf b r) (ps b r) (pf b t) ≤ errR
    --> a3 : -errR ≤ RGQ (ps b t) (ps b r) (pf b r) (pf b t) - RG (ps b t) (ps b r) (pf b r) (pf b t)
    --> a4 : RGQ (ps b t) (ps b r) (pf b r) (pf b t) - RG (ps b t) (ps b r) (pf b r) (pf b t) ≤ errR
    obtain ⟨a5, a6⟩ := abs_le.1 (RGQ_near T F u p q v); obtain ⟨a7, a8⟩ := abs_le.1 (RGQ_near T F u q p v)
    --> a5 : -errR ≤ RGQ (pf b t) (pf b r) (ps b r) (ps b t) - RG (pf b t) (pf b r) (ps b r) (ps b t)
    --> a6 : RGQ (pf b t) (pf b r) (ps b r) (ps b t) - RG (pf b t) (pf b r) (ps b r) (ps b t) ≤ errR
    --> a7 : -errR ≤ RGQ (pf b t) (ps b r) (pf b r) (ps b t) - RG (pf b t) (ps b r) (pf b r) (ps b t)
    --> a8 : RGQ (pf b t) (ps b r) (pf b r) (ps b t) - RG (pf b t) (ps b r) (pf b r) (ps b t) ≤ errR
    simp only [GAQ, GA, GtQ, Gt, abs_le]; exact ⟨by linarith only [a1, a4, a6, a7], by linarith only [a2, a3, a5, a8]⟩
  have e0 : 0 ≤ errL := by obtain ⟨_, _, _, _⟩ := F.1; unfold errL; /-> left✝² : 0 < eL;  left✝¹ : 0 < eR;  left✝ : 0 < lL;  right✝ : 0 < lR  ⊢ 0 ≤ 0.51 * eL * (2 * lL) -/ positivity
  have s : |(if r < pc b ∧ t < pc b then PsrcQ b r t else 0) - if r < pc b ∧ t < pc b then Psrc b r t else 0| ≤ 2 * errL := by
    split_ifs with c; swap; rw [sub_self, abs_zero]; /-> c : ¬(r < pc b ∧ t < pc b)  ⊢ 0 ≤ 2 * errL -/ positivity
    --> c : r < pc b ∧ t < pc b  ⊢ |PsrcQ b r t - Psrc b r t| ≤ 2 * errL
    have n := T.2.2.1 b hb
    --> n : ro b + pc b ≤ nRow
    obtain ⟨a1, a2⟩ := abs_le.1 (LadQ_near F (by clear * - n c; omega) (by clear * - n c; omega) (row_ok T hb c.1).1 (row_ok T hb c.2).1)
    --> a1 : -errL ≤ LadQ b (ro b + r) (ro b + t) - Ladder b (ro b + r) (ro b + t)
    --> a2 : LadQ b (ro b + r) (ro b + t) - Ladder b (ro b + r) (ro b + t) ≤ errL
    simp only [PsrcQ, Psrc, abs_le]; split_ifs <;> constructor <;> linarith only [a1, a2, e0]
  rw [PentQ, Pent]; generalize (if r < pc b ∧ t < pc b then PsrcQ b r t else 0) = x at s; generalize (if r < pc b ∧ t < pc b then Psrc b r t else 0) = y at s
  --> x y : ℝ;  s : |x - y| ≤ 2 * errL  ⊢ (long)
  rw [abs_le] at g s ⊢; /-> g : -(4 * errR) ≤ … ∧ GAQ (pf b r) (ps b r) (pf b t) (ps b t) - GA (pf b r) (ps b r) (pf b t) (ps b t) ≤ 4 * errR;  s : -(2 * errL) ≤ x - y ∧ x - y ≤ 2 * errL  ⊢ (long) -/ split_ifs <;> constructor <;> linarith only [g.1, g.2, s.1, s.2]
include F in
theorem pfinal {x : ℕ → ℕ → ℝ} (hx : ∀ p q, x q p = -x p q) {O : ℕ → ℕ → ℝ} (hO : ∀ k l, ∑ r ∈ Rows, Ap (row r) k l * x (ri (row r)) (rj (row r)) = O k l) :
    ∑ k ∈ range 2024, ∑ l ∈ range 2024, ((if inP k ∧ inP l then 0 else 1) * (x k l * O k l) + (g1 k l ^ 2 + g2 k l ^ 2) * (O k l * O k l))
      - bil (SQ 2024) (un fun p q r s => Gt s p q r) (fun P => x P.1 P.2) (fun P => x P.1 P.2) + bil (SQ 2024) (un Q2) (fun P => x P.1 P.2) (fun P => x P.1 P.2) ≤ PF x := by
  have rbr {r} (h : r ∈ Rows) : rb (row r) = r.1 := (row_ok T (mem_Rows.1 h).1 (mem_Rows.1 h).2).1
  have H : 0 ≤ ∑ b ∈ range 176, bil (range (psz b)) (Pent b) (fun r => x (pf b r) (ps b r)) fun r => x (pf b r) (ps b r) :=
    sum_nonneg fun b hb => Pent_psd F T C (mem_range.1 hb) _
  unfold Pent at H; simp only [bil_add, bil_sub, sum_add_distrib, sum_sub_distrib] at H
  obtain ⟨U, hU⟩ : ∃ U : ℕ → ℕ → ℝ, ∀ k l, ∑ r ∈ Rows, Au (row r) k l * x (ri (row r)) (rj (row r)) = U k l := ⟨_, fun _ _ => rfl⟩
  obtain ⟨D, hD⟩ : ∃ D : ℕ → ℕ → ℝ, ∀ k l, ∑ r ∈ Rows, AD (row r) k l * x (ri (row r)) (rj (row r)) = D k l := ⟨_, fun _ _ => rfl⟩
  have e1 : ∑ b ∈ range 176, bil (range (psz b)) (fun r t => if t < pc b then 2 * AL (ro b + t) (pf b r) (ps b r) else 0) (fun r => x (pf b r) (ps b r)) (fun r => x (pf b r) (ps b r)) =
      ∑ k ∈ range 2024, ∑ l ∈ range 2024, (if inP k ∧ inP l then 1 else 0) * (x k l * O k l) := by
    simp only [← hO, mul_sum]; conv_rhs => rw [sum_comm3, sum_Rows]
    --> ⊢ … = ∑ b ∈ range 176, ∑ r ∈ range (pc b), ∑ i ∈ range 2024, ∑ j ∈ range 2024, (if inP i ∧ inP j then 1 else 0) * (x i j * (Ap (row ⟨b, r⟩) i j * x (ri (row ⟨b, r⟩)) (rj (row ⟨b, r⟩))))
    refine sum_congr rfl fun b hb => ?_; rw [mem_range] at hb; obtain ⟨le, pre⟩ := C.2.2.2.1 b hb
    --> b : ℕ;  hb : b < 176;  le : pc b ≤ psz b
    --> pre : ∀ r < pc b, pf b r = ri (ro b + r) ∧ ps b r = rj (ro b + r)
    --> ⊢ (bil (range (psz b)) … (fun r => x (pf b r) (ps b r)) fun r => x (pf b r) (ps b r)) = …
    rw [bil, sum_comm, sum_le_range _ le fun t _ z => by obtain ⟨r, -, z⟩ := of_sum z; /-> t : ℕ;  x✝ : t < psz b;  z✝ : ∑ x_1 ∈ range (psz b), (x (pf b x_1) (ps b x_1) * if t < pc b then 2 * AL (ro b + t) (pf b x_1) (ps b x_1) else 0) * x (pf b t) (ps b t) ≠ 0;  r : ℕ;  z : (x (pf b r) (ps b r) * if t < pc b then 2 * AL (ro b + t) (pf b r) (ps b r) else 0) * x (pf b t) (ps b t) ≠ 0  ⊢ t < pc b -/ exact of_ite (ofr (ofl z))]
    --> ⊢ ∑ p ∈ range (pc b), ∑ x_1 ∈ range (psz b), (x (pf b x_1) (ps b x_1) * if p < pc b then 2 * AL (ro b + p) (pf b x_1) (ps b x_1) else 0) * x (pf b p) (ps b p) = …
    refine sum_congr rfl fun t ht => ?_; rw [mem_range] at ht; obtain ⟨r1, r2, -⟩ := row_ok T hb ht
    --> t : ℕ;  ht : t < pc b;  r1 : rb (ro b + t) = b;  r2 : Src (ro b + t)
    --> ⊢ ∑ x_1 ∈ range (psz b), (x (pf b x_1) (ps b x_1) * if t < pc b then 2 * AL (ro b + t) (pf b x_1) (ps b x_1) else 0) * x (pf b t) (ps b t) = ∑ i ∈ range 2024, ∑ j ∈ range 2024, (if inP i ∧ inP j then 1 else 0) * (x i j * (Ap (row ⟨b, t⟩) i j * x (ri (row ⟨b, t⟩)) (rj (row ⟨b, t⟩))))
    have := sum_block C hb hx (fun k l => (if inP k ∧ inP l then 1 else 0) * Ap (ro b + t) k l * x (ri (ro b + t)) (rj (ro b + t)))
      fun _ _ _ _ z => ⟨of_ite (ofl (ofl z)), (Ap_sel (ofr (ofl z))).trans r1⟩
    --> this : ∑ P ∈ SQ 2024, (if inP P.1 ∧ inP P.2 then 1 else 0) * Ap (ro b + t) P.1 P.2 * x (ri (ro b + t)) (rj (ro b + t)) * x P.1 P.2 = ∑ r ∈ range (psz b), ((if inP (pf b r) ∧ inP (ps b r) then 1 else 0) * Ap (ro b + t) (pf b r) (ps b r) * x (ri (ro b + t)) (rj (ro b + t)) - (if inP (ps b r) ∧ inP (pf b r) then 1 else 0) * Ap (ro b + t) (ps b r) (pf b r) * x (ri (ro b + t)) (rj (ro b + t))) * x (pf b r) (ps b r)
    rw [sum_product] at this
    --> this : ∑ x_1 ∈ range 2024, ∑ y ∈ range 2024, (if inP (x_1, y).1 ∧ inP (x_1, y).2 then 1 else 0) * Ap (ro b + t) (x_1, y).1 (x_1, y).2 * x (ri (ro b + t)) (rj (ro b + t)) * x (x_1, y).1 (x_1, y).2 = …
    refine Eq.trans (sum_congr rfl fun r hr => ?_) (this.symm.trans (sum_congr rfl fun _ _ => sum_congr rfl fun _ _ => by simp only [row]; /-> x✝² : x✝³ ∈ range 2024;  x✝ : x✝¹ ∈ range 2024  ⊢ (if inP x✝³ ∧ inP x✝¹ then 1 else 0) * Ap (ro b + t) x✝³ x✝¹ * x (ri (ro b + t)) (rj (ro b + t)) * x x✝³ x✝¹ = (if inP x✝³ ∧ inP x✝¹ then 1 else 0) * (x x✝³ x✝¹ * (Ap (ro b + t) x✝³ x✝¹ * x (ri (ro b + t)) (rj (ro b + t)))) -/ ring))
    --> r : ℕ;  hr : r ∈ range (psz b)
    --> ⊢ (x (pf b r) (ps b r) * if t < pc b then 2 * AL (ro b + t) (pf b r) (ps b r) else 0) * x (pf b t) (ps b t) = ((if inP (pf b r) ∧ inP (ps b r) then 1 else 0) * Ap (ro b + t) (pf b r) (ps b r) * x (ri (ro b + t)) (rj (ro b + t)) - (if inP (ps b r) ∧ inP (pf b r) then 1 else 0) * Ap (ro b + t) (ps b r) (pf b r) * x (ri (ro b + t)) (rj (ro b + t))) * x (pf b r) (ps b r)
    have P := C.2.2.2.2.2.2.2.2.2.1 b hb r (mem_range.1 hr)
    --> P : pf b r % 46 / 2 < nP (sec (pf b r)) ∧ ps b r % 46 / 2 < nP (sec (ps b r))
    rw [if_pos ht, if_pos P, if_pos P.symm, AL_eq T r2.2.2.2.2.2.2.1, (pre t ht).1, (pre t ht).2, Ap_anti _ (pf b r)]; /-> ⊢ x (pf b r) (ps b r) * (2 * Ap (ro b + t) (pf b r) (ps b r)) * x (ri (ro b + t)) (rj (ro b + t)) = (1 * Ap (ro b + t) (pf b r) (ps b r) * x (ri (ro b + t)) (rj (ro b + t)) - 1 * -Ap (ro b + t) (pf b r) (ps b r) * x (ri (ro b + t)) (rj (ro b + t))) * x (pf b r) (ps b r) -/ ring
  have e2 : ∑ b ∈ range 176, bil (range (psz b)) (fun r t => if r < pc b ∧ t < pc b then Psrc b r t else 0) (fun r => x (pf b r) (ps b r)) (fun r => x (pf b r) (ps b r)) =
      bil Rows (fun r t => -(∑ k ∈ range 2024, ∑ l ∈ range 2024, lw0 k l * (Ap (row r) k l * Ap (row t) k l))
        - (∑ k ∈ range 2024, ∑ l ∈ range 2024, wtf 0 (k / 46) 0 (l / 46) * (AD (row r) k l * (Ap (row t) k l + Au (row t) k l)))
        - (yr (row r) * Au (row t) (ri (row r)) (rj (row r)) + if rb (row r) = rb (row t) then CL (row r) (row t) else 0))
        (fun r => x (ri (row r)) (rj (row r))) fun r => x (ri (row r)) (rj (row r)) := by
    rw [bil_Rows fun r hr t ht z => by_contra fun n => z ?_]
    · refine sum_congr rfl fun b hb => ?_; rw [mem_range] at hb; obtain ⟨le, pre⟩ := C.2.2.2.1 b hb
      --> b : ℕ;  hb : b < 176;  le : pc b ≤ psz b
      --> pre : ∀ r < pc b, pf b r = ri (ro b + r) ∧ ps b r = rj (ro b + r)  ⊢ (long)
      trans bil (range (pc b)) (Psrc b) (fun r => x (ri (ro b + r)) (rj (ro b + r))) fun r => x (ri (ro b + r)) (rj (ro b + r))
      --> ⊢ (bil (range (psz b)) … (fun r => x (pf b r) (ps b r)) fun r => x (pf b r) (ps b r)) = bil (range (pc b)) (Psrc b) (fun r => x (ri (ro b + r)) (rj (ro b + r))) fun r => x (ri (ro b + r)) (rj (ro b + r))
      · rw [bil, sum_le_range _ le fun t _ z => by obtain ⟨r, -, z⟩ := of_sum z; exact (of_ite (ofr (ofl z))).1]; refine sum_congr rfl fun r hr => ?_
        --> r : ℕ;  hr : r ∈ range (pc b)
        --> ⊢ ∑ j ∈ range (psz b), (x (pf b r) (ps b r) * if r < pc b ∧ j < pc b then Psrc b r j else 0) * x (pf b j) (ps b j) = ∑ j ∈ range (pc b), … r * Psrc b r j * (fun r => x (ri (ro b + r)) (rj (ro b + r))) j
        rw [sum_le_range _ le fun t _ z => (of_ite (ofr (ofl z))).2]; refine sum_congr rfl fun t ht => ?_; rw [mem_range] at hr ht
        --> hr : r < pc b;  t : ℕ;  ht : t < pc b
        --> ⊢ (x (pf b r) (ps b r) * if r < pc b ∧ t < pc b then Psrc b r t else 0) * x (pf b t) (ps b t) = … * Psrc b r t * … t
        simp only [pre r hr, pre t ht, hr, ht, and_self, if_true]
      have L {r t} (hr : r < pc b) (ht : t < pc b) := Ladder_eq T (b_lt T hb hr) (row_ok T hb hr).1 (row_ok T hb ht).1
      --> L : ∀ {r t : ℕ}, r < pc b → t < pc b → Ladder b (ro b + r) (ro b + t) = -∑ k ∈ range 2024, ∑ l ∈ range 2024, lw0 k l * (Ap (ro b + r) k l * Ap (ro b + t) k l)
      --> ⊢ (long)
      unfold Psrc; simp only [bil_sub]; refine congrArg₂ _ (congrArg₂ _ ?_ (bil_congr fun r hr t ht => ?_))
        (bil_congr fun r hr t ht => congrArg _ (if_pos ((row_ok T hb (mem_range.1 hr)).1.trans (row_ok T hb (mem_range.1 ht)).1.symm)).symm)
      · rw [bil_half' fun r hr t ht => by simp only [L hr ht, L ht hr, mul_comm (Ap (ro b + r) _ _)]]
        --> ⊢ (bil (range (pc b)) (fun i j => Ladder b (ro b + i) (ro b + j)) (fun r => x (ri (ro b + r)) (rj (ro b + r))) fun r => x (ri (ro b + r)) (rj (ro b + r))) = bil (range (pc b)) (fun i j => -∑ k ∈ range 2024, ∑ l ∈ range 2024, lw0 k l * (Ap (row ⟨b, i⟩) k l * Ap (row ⟨b, j⟩) k l)) (fun r => x (ri (row ⟨b, r⟩)) (rj (row ⟨b, r⟩))) fun r => x (ri (row ⟨b, r⟩)) (rj (row ⟨b, r⟩))
        exact bil_congr fun r hr t ht => L (mem_range.1 hr) (mem_range.1 ht)
      --> r : ℕ;  hr : r ∈ range (pc b);  t : ℕ;  ht : t ∈ range (pc b)
      --> ⊢ Corr (ro b + r) (ro b + t) = ∑ k ∈ range 2024, ∑ l ∈ range 2024, wtf 0 (k / 46) 0 (l / 46) * (AD (row ⟨b, r⟩) k l * (Ap (row ⟨b, t⟩) k l + Au (row ⟨b, t⟩) k l))
      · rw [mem_range] at hr ht; /-> hr : r < pc b;  ht : t < pc b -/ exact Corr_eq T (b_lt T hb hr) (row_ok T hb hr).1 (row_ok T hb ht).1
    --> r : (_ : ℕ) × ℕ;  hr : r ∈ Rows;  t : (_ : ℕ) × ℕ;  ht : t ∈ Rows
    --> z : -∑ k ∈ range 2024, ∑ l ∈ range 2024, lw0 k l * (Ap (row r) k l * Ap (row t) k l) - ∑ k ∈ range 2024, ∑ l ∈ range 2024, wtf 0 (k / 46) 0 (l / 46) * (AD (row r) k l * (Ap (row t) k l + Au (row t) k l)) - (yr (row r) * Au (row t) (ri (row r)) (rj (row r)) + if rb (row r) = rb (row t) then CL (row r) (row t) else 0) ≠ 0
    --> n : ¬t.fst = r.fst
    --> ⊢ -∑ k ∈ range 2024, ∑ l ∈ range 2024, lw0 k l * (Ap (row r) k l * Ap (row t) k l) - ∑ k ∈ range 2024, ∑ l ∈ range 2024, wtf 0 (k / 46) 0 (l / 46) * (AD (row r) k l * (Ap (row t) k l + Au (row t) k l)) - (yr (row r) * Au (row t) (ri (row r)) (rj (row r)) + if rb (row r) = rb (row t) then CL (row r) (row t) else 0) = 0
    · rw [← rbr hr, ← rbr ht] at n
      --> n : ¬rb (row t) = rb (row r)
      have k (k l) : Ap (row r) k l * Ap (row t) k l = 0 ∧ AD (row r) k l * (Ap (row t) k l + Au (row t) k l) = 0 := by
        by_cases c : blk k l = rb (row r)
        --> c : blk k l = rb (row r)
        · simp [Au_zero (w := row t) (c.trans_ne (Ne.symm n))]
        --> c : ¬blk k l = rb (row r)
        · simp [Au_zero c]
      simp only [k, (Au_zero (w := row t) (k := ri (row r)) (l := rj (row r)) (Ne.symm n)).1, Ne.symm n, mul_zero, sum_const_zero, if_false]; /-> ⊢ -0 - 0 - (0 + 0) = 0 -/ ring
  have e3 := bil_Asy C hx (fun p q r s => Gt s p q r) fun a b c d z => by obtain ⟨x, y, e⟩ := Gt_sel T C d a b c z; exact ⟨⟨x.2, y.1⟩, ⟨y.2, x.1⟩, e.symm⟩
  --> e3 : (bil (SQ 2024) (un fun p q r s => Gt s p q r) (fun P => x P.1 P.2) fun P => x P.1 P.2) = ∑ b ∈ range 176, bil (range (psz b)) (fun r t => Asy (fun p q r s => Gt s p q r) (pf b r) (ps b r) (pf b t) (ps b t)) (fun r => x (pf b r) (ps b r)) fun r => x (pf b r) (ps b r)
  have e4 := bil_Asy C hx Q2 fun {p q r s} a b c d z => by
    --> p q r s : ℕ;  a : p < 2024;  b : q < 2024;  c : r < 2024;  d : s < 2024;  z : Q2 p q r s ≠ 0
    --> ⊢ (inP p ∧ inP q) ∧ (inP r ∧ inP s) ∧ blk r s = blk p q
    by_cases h : Qm p q r s = 0; swap
    --> h : ¬Qm p q r s = 0
    · obtain ⟨x, y, e⟩ := of_ite h; exact ⟨pos_P C a b (.inl x), pos_P C c d (.inl y), e⟩
    --> h : Qm p q r s = 0
    rw [Q2, h, zero_sub, neg_ne_zero] at z; obtain ⟨⟨e, i⟩, w⟩ := of_ite' z; obtain ⟨f, y⟩ := of_ite' w; obtain ⟨k, -, y⟩ := of_sum y
    --> z : (if q = s ∧ q % 46 / 2 < nP (sec q) then Lm p r else 0) ≠ 0;  w : Lm p r ≠ 0;  e : q = s
    --> i : q % 46 / 2 < nP (sec q);  f : sec p = sec r;  y✝ : ∑ k ∈ range 2024, Lz k p * Lz k r ≠ 0;  k : ℕ
    --> y : Lz k p * Lz k r ≠ 0
    exact ⟨⟨(of_ite (ofl y)).2, i⟩, ⟨(of_ite (ofr y)).2, e ▸ i⟩, by rw [e]; /-> ⊢ blk r s = blk p s -/ exact blk_sec.2 f.symm⟩
  --> e4 : (bil (SQ 2024) (un Q2) (fun P => x P.1 P.2) fun P => x P.1 P.2) = ∑ b ∈ range 176, bil (range (psz b)) (fun r t => Asy Q2 (pf b r) (ps b r) (pf b t) (ps b t)) (fun r => x (pf b r) (ps b r)) fun r => x (pf b r) (ps b r)
  have e5 := sum_congr (s₁ := range 176) rfl fun b hb => bil_half' (n := psz b) (x := fun r => x (pf b r) (ps b r)) (m := fun r t => GA (pf b r) (ps b r) (pf b t) (ps b t)) fun r hr t ht => by
    --> b : ℕ;  hb : b ∈ range 176;  r : ℕ;  hr : r < psz b;  t : ℕ;  ht : t < psz b
    --> ⊢ GA (pf b r) (ps b r) (pf b t) (ps b t) = GA (pf b t) (ps b t) (pf b r) (ps b r)
    obtain ⟨p, q, -⟩ := C.1.1 b (mem_range.1 hb) r hr; obtain ⟨r, s, -⟩ := C.1.1 b (mem_range.1 hb) t ht
    --> hr : r✝ < psz b;  p : pf b r✝ < 2024;  q : ps b r✝ < 2024;  r : pf b t < 2024;  s : ps b t < 2024
    --> ⊢ GA (pf b r✝) (ps b r✝) (pf b t) (ps b t) = GA (pf b t) (ps b t) (pf b r✝) (ps b r✝)
    simp only [GA, Gt_comm T C s p q r, Gt_comm T C s q p r, Gt_comm T C r p q s, Gt_comm T C r q p s]; /-> ⊢ Gt (ps b r✝) (pf b t) (ps b t) (pf b r✝) - Gt (pf b r✝) (pf b t) (ps b t) (ps b r✝) - Gt (ps b r✝) (ps b t) (pf b t) (pf b r✝) + Gt (pf b r✝) (ps b t) (pf b t) (ps b r✝) = Gt (ps b r✝) (pf b t) (ps b t) (pf b r✝) - Gt (ps b r✝) (ps b t) (pf b t) (pf b r✝) - Gt (pf b r✝) (pf b t) (ps b t) (ps b r✝) + Gt (pf b r✝) (ps b t) (pf b t) (ps b r✝) -/ ring
  --> e5 : (∑ b ∈ range 176, bil (range (psz b)) (fun i j => if i < j then 0 else if i = j then GA (pf b i) (ps b i) (pf b j) (ps b j) else 2 * GA (pf b i) (ps b i) (pf b j) (ps b j)) (fun r => x (pf b r) (ps b r)) fun r => x (pf b r) (ps b r)) = ∑ b ∈ range 176, bil (range (psz b)) (fun r t => GA (pf b r) (ps b r) (pf b t) (ps b t)) (fun r => x (pf b r) (ps b r)) fun r => x (pf b r) (ps b r)
  rw [show Asy (fun p q r s => Gt s p q r) = GA from rfl] at e3; rw [show Asy Q2 = QB from rfl] at e4
  --> e3 : … = ∑ b ∈ range 176, bil (range (psz b)) (fun r t => GA (pf b r) (ps b r) (pf b t) (ps b t)) (fun r => x (pf b r) (ps b r)) fun r => x (pf b r) (ps b r)
  --> e4 : … = ∑ b ∈ range 176, bil (range (psz b)) (fun r t => QB (pf b r) (ps b r) (pf b t) (ps b t)) (fun r => x (pf b r) (ps b r)) fun r => x (pf b r) (ps b r)
  rw [e1, e2, e5, ← e3, ← e4] at H
  simp only [bil_sub, bil_neg, bil_sum, bil_mul (lw0 _ _), bil_mul (wtf _ _ _ _), bil_outer, add_mul (Ap _ _ _), sum_add_distrib (s := Rows), hO, hU, hD] at H
  simp only [PF, mul_comm (x (ri _) _), hU, hD]
  --> ⊢ … ≤ ∑ x_1 ∈ range 2024, ∑ x_2 ∈ range 2024, (x x_1 x_2 * U x_1 x_2 + 2 * (x x_1 x_2 * D x_1 x_2) + wtf 0 (x_1 / 46) 0 (x_2 / 46) * U x_1 x_2 ^ 2 / 2) - bil Rows (fun r t => yr (row r) * Au (row t) (ri (row r)) (rj (row r)) + if rb (row r) = rb (row t) then CL (row r) (row t) else 0) (fun r => x (ri (row r)) (rj (row r))) fun r => x (ri (row r)) (rj (row r))
  have Z (f : ℕ → ℕ → ℝ) (h : ∀ k l, f k l + f l k = 0) : ∑ k ∈ range 2024, ∑ l ∈ range 2024, f k l = 0 := by
    have := sum_eq_zero (s := range 2024) fun k _ => sum_eq_zero (s := range 2024) fun l _ => h k l
    --> this : ∑ x ∈ range 2024, ∑ x_1 ∈ range 2024, (f x x_1 + f x_1 x) = 0
    simp only [sum_add_distrib] at this; rw [sum_comm (f := fun k l => f l k)] at this; /-> this : ∑ x ∈ range 2024, ∑ x_1 ∈ range 2024, f x x_1 + ∑ y ∈ range 2024, ∑ x ∈ range 2024, f y x = 0 -/ linarith
  have := Z (fun k l => (if inP k ∧ inP l then 1 else 0) * (x k l * O k l) - lw0 k l * (O k l * O k l) - wtf 0 (k / 46) 0 (l / 46) * (D k l * (O k l + U k l))
      - ((x k l * U k l + 2 * (x k l * D k l) + wtf 0 (k / 46) 0 (l / 46) * U k l ^ 2 / 2) - ((if inP k ∧ inP l then 0 else 1) * (x k l * O k l) + (g1 k l ^ 2 + g2 k l ^ 2) * (O k l * O k l)))) fun k l => by
    --> k l : ℕ  ⊢ (long)
    have a (k l) : O k l = U k l + (D k l - D l k) := by simp only [← hO, ← hU, ← hD, Ap, add_mul, sub_mul, sum_add_distrib, sum_sub_distrib]
    have b : O l k = -O k l := by simp only [← hO, Ap_anti _ k l, neg_mul, sum_neg_distrib]
    have c : U l k = -U k l := by linarith [a k l, a l k]
    simp only [lw0, a, c, hx k l, wtf_comm 0 (l / 46), and_comm (a := inP l)]; split_ifs <;> ring
  --> this : ∑ k ∈ range 2024, ∑ l ∈ range 2024, ((if inP k ∧ inP l then 1 else 0) * (x k l * O k l) - lw0 k l * (O k l * O k l) - wtf 0 (k / 46) 0 (l / 46) * (D k l * (O k l + U k l)) - (x k l * U k l + 2 * (x k l * D k l) + wtf 0 (k / 46) 0 (l / 46) * U k l ^ 2 / 2 - ((if inP k ∧ inP l then 0 else 1) * (x k l * O k l) + (g1 k l ^ 2 + g2 k l ^ 2) * (O k l * O k l)))) = 0
  simp only [sum_sub_distrib] at this; linarith

theorem hc_sel {p q} (a : p < 2024) (b : q < 2024) (z : hc p q ≠ 0) : sec p = sec q := by_contra fun n => z (by
  --> ⊢ hc p q = 0
  have e1 : ∑ j ∈ range 2024, Gt j p j q = 0 := sum_eq_zero fun j h => by_contra fun z => by
    --> j : ℕ;  h : j ∈ range 2024;  z : ¬Gt j p j q = 0  ⊢ False
    exact n (blk_sec.1 (Gt_sel T C (mem_range.1 h) a (mem_range.1 h) b z).2.2)
  have k {p q r s} (h : blk r s ≠ blk p q) : Qm p q r s = 0 := if_neg fun c => h c.2.2
  have e2 : QT p q = 0 := sum_eq_zero fun j _ => by
    --> j : ℕ;  x✝ : j ∈ range 2024  ⊢ QA j p j q = 0
    have : blk j q ≠ blk j p := by rw [blk_comm, blk_comm j]; /-> ⊢ blk q j ≠ blk p j -/ exact fun e => n (blk_sec.1 e.symm)
    rw [QA, k this, k (by rwa [blk_comm p]), k (by rwa [blk_comm q]), k (by rwa [blk_comm p, blk_comm q])]; /-> ⊢ 0 - 0 - 0 + 0 = 0 -/ simp
  have e3 : Gz p q = 0 := if_neg fun c => by
    --> c : gpos p q ≠ 0 ∧ gb p q = 88  ⊢ False
    obtain ⟨x, y⟩ := (gb_iff b).1 c.2; /-> x : (p + q) % 2 = 88 % 2;  y : p / 46 + 44 = q / 46 + 88 / 2 -/ exact n (two_iff.2 ⟨by clear * - y; omega, by clear * - x; /-> ⊢ p % 2 = q % 2 -/ omega⟩)
  simp only [hc, e1, e2, e3, Hm, Lm, Xc, PT, phi, n, Ne.symm n, show p ≠ q from fun h => n (h ▸ rfl), and_false, if_false, mul_zero, ite_self]; /-> ⊢ 0 + 0 - 0 - 0 + 0 + 0 + 0 - 0 - 0 + 0 = 0 -/ ring)
variable {Ω : Type} [Fintype Ω] {v : Ω → ℝ} {u : ℕ → Ω → ℝ} {x e : ℕ → ℕ → Ω → ℝ}
include F in
theorem cert (D : RD 2024 v u x e) : 1 / 2 * ∑ g ∈ range 12, ∑ i ∈ range (cnt g), ∑ f ∈ range 2,
    (∑ P ∈ SQ 2024, aB g i f P.1 P.2 • e P.1 P.2) ⬝ᵥ (∑ P ∈ SQ 2024, aB g i f P.1 P.2 • e P.1 P.2) ≤ ∑ o, PF (x · · o) + gr (range 2024) u hc + cconst * (v ⬝ᵥ v) := by
  have h1 := tail_sum T D
  --> h1 : 0 ≤ gr (range 2024) u hT2 + gr (SQ 2024) (fun P => e P.1 P.2) (un RG) + (∑ k ∈ range 2024, ∑ i ∈ range 2024, phi k i ^ 2) * v ⬝ᵥ v + ∑ k ∈ range 2024, ∑ l ∈ range 2024, ((if inP k ∧ inP l then 0 else 1) * x k l ⬝ᵥ OMv x k l + (g1 k l ^ 2 + g2 k l ^ 2) * OMv x k l ⬝ᵥ OMv x k l)
  have h2 := D.Qc Qm fun y => (sum_nonneg fun b hb => gr_psd (C.2.2.2.2.2.2.1 b (mem_range.1 hb))).trans_eq ((Lst.mk C.2.1.1 C.2.1.2).gr y fun b => Gd (176 + b)).symm
  --> h2 : 0 ≤ gr (SQ 2024) (fun P => x P.1 P.2) (un Qm) + (∑ p ∈ range 2024, ∑ a ∈ range 2024, Asy Qm a p a p) * (v ⬝ᵥ v / 2) - gr (range 2024) u fun p q => ∑ a ∈ range 2024, Asy Qm a p a q
  change 0 ≤ _ + (∑ p ∈ range 2024, QT p p) * _ - gr _ _ QT at h2
  --> h2 : 0 ≤ … + (∑ p ∈ range 2024, QT p p) * (v ⬝ᵥ v / 2) - gr (range 2024) u QT
  have h3 : 0 ≤ (∑ p ∈ range 2024, Hm p p) * (v ⬝ᵥ v) - gr (range 2024) u Hm := by
    obtain ⟨y, hy⟩ := D.hole
    --> y : ℕ → Ω → ℝ;  hy : ∀ p < 2024, ∀ q < 2024, y p ⬝ᵥ y q = (if p = q then v ⬝ᵥ v else 0) - u p ⬝ᵥ u q
    trans gr (range 2024) y Hm
    --> ⊢ 0 ≤ gr (range 2024) y Hm
    · rw [gr_eq]; refine sum_nonneg fun o _ => ?_
      --> o : Ω;  x✝ : o ∈ univ  ⊢ 0 ≤ bil (range 2024) Hm (fun x => y x o) fun x => y x o
      rw [bil_blocks (m := Hm) sec fun _ _ _ _ z => of_ite z]; refine sum_nonneg fun g hg => ?_
      --> g : ℕ;  hg : g ∈ image sec (range 2024)
      --> ⊢ 0 ≤ bil ({x ∈ range 2024 | sec x = g}) Hm (fun x => y x o) fun x => y x o
      obtain ⟨p, hp, rfl⟩ := mem_image.1 hg; rw [mem_range] at hp
      --> p : ℕ;  hp : p < 2024;  hg : sec p ∈ image sec (range 2024)
      --> ⊢ 0 ≤ bil ({x ∈ range 2024 | sec x = sec p}) Hm (fun x => y x o) fun x => y x o
      exact bil_of_psd (C.2.2.2.2.2.2.2.1 (sec p) (by unfold sec; omega)) (· % 46 / 2) (fun _ _ => by omega) fun i a j b => by
        --> i : ℕ;  a : i ∈ {x ∈ range 2024 | sec x = sec p};  j : ℕ;  b : j ∈ {x ∈ range 2024 | sec x = sec p}
        --> ⊢ Hm i j = Hd (sec p) (i % 46 / 2) (j % 46 / 2)
        simp only [Hm, (mem_filter.1 a).2, (mem_filter.1 b).2, if_true]
    --> ⊢ gr (range 2024) y Hm ≤ (∑ p ∈ range 2024, Hm p p) * v ⬝ᵥ v - gr (range 2024) u Hm
    · rw [gr, sum_congr rfl fun p a => sum_congr rfl fun q b => by rw [hy p (mem_range.1 a) q (mem_range.1 b)]]
      --> ⊢ ∑ p ∈ range 2024, ∑ q ∈ range 2024, Hm p q * ((if p = q then v ⬝ᵥ v else 0) - u p ⬝ᵥ u q) ≤ …
      simp +contextual only [mul_sub, sum_sub_distrib, mul_ite, mul_zero, sum_ite_eq, if_true, sum_mul, gr, le_refl]
  have h4 : 0 ≤ Gd 88 0 0 * (v ⬝ᵥ v) + 2 * gr (range 2024) u Gz + gr (SQ 2024) (fun P => e P.1 P.2) (un Gm) - 1 / 2 * ∑ g ∈ range 12, ∑ i ∈ range (cnt g), ∑ f ∈ range 2,
      (∑ P ∈ SQ 2024, aB g i f P.1 P.2 • e P.1 P.2) ⬝ᵥ (∑ P ∈ SQ 2024, aB g i f P.1 P.2 • e P.1 P.2) := by
    obtain ⟨w, w0, w1⟩ : ∃ w : ℕ → ℕ → Ω → ℝ, (∀ b, w b 0 = if b = 88 then v else 0) ∧ ∀ b r, w b (r + 1) = e (gp b r) (gq b r) :=
      ⟨fun b r => if r = 0 then (if b = 88 then v else 0) else e (gp b (r - 1)) (gq b (r - 1)), fun _ => if_pos rfl, fun _ _ => by simp⟩
    refine (sum_nonneg (s := range 176) fun b hb => gr_psd (x := w b) (Gent_psd (C.2.2.2.2.2.1 b (mem_range.1 hb)))).trans_eq ?_
    --> ⊢ (∑ i ∈ range 176, gr (range (gsz i + 1)) (w i) fun r t => Gd i r t - 1 / 2 * ∑ g ∈ range 12, ∑ f ∈ range 2, if gbl g f = i then ∑ i ∈ range (cnt g), aT g f r i * aT g f t i else 0) = …
    simp only [gr_sub, gr_mul (1 / 2 : ℝ), sum_sub_distrib, ← mul_sum]; refine congrArg₂ _ ?_ (congrArg _ ?_)
    --> ⊢ ∑ x ∈ range 176, gr (range (gsz x + 1)) (w x) (Gd x) = …
    · have a : gr (range 2024) u Gz = ∑ r ∈ range (gsz 88), Gd 88 0 (r + 1) * (v ⬝ᵥ e (gp 88 r) (gq 88 r)) := by
        rw [gr, ← sum_product']; simp only [Gz, ite_mul, zero_mul, ← D.ve]
        --> ⊢ (∑ x ∈ range 2024 ×ˢ range 2024, if gpos x.1 x.2 ≠ 0 ∧ gb x.1 x.2 = 88 then Gd 88 0 (gpos x.1 x.2 - 1 + 1) * v ⬝ᵥ e x.1 x.2 else 0) = …
        exact (glst C).one (b := 88) (by norm_num) fun r P => Gd 88 0 (r + 1) * (v ⬝ᵥ e P.1 P.2)
      rw [show gr (SQ 2024) (fun P => e P.1 P.2) (un Gm) = _ from (glst C).gr _ fun b r t => Gd b (r + 1) (t + 1), ← sub_eq_iff_eq_add, ← sum_sub_distrib, a]
      --> ⊢ ∑ x ∈ range 176, (gr (range (gsz x + 1)) (w x) (Gd x) - gr (range (gsz x)) (fun r => e (gp x r, gq x r).1 (gp x r, gq x r).2) fun r t => Gd x (r + 1) (t + 1)) = Gd 88 0 0 * v ⬝ᵥ v + 2 * ∑ r ∈ range (gsz 88), Gd 88 0 (r + 1) * v ⬝ᵥ e (gp 88 r) (gq 88 r)
      simp only [gr, fun b (f : ℕ → ℝ) => sum_range_succ' f (gsz b), w1, sum_add_distrib]
      rw [sum_eq_single_of_mem 88 (mem_range.2 (by norm_num)) fun b _ n => by simp [w0, n]]
      simp only [w0, if_true, Gd_comm _ (_ + 1) 0, dotProduct_comm (e _ _) v]; ring
    --> ⊢ (∑ i ∈ range 176, gr (range (gsz i + 1)) (w i) fun i_1 j => ∑ g ∈ range 12, ∑ f ∈ range 2, if gbl g f = i then ∑ i ∈ range (cnt g), aT g f i_1 i * aT g f j i else 0) = …
    · simp only [gr_sum]; rw [← sum_comm3]; refine sum_congr rfl fun g hg => ?_; rw [mem_range] at hg
      --> g : ℕ;  hg : g < 12
      --> ⊢ (∑ j ∈ range 2, ∑ k ∈ range 176, gr (range (gsz k + 1)) (w k) fun i j_1 => if gbl g j = k then ∑ i_1 ∈ range (cnt g), aT g j i i_1 * aT g j j_1 i_1 else 0) = …
      conv_rhs => rw [sum_comm]
      --> ⊢ … = ∑ y ∈ range 2, ∑ x ∈ range (cnt g), (∑ P ∈ SQ 2024, aB g x y P.1 P.2 • e P.1 P.2) ⬝ᵥ ∑ P ∈ SQ 2024, aB g x y P.1 P.2 • e P.1 P.2
      refine sum_congr rfl fun f _ => ?_
      --> f : ℕ;  x✝ : f ∈ range 2
      --> ⊢ (∑ k ∈ range 176, gr (range (gsz k + 1)) (w k) fun i j => if gbl g f = k then ∑ i_1 ∈ range (cnt g), aT g f i i_1 * aT g f j i_1 else 0) = ∑ x ∈ range (cnt g), (∑ P ∈ SQ 2024, aB g x f P.1 P.2 • e P.1 P.2) ⬝ᵥ ∑ P ∈ SQ 2024, aB g x f P.1 P.2 • e P.1 P.2
      have lt : gbl g f < 176 := by unfold gbl; /-> ⊢ (if f = 0 then 88 + g else 88 + g % 2 - 2 * (g / 2)) < 176 -/ split_ifs <;> omega
      rw [sum_eq_single_of_mem (gbl g f) (mem_range.2 lt) fun b _ n => by simp [gr, n.symm]]
      --> ⊢ (gr (range (gsz (gbl g f) + 1)) (w (gbl g f)) fun i j => if gbl g f = gbl g f then … else 0) = …
      simp only [if_true, gr_sum, gr_outer]; refine sum_congr rfl fun i _ => congrArg (fun y => y ⬝ᵥ y) ?_
      --> i : ℕ;  x✝ : i ∈ range (cnt g)
      --> ⊢ ∑ i_1 ∈ range (gsz (gbl g f) + 1), aT g f i_1 i • w (gbl g f) i_1 = ∑ P ∈ SQ 2024, aB g i f P.1 P.2 • e P.1 P.2
      rw [sum_range_succ']; simp only [aT, w1, Nat.add_one_ne_zero, if_true, if_false, zero_smul, add_zero, Nat.add_sub_cancel]
      --> ⊢ ∑ x ∈ range (gsz (gbl g f)), aB g i f (gp (gbl g f) x) (gq (gbl g f) x) • e (gp (gbl g f) x) (gq (gbl g f) x) = …
      refine ((glst C).one lt fun _ P => aB g i f P.1 P.2 • e P.1 P.2).symm.trans (sum_congr rfl fun P hP => ite_eq_left_iff.2 fun n => ?_)
      --> P : ℕ × ℕ;  hP : P ∈ SQ 2024;  n : ¬(gpos P.1 P.2 ≠ 0 ∧ gb P.1 P.2 = gbl g f)
      --> ⊢ 0 = aB g i f P.1 P.2 • e P.1 P.2
      rw [show aB g i f P.1 P.2 = 0 from by_contra fun z => n (by obtain ⟨a, b, -⟩ := aB_sel C (mem_SQ hP).1 (mem_SQ hP).2 z; exact ⟨a, b⟩), zero_smul]
  have h5 : gr (SQ 2024) (fun P => e P.1 P.2) (un RG) + gr (SQ 2024) (fun P => e P.1 P.2) (un Gm) = _ := gr_add.symm.trans (D.G Gt)
  --> h5 : gr (SQ 2024) (fun P => e P.1 P.2) (un RG) + gr (SQ 2024) (fun P => e P.1 P.2) (un Gm) = (gr (range 2024) u fun p q => ∑ j ∈ range 2024, Gt j p j q) - gr (SQ 2024) (fun P => x P.1 P.2) (un fun p q r s => Gt s p q r)
  have h6 : gr (range 2024) u hc = gr (range 2024) u hT2 + gr (range 2024) u (fun p q => ∑ j ∈ range 2024, Gt j p j q) + 2 * gr (range 2024) u Gz - gr (range 2024) u QT - gr (range 2024) u Hm + 39 * gr (range 2024) u Lm := by
    rw [← gr_mul, ← gr_mul, ← gr_add, ← gr_add, ← gr_sub, ← gr_sub, ← gr_add]; /-> ⊢ gr (range 2024) u hc = gr (range 2024) u fun i j => hT2 i j + ∑ j_1 ∈ range 2024, Gt j_1 i j_1 j + 2 * Gz i j - QT i j - Hm i j + 39 * Lm i j -/ rfl
  have h8 : gr (SQ 2024) (fun P => x P.1 P.2) (un Qm) ≤ gr (SQ 2024) (fun P => x P.1 P.2) (un Q2) + 39 * gr (range 2024) u Lm := by
    have L : Lm = fun p q => ∑ k ∈ range 2024, Lz k p * Lz k q := funext₂ fun p q => ite_eq_left_iff.2 fun n =>
      (sum_eq_zero fun k _ => by_contra fun z => n ((of_ite (ofl z)).1.symm.trans (of_ite (ofr z)).1)).symm
    rw [← sub_le_iff_le_add', ← gr_sub]
    --> ⊢ (gr (SQ 2024) (fun P => x P.1 P.2) fun i j => un Qm i j - un Q2 i j) ≤ 39 * gr (range 2024) u Lm
    calc _ = ∑ q ∈ range 2024, if inP q then gr (range 2024) (x · q) Lm else 0 := by
          simp +contextual only [gr, un, Q2, sub_sub_cancel, sum_product_right, ite_and, ite_mul, zero_mul, sum_ite_irrel, sum_const_zero, sum_ite_eq, if_true]
      _ ≤ ∑ q ∈ range 2024, gr (range 2024) (x · q) Lm := sum_le_sum fun q _ => by
          --> q : ℕ;  x✝ : q ∈ range 2024
          --> ⊢ (if inP q then gr (range 2024) (fun x_1 => x x_1 q) Lm else 0) ≤ gr (range 2024) (fun x_1 => x x_1 q) Lm
          split_ifs; rfl; simp only [L, gr_sum, gr_outer]; /-> h✝ : ¬inP q  ⊢ 0 ≤ ∑ x_1 ∈ range 2024, (∑ i ∈ range 2024, Lz x_1 i • x i q) ⬝ᵥ ∑ i ∈ range 2024, Lz x_1 i • x i q -/ exact sum_nonneg fun _ _ => dot_nonneg _
      _ ≤ _ := by simp only [L, gr_sum, gr_outer]; rw [sum_comm, mul_sum]; /-> ⊢ ∑ y ∈ range 2024, ∑ x_1 ∈ range 2024, (∑ i ∈ range 2024, Lz y i • x i x_1) ⬝ᵥ ∑ i ∈ range 2024, Lz y i • x i x_1 ≤ ∑ i ∈ range 2024, 39 * (∑ i_1 ∈ range 2024, Lz i i_1 • u i_1) ⬝ᵥ ∑ i_1 ∈ range 2024, Lz i i_1 • u i_1 -/ exact sum_le_sum fun k _ => D.con _
  have h7 : ∑ k ∈ range 2024, ∑ l ∈ range 2024, ((if inP k ∧ inP l then 0 else 1) * (x k l ⬝ᵥ OMv x k l) + (g1 k l ^ 2 + g2 k l ^ 2) * (OMv x k l ⬝ᵥ OMv x k l))
      - gr (SQ 2024) (fun P => x P.1 P.2) (un fun p q r s => Gt s p q r) + gr (SQ 2024) (fun P => x P.1 P.2) (un Q2) ≤ ∑ o, PF (x · · o) := by
    refine le_of_eq_of_le ?_ (sum_le_sum fun o _ => pfinal F T C (x := (x · · o)) (O := (OMv x · · o)) (fun p q => congrFun (D.anti p q) o) fun k l => by
      --> o : Ω;  x✝ : o ∈ univ;  k l : ℕ
      --> ⊢ ∑ r ∈ Rows, Ap (row r) k l * x (ri (row r)) (rj (row r)) o = OMv x k l o
      simp only [OMv, Finset.sum_apply, Pi.smul_apply, smul_eq_mul])
    --> ⊢ … = ∑ i, ((∑ k ∈ range 2024, ∑ l ∈ range 2024, ((if inP k ∧ inP l then 0 else 1) * (x k l i * OMv x k l i) + (g1 k l ^ 2 + g2 k l ^ 2) * (OMv x k l i * OMv x k l i)) - bil (SQ 2024) (un fun p q r s => Gt s p q r) (fun P => x P.1 P.2 i) fun P => x P.1 P.2 i) + bil (SQ 2024) (un Q2) (fun P => x P.1 P.2 i) fun P => x P.1 P.2 i)
    rw [sum_add_distrib (s := univ), sum_sub_distrib, gr_eq, gr_eq, ← sum_comm3 (u := univ)]
    simp only [dotProduct, mul_sum, ← sum_add_distrib]
  unfold cconst; /-> ⊢ … ≤ … + (∑ k ∈ range 2024, ∑ i ∈ range 2024, phi k i ^ 2 + Gd 88 0 0 + (∑ p ∈ range 2024, QT p p) / 2 + ∑ p ∈ range 2024, Hm p p) * v ⬝ᵥ v -/ linarith
end Be
end
end

-- Module One
def One.Facts : Prop :=
  (∀ «p» : ℕ, «p» < (2024 : ℕ) → ((¬(((«p» % (46 : ℕ)) / (2 : ℕ)) < (Numerics.«nP» (Numerics.«sec» «p»)))) ∨ ((Numerics.«po» (Numerics.«px» «p»)) = «p»))) ∧
  (∀ «g» : ℕ, «g» < (224 : ℕ) → (((0 : ℝ) < (Numerics.«d1» «g»)) ∧ (((0 : ℝ) < (Numerics.«d2» «g»)) ∧ (((0 : ℝ) < … (the rest restates the numerics in Lean)
section
set_option maxHeartbeats 400000
noncomputable section
attribute [local irreducible] Finset.range
namespace Be
open Finset Numerics
theorem UkT_eq (g k t) : UkT g k t = Uk 0 g k t := by
  unfold UkT Uk4 Uk5; split_ifs with a b
  --> a : g = 4  ⊢ Uk 0 4 k t = Uk 0 g k t
  · rw [a]
  --> a : ¬g = 4;  b : g = 5  ⊢ Uk 0 5 k t = Uk 0 g k t
  · rw [b]
  --> a : ¬g = 4;  b : ¬g = 5  ⊢ Uk 0 g k t = Uk 0 g k t
  · rfl
variable {s : Finset Idx}
def Md : Finset (Σ _ : ℕ, ℕ × ℕ) := (range 12).sigma fun g => range (cnt g) ×ˢ range 2
theorem sum_Md (F : (Σ _ : ℕ, ℕ × ℕ) → ℝ) : ∑ a ∈ Md, F a = ∑ g ∈ range 12, ∑ i ∈ range (cnt g), ∑ f ∈ range 2, F ⟨g, i, f⟩ := by simp only [Md, sum_sigma, sum_product]
attribute [irreducible] Md
abbrev aM (a : Σ _ : ℕ, ℕ × ℕ) := aB a.1 a.2.1 a.2.2
def fE (s : Finset Idx) (a : Σ _ : ℕ, ℕ × ℕ) (q : ℕ) (j : Idx) : ℝ := ue s (mB a.1 a.2.1 a.2.2 · j) q
def Cm (s : Finset Idx) (p : ℕ) (j : Idx) : ℝ := ∑ a ∈ Md, ∑ q ∈ range 2024, aM a q p * fE s a q j
def aa (p q : ℕ) : ℝ := ∑ a ∈ Md, ∑ r ∈ range 2024, aM a r p * aM a r q
def R0 (p : ℕ) (j : Idx) : ℝ := ∑ q ∈ range 2024, (-hc p q - DDx p q) * uE q j + 2 * (bJ j * uD p j)
def TJ (j : Idx) : ℝ := 1500 * j.1.1 + kk 1.9 j.2 ^ 2 / 2
def Mt (s : Finset Idx) (m0 m1 : Idx → Idx → ℝ) (i j : Idx) : ℝ :=
  (if i = j then TJ i - bJ i - chg i else 0) + mU m0 m1 i j + ∑ p ∈ range 2024, uE p i * (R0 p j - Cm s p j)
abbrev inS (g : ℕ) (j : Idx) : Prop := j.2.1 = 0 ∧ j.1.2 + 2 = j.1.1 + g / 2 ∧ j.2.2 % 2 = g % 2
abbrev inX (g : ℕ) (j : Idx) : Prop := j.1.1 < 2 - g / 2 + nl g ∧ j.2.2 < 2 * nh g
theorem fE_eq (B : Big s) (g i f) {q} (hq : q < 2024) (j) : fE s ⟨g, i, f⟩ q j = ∑ a ∈ range 46, Cf q a *
    ∑ s ∈ range 12, ∑ e ∈ range 5, T1 (tau s) (e + upB g f) (e + dnB g f) (0, q / 46) j.1 * ZO (mo 1.9 (zA g i s e)) (0, a) j.2 :=
  (B.fitsE hq _).trans (sum_congr rfl fun _ _ => congrArg _ (mf_box _ _ _ _ rfl _))
theorem aB_sel' (C : Cert.Facts) {g i f q p} (hq : q < 2024) (hp : p < 2024) (z : aB g i f q p ≠ 0) : (q + p) % 2 = g % 2 ∧ q / 46 + dnB g f = p / 46 + upB g f :=
  (aB_sel C hq hp z).2.2
theorem Cm_sel (C : Cert.Facts) (B : Big s) {p j} (hp : p < 2024) (z : Cm s p j ≠ 0) : inS (sec p + 4) j := by
  obtain ⟨⟨g, i, f⟩, -, z⟩ := of_sum z; obtain ⟨q, hq, z⟩ := of_sum z; rw [mem_range] at hq
  --> g i f : ℕ;  z✝ : ∑ q ∈ range 2024, aM ⟨g, (i, f)⟩ q p * fE s ⟨g, (i, f)⟩ q j ≠ 0;  q : ℕ
  --> hq : q < 2024;  z : aM ⟨g, (i, f)⟩ q p * fE s ⟨g, (i, f)⟩ q j ≠ 0
  have x := aB_sel' C hq hp (ofl z); rw [fE_eq B _ _ _ hq] at z
  --> z : aM ⟨g, (i, f)⟩ q p * ∑ a ∈ range 46, Cf q a * ∑ s ∈ range 12, ∑ e ∈ range 5, T1 (tau s) (e + upB g f) (e + dnB g f) (0, q / 46) j.1 * ZO (mo 1.9 (zA g i s e)) (0, a) j.2 ≠ 0
  --> x : (q + p) % 2 = ⟨g, (i, f)⟩.fst % 2 ∧ q / 46 + dnB ⟨g, (i, f)⟩.fst ⟨g, (i, f)⟩.snd.2 = p / 46 + upB ⟨g, (i, f)⟩.fst ⟨g, (i, f)⟩.snd.2
  obtain ⟨a, -, z⟩ := of_sum (ofr z); have := Cf_sel (ofl z); obtain ⟨t, -, z⟩ := of_sum (ofr z); obtain ⟨e, -, z⟩ := of_sum z
  --> a : ℕ
  --> z✝¹ : Cf q a * ∑ s ∈ range 12, ∑ e ∈ range 5, T1 (tau s) (e + upB g f) (e + dnB g f) (0, q / 46) j.1 * ZO (mo 1.9 (zA g i s e)) (0, a) j.2 ≠ 0
  --> this : a < 46 ∧ a % 2 = q % 2;  t : ℕ
  --> z✝ : ∑ e ∈ range 5, T1 (tau t) (e + upB g f) (e + dnB g f) (0, q / 46) j.1 * ZO (mo 1.9 (zA g i t e)) (0, a) j.2 ≠ 0
  --> e : ℕ
  --> z : T1 (tau t) (e + upB g f) (e + dnB g f) (0, q / 46) j.1 * ZO (mo 1.9 (zA g i t e)) (0, a) j.2 ≠ 0
  have y := T1_sel (ofl z); have w := ZO_sel (p := g % 2) (fun c h => by rw [mo_zA] at h; exact of_ite h) (ofr z)
  --> y : am (0, q / 46) + ↑(e + dnB g f) = am j.1 + ↑(e + upB g f)
  --> w : (0, a).1 = 0 ∧ j.2.1 = 0 ∧ ((0, a).2 + j.2.2) % 2 = g % 2
  simp only [am] at x y w; unfold inS sec; /-> x : (q + p) % 2 = g % 2 ∧ q / 46 + dnB g f = p / 46 + upB g f;  y : ↑(q / 46) - ↑0 + ↑(e + dnB g f) = ↑j.1.2 - ↑j.1.1 + ↑(e + upB g f);  w : True ∧ j.2.1 = 0 ∧ (a + j.2.2) % 2 = g % 2  ⊢ j.2.1 = 0 ∧ j.1.2 + 2 = j.1.1 + (2 * (p / 46) + p % 2 + 4) / 2 ∧ j.2.2 % 2 = (2 * (p / 46) + p % 2 + 4) % 2 -/ omega
theorem DDx_sel {p q} (z : DDx p q ≠ 0) : sec p = sec q := by
  obtain ⟨e, z⟩ := of_ite' (of_ite' z).2; obtain ⟨n, -, z⟩ := of_sum z; obtain ⟨a, -, z⟩ := of_sum z
  --> e : p / 46 = q / 46
  --> z✝¹ : ∑ n ∈ range 6, ∑ a ∈ range 160, Df p n a * (budJ n (n + p / 46) a * Df q n a) ≠ 0;  n : ℕ
  --> z✝ : ∑ a ∈ range 160, Df p n a * (budJ n (n + p / 46) a * Df q n a) ≠ 0;  a : ℕ
  --> z : Df p n a * (budJ n (n + p / 46) a * Df q n a) ≠ 0
  have := Df_sel (ofl z); have := Df_sel (ofr (ofr z)); unfold sec; /-> this✝ : p / 46 < 4 ∧ p % 46 < 10 ∧ n < 6 ∧ a < 160 ∧ a % 2 = p % 2 ∧ (0 < n ∨ 46 ≤ a);  this : q / 46 < 4 ∧ q % 46 < 10 ∧ n < 6 ∧ a < 160 ∧ a % 2 = q % 2 ∧ (0 < n ∨ 46 ≤ a)  ⊢ 2 * (p / 46) + p % 2 = 2 * (q / 46) + q % 2 -/ omega
theorem R0_sel (T : Tail.Facts) (C : Cert.Facts) {p j} (hp : p < 2024) (z : R0 p j ≠ 0) : inS (sec p + 4) j ∧ (j.1.1 = 0 ∧ j.2.2 < 46 ∨ Df p j.1.1 j.2.2 ≠ 0) := by
  by_cases d : uD p j = 0
  --> d : uD p j = 0
  · rw [R0, d, mul_zero, mul_zero, add_zero] at z; obtain ⟨q, hq, z⟩ := of_sum z
    --> z✝ : ∑ q ∈ range 2024, (-hc p q - DDx p q) * uE q j ≠ 0;  q : ℕ;  hq : q ∈ range 2024
    --> z : (-hc p q - DDx p q) * uE q j ≠ 0
    have e : sec p = sec q := by_contra fun n => ofl z (by rw [not_not.1 (mt DDx_sel n), not_not.1 (mt (hc_sel T C hp (mem_range.1 hq)) n)]; /-> n : ¬sec p = sec q  ⊢ -0 - 0 = 0 -/ simp)
    have := uE_sel (ofr z); unfold inS sec at *; /-> e : 2 * (p / 46) + p % 2 = 2 * (q / 46) + q % 2;  this : j.1.1 = 0 ∧ j.1.2 = q / 46 ∧ j.2.1 = 0 ∧ j.2.2 < 46 ∧ j.2.2 % 2 = q % 2  ⊢ (j.2.1 = 0 ∧ j.1.2 + 2 = j.1.1 + (2 * (p / 46) + p % 2 + 4) / 2 ∧ j.2.2 % 2 = (2 * (p / 46) + p % 2 + 4) % 2) ∧ … -/ exact ⟨by omega, .inl (by omega)⟩
  --> d : ¬uD p j = 0
  · have := uD_sel d; rw [uD_eq] at d; /-> d : ¬(if j.1.2 = j.1.1 + p / 46 ∧ j.2.1 = 0 then Df p j.1.1 j.2.2 else 0) = 0;  this : (j.1.2 = j.1.1 + p / 46 ∧ j.2.1 = 0) ∧ p / 46 < 4 ∧ p % 46 < 10 ∧ j.1.1 < 6 ∧ j.2.2 < 160 ∧ j.2.2 % 2 = p % 2 ∧ (0 < j.1.1 ∨ 46 ≤ j.2.2) -/ exact ⟨by unfold inS sec; omega, .inr (of_ite' d).2⟩
theorem sum_qB (C : Cert.Facts) (g i f) {p} (hp : p < 2024) (F : ℕ → ℝ) :
    ∑ q ∈ range 2024, aB g i f q p * F q = if inP p then ∑ u ∈ range 23, aB g i f (qB g f p u) p * F (qB g f p u) else 0 := by
  split_ifs with h
  --> h : inP p
  --> ⊢ ∑ q ∈ range 2024, aB g i f q p * F q = ∑ u ∈ range 23, aB g i f (qB g f p u) p * F (qB g f p u)
  · exact sum_step _ _ (by omega) fun q hq z => by
      --> q : ℕ;  hq : q < 2024;  z : aB g i f q p * F q ≠ 0
      --> ⊢ 46 * min 43 (p / 46 + upB g f - dnB g f) + (p + g) % 2 ≤ q ∧ q < 46 * min 43 (p / 46 + upB g f - dnB g f) + (p + g) % 2 + 2 * 23 ∧ q % 2 = (46 * min 43 (p / 46 + upB g f - dnB g f) + (p + g) % 2) % 2
      obtain ⟨x, y⟩ := aB_sel' C hq hp (ofl z); /-> x : (q + p) % 2 = g % 2;  y : q / 46 + dnB g f = p / 46 + upB g f -/ exact sec_range (by rw [← y, Nat.add_sub_cancel, min_eq_right (by clear * - hq; omega)]) (by clear * - x; /-> ⊢ q % 2 = (p + g) % 2 -/ omega)
  --> h : ¬inP p  ⊢ ∑ q ∈ range 2024, aB g i f q p * F q = 0
  · exact sum_eq_zero fun q hq => by_contra fun z => h (pos_P C (mem_range.1 hq) hp (.inr (aB_sel C (mem_range.1 hq) hp (ofl z)).1)).2
theorem aa_eq (C : Cert.Facts) {p} (hp : p < 2024) (q) : aaN p q = aa p q := by
  simp only [aa, sum_Md, aM, sum_qB C _ _ _ hp, sum_ite_irrel, sum_const_zero, aaN]
theorem Cm_eq (C : Cert.Facts) (N : One.Facts) (B : Big s) {p z} (hp : p < 2024) (hz : z % 2 = p % 2) (n) : CmN p n z = Cm s p ((n, n + p / 46), 0, z) := by
  simp only [Cm, sum_Md, aM, sum_qB C _ _ _ hp, sum_ite_irrel, sum_const_zero, CmN]; refine ite_congr rfl (fun h => ?_) fun _ => rfl
  --> h : inP p  ⊢ (long)
  simp only [mul_sum]; refine sum_congr rfl fun g _ => sum_congr rfl fun i hi => sum_congr rfl fun f _ => ?_; rw [mem_range] at hi
  --> g : ℕ;  x✝¹ : g ∈ range 12;  i : ℕ;  hi : i < cnt g;  f : ℕ;  x✝ : f ∈ range 2
  --> ⊢ ∑ i_1 ∈ range 23, nrm z / 2 * (AV (px p) g i f i_1 * (FM g i f (p / 46) n ((2 * i_1 + (p + g) % 2 - z + (z - (2 * i_1 + (p + g) % 2))) / 2) + FM g i f (p / 46) n ((2 * i_1 + (p + g) % 2 + z) / 2))) = ∑ x ∈ range 23, aB g i f (qB g f p x) p * fE s ⟨g, (i, f)⟩ (qB g f p x) ((n, n + p / 46), 0, z)
  simp only [AV, hi, if_true, (N.1 p hp).resolve_left (not_not.2 h), sum_mul, mul_sum]; rw [sum_comm]; refine sum_congr rfl fun u hu => ?_
  --> u : ℕ;  hu : u ∈ range 23
  --> ⊢ ∑ x ∈ range 23, nrm z / 2 * (aB g i f (qB g f p u) p * Cn (qB g f p u) (2 * x + (p + g) % 2) * (FM g i f (p / 46) n ((2 * x + (p + g) % 2 - z + (z - (2 * x + (p + g) % 2))) / 2) + FM g i f (p / 46) n ((2 * x + (p + g) % 2 + z) / 2))) = aB g i f (qB g f p u) p * fE s ⟨g, (i, f)⟩ (qB g f p u) ((n, n + p / 46), 0, z)
  have hq : qB g f p u < 2024 := by rw [mem_range] at hu; unfold qB; /-> hu : u < 23  ⊢ 2 * u + (46 * min 43 (p / 46 + upB g f - dnB g f) + (p + g) % 2) < 2024 -/ omega
  generalize qB g f p u = q at hq ⊢
  --> q : ℕ;  hq : q < 2024
  --> ⊢ ∑ x ∈ range 23, nrm z / 2 * (aB g i f q p * Cn q (2 * x + (p + g) % 2) * …) = aB g i f q p * fE s ⟨g, (i, f)⟩ q ((n, n + p / 46), 0, z)
  by_cases a0 : aB g i f q p = 0
  --> a0 : aB g i f q p = 0
  · simp [a0]
  --> a0 : ¬aB g i f q p = 0
  have x := aB_sel' C hq hp a0; clear h
  --> x : (q + p) % 2 = g % 2 ∧ q / 46 + dnB g f = p / 46 + upB g f
  rw [fE_eq B _ _ _ hq, sum_step (n := 46) ((p + g) % 2) 23 (by omega) fun a _ z => by have := Cf_sel (ofl z); omega, mul_sum]; refine sum_congr rfl fun a _ => ?_
  --> a : ℕ;  x✝ : a ∈ range 23  ⊢ (long)
  have ha : (2 * a + (p + g) % 2) % 2 = (p + g) % 2 := by clear * -; omega
  generalize 2 * a + (p + g) % 2 = b at ha ⊢
  --> b : ℕ;  ha : b % 2 = (p + g) % 2
  --> ⊢ nrm z / 2 * (aB g i f q p * Cn q b * (FM g i f (p / 46) n ((b - z + (z - b)) / 2) + FM g i f (p / 46) n ((b + z) / 2))) = aB g i f q p * (Cf q b * ∑ s ∈ range 12, ∑ e ∈ range 5, T1 (tau s) (e + upB g f) (e + dnB g f) (0, q / 46) ((n, n + p / 46), 0, z).1 * ZO (mo 1.9 (zA g i s e)) (0, b) ((n, n + p / 46), 0, z).2)
  have k {c} (h : c % 2 = g % 2) : FM g i f (p / 46) n (c / 2) = ∑ s ∈ range 12, ∑ e ∈ range 5, T1 (tau s) (e + upB g f) (e + dnB g f) (0, q / 46) (n, n + p / 46) * mo 1.9 (zA g i s e) c := by
    simp only [FM, fmom, hi, if_true, show 2 * (c / 2) + g % 2 = c by rw [← h, Nat.div_add_mod], mo_zA, FT, T1, show p / 46 + upB g f - dnB g f = q / 46 by rw [← x.2, Nat.add_sub_cancel]]
  have pa : (b + z) % 2 = g % 2 := by clear * - ha hz; rw [Nat.add_mod, ha, hz, ← Nat.add_mod, add_right_comm, ← two_mul, Nat.mul_add_mod]
  rw [k (by rw [← pa]; clear * -; omega), k pa]; simp only [← sum_add_distrib, mul_sum]; insum; simp only [Z1, pm, wz, Cn, nrm, if_true, Nat.dist]; /-> x✝² : x✝³ ∈ range 12;  x✝ : x✝¹ ∈ range 5  ⊢ (long) -/ ring
theorem RN_eq (T : Tail.Facts) (C : Cert.Facts) (N : One.Facts) (B : Big s) {p} (hp : p < 2024) {n h} {j : Idx} (e : j = ((n, n + p / 46), 0, 2 * h + p % 2)) :
    RN p n h = R0 p j - w0 / (4 * d3 (sec p + 4)) * ∑ q ∈ range 2024, aa p q * uE q j - if j.1.1 < 3 ∧ j.2.2 < 72 then Cm s p j else 0 := by
  rw [R0, add_sub_right_comm, mul_sum, ← sum_sub_distrib]; simp only [← mul_assoc (w0 / _), ← sub_mul]
  --> ⊢ RN p n h = ∑ x ∈ range 2024, (-hc p x - DDx p x - w0 / (4 * d3 (sec p + 4)) * aa p x) * uE x j + 2 * (bJ j * uD p j) - …
  rw [sum_step (46 * (p / 46) + p % 2) 23 (by omega) fun q _ z => by have := uE_sel (ofr z); simp only [e] at this; /-> q : ℕ;  x✝ : q < 2024;  z : (-hc p q - DDx p q - w0 / (4 * d3 (sec p + 4)) * aa p q) * uE q j ≠ 0;  this : n = 0 ∧ n + p / 46 = q / 46 ∧ True ∧ 2 * h + p % 2 < 46 ∧ (2 * h + p % 2) % 2 = q % 2  ⊢ 46 * (p / 46) + p % 2 ≤ q ∧ q < 46 * (p / 46) + p % 2 + 2 * 23 ∧ q % 2 = (46 * (p / 46) + p % 2) % 2 -/ omega]
  --> ⊢ RN p n h = ∑ c ∈ range 23, (-hc p (2 * c + (46 * (p / 46) + p % 2)) - DDx p (2 * c + (46 * (p / 46) + p % 2)) - w0 / (4 * d3 (sec p + 4)) * aa p (2 * c + (46 * (p / 46) + p % 2))) * uE (2 * c + (46 * (p / 46) + p % 2)) j + 2 * (bJ j * uD p j) - …
  simp only [RN, e, Cm_eq C N B hp (z := 2 * h + p % 2) (by omega), uD_eq, bJ, if_true, and_self]; congr 2; split_ifs with c
  --> c : n = 0
  --> ⊢ ∑ u ∈ range 23, hN p u * Cf (2 * u + (46 * (p / 46) + p % 2)) (2 * h + p % 2) = ∑ x ∈ range 23, (-hc p (2 * x + (46 * (p / 46) + p % 2)) - DDx p (2 * x + (46 * (p / 46) + p % 2)) - w0 / (4 * d3 (sec p + 4)) * aa p (2 * x + (46 * (p / 46) + p % 2))) * uE (2 * x + (46 * (p / 46) + p % 2)) ((n, n + p / 46), 0, 2 * h + p % 2)
  · refine sum_congr rfl fun u hu => ?_; rw [mem_range] at hu
    --> u : ℕ;  hu : u < 23
    --> ⊢ … = (-hc p (2 * u + (46 * (p / 46) + p % 2)) - DDx p (2 * u + (46 * (p / 46) + p % 2)) - w0 / (4 * d3 (sec p + 4)) * aa p (2 * u + (46 * (p / 46) + p % 2))) * uE (2 * u + (46 * (p / 46) + p % 2)) ((n, n + p / 46), 0, 2 * h + p % 2)
    simp only [hN, aa_eq C hp, DDx, uE, pv, c, show (2 * u + (46 * (p / 46) + p % 2)) / 46 = p / 46 by omega, zero_add, and_self, if_true]
  --> c : ¬n = 0
  --> ⊢ 0 = ∑ x ∈ range 23, (-hc p (2 * x + (46 * (p / 46) + p % 2)) - DDx p (2 * x + (46 * (p / 46) + p % 2)) - w0 / (4 * d3 (sec p + 4)) * aa p (2 * x + (46 * (p / 46) + p % 2))) * uE (2 * x + (46 * (p / 46) + p % 2)) ((n, n + p / 46), 0, 2 * h + p % 2)
  · simp [uE, pv, c]
theorem Cm_sum (t : Finset Idx) (c : ℕ → ℝ) (u : Idx → ℝ) : ∑ p ∈ range 2024, c p * ∑ j ∈ t, Cm s p j * u j =
    ∑ a ∈ Md, ∑ q ∈ range 2024, ue s (fun i => ∑ j ∈ t, mB a.1 a.2.1 a.2.2 i j * u j) q * ∑ p ∈ range 2024, aM a q p * c p := by
  have e (a q) : ue s (fun i => ∑ j ∈ t, mB a.1 a.2.1 a.2.2 i j * u j) q = ∑ j ∈ t, fE s a q j * u j := by simp only [fE, ue, mul_sum, sum_mul, mul_assoc]; /-> ⊢ ∑ x ∈ s, ∑ i ∈ t, uE q x * (mB a.fst a.snd.1 a.snd.2 x i * u i) = ∑ x ∈ t, ∑ x_1 ∈ s, uE q x_1 * (mB a.fst a.snd.1 a.snd.2 x_1 x * u x) -/ exact sum_comm
  simp only [e, Cm, mul_comm (∑ j ∈ t, _), sum_mul_sum]; simp only [sum_mul, mul_sum]; rw [sum_comm4]; insum; /-> x✝⁷ : (_ : ℕ) × ℕ × ℕ;  x✝⁶ : x✝⁷ ∈ Md;  x✝⁵ : ℕ;  x✝⁴ : x✝⁵ ∈ range 2024;  x✝³ : ℕ;  x✝² : x✝³ ∈ range 2024;  x✝¹ : Idx;  x✝ : x✝¹ ∈ t  ⊢ c x✝³ * (aM x✝⁷ x✝⁵ x✝³ * fE s x✝⁷ x✝⁵ x✝¹ * u x✝¹) = aM x✝⁷ x✝⁵ x✝³ * c x✝³ * (fE s x✝⁷ x✝⁵ x✝¹ * u x✝¹) -/ ring
theorem Cm_le (K : Kern.Facts) (O : Ons.Facts) (t : Finset Idx) (c : ℕ → ℝ) (u : Idx → ℝ) {d : ℝ} (hd : 0 < d) :
    ∑ p ∈ range 2024, c p * ∑ j ∈ t, Cm s p j * u j ≤ d * ∑ j ∈ t, u j ^ 2 + w0 / (4 * d) * bil (range 2024) aa c c := by
  obtain ⟨b, p⟩ := mB_le K O s t u
  --> b : ∑ g ∈ range 12, ∑ i ∈ range (cnt g), ∑ f ∈ range 2, ∑ I ∈ s, (∑ J ∈ t, mB g i f I J * u J) ^ 2 ≤ w0 * ∑ J ∈ t, u J ^ 2
  --> p : 0 < w0
  have k (x y : ℝ) : x * y ≤ d / w0 * (x * x) + w0 / (4 * d) * (y * y) := by
    have := amgm (div_pos hd p) x (-y / 2); rw [div_div_eq_mul_div] at this; /-> this : -(d / w0 * x ^ 2) - (-y / 2) ^ 2 * w0 / d ≤ 2 * (x * (-y / 2)) -/ linear_combination this
  rw [Cm_sum]; refine (sum_le_sum fun a _ => sum_le_sum fun q _ => k _ _).trans ?_
  --> ⊢ ∑ i ∈ Md, ∑ i_1 ∈ range 2024, (d / w0 * (ue s (fun i_2 => ∑ j ∈ t, mB i.fst i.snd.1 i.snd.2 i_2 j * u j) i_1 * ue s (fun i_2 => ∑ j ∈ t, mB i.fst i.snd.1 i.snd.2 i_2 j * u j) i_1) + w0 / (4 * d) * ((∑ p ∈ range 2024, aM i i_1 p * c p) * ∑ p ∈ range 2024, aM i i_1 p * c p)) ≤ …
  unfold aa; simp only [sum_add_distrib, ← mul_sum, bil_sum, bil_outer, ue_dot, add_le_add_iff_right]
  --> ⊢ (d / w0 * ∑ i ∈ Md, ∑ j ∈ s, if inE j then (∑ j_1 ∈ t, mB i.fst i.snd.1 i.snd.2 j j_1 * u j_1) * ∑ j_1 ∈ t, mB i.fst i.snd.1 i.snd.2 j j_1 * u j_1 else 0) ≤ d * ∑ j ∈ t, u j ^ 2
  rw [div_mul_eq_mul_div, mul_div_assoc]; refine mul_le_mul_of_nonneg_left ((div_le_iff₀' p).2 (le_trans ?_ b)) hd.le
  --> ⊢ (∑ i ∈ Md, …) ≤ ∑ g ∈ range 12, ∑ i ∈ range (cnt g), ∑ f ∈ range 2, ∑ I ∈ s, (∑ J ∈ t, mB g i f I J * u J) ^ 2
  rw [sum_Md]; /-> ⊢ (∑ g ∈ range 12, ∑ i ∈ range (cnt g), ∑ f ∈ range 2, ∑ j ∈ s, if inE j then (∑ j_1 ∈ t, mB ⟨g, (i, f)⟩.fst ⟨g, (i, f)⟩.snd.1 ⟨g, (i, f)⟩.snd.2 j j_1 * u j_1) * ∑ j_1 ∈ t, mB ⟨g, (i, f)⟩.fst ⟨g, (i, f)⟩.snd.1 ⟨g, (i, f)⟩.snd.2 j j_1 * u j_1 else 0) ≤ … -/ exact sum_le_sum fun _ _ => sum_le_sum fun _ _ => sum_le_sum fun _ _ => sum_le_sum fun _ _ => by split_ifs; /-> x✝⁷ : ℕ;  x✝⁶ : x✝⁷ ∈ range 12;  x✝⁵ : ℕ;  x✝⁴ : x✝⁵ ∈ range (cnt x✝⁷);  x✝³ : ℕ;  x✝² : x✝³ ∈ range 2;  x✝¹ : Idx;  x✝ : x✝¹ ∈ s;  h✝ : inE x✝¹  ⊢ (∑ j ∈ t, mB ⟨x✝⁷, (x✝⁵, x✝³)⟩.fst ⟨x✝⁷, (x✝⁵, x✝³)⟩.snd.1 ⟨x✝⁷, (x✝⁵, x✝³)⟩.snd.2 x✝¹ j * u j) * ∑ j ∈ t, mB ⟨x✝⁷, (x✝⁵, x✝³)⟩.fst ⟨x✝⁷, (x✝⁵, x✝³)⟩.snd.1 ⟨x✝⁷, (x✝⁵, x✝³)⟩.snd.2 x✝¹ j * u j ≤ (∑ J ∈ t, mB x✝⁷ x✝⁵ x✝³ x✝¹ J * u J) ^ 2 -/ exacts [(sq _).ge, sq_nonneg _]
theorem sum_bj (P : Pot.Facts) (B : Big s) {g} (hg : g < 224) (F : Idx → ℝ) :
    ∑ j ∈ (s.filter (inS g)).filter (inX g), F j = ∑ r ∈ range (nl g * nh g), F (bj g r) := by
  obtain ⟨a, b, c, d⟩ := P.1 g hg
  --> a : 23 ≤ nh g;  b : nh g ≤ 130;  c : 1 ≤ nl g;  d : nl g ≤ 15
  have p : 0 < nh g := by omega
  refine sum_inj _ _ (fun r _ t _ e => ?_) (fun r hr _ => ?_) fun ⟨⟨n, k⟩, z, x⟩ h _ => ?_
  --> r : ℕ;  x✝¹ : r ∈ range (nl g * nh g);  t : ℕ;  x✝ : t ∈ range (nl g * nh g);  e : bj g r = bj g t
  --> ⊢ r = t
  · simp only [bj, ba, Prod.mk.injEq] at e
    --> e : (2 - g / 2 + r / nh g = 2 - g / 2 + t / nh g ∧ g / 2 - 2 + r / nh g = g / 2 - 2 + t / nh g) ∧ True ∧ 2 * (r % nh g) + g % 2 = 2 * (t % nh g) + g % 2
    rw [← Nat.div_add_mod r (nh g), show r / nh g = t / nh g by omega, show r % nh g = t % nh g by omega, Nat.div_add_mod]
  --> r : ℕ;  hr : r ∈ range (nl g * nh g);  x✝ : F (bj g r) ≠ 0
  --> ⊢ bj g r ∈ filter (inX g) (filter (inS g) s)
  · have x := (Nat.div_lt_iff_lt_mul p).2 (mem_range.1 hr); have y := Nat.mod_lt r p
    --> x : r / nh g < nl g;  y : r % nh g < nh g
    simp only [mem_filter, bj, ba, inS, inX]; generalize r / nh g = i at x; generalize r % nh g = j at y
    --> i : ℕ;  x : i < nl g;  j : ℕ;  y : j < nh g
    --> ⊢ (((2 - g / 2 + i, g / 2 - 2 + i), 0, 2 * j + g % 2) ∈ s ∧ True ∧ g / 2 - 2 + i + 2 = 2 - g / 2 + i + g / 2 ∧ (2 * j + g % 2) % 2 = g % 2) ∧ 2 - g / 2 + i < 2 - g / 2 + nl g ∧ 2 * j + g % 2 < 2 * nh g
    exact ⟨⟨B _ (by omega) _ (by omega) _ (by omega), trivial, by omega⟩, by omega⟩
  --> x✝¹ : Idx;  n k : ℕ;  z : ℤ;  x : ℕ;  h : ((n, k), z, x) ∈ filter (inX g) (filter (inS g) s)
  --> x✝ : F ((n, k), z, x) ≠ 0  ⊢ ∃ r ∈ range (nl g * nh g), bj g r = ((n, k), z, x)
  · simp only [mem_filter, inS, inX] at h; obtain ⟨⟨-, h⟩, h'⟩ := h
    --> h' : n < 2 - g / 2 + nl g ∧ x < 2 * nh g;  h : z = 0 ∧ k + 2 = n + g / 2 ∧ x % 2 = g % 2
    have l : x / 2 < nh g := by omega
    have e : (x / 2 + (n - (2 - g / 2)) * nh g) / nh g = n - (2 - g / 2) := by rw [Nat.add_mul_div_right _ _ p, Nat.div_eq_of_lt l, zero_add]
    refine ⟨x / 2 + (n - (2 - g / 2)) * nh g, mem_range.2 ((Nat.div_lt_iff_lt_mul p).1 (by rw [e]; omega)), ?_⟩
    --> ⊢ bj g (x / 2 + (n - (2 - g / 2)) * nh g) = ((n, k), z, x)
    simp only [bj, ba, e, Nat.add_mul_mod_self_right, Nat.mod_eq_of_lt l, Prod.mk.injEq]; /-> ⊢ (2 - g / 2 + (n - (2 - g / 2)) = n ∧ g / 2 - 2 + (n - (2 - g / 2)) = k) ∧ 0 = z ∧ 2 * (x / 2) + g % 2 = x -/ omega
theorem bud_le (j : Idx) : bJ j + chg j ≤ bud j.1.1 j.1.2 + 22 :=
  add_le_add (by unfold bJ budJ; split_ifs <;> simp [bud_nonneg]) (by unfold chg; /-> ⊢ (if bJ j = 0 then 0 else 22) ≤ 22 -/ split_ifs <;> norm_num)
variable (K : Kern.Facts) (O : Ons.Facts) (T : Tail.Facts) (C : Cert.Facts) (P : Pot.Facts) (N : One.Facts) (B : Big s) {m0 m1 : Idx → Idx → ℝ} (A0 : Ax 0 Ush m0) (A1 : Ax 1 Usm m1)
include K O T C P N B A0 A1
theorem sector_psd {V m2} (A2 : Ax 2 V m2) {g} (hg : g < 224) {t} (ht : t = (s.filter (inS g)).filter (inX g)) (u : Idx → ℝ) :
    0 ≤ bil t (fun i j => (if i = j then TJ i - bJ i - chg i - kap0 - 0.0016 / d1 g - 10.89 / d2 g - (if i.1.1 < 3 ∧ i.2.2 < 72 then 0 else d3 g) else 0)
      + (-4 * m0 i j + m1 i j) - 16.0016 / d1 g * m2 i j + 16 / d1 g * ∑ k ∈ t, m0 k i * m0 k j
      + ∑ p ∈ range 2024, uE p i * (R0 p j - w0 / (4 * d3 g) * ∑ q ∈ range 2024, aa p q * uE q j - if j.1.1 < 3 ∧ j.2.2 < 72 then Cm s p j else 0)) u u := by
  have H : psd (nl g * nh g) (Oent g) := by
    rcases lt_or_ge g 7 with h | h
    --> h : g < 7
    · exact N.2.2.2.2.1 g h
    --> h : 7 ≤ g
    · obtain ⟨g, rfl⟩ := Nat.exists_eq_add_of_le h; /-> hg : 7 + g < 224;  ht : t = filter (inX (7 + g)) (filter (inS (7 + g)) s);  h : 7 ≤ 7 + g  ⊢ psd (nl (7 + g) * nh (7 + g)) (Oent (7 + g)) -/ exact N.2.2.2.1 g (by omega)
  have d := (N.2.1 g hg).1
  --> d : 0 < d1 g
  have : 0 ≤ bil (range (nl g * nh g)) (fun r t => Oent g r t + 16 / d1 g * ∑ k ∈ range (nl g * nh g), (if r < 23 then 0 else Uk 0 g k r) * if t < 23 then 0 else Uk 0 g k t)
      (fun r => u (bj g r)) fun r => u (bj g r) := by
    simp only [bil_add, bil_mul (16 / _), bil_sum, bil_outer]
    --> ⊢ 0 ≤ (bil (range (nl g * nh g)) (Oent g) (fun r => u (bj g r)) fun r => u (bj g r)) + 16 / d1 g * ∑ x ∈ range (nl g * nh g), (∑ i ∈ range (nl g * nh g), (if i < 23 then 0 else Uk 0 g x i) * u (bj g i)) * ∑ i ∈ range (nl g * nh g), (if i < 23 then 0 else Uk 0 g x i) * u (bj g i)
    exact add_nonneg (H _) (mul_nonneg (by positivity) (sum_nonneg fun _ _ => mul_self_nonneg _))
  refine this.trans_eq ?_; simp only [bil, ht, sum_bj P B hg]; refine sum_congr rfl fun r hr => sum_congr rfl fun t ht => ?_; congr 2
  --> ht✝ : t✝ = filter (inX g) (filter (inS g) s);  r : ℕ;  hr : r ∈ range (nl g * nh g);  t : ℕ
  --> ht : t ∈ range (nl g * nh g)  ⊢ (long)
  obtain ⟨n1, -⟩ := P.1 g hg
  --> n1 : 23 ≤ nh g  ⊢ (long)
  have inj : bj g r = bj g t ↔ r = t := ⟨fun e => by
    --> e : bj g r = bj g t  ⊢ r = t
    simp only [bj, ba, Prod.mk.injEq] at e
    --> e : (2 - g / 2 + r / nh g = 2 - g / 2 + t / nh g ∧ g / 2 - 2 + r / nh g = g / 2 - 2 + t / nh g) ∧ True ∧ 2 * (r % nh g) + g % 2 = 2 * (t % nh g) + g % 2
    rw [← Nat.div_add_mod r (nh g), show r / nh g = t / nh g by omega, show r % nh g = t % nh g by omega, Nat.div_add_mod], congrArg _⟩
  simp only [Oent, A0.eq g hg, A1.eq g hg, A2.eq g hg, inj]; rw [add_right_comm]; refine congrArg₂ _ ?_ ?_
  · rw [add_assoc, ← mul_add]; refine congrArg₂ _ ?_ (congrArg _ ?_)
    · simp only [Eone, TJ, chg, bJ, kk, bj, if_true]; rfl
    --> ⊢ ((if r < 23 then XL g r t else if t < 23 then XL g t r else 0) + ∑ k ∈ range (nl g * nh g), (if r < 23 then 0 else Uk 0 g k r) * if t < 23 then 0 else Uk 0 g k t) = ∑ x ∈ range (nl g * nh g), Uk 0 g x r * Uk 0 g x t
    · simp only [XL, XA, XB, UkT_eq, ite_self, mem_range.1 hr, mem_range.1 ht, if_true]
      --> ⊢ ((if r < 23 then … else if t < 23 then ∑ x ∈ range (nl g * nh g), Uk 0 g x t * Uk 0 g x r else 0) + ∑ k ∈ range (nl g * nh g), (if r < 23 then 0 else Uk 0 g k r) * if t < 23 then 0 else Uk 0 g k t) = ∑ x ∈ range (nl g * nh g), Uk 0 g x r * Uk 0 g x t
      split_ifs <;> simp only [mul_zero, zero_mul, sum_const_zero, add_zero, zero_add]; /-> h✝¹ : ¬r < 23;  h✝ : t < 23  ⊢ ∑ x ∈ range (nl g * nh g), Uk 0 g x t * Uk 0 g x r = ∑ x ∈ range (nl g * nh g), Uk 0 g x r * Uk 0 g x t -/ exact sum_congr rfl fun _ _ => mul_comm _ _
  --> ⊢ (if r < 23 ∧ 4 ≤ g ∧ g < 92 then ∑ u ∈ range 23, Cf (2 * u + (46 * (g / 2 - 2) + g % 2)) (ba g r) * RN (2 * u + (46 * (g / 2 - 2) + g % 2)) (t / nh g) (t % nh g) else 0) = ∑ p ∈ range 2024, uE p (bj g r) * (R0 p (bj g t) - w0 / (4 * d3 g) * ∑ q ∈ range 2024, aa p q * uE q (bj g t) - if (bj g t).1.1 < 3 ∧ (bj g t).2.2 < 72 then Cm s p (bj g t) else 0)
  have sel {p} (z : uE p (bj g r) ≠ 0) : r < 23 ∧ 4 ≤ g ∧ p / 46 + 2 = g / 2 ∧ p % 2 = g % 2 := by
    have x := uE_sel z; have y := Nat.div_add_mod r (nh g); simp only [bj, ba] at x
    --> y : nh g * (r / nh g) + r % nh g = r
    --> x : 2 - g / 2 + r / nh g = 0 ∧ g / 2 - 2 + r / nh g = p / 46 ∧ True ∧ 2 * (r % nh g) + g % 2 < 46 ∧ (2 * (r % nh g) + g % 2) % 2 = p % 2
    generalize r / nh g = i at x y; generalize r % nh g = j at x y; obtain rfl : i = 0 := by omega
    --> j : ℕ
    omega
  symm; by_cases c : r < 23 ∧ 4 ≤ g ∧ g < 92; swap
  --> c : ¬(r < 23 ∧ 4 ≤ g ∧ g < 92)
  --> ⊢ … = if r < 23 ∧ 4 ≤ g ∧ g < 92 then ∑ u ∈ range 23, Cf (2 * u + (46 * (g / 2 - 2) + g % 2)) (ba g r) * RN (2 * u + (46 * (g / 2 - 2) + g % 2)) (t / nh g) (t % nh g) else 0
  · rw [if_neg c]; /-> ⊢ ∑ p ∈ range 2024, uE p (bj g r) * (R0 p (bj g t) - w0 / (4 * d3 g) * ∑ q ∈ range 2024, aa p q * uE q (bj g t) - if (bj g t).1.1 < 3 ∧ (bj g t).2.2 < 72 then Cm s p (bj g t) else 0) = 0 -/ exact sum_eq_zero fun p hp => by_contra fun z => by have := sel (ofl z); rw [mem_range] at hp; /-> p : ℕ;  hp : p < 2024;  z : ¬uE p (bj g r) * (R0 p (bj g t) - w0 / (4 * d3 g) * ∑ q ∈ range 2024, aa p q * uE q (bj g t) - if (bj g t).1.1 < 3 ∧ (bj g t).2.2 < 72 then Cm s p (bj g t) else 0) = 0;  this : r < 23 ∧ 4 ≤ g ∧ p / 46 + 2 = g / 2 ∧ p % 2 = g % 2  ⊢ False -/ omega
  --> c : r < 23 ∧ 4 ≤ g ∧ g < 92
  --> ⊢ … = if r < 23 ∧ 4 ≤ g ∧ g < 92 then ∑ u ∈ range 23, Cf (2 * u + (46 * (g / 2 - 2) + g % 2)) (ba g r) * RN (2 * u + (46 * (g / 2 - 2) + g % 2)) (t / nh g) (t % nh g) else 0
  rw [if_pos c, sum_step (n := 2024) (46 * (g / 2 - 2) + g % 2) 23 (by omega) fun p _ z => by have := sel (ofl z); /-> p : ℕ;  x✝ : p < 2024;  z : uE p (bj g r) * (R0 p (bj g t) - w0 / (4 * d3 g) * ∑ q ∈ range 2024, aa p q * uE q (bj g t) - if (bj g t).1.1 < 3 ∧ (bj g t).2.2 < 72 then Cm s p (bj g t) else 0) ≠ 0;  this : r < 23 ∧ 4 ≤ g ∧ p / 46 + 2 = g / 2 ∧ p % 2 = g % 2  ⊢ 46 * (g / 2 - 2) + g % 2 ≤ p ∧ p < 46 * (g / 2 - 2) + g % 2 + 2 * 23 ∧ p % 2 = (46 * (g / 2 - 2) + g % 2) % 2 -/ omega]
  --> ⊢ ∑ c ∈ range 23, uE (2 * c + (46 * (g / 2 - 2) + g % 2)) (bj g r) * (R0 (2 * c + (46 * (g / 2 - 2) + g % 2)) (bj g t) - w0 / (4 * d3 g) * ∑ q ∈ range 2024, aa (2 * c + (46 * (g / 2 - 2) + g % 2)) q * uE q (bj g t) - if … then Cm s (2 * c + (46 * (g / 2 - 2) + g % 2)) (bj g t) else 0) = …
  refine sum_congr rfl fun v hv => ?_; rw [mem_range] at hv
  --> v : ℕ;  hv : v < 23
  --> ⊢ uE (2 * v + (46 * (g / 2 - 2) + g % 2)) (bj g r) * (R0 (2 * v + (46 * (g / 2 - 2) + g % 2)) (bj g t) - w0 / (4 * d3 g) * ∑ q ∈ range 2024, aa (2 * v + (46 * (g / 2 - 2) + g % 2)) q * uE q (bj g t) - if … then Cm s (2 * v + (46 * (g / 2 - 2) + g % 2)) (bj g t) else 0) = Cf (2 * v + (46 * (g / 2 - 2) + g % 2)) (ba g r) * RN (2 * v + (46 * (g / 2 - 2) + g % 2)) (t / nh g) (t % nh g)
  obtain ⟨e1, e2⟩ := sec_idx (g / 2 - 2) g hv; generalize 2 * v + (46 * (g / 2 - 2) + g % 2) = p at e1 e2 ⊢
  --> p : ℕ;  e1 : p / 46 = g / 2 - 2;  e2 : p % 2 = g % 2
  --> ⊢ uE p (bj g r) * (R0 p (bj g t) - w0 / (4 * d3 g) * ∑ q ∈ range 2024, aa p q * uE q (bj g t) - if … then Cm s p (bj g t) else 0) = Cf p (ba g r) * RN p (t / nh g) (t % nh g)
  rw [RN_eq T C N B (p := p) (j := bj g t) (by clear * - e1 c; omega) (by simp only [bj, ba, e1, e2, show 2 - g / 2 = 0 by clear * - c; omega, zero_add, add_comm (g / 2 - 2)]),
    show sec p + 4 = g by rw [sec, e1, e2]; clear * - c; omega]; refine congrArg (· * _) ?_
  --> ⊢ uE p (bj g r) = Cf p (ba g r)
  exact if_pos (by simp only [bj, Nat.div_eq_of_lt (c.1.trans_le n1), Prod.mk.injEq, and_true, e1]; clear * - c; /-> ⊢ 2 - g / 2 + 0 = 0 ∧ g / 2 - 2 + 0 = g / 2 - 2 -/ omega)
theorem sector {g} (hg : g < 224) (u : Idx → ℝ) : 0 ≤ bil (s.filter (inS g)) (Mt s m0 m1) u u := by
  obtain ⟨V, m2, A2, hV⟩ := ax2 K P
  --> V : XX → ℝ;  m2 : Idx → Idx → ℝ;  A2 : Ax 2 V m2
  --> hV : ∀ (x : XX), |x.2| ≤ 1.9 → Ush x ^ 2 ≤ 1.0001 * V x + 1e-4
  obtain ⟨p1, p2, p3, big, av⟩ := N.2.1 g hg
  --> p1 : 0 < d1 g;  p2 : 0 < d2 g;  p3 : 0 < d3 g;  big : d1 g + d2 g + d3 g ≤ 23000
  --> av : ∀ n < 20, n < 2 - g / 2 ∨ d1 g + d2 g + d3 g + bud n (n + g / 2 - 2) + 822 ≤ 1348 * ↑n + if n < 2 - g / 2 + nl g then kz 1.9 (2 * nh g) ^ 2 / 2 else 0
  obtain ⟨n1, -, n2, -⟩ := P.1 g hg
  --> n1 : 23 ≤ nh g;  n2 : 1 ≤ nl g
  have H := sector_psd K O T C P N B A0 A1 A2 hg rfl u
  have sp (F : Idx → ℝ) := (sum_filter_add_sum_filter_not (s.filter (inS g)) (inX g) F).symm
  --> sp : ∀ (F : Idx → ℝ), ∑ x ∈ s with (inS g) x, F x = ∑ x ∈ filter (inS g) s with inX g x, F x + ∑ x ∈ filter (inS g) s with ¬inX g x, F x
  have M1 : ∀ j ∈ (s.filter (inS g)).filter (inX g), inS g j ∧ inX g j := fun j h => ⟨(mem_filter.1 (mem_filter.1 h).1).2, (mem_filter.1 h).2⟩
  have M2 : ∀ j ∈ (s.filter (inS g)).filter (¬inX g ·), inS g j ∧ ¬inX g j := fun j h => ⟨(mem_filter.1 (mem_filter.1 h).1).2, (mem_filter.1 h).2⟩
  generalize (s.filter (inS g)).filter (inX g) = t1 at H sp M1; generalize (s.filter (inS g)).filter (¬inX g ·) = t2 at sp M2; generalize s.filter (inS g) = t at sp ⊢
  --> t1 : Finset Idx
  --> H : 0 ≤ bil t1 (fun i j => (if i = j then TJ i - bJ i - chg i - kap0 - 16e-4 / d1 g - 10.89 / d2 g - if i.1.1 < 3 ∧ i.2.2 < 72 then 0 else d3 g else 0) + (-4 * m0 i j + m1 i j) - 16.0016 / d1 g * m2 i j + 16 / d1 g * ∑ k ∈ t1, m0 k i * m0 k j + ∑ p ∈ range 2024, uE p i * (R0 p j - w0 / (4 * d3 g) * ∑ q ∈ range 2024, aa p q * uE q j - if j.1.1 < 3 ∧ j.2.2 < 72 then Cm s p j else 0)) u u
  --> M1 : ∀ j ∈ t1, inS g j ∧ inX g j;  t2 : Finset Idx;  M2 : ∀ j ∈ t2, inS g j ∧ ¬inX g j
  --> t : Finset Idx;  sp : ∀ (F : Idx → ℝ), ∑ x ∈ t, F x = ∑ x ∈ t1, F x + ∑ x ∈ t2, F x
  --> ⊢ 0 ≤ bil t (Mt s m0 m1) u u
  have on := on_eJ L19
  --> on : ON (eJ 1.9)
  have ne {i j} (a : i ∈ t2) (b : j ∈ t1) : i ≠ j := fun e => (M2 i a).2 (e ▸ (M1 j b).2)
  have c0 := on.closure_one A0.mat ((A2.mat.mul 1.0001).add (on.const 0.0001)) t1 t u fun x j hj z => by
    --> x : XX;  j : Idx;  hj : j ∈ t1;  z : eJ 1.9 j x ≠ 0
    --> ⊢ (bx 1.9 x.2 * Ush x) ^ 2 ≤ 1.0001 * (bx 1.9 x.2 * V x) + 1e-4
    obtain ⟨a, b⟩ := in_box (M1 j hj).1.1 z; simp only [a, one_mul]; /-> a : bx 1.9 x.2 = 1;  b : |x.2| ≤ 1.9  ⊢ Ush x ^ 2 ≤ 1.0001 * V x + 1e-4 -/ exact hV x b
  --> c0 : ∑ i ∈ t, (∑ j ∈ t1, m0 i j * u j) ^ 2 ≤ bil t1 (fun i j => 1.0001 * m2 i j + if i = j then 1e-4 else 0) u u
  have c1 := on.closure_one (A1.mat.add (on.const (-cU))) (on.const 10.89) t1 t2 u fun x j hj z => by
    --> x : XX;  j : Idx;  hj : j ∈ t1;  z : eJ 1.9 j x ≠ 0  ⊢ (bx 1.9 x.2 * Usm x + -cU) ^ 2 ≤ 10.89
    obtain ⟨a, b⟩ := in_box (M1 j hj).1.1 z; obtain ⟨c, d⟩ := abs_le.1 ((Usm_bounds K O x (by linarith)).2 b).1; simp only [a]; /-> a : bx 1.9 x.2 = 1;  b : |x.2| ≤ 1.9;  c : -3.3 ≤ Usm x - cU;  d : Usm x - cU ≤ 3.3  ⊢ (1 * Usm x + -cU) ^ 2 ≤ 10.89 -/ nlinarith
  --> c1 : ∑ i ∈ t2, (∑ j ∈ t1, (m1 i j + if i = j then -cU else 0) * u j) ^ 2 ≤ bil t1 (fun i j => if i = j then 10.89 else 0) u u
  rw [sum_congr rfl fun i a => by rw [sum_congr rfl fun j b => by rw [if_neg (ne a b), add_zero]]] at c1
  --> c1 : ∑ i ∈ t2, (∑ j ∈ t1, m1 i j * u j) ^ 2 ≤ bil t1 (fun i j => if i = j then 10.89 else 0) u u
  have ro := rough K O P A0 A1 t2 (fun j h => (M2 j h).1.1) u
  --> ro : 0 ≤ bil t2 (mU m0 m1) u u + ∑ j ∈ t2, (if j.1.1 = 0 ∧ 110 ≤ j.1.2 then 0 else 152 * ↑j.1.1 + 800) * u j ^ 2
  have e1 : bil t (mU m0 m1) u u = bil t1 (mU m0 m1) u u + bil t2 (mU m0 m1) u u + 2 * ∑ i ∈ t2, u i * (-4 * ∑ j ∈ t1, m0 i j * u j + ∑ j ∈ t1, m1 i j * u j) := by
    have a : ∑ i ∈ t2, ∑ j ∈ t1, u i * mU m0 m1 i j * u j = ∑ i ∈ t2, u i * (-4 * ∑ j ∈ t1, m0 i j * u j + ∑ j ∈ t1, m1 i j * u j) := by
      simp only [mul_sum, ← sum_add_distrib]; /-> ⊢ ∑ i ∈ t2, ∑ j ∈ t1, u i * mU m0 m1 i j * u j = ∑ x ∈ t2, ∑ i ∈ t1, u x * (-4 * (m0 x i * u i) + m1 x i * u i) -/ exact sum_congr rfl fun i a => sum_congr rfl fun j b => by rw [mU, if_neg (ne a b)]; /-> i : Idx;  a : i ∈ t2;  j : Idx;  b : j ∈ t1  ⊢ u i * (-4 * m0 i j + m1 i j + -kap0 * 0) * u j = u i * (-4 * (m0 i j * u j) + m1 i j * u j) -/ ring
    have b : ∑ i ∈ t1, ∑ j ∈ t2, u i * mU m0 m1 i j * u j = ∑ i ∈ t2, ∑ j ∈ t1, u i * mU m0 m1 i j * u j := by rw [sum_comm]; insum; rw [(rmat_U A0 A1).symm]; /-> x✝³ : Idx;  x✝² : x✝³ ∈ t2;  x✝¹ : Idx;  x✝ : x✝¹ ∈ t1  ⊢ u x✝¹ * mU m0 m1 x✝³ x✝¹ * u x✝³ = u x✝³ * mU m0 m1 x✝³ x✝¹ * u x✝¹ -/ ring
    simp only [bil, sp, sum_add_distrib, b, a]; /-> ⊢ ∑ x ∈ t1, ∑ j ∈ t1, u x * mU m0 m1 x j * u j + … + (∑ i ∈ t2, u i * (-4 * ∑ j ∈ t1, m0 i j * u j + ∑ j ∈ t1, m1 i j * u j) + ∑ x ∈ t2, ∑ j ∈ t2, u x * mU m0 m1 x j * u j) = ∑ x ∈ t1, ∑ j ∈ t1, u x * mU m0 m1 x j * u j + ∑ x ∈ t2, ∑ j ∈ t2, u x * mU m0 m1 x j * u j + 2 * ∑ i ∈ t2, u i * (-4 * ∑ j ∈ t1, m0 i j * u j + ∑ j ∈ t1, m1 i j * u j) -/ ring
  have e2 : bil t1 (mU m0 m1) u u = -4 * bil t1 m0 u u + bil t1 m1 u u + -kap0 * ∑ i ∈ t1, 1 * (u i * u i) := by
    rw [← bil_diag, ← bil_mul, ← bil_mul, ← bil_add, ← bil_add]; /-> ⊢ bil t1 (mU m0 m1) u u = bil t1 (fun i j => -4 * m0 i j + m1 i j + -kap0 * if i = j then 1 else 0) u u -/ exact bil_congr fun i a j _ => by simp only [mU, (M1 i a).1.1, if_true]
  have pt : ∑ i ∈ t2, ((if i.1.1 = 0 ∧ 110 ≤ i.1.2 then 0 else 152 * (i.1.1 : ℝ) + 800) * u i ^ 2) ≤ ∑ i ∈ t2, ((TJ i - bJ i - chg i) * (u i * u i) - d3 g * u i ^ 2
      + 2 * (u i * (-4 * ∑ j ∈ t1, m0 i j * u j + ∑ j ∈ t1, m1 i j * u j)) + 16 / d1 g * (∑ j ∈ t1, m0 i j * u j) ^ 2 + 1 / d2 g * (∑ j ∈ t1, m1 i j * u j) ^ 2) := by
    refine sum_le_sum fun i hi => ?_
    --> i : Idx;  hi : i ∈ t2
    --> ⊢ (if i.1.1 = 0 ∧ 110 ≤ i.1.2 then 0 else 152 * ↑i.1.1 + 800) * u i ^ 2 ≤ (TJ i - bJ i - chg i) * (u i * u i) - d3 g * u i ^ 2 + 2 * (u i * (-4 * ∑ j ∈ t1, m0 i j * u j + ∑ j ∈ t1, m1 i j * u j)) + 16 / d1 g * (∑ j ∈ t1, m0 i j * u j) ^ 2 + 1 / d2 g * (∑ j ∈ t1, m1 i j * u j) ^ 2
    obtain ⟨⟨a, b, -⟩, c⟩ := M2 i hi; unfold inX at c
    --> c : ¬(i.1.1 < 2 - g / 2 + nl g ∧ i.2.2 < 2 * nh g);  a : i.2.1 = 0;  b : i.1.2 + 2 = i.1.1 + g / 2
    have k : d1 g + d2 g + d3 g + (152 * i.1.1 + 800) ≤ TJ i - bJ i - chg i := by
      have x := bud_le i; have y := sq_nonneg (kz 1.9 i.2.2); rw [TJ, kk, if_pos a]
      --> x : bJ i + chg i ≤ bud i.1.1 i.1.2 + 22;  y : 0 ≤ kz 1.9 i.2.2 ^ 2
      --> ⊢ d1 g + d2 g + d3 g + (152 * ↑i.1.1 + 800) ≤ 1500 * ↑i.1.1 + kz 1.9 i.2.2 ^ 2 / 2 - bJ i - chg i
      rcases lt_or_ge i.1.1 20 with h | h
      --> h : i.1.1 < 20
      · have z := (av _ h).resolve_left (by omega); rw [show i.1.1 + g / 2 - 2 = i.1.2 by omega] at z; split_ifs at z with d
        --> d : i.1.1 < 2 - g / 2 + nl g
        --> z : d1 g + d2 g + d3 g + bud i.1.1 i.1.2 + 822 ≤ 1348 * ↑i.1.1 + kz 1.9 (2 * nh g) ^ 2 / 2
        · have : kz 1.9 (2 * nh g) ^ 2 ≤ kz 1.9 i.2.2 ^ 2 := by unfold kz; gcongr; /-> ⊢ 2 * nh g ≤ i.2.2 -/ omega
          linarith only [x, z, this]
        --> d : ¬i.1.1 < 2 - g / 2 + nl g;  z : d1 g + d2 g + d3 g + bud i.1.1 i.1.2 + 822 ≤ 1348 * ↑i.1.1 + 0
        · linarith only [x, y, z]
      --> h : 20 ≤ i.1.1
      · rw [bud, if_pos (by omega)] at x; rify at h; /-> x : bJ i + chg i ≤ 3000 + 22;  h : 20 ≤ ↑i.1.1 -/ linarith only [x, y, h, big]
    rw [if_neg (by omega)]
    --> ⊢ (152 * ↑i.1.1 + 800) * u i ^ 2 ≤ …
    linear_combination mul_le_mul_of_nonneg_right k (sq_nonneg (u i)) + amgm p1 (u i) (-4 * ∑ j ∈ t1, m0 i j * u j) + amgm p2 (u i) (∑ j ∈ t1, m1 i j * u j)
  have z1 (p) : ∑ j ∈ t, uE p j * u j = ∑ j ∈ t1, uE p j * u j := by
    rw [sp, add_eq_left]; /-> ⊢ ∑ x ∈ t2, uE p x * u x = 0 -/ exact sum_eq_zero fun j h => by_contra fun z => by have := uE_sel (ofl z); have := M2 j h; unfold inS inX at this; /-> j : Idx;  h : j ∈ t2;  z : ¬uE p j * u j = 0;  this✝ : j.1.1 = 0 ∧ j.1.2 = p / 46 ∧ j.2.1 = 0 ∧ j.2.2 < 46 ∧ j.2.2 % 2 = p % 2;  this : (j.2.1 = 0 ∧ j.1.2 + 2 = j.1.1 + g / 2 ∧ j.2.2 % 2 = g % 2) ∧ ¬(j.1.1 < 2 - g / 2 + nl g ∧ j.2.2 < 2 * nh g)  ⊢ False -/ omega
  obtain ⟨c, hc⟩ : ∃ c : ℕ → ℝ, ∀ p, ∑ j ∈ t1, uE p j * u j = c p := ⟨_, fun _ => rfl⟩
  let w (j : Idx) := if inX g j ∧ j.1.1 < 3 ∧ j.2.2 < 72 then 0 else u j
  have w1 {j} (h : j ∈ t1) : w j = if j.1.1 < 3 ∧ j.2.2 < 72 then 0 else u j := if_congr (and_iff_right (M1 j h).2) rfl rfl
  have w2 {j} (h : j ∈ t2) : w j = u j := if_neg fun c => (M2 j h).2 c.1
  clear_value w
  have cm := Cm_le (s := s) K O t c w p3
  --> cm : ∑ p ∈ range 2024, c p * ∑ j ∈ t, Cm s p j * w j ≤ d3 g * ∑ j ∈ t, w j ^ 2 + w0 / (4 * d3 g) * bil (range 2024) aa c c
  have e3 : d3 g * ∑ j ∈ t, w j ^ 2 = ∑ i ∈ t1, (if i.1.1 < 3 ∧ i.2.2 < 72 then 0 else d3 g) * (u i * u i) + d3 g * ∑ i ∈ t2, u i ^ 2 := by
    rw [sp, mul_add, mul_sum]; /-> ⊢ ∑ i ∈ t1, d3 g * w i ^ 2 + d3 g * ∑ x ∈ t2, w x ^ 2 = … -/ exact congrArg₂ _ (sum_congr rfl fun j h => by rw [w1 h]; split_ifs <;> ring) (congrArg _ (sum_congr rfl fun j h => by rw [w2 h]))
  have e4 : ∑ p ∈ range 2024, c p * ∑ j ∈ t, (R0 p j - Cm s p j) * u j + ∑ p ∈ range 2024, c p * ∑ j ∈ t, Cm s p j * w j - w0 / (4 * d3 g) * bil (range 2024) aa c c =
      ∑ p ∈ range 2024, c p * ∑ j ∈ t1, (R0 p j - w0 / (4 * d3 g) * ∑ q ∈ range 2024, aa p q * uE q j - if j.1.1 < 3 ∧ j.2.2 < 72 then Cm s p j else 0) * u j := by
    rw [bil_eq, mul_sum, ← sum_add_distrib, ← sum_sub_distrib]; refine sum_congr rfl fun p hp => ?_; rw [mem_range] at hp
    --> p : ℕ;  hp : p < 2024
    --> ⊢ … + c p * ∑ j ∈ t, Cm s p j * w j - w0 / (4 * d3 g) * (c p * ∑ j ∈ range 2024, aa p j * c j) = …
    have a : ∑ q ∈ range 2024, aa p q * c q = ∑ j ∈ t1, (∑ q ∈ range 2024, aa p q * uE q j) * u j := by simp only [← hc, mul_sum, sum_mul, mul_assoc]; /-> ⊢ ∑ x ∈ range 2024, ∑ i ∈ t1, aa p x * (uE x i * u i) = ∑ x ∈ t1, ∑ x_1 ∈ range 2024, aa p x_1 * (uE x_1 x * u x) -/ exact sum_comm
    rw [mul_left_comm (w0 / _), ← mul_add, ← mul_sub, a, ← sum_add_distrib, sp, sum_eq_zero (s := t2) fun j h => ?_, add_zero, mul_sum t1, ← sum_sub_distrib]
    --> ⊢ c p * ∑ x ∈ t1, ((R0 p x - Cm s p x) * u x + Cm s p x * w x - w0 / (4 * d3 g) * ((∑ q ∈ range 2024, aa p q * uE q x) * u x)) = …
    · exact congrArg _ (sum_congr rfl fun j h => by rw [w1 h]; /-> j : Idx;  h : j ∈ t1  ⊢ ((R0 p j - Cm s p j) * u j + Cm s p j * if j.1.1 < 3 ∧ j.2.2 < 72 then 0 else u j) - w0 / (4 * d3 g) * ((∑ q ∈ range 2024, aa p q * uE q j) * u j) = … -/ split_ifs <;> ring)
    --> j : Idx;  h : j ∈ t2  ⊢ (R0 p j - Cm s p j) * u j + Cm s p j * w j = 0
    have : R0 p j = 0 := by_contra fun z => by
      --> z : ¬R0 p j = 0  ⊢ False
      obtain ⟨x, y⟩ := R0_sel T C hp z; obtain ⟨x', y'⟩ := M2 j h; unfold inS at x x'; rw [(sec_four p).1, (sec_four p).2] at x; apply y'
      --> x : j.2.1 = 0 ∧ j.1.2 + 2 = j.1.1 + (p / 46 + 2) ∧ j.2.2 % 2 = p % 2
      --> y : j.1.1 = 0 ∧ j.2.2 < 46 ∨ Df p j.1.1 j.2.2 ≠ 0
      --> x' : j.2.1 = 0 ∧ j.1.2 + 2 = j.1.1 + g / 2 ∧ j.2.2 % 2 = g % 2;  y' : ¬inX g j  ⊢ inX g j
      rcases y with y | y
      --> y : j.1.1 = 0 ∧ j.2.2 < 46
      · unfold inX; /-> ⊢ j.1.1 < 2 - g / 2 + nl g ∧ j.2.2 < 2 * nh g -/ omega
      --> y : Df p j.1.1 j.2.2 ≠ 0
      have d := Df_sel y; rw [show g = sec p + 4 by clear * - x x'; unfold sec; generalize p / 46 = a at *; generalize p % 2 = b at *; generalize j.2.2 % 2 = c at *; /-> a b c : ℕ;  x' : j.2.1 = 0 ∧ j.1.2 + 2 = j.1.1 + g / 2 ∧ c = g % 2;  x : j.2.1 = 0 ∧ j.1.2 + 2 = j.1.1 + (a + 2) ∧ c = b  ⊢ g = 2 * a + b + 4 -/ omega]
      --> d : p / 46 < 4 ∧ p % 46 < 10 ∧ j.1.1 < 6 ∧ j.2.2 < 160 ∧ j.2.2 % 2 = p % 2 ∧ (0 < j.1.1 ∨ 46 ≤ j.2.2)
      --> ⊢ inX (sec p + 4) j
      have := (N.2.2.2.2.2.1 p (by have := d.1; clear * - this; omega) _ d.2.2.1 _ d.2.2.2.1).resolve_left y; /-> this : j.1.1 < nl (sec p + 4) ∧ j.2.2 < 2 * nh (sec p + 4) -/ exact ⟨Nat.lt_add_left _ this.1, this.2⟩
    rw [this, w2 h]; /-> ⊢ (0 - Cm s p j) * u j + Cm s p j * u j = 0 -/ ring
  unfold Mt; rw [bil_add, bil_add, bil_diag, sp, e1, e2]
  --> ⊢ 0 ≤ ∑ x ∈ t1, (TJ x - bJ x - chg x) * (u x * u x) + ∑ x ∈ t2, (TJ x - bJ x - chg x) * (u x * u x) + (-4 * bil t1 m0 u u + bil t1 m1 u u + -kap0 * ∑ i ∈ t1, 1 * (u i * u i) + bil t2 (mU m0 m1) u u + 2 * ∑ i ∈ t2, u i * (-4 * ∑ j ∈ t1, m0 i j * u j + ∑ j ∈ t1, m1 i j * u j)) + bil t (fun i j => ∑ p ∈ range 2024, uE p i * (R0 p j - Cm s p j)) u u
  simp only [bil_add, bil_sub, bil_diag, bil_mul (-4 : ℝ), bil_mul (_ / d1 g), bil_mul (1.0001 : ℝ), bil_sum, bil_outer, z1, hc] at H c0 c1 ⊢
  --> H : 0 ≤ ∑ i ∈ t1, (… - …) * (u i * u i) + (-4 * bil t1 m0 u u + bil t1 m1 u u) - 16.0016 / d1 g * bil t1 m2 u u + 16 / d1 g * ∑ x ∈ t1, (∑ i ∈ t1, m0 x i * u i) * ∑ i ∈ t1, m0 x i * u i + ∑ x ∈ range 2024, c x * ∑ i ∈ t1, (R0 x i - w0 / (4 * d3 g) * ∑ q ∈ range 2024, aa x q * uE q i - if i.1.1 < 3 ∧ i.2.2 < 72 then Cm s x i else 0) * u i
  --> c0 : ∑ i ∈ t, (∑ j ∈ t1, m0 i j * u j) ^ 2 ≤ 1.0001 * bil t1 m2 u u + ∑ i ∈ t1, 1e-4 * (u i * u i)
  --> c1 : ∑ i ∈ t2, (∑ j ∈ t1, m1 i j * u j) ^ 2 ≤ ∑ i ∈ t1, 10.89 * (u i * u i)
  --> ⊢ 0 ≤ … + ∑ x ∈ range 2024, c x * ∑ i ∈ t, (R0 x i - Cm s x i) * u i
  rw [sp] at c0; rw [← e4] at H; rw [e3] at cm
  --> cm : … ≤ ∑ i ∈ t1, (if i.1.1 < 3 ∧ i.2.2 < 72 then 0 else d3 g) * (u i * u i) + d3 g * ∑ i ∈ t2, u i ^ 2 + …
  --> H : 0 ≤ … + (∑ p ∈ range 2024, c p * ∑ j ∈ t, (R0 p j - Cm s p j) * u j + ∑ p ∈ range 2024, c p * ∑ j ∈ t, Cm s p j * w j - w0 / (4 * d3 g) * bil (range 2024) aa c c)
  --> c0 : ∑ x ∈ t1, (∑ j ∈ t1, m0 x j * u j) ^ 2 + ∑ x ∈ t2, (∑ j ∈ t1, m0 x j * u j) ^ 2 ≤ …
  simp only [sum_add_distrib, sum_sub_distrib, ← mul_sum] at pt c0 c1
  --> pt : … ≤ ∑ x ∈ t2, (TJ x - bJ x - chg x) * (u x * u x) - d3 g * ∑ i ∈ t2, u i ^ 2 + 2 * ∑ i ∈ t2, u i * … + 16 / d1 g * ∑ i ∈ t2, (∑ j ∈ t1, m0 i j * u j) ^ 2 + 1 / d2 g * ∑ i ∈ t2, (∑ j ∈ t1, m1 i j * u j) ^ 2
  --> c0 : … ≤ 1.0001 * bil t1 m2 u u + 1e-4 * ∑ i ∈ t1, u i * u i
  --> c1 : ∑ i ∈ t2, (∑ j ∈ t1, m1 i j * u j) ^ 2 ≤ 10.89 * ∑ i ∈ t1, u i * u i
  generalize ∑ p ∈ range 2024, c p * ∑ j ∈ t, (R0 p j - Cm s p j) * u j = X at H ⊢
  --> X : ℝ;  H : 0 ≤ … + (X + … - …)
  --> ⊢ 0 ≤ ∑ x ∈ t1, (TJ x - bJ x - chg x) * (u x * u x) + ∑ x ∈ t2, (TJ x - bJ x - chg x) * (u x * u x) + (-4 * bil t1 m0 u u + bil t1 m1 u u + -kap0 * ∑ i ∈ t1, 1 * (u i * u i) + bil t2 (mU m0 m1) u u + 2 * ∑ i ∈ t2, u i * (-4 * ∑ j ∈ t1, m0 i j * u j + ∑ j ∈ t1, m1 i j * u j)) + X
  obtain ⟨E, hE⟩ : ∃ E : Idx → ℝ, ∀ i, TJ i - bJ i - chg i = E i := ⟨_, fun _ => rfl⟩
  simp only [hE] at H pt ⊢; simp only [sub_mul, sum_sub_distrib, ← mul_sum, ← sq] at H pt c0 c1 cm ⊢; simp only [one_mul]
  --> H : 0 ≤ ∑ x ∈ t1, E x * u x ^ 2 - kap0 * ∑ i ∈ t1, u i ^ 2 - 16e-4 / d1 g * ∑ i ∈ t1, u i ^ 2 - 10.89 / d2 g * ∑ i ∈ t1, u i ^ 2 - ∑ x ∈ t1, (if x.1.1 < 3 ∧ x.2.2 < 72 then 0 else d3 g) * u x ^ 2 + … - 16.0016 / d1 g * bil t1 m2 u u + 16 / d1 g * ∑ x ∈ t1, (∑ i ∈ t1, m0 x i * u i) ^ 2 + …
  --> pt : … ≤ ∑ x ∈ t2, E x * u x ^ 2 - d3 g * ∑ i ∈ t2, u i ^ 2 + … + … + …
  --> c0 : … ≤ 1.0001 * bil t1 m2 u u + 1e-4 * ∑ x ∈ t1, u x ^ 2
  --> c1 : ∑ i ∈ t2, (∑ j ∈ t1, m1 i j * u j) ^ 2 ≤ 10.89 * ∑ x ∈ t1, u x ^ 2
  --> cm : … ≤ ∑ x ∈ t1, (if x.1.1 < 3 ∧ x.2.2 < 72 then 0 else d3 g) * u x ^ 2 + d3 g * ∑ i ∈ t2, u i ^ 2 + …
  --> ⊢ 0 ≤ ∑ x ∈ t1, E x * u x ^ 2 + ∑ x ∈ t2, E x * u x ^ 2 + (-4 * bil t1 m0 u u + bil t1 m1 u u + -kap0 * ∑ i ∈ t1, u i ^ 2 + bil t2 (mU m0 m1) u u + …) + X
  linear_combination H + pt + ro + cm + mul_le_mul_of_nonneg_left c0 (show 0 ≤ 16 / d1 g by positivity) + mul_le_mul_of_nonneg_left c1 (show 0 ≤ 1 / d2 g by positivity)
theorem one_body (u : Idx → ℝ) : 0 ≤ bil s (Mt s m0 m1) u u := by
  rw [bil_blocks key fun i _ j _ z => by_contra fun n => z ?_]
  --> ⊢ 0 ≤ ∑ k ∈ image key s, bil ({x ∈ s | key x = k}) (Mt s m0 m1) u u
  · refine sum_nonneg fun k hk => ?_
    --> k : ℤ × ℤ × ℕ;  hk : k ∈ image key s  ⊢ 0 ≤ bil ({x ∈ s | key x = k}) (Mt s m0 m1) u u
    obtain ⟨⟨⟨n, k⟩, b, a⟩, -, rfl⟩ := mem_image.1 hk
    --> n k : ℕ;  b : ℤ;  a : ℕ;  hk : key ((n, k), b, a) ∈ image key s
    --> ⊢ 0 ≤ bil ({x ∈ s | key x = key ((n, k), b, a)}) (Mt s m0 m1) u u
    by_cases h : b = 0 ∧ n ≤ k + 2 ∧ k < n + 110
    --> h : b = 0 ∧ n ≤ k + 2 ∧ k < n + 110
    · obtain ⟨g, g0, g1, g2⟩ : ∃ g < 224, g / 2 + n = k + 2 ∧ g % 2 = a % 2 := ⟨2 * (k + 2 - n) + a % 2, by have := Nat.mod_lt a two_pos; generalize a % 2 = c at *; /-> c : ℕ;  this : c < 2  ⊢ 2 * (k + 2 - n) + c < 224 ∧ (2 * (k + 2 - n) + c) / 2 + n = k + 2 ∧ (2 * (k + 2 - n) + c) % 2 = c -/ omega⟩
      rw [filter_congr (s := s) (p := (key · = key ((n, k), b, a))) (q := inS g) fun j _ => by simp only [key, am, inS, Prod.mk.injEq, g2]; generalize a % 2 = c at *; generalize j.2.2 % 2 = d; clear g2; generalize g / 2 = e at *; /-> j : Idx;  x✝ : j ∈ s;  c d e : ℕ;  g1 : e + n = k + 2  ⊢ j.2.1 = b ∧ ↑j.1.2 - ↑j.1.1 = ↑k - ↑n ∧ d = c ↔ j.2.1 = 0 ∧ j.1.2 + 2 = j.1.1 + e ∧ d = c -/ omega]
      --> ⊢ 0 ≤ bil (filter (inS g) s) (Mt s m0 m1) u u
      exact sector K O T C P N B A0 A1 g0 u
    --> h : ¬(b = 0 ∧ n ≤ k + 2 ∧ k < n + 110)
    have M : ∀ j ∈ s.filter (key · = key ((n, k), b, a)), j.2.1 = b ∧ j.1.2 + n = j.1.1 + k := fun j h => by
      --> j : Idx;  h : j ∈ {x ∈ s | key x = key ((n, k), b, a)}  ⊢ j.2.1 = b ∧ j.1.2 + n = j.1.1 + k
      have := (mem_filter.1 h).2; simp only [key, am, Prod.mk.injEq] at this; /-> this : j.2.1 = b ∧ ↑j.1.2 - ↑j.1.1 = ↑k - ↑n ∧ j.2.2 % 2 = a % 2 -/ omega
    generalize s.filter (key · = key ((n, k), b, a)) = t at M ⊢
    --> t : Finset Idx;  M : ∀ j ∈ t, j.2.1 = b ∧ j.1.2 + n = j.1.1 + k  ⊢ 0 ≤ bil t (Mt s m0 m1) u u
    rw [bil_congr (s := t) (m := Mt s m0 m1) (m' := fun i j => (if i = j then TJ i - bJ i - chg i else 0) + mU m0 m1 i j) fun i hi j _ => add_eq_left.2 (sum_eq_zero fun p hp => by_contra fun z => by
      --> i : Idx;  hi : i ∈ t;  j : Idx;  x✝ : j ∈ t;  p : ℕ;  hp : p ∈ range 2024
      --> z : ¬uE p i * (R0 p j - Cm s p j) = 0  ⊢ False
      have := uE_sel (ofl z); have := M i hi; rw [mem_range] at hp; omega), bil_add, bil_diag]
    --> ⊢ 0 ≤ ∑ i ∈ t, (TJ i - bJ i - chg i) * (u i * u i) + bil t (mU m0 m1) u u
    by_cases b0 : b = 0
    --> b0 : b = 0
    · refine (rough K O P A0 A1 t (fun j h => (M j h).1.trans b0) u).trans ?_
      --> ⊢ bil t (mU m0 m1) u u + ∑ j ∈ t, (if j.1.1 = 0 ∧ 110 ≤ j.1.2 then 0 else 152 * ↑j.1.1 + 800) * u j ^ 2 ≤ …
      rw [add_comm, add_le_add_iff_right]; refine sum_le_sum fun j hj => ?_; rw [← sq]; refine mul_le_mul_of_nonneg_right ?_ (sq_nonneg _)
      --> j : Idx;  hj : j ∈ t
      --> ⊢ (if j.1.1 = 0 ∧ 110 ≤ j.1.2 then 0 else 152 * ↑j.1.1 + 800) ≤ TJ j - bJ j - chg j
      have m := M j hj; have y := sq_nonneg (kk 1.9 j.2); have n0 := Nat.cast_nonneg (α := ℝ) j.1.1; unfold TJ; split_ifs with c
      --> m : j.2.1 = b ∧ j.1.2 + n = j.1.1 + k;  y : 0 ≤ kk 1.9 j.2 ^ 2;  n0 : 0 ≤ ↑j.1.1
      --> c : j.1.1 = 0 ∧ 110 ≤ j.1.2  ⊢ 0 ≤ 1500 * ↑j.1.1 + kk 1.9 j.2 ^ 2 / 2 - bJ j - chg j
      · have : bJ j = 0 := by simp [bJ, budJ, bud, c.1, show 44 ≤ j.1.2 by omega]
        rw [chg, this, if_pos rfl]; /-> ⊢ 0 ≤ 1500 * ↑j.1.1 + kk 1.9 j.2 ^ 2 / 2 - 0 - 0 -/ linarith
      --> m : j.2.1 = b ∧ j.1.2 + n = j.1.1 + k;  y : 0 ≤ kk 1.9 j.2 ^ 2;  n0 : 0 ≤ ↑j.1.1
      --> c : ¬(j.1.1 = 0 ∧ 110 ≤ j.1.2)
      --> ⊢ 152 * ↑j.1.1 + 800 ≤ 1500 * ↑j.1.1 + kk 1.9 j.2 ^ 2 / 2 - bJ j - chg j
      have x := bud_le j; rw [bud] at x; by_cases d : 3 ≤ j.1.1
      --> x : bJ j + chg j ≤ (if 3 ≤ j.1.1 then 3000 else if j.1.1 = 0 ∧ 44 ≤ j.1.2 then 0 else max 1 (bd j.1.1 (min j.1.2 44))) + 22
      --> d : 3 ≤ j.1.1
      · rw [if_pos d] at x; rify at d; /-> x : bJ j + chg j ≤ 3000 + 22;  d : 3 ≤ ↑j.1.1 -/ linarith
      --> x : bJ j + chg j ≤ (if 3 ≤ j.1.1 then 3000 else if j.1.1 = 0 ∧ 44 ≤ j.1.2 then 0 else max 1 (bd j.1.1 (min j.1.2 44))) + 22
      --> d : ¬3 ≤ j.1.1
      rw [if_neg d, if_neg (by omega), min_eq_right (by omega)] at x
      --> x : bJ j + chg j ≤ max 1 (bd j.1.1 44) + 22
      rcases (show j.1.1 = 1 ∨ j.1.1 = 2 by omega) with e | e <;> rw [e] at x ⊢ <;> push_cast
      --> x : bJ j + chg j ≤ max 1 (bd 1 44) + 22;  e : j.1.1 = 1
      --> ⊢ 152 * 1 + 800 ≤ 1500 * 1 + kk 1.9 j.2 ^ 2 / 2 - bJ j - chg j
      · linarith [max_le (show (1 : ℝ) ≤ 526 by norm_num) N.2.2.1.1]
      --> x : bJ j + chg j ≤ max 1 (bd 2 44) + 22;  e : j.1.1 = 2
      --> ⊢ 152 * 2 + 800 ≤ 1500 * 2 + kk 1.9 j.2 ^ 2 / 2 - bJ j - chg j
      · linarith [max_le (show (1 : ℝ) ≤ 1874 by norm_num) N.2.2.1.2]
    --> b0 : ¬b = 0
    · refine add_nonneg (sum_nonneg fun j hj => mul_nonneg ?_ (mul_self_nonneg _)) (sum_eq_zero fun i hi => sum_eq_zero fun j _ => ?_).ge
      --> j : Idx;  hj : j ∈ t  ⊢ 0 ≤ TJ j - bJ j - chg j
      · simp only [chg, bJ, (M j hj).1, b0, if_false, if_true, sub_zero, TJ]; /-> ⊢ 0 ≤ 1500 * ↑j.1.1 + kk 1.9 j.2 ^ 2 / 2 -/ positivity
      --> i : Idx;  hi : i ∈ t;  j : Idx;  x✝ : j ∈ t  ⊢ u i * mU m0 m1 i j * u j = 0
      have n := (M i hi).1.trans_ne b0
      --> hk : key ((n✝, k), b, a) ∈ image key s;  h : ¬(b = 0 ∧ n✝ ≤ k + 2 ∧ k < n✝ + 110)
      --> M : ∀ j ∈ t, j.2.1 = b ∧ j.1.2 + n✝ = j.1.1 + k;  n : i.2.1 ≠ 0
      simp [mU, n, show m0 i j = 0 from by_contra fun z => n (A0.sel _ _ z).2, show m1 i j = 0 from by_contra fun z => n (A1.sel _ _ z).2]
  --> i : Idx;  x✝¹ : i ∈ s;  j : Idx;  x✝ : j ∈ s;  z : Mt s m0 m1 i j ≠ 0;  n : ¬key i = key j
  --> ⊢ Mt s m0 m1 i j = 0
  rw [Mt, sum_eq_zero fun p hp => by_contra fun z => n ?_]
  --> ⊢ (if i = j then TJ i - bJ i - chg i else 0) + mU m0 m1 i j + 0 = 0
  · simp [mU, show i ≠ j from fun e => n (e ▸ rfl), show m0 i j = 0 from by_contra fun z => n (A0.sel _ _ z).1, show m1 i j = 0 from by_contra fun z => n (A1.sel _ _ z).1]
  --> p : ℕ;  hp : p ∈ range 2024;  z : ¬uE p i * (R0 p j - Cm s p j) = 0  ⊢ key i = key j
  rw [mem_range] at hp
  --> hp : p < 2024
  have a : inS (sec p + 4) j := by_contra fun c => ofr z (by rw [not_not.1 (mt (Cm_sel C B hp) c), show R0 p j = 0 from by_contra fun z => c (R0_sel T C hp z).1, sub_self])
  have := uE_sel (ofl z); unfold inS at a; rw [(sec_four p).1, (sec_four p).2] at a; simp only [key, am, Prod.mk.injEq]; /-> a : j.2.1 = 0 ∧ j.1.2 + 2 = j.1.1 + (p / 46 + 2) ∧ j.2.2 % 2 = p % 2;  this : i.1.1 = 0 ∧ i.1.2 = p / 46 ∧ i.2.1 = 0 ∧ i.2.2 < 46 ∧ i.2.2 % 2 = p % 2  ⊢ i.2.1 = j.2.1 ∧ ↑i.1.2 - ↑i.1.1 = ↑j.1.2 - ↑j.1.1 ∧ i.2.2 % 2 = j.2.2 % 2 -/ omega
end Be
end
end

-- Module Lower
section
set_option maxHeartbeats 400000
noncomputable section
attribute [local irreducible] Finset.range
namespace Be
open Finset Numerics QM ComplexConjugate
variable {s : Finset Idx}
def MBud (i j : Idx) : ℝ := (if i = j then bJ i + chg i else 0) - 2 * ∑ p ∈ range 2024, uE p i * (bJ j * uD p j) + ∑ p ∈ range 2024, ∑ q ∈ range 2024, DDx p q * (uE p i * uE q j)
theorem bil_ue (h : ℕ → ℕ → ℝ) (u) : bil s (fun i j => ∑ p ∈ range 2024, ∑ q ∈ range 2024, h p q * (uE p i * uE q j)) u u = bil (range 2024) h (ue s u) (ue s u) := by
  simp only [bil_sum, bil_mul (h _ _), bil_outer]; /-> ⊢ ∑ x ∈ range 2024, ∑ x_1 ∈ range 2024, h x x_1 * ((∑ i ∈ s, uE x i * u i) * ∑ i ∈ s, uE x_1 i * u i) = … -/ exact sum_congr rfl fun _ _ => sum_congr rfl fun _ _ => by simp only [ue]; /-> x✝³ : ℕ;  x✝² : x✝³ ∈ range 2024;  x✝¹ : ℕ;  x✝ : x✝¹ ∈ range 2024  ⊢ h x✝³ x✝¹ * ((∑ i ∈ s, uE x✝³ i * u i) * ∑ i ∈ s, uE x✝¹ i * u i) = (∑ i ∈ s, uE x✝³ i * u i) * h x✝³ x✝¹ * ∑ i ∈ s, uE x✝¹ i * u i -/ ring
theorem Bud_eq (B : Big s) (u) : Bud s u = bil s MBud u u := by
  unfold MBud; rw [bil_add, bil_sub, bil_ue, ← Du_sq B, bil_diag, bil_mul, bil_sum]; simp only [bil_outer]
  --> ⊢ Bud s u = ∑ i ∈ s, (bJ i + chg i) * (u i * u i) - 2 * ∑ x ∈ range 2024, (∑ i ∈ s, uE x i * u i) * ∑ i ∈ s, bJ i * uD x i * u i + ∑ j ∈ s, bJ j * Du s u j ^ 2
  have : ∑ p ∈ range 2024, (∑ i ∈ s, uE p i * u i) * ∑ j ∈ s, bJ j * uD p j * u j = ∑ j ∈ s, bJ j * u j * Du s u j := by
    change ∑ p ∈ range 2024, ue s u p * _ = _; simp only [Du, mul_sum]; rw [sum_comm]; insum; /-> x✝³ : Idx;  x✝² : x✝³ ∈ s;  x✝¹ : ℕ;  x✝ : x✝¹ ∈ range 2024  ⊢ ue s u x✝¹ * (bJ x✝³ * uD x✝¹ x✝³ * u x✝³) = bJ x✝³ * u x✝³ * (ue s u x✝¹ * uD x✝¹ x✝³) -/ ring
  rw [this, mul_sum, ← sum_sub_distrib, ← sum_add_distrib, Bud]; insum; /-> x✝¹ : Idx;  x✝ : x✝¹ ∈ s  ⊢ bJ x✝¹ * (u x✝¹ - Du s u x✝¹) ^ 2 + chg x✝¹ * u x✝¹ ^ 2 = (bJ x✝¹ + chg x✝¹) * (u x✝¹ * u x✝¹) - 2 * (bJ x✝¹ * u x✝¹ * Du s u x✝¹) + bJ x✝¹ * Du s u x✝¹ ^ 2 -/ ring
theorem Mt_eq (B : Big s) (m0 m1 u) : bil s (Mt s m0 m1) u u = bil s (fun i j => if i = j then TJ i else 0) u u + bil s (mU m0 m1) u u - bil s MBud u u
    - bil (range 2024) hc (ue s u) (ue s u) - ∑ p ∈ range 2024, ue s u p * ∑ j ∈ s, Cm s p j * u j := by
  rw [← bil_ue]; simp only [ue, ← bil_outer, ← bil_sum, ← bil_add, ← bil_sub]; refine bil_congr fun i _ j _ => ?_
  --> i : Idx;  x✝¹ : i ∈ s;  j : Idx;  x✝ : j ∈ s
  --> ⊢ Mt s m0 m1 i j = (if i = j then TJ i else 0) + mU m0 m1 i j - MBud i j - ∑ p ∈ range 2024, ∑ q ∈ range 2024, hc p q * (uE p i * uE q j) - ∑ k ∈ range 2024, uE k i * Cm s k j
  have : ∑ p ∈ range 2024, uE p i * (R0 p j - Cm s p j) = 2 * ∑ p ∈ range 2024, uE p i * (bJ j * uD p j) - ∑ p ∈ range 2024, uE p i * Cm s p j -
      (∑ p ∈ range 2024, ∑ q ∈ range 2024, DDx p q * (uE p i * uE q j) + ∑ p ∈ range 2024, ∑ q ∈ range 2024, hc p q * (uE p i * uE q j)) := by
    rw [mul_sum, ← sum_add_distrib, ← sum_sub_distrib, ← sum_sub_distrib]; refine sum_congr rfl fun p _ => ?_
    --> p : ℕ;  x✝ : p ∈ range 2024
    --> ⊢ uE p i * (R0 p j - Cm s p j) = 2 * (uE p i * (bJ j * uD p j)) - uE p i * Cm s p j - (… + …)
    simp only [R0, sub_mul, neg_mul, sum_sub_distrib, sum_neg_distrib, mul_left_comm _ (uE p i), ← mul_sum]; /-> ⊢ uE p i * (-∑ x ∈ range 2024, hc p x * uE x j - ∑ x ∈ range 2024, DDx p x * uE x j + 2 * (bJ j * uD p j) - Cm s p j) = uE p i * (2 * (bJ j * uD p j)) - uE p i * Cm s p j - (uE p i * ∑ i ∈ range 2024, DDx p i * uE i j + uE p i * ∑ i ∈ range 2024, hc p i * uE i j) -/ ring
  rw [Mt, MBud, this]; split_ifs <;> ring
def cS (g i : ℕ) : ℝ := if g = 0 then cF i else 0
variable (K : Kern.Facts) (O : Ons.Facts) (R : Orbs.Facts) (E : Eng.Facts) (T : Tail.Facts) (C : Cert.Facts) (P : Pot.Facts) (N : One.Facts) (W : Fast.Facts)
include K O R E T C P N W in
theorem algebra (B : Big s) {m0 m1} (A0 : Ax 0 Ush m0) (A1 : Ax 1 Usm m1) {Ω : Type} [Fintype Ω] (F : CAR s Ω) {v} (hv : F.Num 40 v) :
    (30000 - cconst) * (v ⬝ᵥ v) ≤ F.G1 v (fun i j => if i = j then 750 + TJ i else 0) + F.G1 v (fun i j => mU m0 m1 i j) + F.G2 v (fun P Q => KM Kv (P.1, P.2) (Q.1, Q.2)) / 2 +
      ∑ a ∈ Md, 1 / 2 * (F.dG (fun i j => mB a.1 a.2.1 a.2.2 i j + if i.1 = j.1 then -(cS a.1 a.2.1 / 40) else 0) v ⬝ᵥ
        F.dG (fun i j => mB a.1 a.2.1 a.2.2 i j + if i.1 = j.1 then -(cS a.1 a.2.1 / 40) else 0) v) := by
  have h39 : F.Num (39 + 1) v := by norm_num; /-> ⊢ F.Num 40 v -/ exact hv
  obtain ⟨A, hA, an⟩ : ∃ A : Idx → Module.End ℝ (Ω → ℝ), (∀ j : s, A j = F.a j) ∧ ∀ i j w, A i (A j w) = -A j (A i w) :=
    ⟨fun j => if h : j ∈ s then F.a ⟨j, h⟩ else 0, fun j => dif_pos j.2, fun i j w => by dsimp only; split_ifs; /-> i j : Idx;  w : Ω → ℝ;  h✝¹ : i ∈ s;  h✝ : j ∈ s  ⊢ (F.a ⟨i, h✝¹⟩) ((F.a ⟨j, h✝⟩) w) = -(F.a ⟨j, h✝⟩) ((F.a ⟨i, h✝¹⟩) w) -/ exacts [F.aa _ _ _, by simp, by simp, by simp]⟩
  obtain ⟨a, ha⟩ : ∃ a : ℕ → Module.End ℝ (Ω → ℝ), ∀ p, a p = ∑ j : s, uE p j • F.a j := ⟨_, fun _ => rfl⟩
  obtain ⟨c, hc'⟩ : ∃ c : ℕ → Module.End ℝ (Ω → ℝ), ∀ p, c p = ∑ j : s, uE p j • F.c j := ⟨_, fun _ => rfl⟩
  have ao (p w o) : a p w o = ue s (A · w o) p := by simp [ha, ue, ← sum_coe_sort s, hA]
  have on (p q : Fin 2024) : ∑ j : s, uE p j * uE q j = if p = q then 1 else 0 := by rw [sum_coe_sort s fun j => uE p j * uE q j, uE_on B p.2]; /-> ⊢ (if ↑p = ↑q then 1 else 0) = if p = q then 1 else 0 -/ simp only [Fin.ext_iff]
  have D := (F.rot _ on).rd v a c (fun p => (ha p).symm) (fun p => (hc' p).symm)
    (fun p q => by simp only [ha, LinearMap.sum_apply, LinearMap.smul_apply, map_sum, map_smul, smul_sum, ← sum_neg_distrib]; rw [sum_comm]; insum; rw [F.aa]; /-> p q : ℕ;  x✝³ : ↥s;  x✝² : x✝³ ∈ univ;  x✝¹ : ↥s;  x✝ : x✝¹ ∈ univ  ⊢ uE q ↑x✝¹ • uE p ↑x✝³ • -(F.a x✝¹) ((F.a x✝³) v) = -(uE p ↑x✝³ • uE q ↑x✝¹ • (F.a x✝¹) ((F.a x✝³) v)) -/ module)
    (fun p w => by simp only [ha, hc', LinearMap.sum_apply, LinearMap.smul_apply, sum_dotProduct, dotProduct_sum, smul_dotProduct, dotProduct_smul, F.adj']) fun z => by
      --> z : Fin 2024 → ℝ
      --> ⊢ ∑ m, ((F.rot (fun p j => uE ↑p ↑j) on).a m) (∑ l, z l • ((F.rot (fun p j => uE ↑p ↑j) on).a l) v) ⬝ᵥ ((F.rot (fun p j => uE ↑p ↑j) on).a m) (∑ l, z l • ((F.rot (fun p j => uE ↑p ↑j) on).a l) v) ≤ 39 * (∑ l, z l • ((F.rot (fun p j => uE ↑p ↑j) on).a l) v) ⬝ᵥ ∑ l, z l • ((F.rot (fun p j => uE ↑p ↑j) on).a l) v
      have n : F.Num 39 (∑ l, z l • (F.rot _ on).a l v) := .sum fun l => by rw [F.rot_a]; /-> l : Fin 2024  ⊢ F.Num 39 (z l • ∑ j, uE ↑l ↑j • (F.a j) v) -/ exact (CAR.Num.sum fun j => (h39.a j).smul _).smul _
      --> n : F.Num 39 (∑ l, z l • ((F.rot (fun p j => uE ↑p ↑j) on).a l) v)
      generalize ∑ l, z l • (F.rot _ on).a l v = w at n
      --> w : Ω → ℝ;  n : F.Num 39 w
      --> ⊢ ∑ m, ((F.rot (fun p j => uE ↑p ↑j) on).a m) w ⬝ᵥ ((F.rot (fun p j => uE ↑p ↑j) on).a m) w ≤ 39 * w ⬝ᵥ w
      rw [← n.dot]; simp only [show ∀ m, (F.rot _ on).a m = a m from fun m => (ha m).symm, ← hA]
      --> ⊢ ∑ x, (a ↑x) w ⬝ᵥ (a ↑x) w ≤ ∑ x, (A ↑x) w ⬝ᵥ (A ↑x) w
      rw [← sum_range fun m => a m w ⬝ᵥ a m w, sum_coe_sort s fun j => A j w ⬝ᵥ A j w]; simp only [dotProduct, sum_comm (t := (univ : Finset Ω)), ao, ue_dot]
      --> ⊢ (∑ x, ∑ j ∈ s, if inE j then (A j) w x * (A j) w x else 0) ≤ ∑ y, ∑ x ∈ s, (A x) w y * (A x) w y
      exact sum_le_sum fun _ _ => sum_le_sum fun _ _ => by split_ifs; /-> x✝³ : Ω;  x✝² : x✝³ ∈ univ;  x✝¹ : Idx;  x✝ : x✝¹ ∈ s;  h✝ : inE x✝¹  ⊢ (A x✝¹) w x✝³ * (A x✝¹) w x✝³ ≤ (A x✝¹) w x✝³ * (A x✝¹) w x✝³ -/ exacts [le_rfl, mul_self_nonneg _]
  --> D : RD 2024 v (fun p => (a p) v) (fun p q => (a q) ((a p) v)) fun p q => (c p) ((a q) v)
  have g1 (m : Idx → Idx → ℝ) : F.G1 v (fun i j => m i j) = gr s (A · v) m := by simp only [CAR.G1, gr, ← sum_coe_sort s, hA]
  have g2 : F.G2 v (fun P Q => KM Kv (P.1, P.2) (Q.1, Q.2)) = gr (s ×ˢ s) (fun I => A I.2 (A I.1 v)) (KM Kv) := by
    simp only [CAR.G2, CAR.xx, gr, sum_product, Fintype.sum_prod_type, ← sum_coe_sort s, hA]
  have g0 : F.G1 v (fun i j => if i = j then 750 + TJ i else 0) = 750 * (40 * (v ⬝ᵥ v)) + gr s (A · v) fun i j => if i = j then TJ i else 0 := by
    rw [← g1, ← hv.dot]; /-> ⊢ … = 750 * ∑ j, (F.a j) v ⬝ᵥ (F.a j) v + F.G1 v fun i j => if ↑i = ↑j then TJ ↑i else 0 -/ simp only [CAR.G1, Subtype.val_inj, ite_mul, zero_mul, sum_ite_eq, mem_univ, if_true, add_mul, sum_add_distrib, mul_sum]
  have h1 : ∑ o, PF (fun p q => a q (a p v) o) ≤ gr (s ×ˢ s) (fun I => A I.2 (A I.1 v)) (KM Kv) / 2 + gr s (A · v) MBud := by
    have e (o) : (fun p q => a q (a p v) o) = prj s uE fun i j => A j (A i v) o := funext₂ fun p q => by
      --> o : Ω;  p q : ℕ  ⊢ (a q) ((a p) v) o = prj s uE (fun i j => (A j) ((A i) v) o) p q
      rw [ao, prj]; congr 1; ext j; /-> j : Idx  ⊢ (A j) ((a p) v) o = ∑ i ∈ s, uE p i * (A j) ((A i) v) o -/ simp [ha, ← sum_coe_sort s, hA]
    have b : ∑ j ∈ s, gr s (fun i => A j (A i v)) MBud = 39 * gr s (A · v) MBud := by
      simp only [gr, ← sum_coe_sort s, hA]; rw [← sum_comm3]; simp only [← mul_sum, (h39.a _).dot]; /-> ⊢ ∑ x, ∑ x_1, MBud ↑x ↑x_1 * (39 * (F.a x) v ⬝ᵥ (F.a x_1) v) = 39 * ∑ x, ∑ x_1, MBud ↑x ↑x_1 * (F.a x) v ⬝ᵥ (F.a x_1) v -/ simp only [mul_sum, mul_left_comm]
    simp only [e]
    --> ⊢ ∑ x, PF (prj s uE fun i j => (A j) ((A i) v) x) ≤ …
    refine (sum_le_sum fun o _ => pair_bound K R E B Rows row (fun r h => (row_ok T (mem_Rows.1 h).1 (mem_Rows.1 h).2).2.1) _ (fun i j => A j (A i v) o) fun i j => congrFun (an i j v) o).trans_eq ?_
    --> ⊢ ∑ i, ((bil (s ×ˢ s) (KM Kv) (fun I => (A I.2) ((A I.1) v) i) fun I => (A I.2) ((A I.1) v) i) / 2 + (∑ j ∈ s, Bud s fun x => (A j) ((A x) v) i) / 39) = …
    simp only [gr_eq] at b ⊢; simp only [sum_add_distrib, ← sum_div, Bud_eq B]; rw [sum_comm, b]; ring
  have h2 := sum_nonneg (s := univ) fun o _ => one_body K O T C P N B A0 A1 (A · v o)
  --> h2 : 0 ≤ ∑ i, bil s (Mt s m0 m1) (fun x => (A x) v i) fun x => (A x) v i
  have uo (o) : ue s (A · v o) = fun p => a p v o := funext fun p => (ao _ _ _).symm
  simp only [Mt_eq B, Cm_sum, uo, sum_add_distrib, sum_sub_distrib] at h2
  have h3 := cert W T C D
  --> h3 : 1 / 2 * ∑ g ∈ range 12, ∑ i ∈ range (cnt g), ∑ f ∈ range 2, (∑ P ∈ SQ 2024, aB g i f P.1 P.2 • (c P.1) ((a P.2) v)) ⬝ᵥ ∑ P ∈ SQ 2024, aB g i f P.1 P.2 • (c P.1) ((a P.2) v) ≤ (∑ o, PF fun x1 x2 => (a x2) ((a x1) v) o) + gr (range 2024) (fun p => (a p) v) hc + cconst * v ⬝ᵥ v
  obtain ⟨G, hG⟩ : ∃ G : (ℕ → ℕ → ℝ) → s → s → ℝ, ∀ z i j, G z i j = ∑ P ∈ SQ 2024, z P.1 P.2 * (uE P.1 i * uE P.2 j) := ⟨_, fun _ _ _ => rfl⟩
  have Ga (z i) : ∑ j, G z i j • F.a j v = ∑ P ∈ SQ 2024, z P.1 P.2 • uE P.1 i • a P.2 v := by
    simp only [hG, ha, sum_smul, LinearMap.sum_apply, LinearMap.smul_apply, smul_sum, mul_smul]; /-> ⊢ ∑ x, ∑ x_1 ∈ SQ 2024, z x_1.1 x_1.2 • uE x_1.1 ↑i • uE x_1.2 ↑x • (F.a x) v = ∑ x ∈ SQ 2024, ∑ x_1, z x.1 x.2 • uE x.1 ↑i • uE x.2 ↑x_1 • (F.a x_1) v -/ exact sum_comm
  have G1 (z) : F.dG (G z) v = ∑ P ∈ SQ 2024, z P.1 P.2 • c P.1 (a P.2 v) := by
    trans ∑ i, F.c i (∑ j, G z i j • F.a j v)
    --> ⊢ F.dG (G z) v = ∑ i, (F.c i) (∑ j, G z i j • (F.a j) v)
    · simp only [CAR.dG, map_sum, map_smul]
    --> ⊢ ∑ i, (F.c i) (∑ j, G z i j • (F.a j) v) = ∑ P ∈ SQ 2024, z P.1 P.2 • (c P.1) ((a P.2) v)
    · simp only [Ga]; simp only [map_sum, map_smul, hc', LinearMap.sum_apply, LinearMap.smul_apply, smul_sum]; /-> ⊢ ∑ x, ∑ x_1 ∈ SQ 2024, z x_1.1 x_1.2 • uE x_1.1 ↑x • (F.c x) ((a x_1.2) v) = ∑ x ∈ SQ 2024, ∑ x_1, z x.1 x.2 • uE x.1 ↑x_1 • (F.c x_1) ((a x.2) v) -/ exact sum_comm
  have G2 (m : Idx → Idx → ℝ) (z) : ∑ q : s, (∑ j : s, m q j • F.a j v) ⬝ᵥ (∑ j, G z q j • F.a j v) =
      ∑ o, ∑ q ∈ range 2024, ue s (fun i => ∑ j ∈ s, m i j * A j v o) q * ∑ p ∈ range 2024, z q p * a p v o := by
    have e (q o) : (∑ j : s, m q j • F.a j v) o = ∑ j ∈ s, m q j * A j v o := by simp only [Finset.sum_apply, Pi.smul_apply, smul_eq_mul, ← sum_coe_sort s, hA]
    simp only [Ga, dotProduct, e]; rw [sum_comm]; refine sum_congr rfl fun o _ => ?_
    --> o : Ω;  x✝ : o ∈ univ
    --> ⊢ ∑ x, (∑ j ∈ s, m (↑x) j * (A j) v o) * (∑ P ∈ SQ 2024, z P.1 P.2 • uE P.1 ↑x • (a P.2) v) o = …
    obtain ⟨y, hy⟩ : ∃ y : Idx → ℝ, ∀ i, ∑ j ∈ s, m i j * A j v o = y i := ⟨_, fun _ => rfl⟩
    simp only [hy]; simp only [ue, sum_mul_sum]; simp only [Finset.sum_apply, Pi.smul_apply, smul_eq_mul, sum_product, mul_sum, ← sum_coe_sort s]; rw [sum_comm]; insum; /-> x✝⁵ : ℕ;  x✝⁴ : x✝⁵ ∈ range 2024;  x✝³ : ↥s;  x✝² : x✝³ ∈ univ;  x✝¹ : ℕ;  x✝ : x✝¹ ∈ range 2024  ⊢ y ↑x✝³ * (z x✝⁵ x✝¹ * (uE x✝⁵ ↑x✝³ * (a x✝¹) v o)) = uE x✝⁵ ↑x✝³ * y ↑x✝³ * (z x✝⁵ x✝¹ * (a x✝¹) v o) -/ ring
  have sh (m : s → s → ℝ) (k : ℝ) : F.dG (fun i j => m i j + if i.1 = j.1 then -(k / 40) else 0) v = F.dG m v - k • v := by
    have := hv; unfold CAR.Num at this
    --> this : ∑ j, (F.c j) ((F.a j) v) = 40 • v
    simp only [CAR.dG, add_smul, sum_add_distrib, Subtype.val_inj, ite_smul, zero_smul, sum_ite_eq, mem_univ, if_true, ← smul_sum, this]; /-> ⊢ ∑ x, ∑ x_1, m x x_1 • (F.c x) ((F.a x_1) v) + -(k / 40) • 40 • v = ∑ i, ∑ j, m i j • (F.c i) ((F.a j) v) - k • v -/ module
  have h4 : 0 ≤ ∑ b ∈ Md, (1 / 2 * (F.dG (fun i j => mB b.1 b.2.1 b.2.2 i j + if i.1 = j.1 then -(cS b.1 b.2.1 / 40) else 0) v ⬝ᵥ
        F.dG (fun i j => mB b.1 b.2.1 b.2.2 i j + if i.1 = j.1 then -(cS b.1 b.2.1 / 40) else 0) v) + 1 / 2 * (F.dG (G (aM b)) v ⬝ᵥ F.dG (G (aM b)) v)
        + ∑ q : s, (∑ j : s, mB b.1 b.2.1 b.2.2 q j • F.a j v) ⬝ᵥ (∑ j, G (aM b) q j • F.a j v)) := by
    rw [sum_Md]; refine sum_nonneg fun g _ => sum_nonneg fun i _ => ?_
    --> g : ℕ;  x✝¹ : g ∈ range 12;  i : ℕ;  x✝ : i ∈ range (cnt g)  ⊢ (long)
    have e1 (I J) : mB g i 1 I J = mB g i 0 J I := mf_tr K _ _ _ _ _ _
    have e2 : G (aB g i 1) = fun I J => -G (aB g i 0) J I := funext₂ fun I J => by
      --> I J : ↥s  ⊢ G (aB g i 1) I J = -G (aB g i 0) J I
      rw [hG, hG, ← sum_neg_distrib, sum_product, sum_product_right]; insum; simp only [aB, one_ne_zero, if_true, if_false]; /-> x✝² : x✝³ ∈ range 2024;  x✝ : x✝¹ ∈ range 2024  ⊢ -a0 g i x✝¹ x✝³ * (uE x✝³ ↑I * uE x✝¹ ↑J) = -(a0 g i x✝¹ x✝³ * (uE x✝¹ ↑J * uE x✝³ ↑I)) -/ ring
    have := F.comm_sq v (fun I J => mB g i 0 I J) (G (aB g i 0)) (cS g i)
    rw [sum_range_succ, sum_range_one]
    simp only [aM, sh, e1, e2, sub_dotProduct, dotProduct_sub, dotProduct_smul (cS g i), smul_dotProduct (cS g i), smul_eq_mul, dotProduct_comm (F.dG _ v) v]
    simp only [CAR.G1, ← F.dot_dG] at this; linarith only [this]
  rw [sum_add_distrib, sum_add_distrib] at h4; simp only [G1, G2] at h4
  rw [sum_comm (t := (univ : Finset Ω)), ← mul_sum Md fun b => (∑ P ∈ SQ 2024, aM b P.1 P.2 • c P.1 (a P.2 v)) ⬝ᵥ ∑ P ∈ SQ 2024, aM b P.1 P.2 • c P.1 (a P.2 v)] at h4
  rw [← sum_Md fun b => (∑ P ∈ SQ 2024, aM b P.1 P.2 • c P.1 (a P.2 v)) ⬝ᵥ ∑ P ∈ SQ 2024, aM b P.1 P.2 • c P.1 (a P.2 v)] at h3
  --> h3 : 1 / 2 * ∑ a_1 ∈ Md, (∑ P ∈ SQ 2024, aM a_1 P.1 P.2 • (c P.1) ((a P.2) v)) ⬝ᵥ ∑ P ∈ SQ 2024, aM a_1 P.1 P.2 • (c P.1) ((a P.2) v) ≤ …
  rw [g0, g1, g2]; simp only [gr_eq] at h1 h3 ⊢; linarith only [h1, h2, h3, h4]

def fS (a : Σ _ : ℕ, ℕ × ℕ) (x : XX) : ℂ := fA (if a.2.2 = 0 then a.1 / 2 else 0) (if a.2.2 = 0 then 0 else a.1 / 2) a.1 a.2.1 x + (-(cS a.1 a.2.1 / 40) : ℝ)
include K O E in
theorem pointwise (c : ℝ) {x : Config 40} (h : Good x) : pots c Utot vv Md fS (toXs 40 x) ≤ c - 40 * muc + ∑ i ∈ range (cnt 0), cF i ^ 2 + 0.00001
    + 1.0000004 * (pot x - Enn) + 0.000000005 * ∑ i, ∑ a ∈ range 10, 1 / ‖x i - Rn a‖ ^ 2 := by
  rw [pot_eq, pots]; simp only [toXs_apply]
  --> ⊢ c + ∑ i, Utot (toX (x i)) + ∑ i, ∑ j < i, vv (toX (x i), toX (x j)) + ∑ a ∈ Md, 1 / 2 * ‖∑ i, fS a (toX (x i))‖ ^ 2 ≤ … + 1.0000004 * (Enn + ∑ i, ∑ j < i, 1 / ‖x i - x j‖ - 4 * ∑ i, ∑ a ∈ range 10, 1 / ‖x i - Rn a‖ - Enn) + …
  have h1 := sum_le_sum (s := univ) fun i _ => Utot_le K O (toX (x i))
  --> h1 : ∑ i, Utot (toX (x i)) ≤ ∑ i, (-4 * ∑ a ∈ range 10, (cu0 + ∑ s ∈ range 59, cu s * gs (tt s) (toX (x i)) (Xn a)) - wB (toX (x i)) (toX (x i)) / 2 + ∑ i_1 ∈ range (cnt 0), 2 * cF i_1 * (fA 0 0 0 i_1 (toX (x i))).re - muc)
  have h2 := sum_le_sum (s := univ) fun i _ => sum_le_sum (s := range 10) fun a _ => coul_up K (h.2 i a)
  --> h2 : ∑ i, ∑ i_1 ∈ range 10, 1.0000004 * (1 / ‖x i - Rn i_1‖) ≤ ∑ i, ∑ i_1 ∈ range 10, (cu0 + ∑ s ∈ range 59, cu s * gs (tt s) (toX (x i)) (toX (Rn i_1)) + 125e-11 * (1 / ‖x i - Rn i_1‖ ^ 2))
  have h3 := features K O fun i => toX (x i)
  --> h3 : ∑ g ∈ range 12, ∑ i ∈ range (cnt g), ‖∑ k, fA (g / 2) 0 g i (toX (x k))‖ ^ 2 ≤ (∑ k, ∑ l, wB (toX (x k)) (toX (x l))) / 2
  have h4 : ∑ i, ∑ j ∈ Iio i, (vv (toX (x i), toX (x j)) + wB (toX (x i)) (toX (x j))) ≤ ∑ i, ∑ j ∈ Iio i, (1.0000004 * (1 / ‖x i - x j‖) + 0.000000003) := by
    refine sum_le_sum fun i _ => sum_le_sum fun j hj => ?_
    --> i : Fin 40;  x✝ : i ∈ univ;  j : Fin 40;  hj : j ∈ Iio i
    --> ⊢ vv (toX (x i), toX (x j)) + wB (toX (x i)) (toX (x j)) ≤ 1.0000004 * (1 / ‖x i - x j‖) + 3e-9
    have a := coul_low K (h.1 i j (mem_Iio.1 hj).ne'); have p : 0 ≤ 1 / ‖x i - x j‖ := by positivity
    --> a : ∑ s ∈ range 59, cl s * gs (tt s) (toX (x i)) (toX (x j)) ≤ 0.9999996 * (1 / ‖x i - x j‖) + 1e-9
    generalize toX (x i) = y at a ⊢; generalize toX (x j) = z at a ⊢; rw [split59] at a
    --> y z : XX
    --> a : ∑ s ∈ range 12, cl s * gs (tt s) y z + ∑ s ∈ range 47, cl (12 + s) * gs (tt (12 + s)) y z ≤ …
    --> ⊢ vv (y, z) + wB y z ≤ 1.0000004 * (1 / ‖x i - x j‖) + 3e-9
    have n (s) (h : s < 59) := (mul_pos (K.1 s h).2 (gs_pos (tt s) y z)).le
    --> n : ∀ s < 59, 0 ≤ cl s * gs (tt s) y z
    have b := sum_le_sum_of_subset_of_nonneg (range_mono (by norm_num : 7 ≤ 47)) fun s h _ => n (12 + s) (by simp at h; /-> s : ℕ;  x✝ : s ∉ range 7;  h : s < 47  ⊢ 12 + s < 59 -/ omega)
    --> b : ∑ i ∈ range 7, cl (12 + i) * gs (tt (12 + i)) y z ≤ ∑ i ∈ range 47, cl (12 + i) * gs (tt (12 + i)) y z
    have c := sum_nonneg (s := range 12) fun s h => n s (by simp at h; /-> s : ℕ;  h : s < 12  ⊢ s < 59 -/ omega)
    --> c : 0 ≤ ∑ i ∈ range 12, cl i * gs (tt i) y z
    have d := wB_le K y z; /-> d : wB y z ≤ bx 10 y.2 * (∑ s ∈ range 12, cl s * gs (tt s) y z + 1e-9) -/ rcases bx_cases 10 y.2 with e | e <;> rw [e.1] at d <;> linarith only [a, b, c, d, p, (vv_bounds K E y z).2]
  have h5 (f : Fin 40 → Fin 40 → ℝ) (s : ∀ i j, f i j = f j i) : ∑ i, ∑ j, f i j = ∑ i, f i i + 2 * ∑ i, ∑ j ∈ Iio i, f i j := by
    simp only [← filter_gt_eq_Iio, sum_filter, two_mul]; nth_rw 3 [sum_comm]; rw [← sum_congr rfl fun i _ => Fintype.sum_ite_eq i (f i)]; simp only [← sum_add_distrib]
    --> ⊢ ∑ i, ∑ j, f i j = ∑ x, ∑ x_1, ((if x = x_1 then f x x_1 else 0) + ((if x_1 < x then f x x_1 else 0) + if x < x_1 then f x_1 x else 0))
    refine sum_congr rfl fun i _ => sum_congr rfl fun j _ => ?_; rw [s j i]; /-> i : Fin 40;  x✝¹ : i ∈ univ;  j : Fin 40;  x✝ : j ∈ univ  ⊢ f i j = (if i = j then f i j else 0) + ((if j < i then f i j else 0) + if i < j then f i j else 0) -/ split_ifs <;> first | omega | ring
  rw [h5 _ fun _ _ => wB_comm _ _] at h3
  --> h3 : … ≤ (∑ i, wB (toX (x i)) (toX (x i)) + 2 * ∑ i, ∑ j < i, wB (toX (x i)) (toX (x j))) / 2
  have h6 : ∑ a ∈ Md, 1 / 2 * ‖∑ k, fS a (toX (x k))‖ ^ 2 = ∑ g ∈ range 12, ∑ i ∈ range (cnt g),
      (‖∑ k, fA (g / 2) 0 g i (toX (x k))‖ ^ 2 + if g = 0 then cF i ^ 2 - ∑ k, 2 * cF i * (fA 0 0 0 i (toX (x k))).re else 0) := by
    rw [sum_Md]; refine sum_congr rfl fun g _ => sum_congr rfl fun i _ => ?_
    --> g : ℕ;  x✝¹ : g ∈ range 12;  i : ℕ;  x✝ : i ∈ range (cnt g)
    --> ⊢ ∑ f ∈ range 2, 1 / 2 * ‖∑ k, fS ⟨g, (i, f)⟩ (toX (x k))‖ ^ 2 = … + …
    rw [sum_range_succ, sum_range_one, ← mul_sum, ← Complex.re_sum]
    --> ⊢ 1 / 2 * ‖∑ k, fS ⟨g, (i, 0)⟩ (toX (x k))‖ ^ 2 + 1 / 2 * ‖∑ k, fS ⟨g, (i, 1)⟩ (toX (x k))‖ ^ 2 = … + if g = 0 then cF i ^ 2 - 2 * cF i * (∑ i_1, fA 0 0 0 i (toX (x i_1))).re else 0
    simp only [fS, if_true, one_ne_zero, if_false, ← fA_conj (g / 2) 0, sum_add_distrib, ← map_sum, cS, sum_const, card_univ, Fintype.card_fin]
    --> ⊢ 1 / 2 * ‖∑ x_1, fA (g / 2) 0 g i (toX (x x_1)) + 40 • ↑(-((if g = 0 then cF i else 0) / 40))‖ ^ 2 + 1 / 2 * ‖(starRingEnd ℂ) (∑ x_1, fA (g / 2) 0 g i (toX (x x_1))) + 40 • ↑(-((if g = 0 then cF i else 0) / 40))‖ ^ 2 = ‖∑ x_1, fA (g / 2) 0 g i (toX (x x_1))‖ ^ 2 + …
    by_cases e : g = 0
    --> e : g = 0
    · subst e; generalize ∑ k : Fin 40, fA _ _ _ _ _ = z; simp [nrm_sq]; /-> x✝¹ : 0 ∈ range 12;  x✝ : i ∈ range (cnt 0);  z : ℂ  ⊢ 2⁻¹ * ((z.re + -(40 * (cF i / 40))) ^ 2 + z.im ^ 2) + 2⁻¹ * ((z.re + -(40 * (cF i / 40))) ^ 2 + z.im ^ 2) = z.re ^ 2 + z.im ^ 2 + (cF i ^ 2 - 2 * cF i * z.re) -/ ring
    --> e : ¬g = 0
    · generalize ∑ k : Fin 40, fA (g / 2) _ _ _ _ = z; simp [e]; /-> z : ℂ  ⊢ 2⁻¹ * ‖z‖ ^ 2 + 2⁻¹ * ‖z‖ ^ 2 = ‖z‖ ^ 2 -/ ring
  simp only [sum_add_distrib, sum_ite_irrel, sum_const_zero, sum_ite_eq', mem_range, Nat.ofNat_pos, if_true, sum_sub_distrib] at h6
  --> h6 : … = ∑ x_1 ∈ range 12, ∑ x_2 ∈ range (cnt x_1), ‖∑ k, fA (x_1 / 2) 0 x_1 x_2 (toX (x k))‖ ^ 2 + (∑ x ∈ range (cnt 0), cF x ^ 2 - ∑ x_1 ∈ range (cnt 0), ∑ k, 2 * cF x_1 * (fA 0 0 0 x_1 (toX (x k))).re)
  rw [h6, sum_comm (s := range (cnt 0))]
  --> ⊢ … + (∑ x_1 ∈ range 12, ∑ x_2 ∈ range (cnt x_1), ‖∑ k, fA (x_1 / 2) 0 x_1 x_2 (toX (x k))‖ ^ 2 + (∑ x ∈ range (cnt 0), cF x ^ 2 - ∑ y, ∑ x_1 ∈ range (cnt 0), 2 * cF x_1 * (fA 0 0 0 x_1 (toX (x y))).re)) ≤ …
  simp only [sum_add_distrib] at h4; rw [card_pairs] at h4
  --> h4 : ∑ x_1, ∑ x_2 < x_1, vv (toX (x x_1), toX (x x_2)) + ∑ x_1, ∑ x_2 < x_1, wB (toX (x x_1)) (toX (x x_2)) ≤ ∑ x_1, ∑ x_2 < x_1, 1.0000004 * (1 / ‖x x_1 - x x_2‖) + 780 * 3e-9
  simp only [sum_add_distrib, sum_sub_distrib, ← mul_sum _ _ (-4 : ℝ), ← sum_div] at h1
  --> h1 : ∑ i, Utot (toX (x i)) ≤ -4 * (∑ x, ∑ x ∈ range 10, cu0 + ∑ x_1, ∑ x_2 ∈ range 10, ∑ s ∈ range 59, cu s * gs (tt s) (toX (x x_1)) (Xn x_2)) - (∑ i, wB (toX (x i)) (toX (x i))) / 2 + ∑ x_1, ∑ i ∈ range (cnt 0), 2 * cF i * (fA 0 0 0 i (toX (x x_1))).re - ∑ x, muc
  simp only [sum_add_distrib, ← mul_sum] at h2 h4
  --> h2 : 1.0000004 * ∑ i, ∑ i_1 ∈ range 10, 1 / ‖x i - Rn i_1‖ ≤ ∑ x, ∑ x ∈ range 10, cu0 + ∑ x_1, ∑ x_2 ∈ range 10, ∑ s ∈ range 59, cu s * gs (tt s) (toX (x x_1)) (toX (Rn x_2)) + 125e-11 * ∑ i, ∑ i_1 ∈ range 10, 1 / ‖x i - Rn i_1‖ ^ 2
  --> h4 : … ≤ 1.0000004 * ∑ i, ∑ i_1 < i, 1 / ‖x i - x i_1‖ + 780 * 3e-9
  simp only [sum_const, card_univ, Fintype.card_fin, card_range, nsmul_eq_mul, Nat.cast_ofNat, toX_Rn] at h1 h2; /-> h1 : ∑ i, Utot (toX (x i)) ≤ -4 * (40 * (10 * cu0) + …) - … + … - 40 * muc;  h2 : … ≤ 40 * (10 * cu0) + ∑ x_1, ∑ x_2 ∈ range 10, ∑ x_3 ∈ range 59, cu x_3 * gs (tt x_3) (toX (x x_1)) (Xn x_2) + … -/ linarith only [h1, h2, h3, h4]
include K O R E T C P N W in
theorem lower : ∀ e ∈ Eset, LBval + 30000 ≤ e := by
  obtain ⟨m0, A0⟩ := ax0 K P; obtain ⟨m1, A1⟩ := ax1 K P
  --> m0 : Idx → Idx → ℝ;  A0 : Ax 0 Ush m0;  m1 : Idx → Idx → ℝ;  A1 : Ax 1 Usm m1
  have Hf (a) (_ : a ∈ Md) : HasMat (eJ 1.9) (fS a) fun i j => mB a.1 a.2.1 a.2.2 i j + if i = j then -(cS a.1 a.2.1 / 40) else 0 := (mat_f K _ _ _ _).add ((on_eJ L19).const _)
  refine lower_of (bdd_pots (c := cconst - 30000) (rmat_U A0 A1).bdd.real (rmat_vv K).bdd.real fun a h => (Hf a h).bdd).1
    (fun x h => (pointwise K O E _ h).trans_eq (by rw [LBval]; ring)) fun ψ t an => ?_
  --> ψ : (Fin 40 → XX) → ℂ;  t : CTest ψ;  an : CAR.Anti ψ
  --> ⊢ 0 ≤ (∫ (x : Fin 40 → XX), kinX ψ x) + ∫ (x : Fin 40 → XX), pots (cconst - 30000) Utot vv Md fS x * ‖ψ x‖ ^ 2
  refine reduce (n := 38) (on_eJ L19) (Comp.prod on_el (on_ez L19) comp_el (comp_ez L19)) (rmat_U A0 A1) (rmat_vv K) Hf (750 + TJ ·) (fun s0 => ?_) t.l2 an (kin_lower (n := 39) L19 t)
  --> s0 : Finset Idx  ⊢ (long)
  obtain ⟨s, h, B⟩ : ∃ s, s0 ⊆ s ∧ Big s := ⟨s0 ∪ (range 30 ×ˢ range 200) ×ˢ {0} ×ˢ range 400, subset_union_left, fun n a k b c d => by
    --> n : ℕ;  a : n < 30;  k : ℕ;  b : k < 200;  c : ℕ;  d : c < 400
    --> ⊢ ((n, k), 0, c) ∈ s0 ∪ (range 30 ×ˢ range 200) ×ˢ {0} ×ˢ range 400
    simp only [mem_union, mem_product, mem_range, mem_singleton, a, b, d, and_self, or_true]⟩
  refine ⟨s, h, fun F v hv => ?_⟩
  --> F : CAR (↥s) (Finset ↥s);  v : Finset ↥s → ℝ;  hv : F.Num (↑(38 + 2)) v
  --> ⊢ 0 ≤ (((cconst - 30000) * v ⬝ᵥ v + F.G1 v fun i j => if i = j then 750 + TJ ↑i else 0) + F.G1 v fun i j => mU m0 m1 ↑i ↑j) + (F.G2 v fun P Q => KM Kv (↑P.1, ↑P.2) (↑Q.1, ↑Q.2)) / 2 + ∑ a ∈ Md, 1 / 2 * F.dG (fun i j => mB a.fst a.snd.1 a.snd.2 ↑i ↑j + if ↑i = ↑j then -(cS a.fst a.snd.1 / 40) else 0) v ⬝ᵥ F.dG (fun i j => mB a.fst a.snd.1 a.snd.2 ↑i ↑j + if ↑i = ↑j then -(cS a.fst a.snd.1 / 40) else 0) v
  linarith [algebra K O R E T C P N W B A0 A1 F (v := v) (by simpa using hv)]
end Be
end
end

-- Module Main
def Main.Facts : Prop :=
  ((Numerics.«UBval») ≤ (-(1177.9969 : ℝ))) ∧
  ((-(1224.3195 : ℝ)) ≤ (Numerics.«LBval»)) ∧
  True
theorem Facts.Kern (h : _root_.Facts) : Kern.Facts := …  -- left out, as it's much like another proof
theorem Facts.Ons (h : _root_.Facts) : Ons.Facts := …  -- left out, as it's much like another proof
theorem Facts.Upi (h : _root_.Facts) : Upi.Facts := …  -- left out, as it's much like another proof
theorem Facts.Orbs (h : _root_.Facts) : Orbs.Facts :=
  ⟨h.2.2.2.2.2.2.2.2.2.2.2.2.2.2.2.2.2.2.2.2.2.1, h.2.2.2.2.2.2.2.2.2.2.2.2.2.2.2.2.2.2.2.2.2.2.1, trivial⟩
theorem Facts.Eng (h : _root_.Facts) : Eng.Facts := …  -- left out, as it's much like another proof
theorem Facts.Pot (h : _root_.Facts) : Pot.Facts := …  -- left out, as it's much like another proof
theorem Facts.Tail (h : _root_.Facts) : Tail.Facts := …  -- left out, as it's much like another proof
theorem Facts.Fast (h : _root_.Facts) : Fast.Facts := …  -- left out, as it's much like another proof
theorem Facts.Cert (h : _root_.Facts) : Cert.Facts := …  -- left out, as it's much like another proof
theorem Facts.One (h : _root_.Facts) : One.Facts := …  -- left out, as it's much like another proof
theorem Facts.Main (h : _root_.Facts) : Main.Facts := …  -- left out, as it's much like another proof
section
theorem main : Facts → Claim (-1224.3195) ∧ ¬Claim (-1177.9969) := fun h =>
  Be.claims (fun e he => le_trans (by linarith [h.Main.2.1]) (Be.lower h.Kern h.Ons h.Orbs h.Eng h.Tail h.Cert h.Pot h.One h.Fast e he))
    ((Be.upper h.Upi h.Kern).imp fun e he => ⟨he.1, by linarith [he.2, h.Main.1]⟩)
end
```
